# Atomisation energy of BeH₂: bounds proved in Lean

## Problem

I want rigorous lower and upper bounds on the atomisation energy of beryllium hydride (BeH₂), in hartree. That is the sum of its isolated neutral atoms' ground-state energies minus its own. The Hamiltonian is the nonrelativistic Coulomb one, with fixed point nuclei, and each energy includes their repulsion. The Lean file below gives their positions in bohr. Each energy is the infimum over states of every spin.

## Result

The exact value is between 0.2022699 and 0.2930830. The bounds differ by 31% of the upper one.

## The claim in Lean 4

```lean
import Mathlib

open MeasureTheory

abbrev Space := EuclideanSpace ℝ (Fin 3)

/-- `N` quantum particles: their masses, their potential energy, and a condition on their wave function. -/
structure Particles (N : ℕ) where
  mass : Fin N → ℝ
  potential : (Fin N → Space) → ℝ
  Allowed : ((Fin N → Space) → ℝ) → Prop

def Particles.IsState {N : ℕ} (S : Particles N) (ψ : (Fin N → Space) → ℝ) : Prop :=
  ContDiff ℝ (⊤ : ℕ∞) ψ ∧ HasCompactSupport ψ ∧ S.Allowed ψ ∧ ∫ x, ψ x ^ 2 = 1

noncomputable def kinetic {N : ℕ} (mass : Fin N → ℝ) (ψ : (Fin N → Space) → ℝ)
    (x : Fin N → Space) : ℝ :=
  ∑ i, ∑ k, fderiv ℝ ψ x (Pi.single i (EuclideanSpace.single k 1)) ^ 2 / (2 * mass i)

noncomputable def Particles.energy {N : ℕ} (S : Particles N) (ψ : (Fin N → Space) → ℝ) : ℝ :=
  ∫ x, (kinetic S.mass ψ x + S.potential x * ψ x ^ 2)

noncomputable def Particles.groundEnergy {N : ℕ} (S : Particles N) : ℝ :=
  sInf (S.energy '' {ψ | S.IsState ψ})

/-- The Pauli principle for electrons, of which the first `up` have spin up and the rest spin down. -/
def Pauli {N : ℕ} (up : ℕ) (ψ : (Fin N → Space) → ℝ) : Prop :=
  ∀ i j : Fin N, i ≠ j → (i.val < up ↔ j.val < up) → ∀ x, ψ (x ∘ Equiv.swap i j) = -ψ x

/-- The Coulomb energy of electrons at `x`, among nuclei given as (charge, position). -/
noncomputable def coulomb {N : ℕ} (nuclei : List (ℝ × Space)) (x : Fin N → Space) : ℝ :=
  ∑ i, ((∑ j ∈ Finset.Iio i, 1 / ‖x i - x j‖) - (nuclei.map fun n => n.1 / ‖x i - n.2‖).sum)

/-- The Coulomb repulsion of the nuclei, with each pair counted once. -/
noncomputable def nuclearRepulsion : List (ℝ × Space) → ℝ
  | [] => 0
  | n :: rest => (rest.map fun m => n.1 * m.1 / ‖n.2 - m.2‖).sum + nuclearRepulsion rest

/-- `N` electrons, `up` of them with spin up, among fixed nuclei. -/
noncomputable def molecule (N up : ℕ) (nuclei : List (ℝ × Space)) : Particles N where
  mass _ := 1
  potential x := coulomb nuclei x + nuclearRepulsion nuclei
  Allowed := Pauli up

/-- The same particles, with a further condition on their wave function. -/
def Particles.restrict {N : ℕ} (S : Particles N) (P : ((Fin N → Space) → ℝ) → Prop) : Particles N :=
  { S with Allowed := fun ψ => S.Allowed ψ ∧ P ψ }

/-- The same particles, with `V` added to their potential energy. -/
def Particles.perturb {N : ℕ} (S : Particles N) (V : (Fin N → Space) → ℝ) : Particles N :=
  { S with potential := fun x => S.potential x + V x }

/-- The energy levels, by the min-max principle. They are counted from 0, with multiplicity. -/
noncomputable def Particles.level {N : ℕ} (S : Particles N) (k : ℕ) : ℝ :=
  sInf {E | ∃ ψ : Fin (k + 1) → (Fin N → Space) → ℝ, ∀ c : Fin (k + 1) → ℝ, ∑ a, c a ^ 2 = 1 →
    S.IsState (∑ a, c a • ψ a) ∧ S.energy (∑ a, c a • ψ a) ≤ E}

noncomputable def mean {N : ℕ} (f ψ : (Fin N → Space) → ℝ) : ℝ :=
  ∫ x, f x * ψ x ^ 2

/-- The value of `A` in the ground state, or its least value if there are several: the lower limit of
`A ψ` as the energy of `ψ` tends to the lowest. -/
noncomputable def Particles.groundValue {N : ℕ} (S : Particles N) (A : ((Fin N → Space) → ℝ) → ℝ) : ℝ :=
  sSup {a | ∃ ε > 0, ∀ ψ, S.IsState ψ → S.energy ψ ≤ S.groundEnergy + ε → a ≤ A ψ}

noncomputable def hydrogen : List (ℝ × Space) :=
  [(1, !₂[0, 0, 0])]

noncomputable def beryllium : List (ℝ × Space) :=
  [(4, !₂[0, 0, 0])]

noncomputable def nuclei : List (ℝ × Space) :=
  [(4, !₂[0, 0, 0]), (1, !₂[0, 0, 2.507]), (1, !₂[0, 0, -2.507])]

noncomputable def quantity : ℝ :=
  2 * (molecule 1 1 hydrogen).groundEnergy
    + (molecule 4 2 beryllium).groundEnergy
    - (molecule 6 3 nuclei).groundEnergy

def Claim (bound : ℝ) : Prop :=
  bound ≤ quantity
```

## Numerical facts

These assertions were checked in ball arithmetic. The proof assumes them, as the proposition `Facts` about exact real numbers, with their definitions in the namespace `Numerics`. A body of `...` stands for an array in the certificate.

```python
@table(10500000)
def tu(x:Nat)->Nat: return 0 if x==0 else (tu(x-1)+1 if (tu(x-1)+1)*(tu(x-1)+2)//2<=x else tu(x-1))
def tv(x:Nat)->Nat: return x-tu(x)*(tu(x)+1)//2
def tri(i:Nat,j:Nat)->Nat: return max(i,j)*(max(i,j)+1)//2+min(i,j)
def bt(h:Nat,d:Nat)->Nat: return h%2 if d==0 else (h//2%2 if d==1 else h//4%2)
def xr(a:Nat,b:Nat)->Nat: return (a+b)%2+2*((a//2+b//2)%2)+4*((a//4+b//4)%2)
def eqn(a:Nat,b:Nat)->Nat: return 1 if a==b else 0
def sn(p:Nat)->Real: return (-1)**p
def mgo(k:Nat,i:Nat,a:Real,b:Real,u:Real,v:Real)->Real: return b if k==0 else mgo(k-1,i+1,b,u*b+i*v*a,u,v)
def mo(n:Nat,u:Real,v:Real)->Real: return 1 if n==0 else mgo(n-1,1,1,u,u,v)
def gx(a:Real,c:Real,x:Real)->Real: return exp(-a*(x-c)**2)
def dv(x:Real,y:Real)->Real: return 0 if y==0 else x/y
def dco(d:Nat,n:Nat,a:Real,c:Real,p:Nat)->Real: return 1 if d==0 else (n*(n-1) if p==0 else (4*a*c*n if p==1 else (4*a*a*c*c-2*a*(2*n+1) if p==2 else (-8*a*a*c if p==3 else 4*a*a))))
def grid(r:Real,h:Real,j:Nat)->Real: return r*(exp(j*h)-1)
@table(35001)
def gA(j:Nat)->Real: return grid(0.00000001,0.0007,j)
@table(400001)
def gB(j:Nat)->Real: return grid(0.02,0.000025,j)
def gL(a:Real,c:Real,l:Real,h:Real)->Real: return gx(a,0,max(h-c,c-l))
def gH(a:Real,c:Real,l:Real,h:Real)->Real: return gx(a,0,max(0,max(l-c,c-h)))
def mix(t:Real,a:Real,b:Real)->Real: return (1-t)*a+t*b
zO=2147483648
def zpos(a:Nat,b:Nat)->Nat: return (a-zO)*(b-zO)+(zO-a)*(zO-b)
def zneg(a:Nat,b:Nat)->Nat: return (a-zO)*(zO-b)+(zO-a)*(b-zO)
zsc=1/72057594037927936
def b_nF_()->Nat: ...
b_nF=b_nF_()
def b_nB_()->Nat: ...
b_nB=b_nB_()
def b_nX_()->Nat: ...
b_nX=b_nX_()
def b_nE_()->Nat: ...
b_nE=b_nE_()
def b_nT_()->Nat: ...
b_nT=b_nT_()
def b_nQ_()->Nat: ...
b_nQ=b_nQ_()
def b_nP_()->Nat: ...
b_nP=b_nP_()
def b_nM_()->Nat: ...
b_nM=b_nM_()
def b_nO_()->Nat: ...
b_nO=b_nO_()
def b_nK0_()->Nat: ...
b_nK0=b_nK0_()
def b_nK1_()->Nat: ...
b_nK1=b_nK1_()
def b_nK2_()->Nat: ...
b_nK2=b_nK2_()
def b_one_()->Nat: ...
b_one=b_one_()
def b_fn(i:Nat)->Nat: ...
def b_fp(i:Nat)->Nat: ...
def b_fl(i:Nat)->Nat: ...
def b_fm(i:Nat)->Nat: ...
def b_fo(i:Nat)->Nat: ...
def b_tf(i:Nat)->Nat: ...
def b_ql(i:Nat)->Nat: ...
def b_qi(i:Nat,j:Nat,k:Nat)->Nat: ...
def b_pc(i:Nat)->Nat: ...
def b_vx(i:Nat)->Nat: ...
def b_vz(i:Nat)->Nat: ...
def b_oc(i:Nat)->Nat: ...
def b_nA(i:Nat)->Nat: ...
def b_id(i:Nat,j:Nat)->Nat: ...
def b_mA_()->Nat: ...
b_mA=b_mA_()
def b_pn(i:Nat,j:Nat)->Nat: ...
def b_pu(i:Nat,j:Nat,k:Nat)->Nat: ...
def b_pv(i:Nat,j:Nat,k:Nat)->Nat: ...
def b_pp(i:Nat,j:Nat,k:Nat)->Nat: ...
def b_pm(i:Nat)->Nat: ...
def b_th_()->Real: ...
b_th=b_th_()
def b_fa(i:Nat)->Real: ...
def b_tk(i:Nat)->Real: ...
def b_tcd(i:Nat)->Real: ...
def b_qc(i:Nat,j:Nat)->Real: ...
def b_vc(i:Nat)->Real: ...
def b_kr(i:Nat)->Real: ...
def b_ka(i:Nat)->Real: ...
def b_ep(i:Nat)->Real: ...
def b_oa(i:Nat)->Real: ...
def b_oz(i:Nat,j:Nat)->Real: ...
def b_En_()->Real: ...
b_En=b_En_()
b_nV=2+b_nK0+b_nK1
def b_len(i:Nat)->Nat: return b_fm(i)*b_fl(i)
@table(b_nT)
def b_tc(t:Nat)->Real: return b_tcd(t)*2.507
assert all(0<=b_fa(i) and b_fp(i)<2 and all(b_tf(b_fo(i)+s)==i for s in range(b_len(i))) and (b_fm(i)==1 and b_fn(i)%2==b_fp(i) and all(b_tcd(b_fo(i)+s)==0 for s in range(b_fl(i))) or b_fm(i)==2 and b_fn(i)==0 and all(b_tcd(b_fo(i)+(b_fl(i)+s))==-b_tcd(b_fo(i)+s) and b_tk(b_fo(i)+(b_fl(i)+s))==sn(b_fp(i))*b_tk(b_fo(i)+s) for s in range(b_fl(i)))) for i in range(b_nF)) #hf
assert all(i<b_nF and 0<b_fa(i) for i in range(b_nB)) #hb
assert b_one<b_nF and b_len(b_one)==1 and b_fn(b_one)==0 and b_fp(b_one)==0 and b_fa(b_one)==0 and b_tk(b_fo(b_one))==1 #hone
assert all(b_qi(p,t,d)<b_nB and b_fp(b_qi(p,t,d))==bt(b_pc(p),d) for p in range(b_nQ) for t in range(b_ql(p)) for d in range(3)) #hq
assert all(b_id(h,i)<b_nQ and b_pc(b_id(h,i))==h for h in range(8) for i in range(b_nA(h))) #hid
assert all(b_oc(a)<8 for a in range(b_nM)) #hoc
def b_isg(i:Nat,a:Real,c:Real,p:Nat)->Nat: return 1 if i<b_nF and b_fp(i)==p and b_fn(i)==0 and b_fl(i)==1 and b_fa(i)==a and b_tcd(b_fo(i))==c and b_fm(i)*b_tk(b_fo(i))==2 else 0
assert all(0<=b_oa(k) and b_oz(k,1)==b_oz(k,0) and b_isg(b_vx(k),b_oa(k),b_oz(k,0),0)==1 and b_isg(b_vz(k),b_oa(k),b_oz(k,2),0)==1 for k in range(b_nV)) #hv
assert all(b_oz(2+k,0)==0 and b_oz(2+k,2)==0 for k in range(b_nK0)) and all(b_oz(2+b_nK0+k,0)==0 and b_oz(2+b_nK0+k,2)==1 for k in range(b_nK1)) #hv2
assert all(0<=b_ka(k) for k in range(b_nK2)) #hka
@table(b_nT,b_nT)
def b_PK(s:Nat,t:Nat)->Real: return b_tk(s)*b_tk(t)*gx(dv(b_fa(b_tf(s))*b_fa(b_tf(t)),b_fa(b_tf(s))+b_fa(b_tf(t))),b_tc(t),b_tc(s))
@table(b_nT,b_nT)
def b_PC(s:Nat,t:Nat)->Real: return dv(b_fa(b_tf(s))*b_tc(s)+b_fa(b_tf(t))*b_tc(t),b_fa(b_tf(s))+b_fa(b_tf(t)))
@table(2,b_nT,5)
def b_dc(d:Nat,t:Nat,p:Nat)->Real: return dco(d,b_fn(b_tf(t)),b_fa(b_tf(t)),b_tc(t),p)
def b_MM(d:Nat,e:Nat,n:Nat,m:Nat,s:Nat,t:Nat,u:Real,v:Real)->Real: return mo(n+m,u,v) if d+e==0 else sum(b_dc(d,s,p)*b_dc(e,t,q)*mo((n+p-2*d)+(m+q-2*e),u,v) for p in range(4*d+1) for q in range(4*e+1))
def b_J0(d:Nat,e:Nat,i:Nat,j:Nat,k:Nat,l:Nat)->Real:
    a=b_fa(i)+b_fa(j)
    b=b_fa(k)+b_fa(l)
    w=1/(a+b)
    r=-(a*b*w)
    z=w*0.5
    def g(s:Nat,t:Nat,u:Nat,v:Nat)->Real:
        x=b_PK(u,v)*exp(r*(b_PC(s,t)-b_PC(u,v))**2)
        return x if d+e+b_fn(i)+b_fn(j)==0 else x*b_MM(d,e,b_fn(i),b_fn(j),s,t,(a*b_PC(s,t)+b*b_PC(u,v))*w,z)
    return b_fm(i)*(sqrt(pi*w)*sum(b_PK(b_fo(i)+s,b_fo(j)+t)*sum(g(b_fo(i)+s,b_fo(j)+t,b_fo(k)+u,b_fo(l)+v) for u in range(b_len(k)) for v in range(b_len(l))) for s in range(b_fl(i)) for t in range(b_len(j))))
def b_J(d:Nat,e:Nat,i:Nat,j:Nat,k:Nat,l:Nat)->Real: return b_J0(d,e,i,j,k,l) if b_fp(i)==b_fp(j) else 0
@table(2,2,b_nB,b_nB)
def b_S1(d:Nat,e:Nat,i:Nat,j:Nat)->Real: return b_J(d,e,i,j,b_one,b_one)
def b_G(u:Nat,v:Nat,p:Nat,q:Nat)->Real: return sum(b_qc(p,s)*b_qc(q,t)*prod(b_S1(eqn(d,u),eqn(d,v),b_qi(p,s,d),b_qi(q,t,d)) for d in range(3)) for s in range(b_ql(p)) for t in range(b_ql(q)))
def b_rn(z:Nat)->Nat: return b_nK0 if z==0 else (b_nK1 if z==1 else b_nK2)
@table(3,b_nV+b_nK2)
def b_rc(z:Nat,k:Nat)->Real: return (-8*b_vc(2+k) if z==0 else (-4*b_vc(2+b_nK0+k) if z==1 else b_kr(k)**3)) if k<b_rn(z) else 0
def b_ra(z:Nat,k:Nat)->Real: return b_oa(2+k) if z==0 else (b_oa(2+b_nK0+k) if z==1 else b_ka(k))
def b_f0(z:Nat,r:Real)->Real: return sum(b_rc(z,k)*exp(-b_ra(z,k)*r**2) for k in range(b_rn(z)))
def b_f1(z:Nat,r:Real)->Real: return sum(-b_ra(z,k)*b_rc(z,k)*exp(-b_ra(z,k)*r**2) for k in range(b_rn(z)))
def b_f2(z:Nat,r:Real)->Real: return sum(b_ra(z,k)**2*abs(b_rc(z,k))*exp(-b_ra(z,k)*r**2) for k in range(b_rn(z)))
def b_fc(z:Nat)->Real: return sum(b_rc(z,k) if b_ra(z,k)==0 else 0 for k in range(b_rn(z)))
def b_ft(z:Nat,r:Real)->Real: return sum(0 if b_ra(z,k)==0 else abs(b_rc(z,k))*exp(-b_ra(z,k)*r**2) for k in range(b_rn(z)))
def b_enc(z:Nat,e:Real,r:Real,s:Real)->Real:
    a=b_f0(z,r)
    b=b_f1(z,r)
    return r*a+e*((s-r)*abs(a+2*b*r**2)+2*abs(b)*r*(s-r)**2+s*(abs(b)*(s-r)**2+b_f2(z,r)*(s**2-r**2)**2))
def b_Z(z:Nat)->Real: return 4 if z==0 else (1 if z==1 else 1)
def b_cc2(i:Nat,j:Nat,k:Nat,l:Nat,g:Real)->Real:
    a=b_fa(i)+b_fa(j)
    b=b_fa(k)+b_fa(l)
    n=b_fn(i)+b_fn(j)
    m=b_fn(k)+b_fn(l)
    w=1/(b+g)
    r=b*g*w
    y=1/(a+r)
    e=-(a*r*y)
    w2=w*0.5
    y2=y*0.5
    @table(m+1)
    def cf(q:Nat)->Real: return choose(m,q)*(g*w)**q
    def f(u:Real,v:Real)->Real: return sum(cf(q)*mo(m-q,u,w2)*mo(n+q,v,y2) for q in range(m+1))
    def f3(A:Real,B:Real)->Real: return exp(e*(A-B)**2) if n+m==0 else exp(e*(A-B)**2)*f(b*B*w,(a*A+r*B)*y)
    return b_fm(i)*(sqrt(pi*w)*sqrt(pi*y)*sum(b_PK(b_fo(i)+s,b_fo(j)+t)*sum(b_PK(b_fo(k)+u,b_fo(l)+v)*f3(b_PC(b_fo(i)+s,b_fo(j)+t),b_PC(b_fo(k)+u,b_fo(l)+v)) for u in range(b_len(k)) for v in range(b_len(l))) for s in range(b_fl(i)) for t in range(b_len(j))))
def b_c2(i:Nat,j:Nat,k:Nat,l:Nat,g:Real)->Real: return b_cc2(i,j,k,l,g) if (b_fp(i)+b_fp(j)+b_fp(k)+b_fp(l))%2==0 else 0
def b_zn(i:Nat)->Nat: ...
def b_sl(i:Nat)->Nat: ...
def b_sj(i:Nat,j:Nat)->Nat: ...
def b_nJ(i:Nat)->Nat: ...
def b_zr(i:Nat,j:Nat)->Nat: ...
def b_zo(i:Nat,j:Nat)->Nat: ...
def b_fz(i:Nat,j:Nat,k:Nat)->Nat: ...
def b_fr(i:Nat,j:Nat,k:Nat)->Nat: ...
def b_KM_()->Nat: ...
b_KM=b_KM_()
def b_co(i:Nat,j:Nat)->Real: ...
def b_zw(i:Nat,j:Nat,k:Nat)->Real: ...
def b_fd(i:Nat)->Real: ...
def b_al(i:Nat)->Real: ...
def b_x1d(i:Nat,j:Nat)->Real: ...
def b_x2(i:Nat)->Real: ...
def b_x0_()->Real: ...
b_x0=b_x0_()
def b_e0c_()->Real: ...
b_e0c=b_e0c_()
@table(b_nM,64)
def b_sp(a:Nat,k:Nat)->Nat: return b_id(b_oc(a),b_sj(a,k))
assert all(b_sj(a,k)<b_nJ(b_oc(a)) for a in range(b_nM) for k in range(b_sl(a))) #hsj
assert all(b_nJ(h)<=b_nA(h) for h in range(8)) #hJ
assert psd(b_nM,lambda a,b:eqn(a,b)-sum(b_co(a,k)*sum(b_co(b,l)*b_G(3,3,b_sp(a,k),b_sp(b,l)) for l in range(b_sl(b))) for k in range(b_sl(a)))) #hS
assert all(0<=b_ep(z) and b_Z(z)<=gA(35000)*(b_fc(z)-b_ft(z,gA(35000))) and all(b_Z(z)<=b_enc(z,-1,gA(j),gA(j+1))+b_ep(z)/gA(j+1) for j in range(35000)) for z in range(2)) #hrad
b_sc=8*b_vc(0)/6
def b_rlo(r:Real,s:Real)->Real: return b_f0(2,r)-abs(b_f1(2,r))*(s**2-r**2)-b_f2(2,r)*(s**2-r**2)**2
def b_rok(f:Real,r:Real,y:Real)->Nat: return 1 if 0.000001<=f and 1/f+b_sc*exp(-b_oa(0)*r**2)<=y+b_e0c else 0
assert b_rok(b_fc(2)-b_ft(2,gB(400000)),gB(400000),0)==1 and all(b_rok(b_rlo(gB(j),gB(j+1)),gB(j),1/gB(j+1))==1 for j in range(400000)) #hR
assert 0<b_sc and 0<b_oa(0) and b_oa(1)==0 and b_th<=1-8*(b_ep(0)+2*b_ep(1)) #hsc
b_c0=-6*b_sc/2-4*b_sc*(6/8)**2*prod(1+gx(b_oa(0),b_oz(0,d)*2.507,-(b_oz(0,d)*2.507)) for d in range(3))-b_e0c*6*(6-1)/2-6*8*b_vc(1)
assert all(b_pv(2,h,i)<=b_pu(2,h,i) and b_pu(2,h,i)<b_nM and xr(b_oc(b_pu(2,h,i)),b_oc(b_pv(2,h,i)))==h and b_pp(2,b_pu(2,h,i),b_pv(2,h,i))==i for h in range(8) for i in range(b_pn(2,h))) #hp1
def b_X(a:Nat,b:Nat)->Nat: return xr(b_oc(a),b_oc(b))
assert all(b_pp(2,a,b)<b_pn(2,b_X(a,b)) and b_pu(2,b_X(a,b),b_pp(2,a,b))==a and b_pv(2,b_X(a,b),b_pp(2,a,b))==b for a in range(b_nM) for b in range(a+1)) #hp2
def b_zd(i:Nat)->Real: return (real(b_zn(i))-zO)/268435456
def b_zz(h:Nat,s:Nat,k:Nat,i:Nat)->Real: return b_zd(b_zo(h,s)+i*b_zr(h,s)+k)
def b_T(x:Nat,k:Nat)->Real: return b_kr(k)*b_c2(tu(tu(x)),tv(tu(x)),tu(tv(x)),tv(tv(x)),b_ka(k))
def b_k3(x:Nat,y:Nat,z:Nat)->Real: return sum(b_T(x,k)*b_T(y,k)*b_T(z,k) for k in range(b_nK2))
def b_d0(p:Nat,q:Nat,r:Nat,s:Nat)->Real:
    def ix(a:Nat,b:Nat,c:Nat,e:Nat,d:Nat)->Nat: return tri(tri(b_qi(p,a,d),b_qi(q,b,d)),tri(b_qi(r,c,d),b_qi(s,e,d)))
    return sum(b_qc(p,a)*sum(b_qc(q,b)*sum(b_qc(r,c)*sum(b_qc(s,e)*b_k3(ix(a,b,c,e,0),ix(a,b,c,e,1),ix(a,b,c,e,2)) for e in range(b_ql(s))) for c in range(b_ql(r))) for b in range(b_ql(q))) for a in range(b_ql(p)))
def b_T0(h:Nat,x:Nat)->Real: return b_d0(b_pu(0,h,tu(x)),b_pv(0,h,tu(x)),b_pu(0,h,tv(x)),b_pv(0,h,tv(x))) if tu(x)<b_pn(0,h) else 0
def b_cP(P:Nat)->Nat: return xr(b_pc(tu(P)),b_pc(tv(P)))
def b_e0(h:Nat,p:Nat,q:Nat,r:Nat,s:Nat)->Real: return b_T0(h,tri(b_pp(0,p,q),b_pp(0,r,s))) if (b_pp(0,p,q)<b_pn(0,h) and b_pu(0,h,b_pp(0,p,q))==p and b_pv(0,h,b_pp(0,p,q))==q) and (b_pp(0,r,s)<b_pn(0,h) and b_pu(0,h,b_pp(0,r,s))==r and b_pv(0,h,b_pp(0,r,s))==s) else b_d0(p,q,r,s)
def b_d1(h:Nat,P:Nat,r:Nat,d:Nat)->Real:
    p=tu(P)
    q=tv(P)
    return sum(b_co(d,k)*b_e0(h,p,q,max(r,b_sp(d,k)),min(r,b_sp(d,k))) for k in range(b_sl(d)))
def b_T1(P:Nat,j:Nat)->Real: return b_d1(b_cP(P),P,b_pu(1,b_cP(P),j),b_pv(1,b_cP(P),j)) if j<b_pn(1,b_cP(P)) else 0
def b_e1(h:Nat,P:Nat,a:Nat,b:Nat)->Real: return b_T1(P,b_pp(1,a,b)) if (b_pp(1,a,b)<b_pn(1,h) and b_pu(1,h,b_pp(1,a,b))==a and b_pv(1,h,b_pp(1,a,b))==b) else b_d1(h,P,a,b)
def b_d2(h:Nat,P:Nat,c:Nat,d:Nat)->Real: return sum(b_co(c,k)*b_e1(b_cP(P),P,b_sp(c,k),d) for k in range(b_sl(c)))
def b_T2(P:Nat,j:Nat)->Real: return b_d2(b_cP(P),P,b_pu(2,b_cP(P),j),b_pv(2,b_cP(P),j)) if j<b_pn(2,b_cP(P)) else 0
def b_e2(h:Nat,P:Nat,a:Nat,b:Nat)->Real: return b_T2(P,b_pp(2,a,b)) if (b_pp(2,a,b)<b_pn(2,h) and b_pu(2,h,b_pp(2,a,b))==a and b_pv(2,h,b_pp(2,a,b))==b) else b_d2(h,P,a,b)
def b_cM(P:Nat)->Nat: return xr(b_oc(tu(P)),b_oc(tv(P)))
def b_d3(h:Nat,P:Nat,p:Nat,b:Nat)->Real: return sum(b_co(b,k)*b_e2(b_cP(tri(p,b_sp(b,k))),tri(p,b_sp(b,k)),tu(P),tv(P)) for k in range(b_sl(b)))
def b_T3(P:Nat,j:Nat)->Real: return b_d3(b_cM(P),P,b_pu(1,b_cM(P),j),b_pv(1,b_cM(P),j)) if j<b_pn(1,b_cM(P)) else 0
def b_e3(h:Nat,P:Nat,a:Nat,b:Nat)->Real: return b_T3(P,b_pp(1,a,b)) if (b_pp(1,a,b)<b_pn(1,h) and b_pu(1,h,b_pp(1,a,b))==a and b_pv(1,h,b_pp(1,a,b))==b) else b_d3(h,P,a,b)
def b_d4(h:Nat,P:Nat,a:Nat,b:Nat)->Real: return sum(b_co(a,k)*b_e3(b_cM(P),P,b_sp(a,k),b) for k in range(b_sl(a)))
def b_T4(P:Nat,j:Nat)->Real: return b_d4(b_cM(P),P,b_pu(2,b_cM(P),j),b_pv(2,b_cM(P),j)) if j<b_pn(2,b_cM(P)) else 0
def b_e4(h:Nat,P:Nat,a:Nat,b:Nat)->Real: return b_T4(P,b_pp(2,a,b)) if (b_pp(2,a,b)<b_pn(2,h) and b_pu(2,h,b_pp(2,a,b))==a and b_pv(2,h,b_pp(2,a,b))==b) else b_d4(h,P,a,b)
def b_er(a:Nat,b:Nat,c:Nat,d:Nat)->Real: return b_e4(b_cM(tri(c,d)),tri(c,d),max(a,b),min(a,b))
def b_blk(h:Nat,s:Nat)->Nat:
    n=b_pn(2,h)
    r=b_zr(h,s)
    g=sn(s)
    @table(n,n)
    def Rb(i:Nat,j:Nat)->Real: return (1 if i==j else 2)*(b_er(b_pu(2,h,j),b_pu(2,h,i),b_pv(2,h,j),b_pv(2,h,i))+g*b_er(b_pu(2,h,j),b_pv(2,h,i),b_pv(2,h,j),b_pu(2,h,i))) if j<i+1 else 0
    @table(r,n)
    def Zt(k:Nat,i:Nat)->Real: return b_zz(h,s,k,i)
    @table(r,n)
    def nz(k:Nat,i:Nat)->Nat: return 0 if Zt(k,i)==0 else 1
    @table(n,r)
    def RZ(i:Nat,k:Nat)->Real: return sum(0 if nz(k,j)==0 else Zt(k,j)*Rb(i,j) for j in range(i+1))
    @table(r,r)
    def GG(k:Nat,l:Nat)->Real: return sum(Zt(l,i)*RZ(i,k) for i in range(n))
    return sum(0 if 0<b_zw(h,s,k) and sum(abs(GG(k,l)+GG(l,k))*b_zw(h,s,l) for l in range(r))<=b_zw(h,s,k) else 1 for k in range(r))
def b_top(zero:Nat)->Nat: return sum(b_blk(x//2,x%2) for x in range(16))
def b_run(zero:Nat)->Nat:
    @table(tri(tri(b_nE,0),0),b_nK2)
    def i_T(x:Nat,k:Nat)->Real: return b_kr(k)*b_c2(tu(tu(x)),tv(tu(x)),tu(tv(x)),tv(tv(x)),b_ka(k))
    def i_k3(x:Nat,y:Nat,z:Nat)->Real: return sum(i_T(x,k)*i_T(y,k)*i_T(z,k) for k in range(b_nK2))
    def i_d0(p:Nat,q:Nat,r:Nat,s:Nat)->Real:
        def ix(a:Nat,b:Nat,c:Nat,e:Nat,d:Nat)->Nat: return tri(tri(b_qi(p,a,d),b_qi(q,b,d)),tri(b_qi(r,c,d),b_qi(s,e,d)))
        return sum(b_qc(p,a)*sum(b_qc(q,b)*sum(b_qc(r,c)*sum(b_qc(s,e)*i_k3(ix(a,b,c,e,0),ix(a,b,c,e,1),ix(a,b,c,e,2)) for e in range(b_ql(s))) for c in range(b_ql(r))) for b in range(b_ql(q))) for a in range(b_ql(p)))
    @table(8,tri(b_pm(0),0))
    def i_T0(h:Nat,x:Nat)->Real: return i_d0(b_pu(0,h,tu(x)),b_pv(0,h,tu(x)),b_pu(0,h,tv(x)),b_pv(0,h,tv(x))) if tu(x)<b_pn(0,h) else 0
    @table(tri(b_nP,0))
    def i_cP(P:Nat)->Nat: return xr(b_pc(tu(P)),b_pc(tv(P)))
    def i_e0(h:Nat,p:Nat,q:Nat,r:Nat,s:Nat)->Real: return i_T0(h,tri(b_pp(0,p,q),b_pp(0,r,s))) if (b_pp(0,p,q)<b_pn(0,h) and b_pu(0,h,b_pp(0,p,q))==p and b_pv(0,h,b_pp(0,p,q))==q) and (b_pp(0,r,s)<b_pn(0,h) and b_pu(0,h,b_pp(0,r,s))==r and b_pv(0,h,b_pp(0,r,s))==s) else i_d0(p,q,r,s)
    def i_d1(h:Nat,P:Nat,r:Nat,d:Nat)->Real:
        p=tu(P)
        q=tv(P)
        return sum(b_co(d,k)*i_e0(h,p,q,max(r,b_sp(d,k)),min(r,b_sp(d,k))) for k in range(b_sl(d)))
    @table(tri(b_nP,0),b_pm(1))
    def i_T1(P:Nat,j:Nat)->Real: return i_d1(i_cP(P),P,b_pu(1,i_cP(P),j),b_pv(1,i_cP(P),j)) if j<b_pn(1,i_cP(P)) else 0
    def i_e1(h:Nat,P:Nat,a:Nat,b:Nat)->Real: return i_T1(P,b_pp(1,a,b)) if (b_pp(1,a,b)<b_pn(1,h) and b_pu(1,h,b_pp(1,a,b))==a and b_pv(1,h,b_pp(1,a,b))==b) else i_d1(h,P,a,b)
    def i_d2(h:Nat,P:Nat,c:Nat,d:Nat)->Real: return sum(b_co(c,k)*i_e1(i_cP(P),P,b_sp(c,k),d) for k in range(b_sl(c)))
    @table(tri(b_nP,0),b_pm(2))
    def i_T2(P:Nat,j:Nat)->Real: return i_d2(i_cP(P),P,b_pu(2,i_cP(P),j),b_pv(2,i_cP(P),j)) if j<b_pn(2,i_cP(P)) else 0
    def i_e2(h:Nat,P:Nat,a:Nat,b:Nat)->Real: return i_T2(P,b_pp(2,a,b)) if (b_pp(2,a,b)<b_pn(2,h) and b_pu(2,h,b_pp(2,a,b))==a and b_pv(2,h,b_pp(2,a,b))==b) else i_d2(h,P,a,b)
    @table(tri(b_nM,0))
    def i_cM(P:Nat)->Nat: return xr(b_oc(tu(P)),b_oc(tv(P)))
    def i_d3(h:Nat,P:Nat,p:Nat,b:Nat)->Real: return sum(b_co(b,k)*i_e2(i_cP(tri(p,b_sp(b,k))),tri(p,b_sp(b,k)),tu(P),tv(P)) for k in range(b_sl(b)))
    @table(tri(b_nM,0),b_pm(1))
    def i_T3(P:Nat,j:Nat)->Real: return i_d3(i_cM(P),P,b_pu(1,i_cM(P),j),b_pv(1,i_cM(P),j)) if j<b_pn(1,i_cM(P)) else 0
    def i_e3(h:Nat,P:Nat,a:Nat,b:Nat)->Real: return i_T3(P,b_pp(1,a,b)) if (b_pp(1,a,b)<b_pn(1,h) and b_pu(1,h,b_pp(1,a,b))==a and b_pv(1,h,b_pp(1,a,b))==b) else i_d3(h,P,a,b)
    def i_d4(h:Nat,P:Nat,a:Nat,b:Nat)->Real: return sum(b_co(a,k)*i_e3(i_cM(P),P,b_sp(a,k),b) for k in range(b_sl(a)))
    @table(tri(b_nM,0),b_pm(2))
    def i_T4(P:Nat,j:Nat)->Real: return i_d4(i_cM(P),P,b_pu(2,i_cM(P),j),b_pv(2,i_cM(P),j)) if j<b_pn(2,i_cM(P)) else 0
    def i_e4(h:Nat,P:Nat,a:Nat,b:Nat)->Real: return i_T4(P,b_pp(2,a,b)) if (b_pp(2,a,b)<b_pn(2,h) and b_pu(2,h,b_pp(2,a,b))==a and b_pv(2,h,b_pp(2,a,b))==b) else i_d4(h,P,a,b)
    def i_er(a:Nat,b:Nat,c:Nat,d:Nat)->Real: return i_e4(i_cM(tri(c,d)),tri(c,d),max(a,b),min(a,b))
    def i_blk(h:Nat,s:Nat)->Nat:
        n=b_pn(2,h)
        r=b_zr(h,s)
        g=sn(s)
        @table(n,n)
        def Rb(i:Nat,j:Nat)->Real: return (1 if i==j else 2)*(i_er(b_pu(2,h,j),b_pu(2,h,i),b_pv(2,h,j),b_pv(2,h,i))+g*i_er(b_pu(2,h,j),b_pv(2,h,i),b_pv(2,h,j),b_pu(2,h,i))) if j<i+1 else 0
        @table(r,n)
        def Zt(k:Nat,i:Nat)->Real: return b_zz(h,s,k,i)
        @table(r,n)
        def nz(k:Nat,i:Nat)->Nat: return 0 if Zt(k,i)==0 else 1
        @table(n,r)
        def RZ(i:Nat,k:Nat)->Real: return sum(0 if nz(k,j)==0 else Zt(k,j)*Rb(i,j) for j in range(i+1))
        @table(r,r)
        def GG(k:Nat,l:Nat)->Real: return sum(Zt(l,i)*RZ(i,k) for i in range(n))
        return sum(0 if 0<b_zw(h,s,k) and sum(abs(GG(k,l)+GG(l,k))*b_zw(h,s,l) for l in range(r))<=b_zw(h,s,k) else 1 for k in range(r))
    return sum(i_blk(x//2,x%2) for x in range(16))
assert b_run(0)==0 #hrun
assert 0<b_nM #hm
assert all(b_fz(t,a,b)<=b_KM for t in range(4) for a in range(b_nM) for b in range(b_nM)) #hfz
assert all(b_fz(2+s,b,a)==b_fz(2+s,a,b) and all(b_fd(b_fr(2+s,b,a)+k)==sn(s)*b_fd(b_fr(2+s,a,b)+k) for k in range(b_fz(2+s,a,b))) for s in range(2) for a in range(b_nM) for b in range(b_nM)) #hQ
def b_Y(t:Nat,a:Nat,b:Nat,c:Nat,d:Nat)->Real: return sum(b_fd(b_fr(t,a,b)+k)*b_fd(b_fr(t,c,d)+k) for k in range(min(b_fz(t,a,b),b_fz(t,c,d)))) if b_X(a,b)==b_X(c,d) else 0
def b_x1(a:Nat,b:Nat)->Real: return b_x1d(a,b) if b_oc(a)==b_oc(b) else 0
assert psd(b_nM,lambda a,b:b_x1(a,b)) and 0<=b_x0 and all(0<=b_x2(a) for a in range(b_nM)) #hx
def b_TT(a:Nat,b:Nat,c:Nat,d:Nat)->Real: return b_Y(0,c,a,b,d)-b_Y(1,c,a,b,d)-2*b_Y(1,d,a,b,c)+b_Y(2,a,b,c,d)+b_Y(3,a,b,c,d)+((b_x0 if a==c else 0)-b_x1(a,c) if b==d else 0)
@table(b_nM,b_nM)
def b_hh(a:Nat,b:Nat)->Real: return sum(b_Y(0,c,a,c,b)+3*b_Y(1,c,a,c,b)-2*b_Y(2,c,a,c,b)-6*b_Y(3,c,a,c,b) for c in range(b_nM))+2*(sum(b_al(k)*b_fd(b_fr(0,a,b)+k) for k in range(b_fz(0,a,b))) if b_X(a,b)==0 else 0)+(real(6)-1)*b_x1(a,b)-(2*(real(6)-1)*b_x0+b_x2(a) if a==b else 0)
b_ec=sum(b_al(k)**2 for k in range(b_KM))+sum(2*b_Y(2,a,b,a,b)+6*b_Y(3,a,b,a,b) for a in range(b_nM) for b in range(b_nM))+6*(real(6)-1)*b_x0+2*sum(b_x2(a) for a in range(b_nM))
def b_wt(a:Nat,b:Nat)->Real: return 0.5 if a==b else 1
def b_Tb(s:Nat,a:Nat,b:Nat,c:Nat,d:Nat)->Real: return b_wt(a,b)*b_wt(c,d)*0.5*(b_TT(a,b,c,d)+b_TT(b,a,d,c)+sn(s)*(b_TT(a,b,d,c)+b_TT(b,a,c,d)))
def b_ZZ(o:Nat,p:Nat,r:Nat)->Real: return (real(sum(zpos(b_zn(o+k),b_zn(p+k)) for k in range(r)))-real(sum(zneg(b_zn(o+k),b_zn(p+k)) for k in range(r))))*zsc
def b_KK(h:Nat,s:Nat,i:Nat,j:Nat)->Real: return (2*b_ZZ(b_zo(h,s)+i*b_zr(h,s),b_zo(h,s)+j*b_zr(h,s),b_zr(h,s)) if j<i else (b_ZZ(b_zo(h,s)+i*b_zr(h,s),b_zo(h,s)+j*b_zr(h,s),b_zr(h,s)) if j==i else 0))-b_Tb(s,b_pu(2,h,i),b_pv(2,h,i),b_pu(2,h,j),b_pv(2,h,j))+(1 if i==j and s==1 and b_pu(2,h,i)==b_pv(2,h,i) else 0)
assert all(psd(b_pn(2,x//2),lambda i,j:b_KK(x//2,x%2,i,j)) for x in range(16)) #hK
assert b_En<=show(b_c0-b_ec) #hE
def a_nF_()->Nat: ...
a_nF=a_nF_()
def a_nB_()->Nat: ...
a_nB=a_nB_()
def a_nX_()->Nat: ...
a_nX=a_nX_()
def a_nE_()->Nat: ...
a_nE=a_nE_()
def a_nT_()->Nat: ...
a_nT=a_nT_()
def a_nQ_()->Nat: ...
a_nQ=a_nQ_()
def a_nP_()->Nat: ...
a_nP=a_nP_()
def a_nM_()->Nat: ...
a_nM=a_nM_()
def a_nO_()->Nat: ...
a_nO=a_nO_()
def a_nK0_()->Nat: ...
a_nK0=a_nK0_()
def a_nK1_()->Nat: ...
a_nK1=a_nK1_()
def a_nK2_()->Nat: ...
a_nK2=a_nK2_()
def a_one_()->Nat: ...
a_one=a_one_()
def a_fn(i:Nat)->Nat: ...
def a_fp(i:Nat)->Nat: ...
def a_fl(i:Nat)->Nat: ...
def a_fm(i:Nat)->Nat: ...
def a_fo(i:Nat)->Nat: ...
def a_tf(i:Nat)->Nat: ...
def a_ql(i:Nat)->Nat: ...
def a_qi(i:Nat,j:Nat,k:Nat)->Nat: ...
def a_pc(i:Nat)->Nat: ...
def a_vx(i:Nat)->Nat: ...
def a_vz(i:Nat)->Nat: ...
def a_oc(i:Nat)->Nat: ...
def a_nA(i:Nat)->Nat: ...
def a_id(i:Nat,j:Nat)->Nat: ...
def a_mA_()->Nat: ...
a_mA=a_mA_()
def a_pn(i:Nat,j:Nat)->Nat: ...
def a_pu(i:Nat,j:Nat,k:Nat)->Nat: ...
def a_pv(i:Nat,j:Nat,k:Nat)->Nat: ...
def a_pp(i:Nat,j:Nat,k:Nat)->Nat: ...
def a_pm(i:Nat)->Nat: ...
def a_th_()->Real: ...
a_th=a_th_()
def a_fa(i:Nat)->Real: ...
def a_tk(i:Nat)->Real: ...
def a_tcd(i:Nat)->Real: ...
def a_qc(i:Nat,j:Nat)->Real: ...
def a_vc(i:Nat)->Real: ...
def a_kr(i:Nat)->Real: ...
def a_ka(i:Nat)->Real: ...
def a_ep(i:Nat)->Real: ...
def a_oa(i:Nat)->Real: ...
def a_oz(i:Nat,j:Nat)->Real: ...
def a_En_()->Real: ...
a_En=a_En_()
a_nV=2+a_nK0+a_nK1
def a_len(i:Nat)->Nat: return a_fm(i)*a_fl(i)
@table(a_nT)
def a_tc(t:Nat)->Real: return a_tcd(t)*2.507
assert all(0<=a_fa(i) and a_fp(i)<2 and all(a_tf(a_fo(i)+s)==i for s in range(a_len(i))) and (a_fm(i)==1 and a_fn(i)%2==a_fp(i) and all(a_tcd(a_fo(i)+s)==0 for s in range(a_fl(i))) or a_fm(i)==2 and a_fn(i)==0 and all(a_tcd(a_fo(i)+(a_fl(i)+s))==-a_tcd(a_fo(i)+s) and a_tk(a_fo(i)+(a_fl(i)+s))==sn(a_fp(i))*a_tk(a_fo(i)+s) for s in range(a_fl(i)))) for i in range(a_nF)) #hf
assert all(i<a_nF and 0<a_fa(i) for i in range(a_nB)) #hb
assert a_one<a_nF and a_len(a_one)==1 and a_fn(a_one)==0 and a_fp(a_one)==0 and a_fa(a_one)==0 and a_tk(a_fo(a_one))==1 #hone
assert all(a_qi(p,t,d)<a_nB and a_fp(a_qi(p,t,d))==bt(a_pc(p),d) for p in range(a_nQ) for t in range(a_ql(p)) for d in range(3)) #hq
assert all(a_id(h,i)<a_nQ and a_pc(a_id(h,i))==h for h in range(8) for i in range(a_nA(h))) #hid
assert all(a_oc(a)<8 for a in range(a_nM)) #hoc
def a_isg(i:Nat,a:Real,c:Real,p:Nat)->Nat: return 1 if i<a_nF and a_fp(i)==p and a_fn(i)==0 and a_fl(i)==1 and a_fa(i)==a and a_tcd(a_fo(i))==c and a_fm(i)*a_tk(a_fo(i))==2 else 0
assert all(0<=a_oa(k) and a_oz(k,1)==a_oz(k,0) and a_isg(a_vx(k),a_oa(k),a_oz(k,0),0)==1 and a_isg(a_vz(k),a_oa(k),a_oz(k,2),0)==1 for k in range(a_nV)) #hv
assert all(a_oz(2+k,0)==0 and a_oz(2+k,2)==0 for k in range(a_nK0)) and all(a_oz(2+a_nK0+k,0)==0 and a_oz(2+a_nK0+k,2)==1 for k in range(a_nK1)) #hv2
assert all(0<=a_ka(k) for k in range(a_nK2)) #hka
@table(a_nT,a_nT)
def a_PK(s:Nat,t:Nat)->Real: return a_tk(s)*a_tk(t)*gx(dv(a_fa(a_tf(s))*a_fa(a_tf(t)),a_fa(a_tf(s))+a_fa(a_tf(t))),a_tc(t),a_tc(s))
@table(a_nT,a_nT)
def a_PC(s:Nat,t:Nat)->Real: return dv(a_fa(a_tf(s))*a_tc(s)+a_fa(a_tf(t))*a_tc(t),a_fa(a_tf(s))+a_fa(a_tf(t)))
@table(2,a_nT,5)
def a_dc(d:Nat,t:Nat,p:Nat)->Real: return dco(d,a_fn(a_tf(t)),a_fa(a_tf(t)),a_tc(t),p)
def a_MM(d:Nat,e:Nat,n:Nat,m:Nat,s:Nat,t:Nat,u:Real,v:Real)->Real: return mo(n+m,u,v) if d+e==0 else sum(a_dc(d,s,p)*a_dc(e,t,q)*mo((n+p-2*d)+(m+q-2*e),u,v) for p in range(4*d+1) for q in range(4*e+1))
def a_J0(d:Nat,e:Nat,i:Nat,j:Nat,k:Nat,l:Nat)->Real:
    a=a_fa(i)+a_fa(j)
    b=a_fa(k)+a_fa(l)
    w=1/(a+b)
    r=-(a*b*w)
    z=w*0.5
    def g(s:Nat,t:Nat,u:Nat,v:Nat)->Real:
        x=a_PK(u,v)*exp(r*(a_PC(s,t)-a_PC(u,v))**2)
        return x if d+e+a_fn(i)+a_fn(j)==0 else x*a_MM(d,e,a_fn(i),a_fn(j),s,t,(a*a_PC(s,t)+b*a_PC(u,v))*w,z)
    return a_fm(i)*(sqrt(pi*w)*sum(a_PK(a_fo(i)+s,a_fo(j)+t)*sum(g(a_fo(i)+s,a_fo(j)+t,a_fo(k)+u,a_fo(l)+v) for u in range(a_len(k)) for v in range(a_len(l))) for s in range(a_fl(i)) for t in range(a_len(j))))
def a_J(d:Nat,e:Nat,i:Nat,j:Nat,k:Nat,l:Nat)->Real: return a_J0(d,e,i,j,k,l) if a_fp(i)==a_fp(j) else 0
@table(2,2,a_nB,a_nB)
def a_S1(d:Nat,e:Nat,i:Nat,j:Nat)->Real: return a_J(d,e,i,j,a_one,a_one)
def a_G(u:Nat,v:Nat,p:Nat,q:Nat)->Real: return sum(a_qc(p,s)*a_qc(q,t)*prod(a_S1(eqn(d,u),eqn(d,v),a_qi(p,s,d),a_qi(q,t,d)) for d in range(3)) for s in range(a_ql(p)) for t in range(a_ql(q)))
def a_rn(z:Nat)->Nat: return a_nK0 if z==0 else (a_nK1 if z==1 else a_nK2)
@table(3,a_nV+a_nK2)
def a_rc(z:Nat,k:Nat)->Real: return (-8*a_vc(2+k) if z==0 else (-4*a_vc(2+a_nK0+k) if z==1 else a_kr(k)**3)) if k<a_rn(z) else 0
def a_ra(z:Nat,k:Nat)->Real: return a_oa(2+k) if z==0 else (a_oa(2+a_nK0+k) if z==1 else a_ka(k))
def a_f0(z:Nat,r:Real)->Real: return sum(a_rc(z,k)*exp(-a_ra(z,k)*r**2) for k in range(a_rn(z)))
def a_f1(z:Nat,r:Real)->Real: return sum(-a_ra(z,k)*a_rc(z,k)*exp(-a_ra(z,k)*r**2) for k in range(a_rn(z)))
def a_f2(z:Nat,r:Real)->Real: return sum(a_ra(z,k)**2*abs(a_rc(z,k))*exp(-a_ra(z,k)*r**2) for k in range(a_rn(z)))
def a_fc(z:Nat)->Real: return sum(a_rc(z,k) if a_ra(z,k)==0 else 0 for k in range(a_rn(z)))
def a_ft(z:Nat,r:Real)->Real: return sum(0 if a_ra(z,k)==0 else abs(a_rc(z,k))*exp(-a_ra(z,k)*r**2) for k in range(a_rn(z)))
def a_enc(z:Nat,e:Real,r:Real,s:Real)->Real:
    a=a_f0(z,r)
    b=a_f1(z,r)
    return r*a+e*((s-r)*abs(a+2*b*r**2)+2*abs(b)*r*(s-r)**2+s*(abs(b)*(s-r)**2+a_f2(z,r)*(s**2-r**2)**2))
def a_Z(z:Nat)->Real: return 4 if z==0 else (0 if z==1 else 1)
def a_cc2(i:Nat,j:Nat,k:Nat,l:Nat,g:Real)->Real:
    a=a_fa(i)+a_fa(j)
    b=a_fa(k)+a_fa(l)
    n=a_fn(i)+a_fn(j)
    m=a_fn(k)+a_fn(l)
    w=1/(b+g)
    r=b*g*w
    y=1/(a+r)
    e=-(a*r*y)
    w2=w*0.5
    y2=y*0.5
    @table(m+1)
    def cf(q:Nat)->Real: return choose(m,q)*(g*w)**q
    def f(u:Real,v:Real)->Real: return sum(cf(q)*mo(m-q,u,w2)*mo(n+q,v,y2) for q in range(m+1))
    def f3(A:Real,B:Real)->Real: return exp(e*(A-B)**2) if n+m==0 else exp(e*(A-B)**2)*f(b*B*w,(a*A+r*B)*y)
    return a_fm(i)*(sqrt(pi*w)*sqrt(pi*y)*sum(a_PK(a_fo(i)+s,a_fo(j)+t)*sum(a_PK(a_fo(k)+u,a_fo(l)+v)*f3(a_PC(a_fo(i)+s,a_fo(j)+t),a_PC(a_fo(k)+u,a_fo(l)+v)) for u in range(a_len(k)) for v in range(a_len(l))) for s in range(a_fl(i)) for t in range(a_len(j))))
def a_c2(i:Nat,j:Nat,k:Nat,l:Nat,g:Real)->Real: return a_cc2(i,j,k,l,g) if (a_fp(i)+a_fp(j)+a_fp(k)+a_fp(l))%2==0 else 0
def a_zn(i:Nat)->Nat: ...
def a_sl(i:Nat)->Nat: ...
def a_sj(i:Nat,j:Nat)->Nat: ...
def a_nJ(i:Nat)->Nat: ...
def a_zr(i:Nat,j:Nat)->Nat: ...
def a_zo(i:Nat,j:Nat)->Nat: ...
def a_fz(i:Nat,j:Nat,k:Nat)->Nat: ...
def a_fr(i:Nat,j:Nat,k:Nat)->Nat: ...
def a_KM_()->Nat: ...
a_KM=a_KM_()
def a_co(i:Nat,j:Nat)->Real: ...
def a_zw(i:Nat,j:Nat,k:Nat)->Real: ...
def a_fd(i:Nat)->Real: ...
def a_al(i:Nat)->Real: ...
def a_x1d(i:Nat,j:Nat)->Real: ...
def a_x2(i:Nat)->Real: ...
def a_x0_()->Real: ...
a_x0=a_x0_()
def a_e0c_()->Real: ...
a_e0c=a_e0c_()
@table(a_nM,64)
def a_sp(a:Nat,k:Nat)->Nat: return a_id(a_oc(a),a_sj(a,k))
assert all(a_sj(a,k)<a_nJ(a_oc(a)) for a in range(a_nM) for k in range(a_sl(a))) #hsj
assert all(a_nJ(h)<=a_nA(h) for h in range(8)) #hJ
assert psd(a_nM,lambda a,b:eqn(a,b)-sum(a_co(a,k)*sum(a_co(b,l)*a_G(3,3,a_sp(a,k),a_sp(b,l)) for l in range(a_sl(b))) for k in range(a_sl(a)))) #hS
assert all(0<=a_ep(z) and a_Z(z)<=gA(35000)*(a_fc(z)-a_ft(z,gA(35000))) and all(a_Z(z)<=a_enc(z,-1,gA(j),gA(j+1))+a_ep(z)/gA(j+1) for j in range(35000)) for z in range(2)) #hrad
a_sc=8*a_vc(0)/4
def a_rlo(r:Real,s:Real)->Real: return a_f0(2,r)-abs(a_f1(2,r))*(s**2-r**2)-a_f2(2,r)*(s**2-r**2)**2
def a_rok(f:Real,r:Real,y:Real)->Nat: return 1 if 0.000001<=f and 1/f+a_sc*exp(-a_oa(0)*r**2)<=y+a_e0c else 0
assert a_rok(a_fc(2)-a_ft(2,gB(400000)),gB(400000),0)==1 and all(a_rok(a_rlo(gB(j),gB(j+1)),gB(j),1/gB(j+1))==1 for j in range(400000)) #hR
assert 0<a_sc and 0<a_oa(0) and a_oa(1)==0 and a_th<=1-8*(a_ep(0)+2*a_ep(1)) #hsc
a_c0=-4*a_sc/2-4*a_sc*(4/8)**2*prod(1+gx(a_oa(0),a_oz(0,d)*2.507,-(a_oz(0,d)*2.507)) for d in range(3))-a_e0c*4*(4-1)/2-4*8*a_vc(1)
assert all(a_pv(2,h,i)<=a_pu(2,h,i) and a_pu(2,h,i)<a_nM and xr(a_oc(a_pu(2,h,i)),a_oc(a_pv(2,h,i)))==h and a_pp(2,a_pu(2,h,i),a_pv(2,h,i))==i for h in range(8) for i in range(a_pn(2,h))) #hp1
def a_X(a:Nat,b:Nat)->Nat: return xr(a_oc(a),a_oc(b))
assert all(a_pp(2,a,b)<a_pn(2,a_X(a,b)) and a_pu(2,a_X(a,b),a_pp(2,a,b))==a and a_pv(2,a_X(a,b),a_pp(2,a,b))==b for a in range(a_nM) for b in range(a+1)) #hp2
def a_zd(i:Nat)->Real: return (real(a_zn(i))-zO)/268435456
def a_zz(h:Nat,s:Nat,k:Nat,i:Nat)->Real: return a_zd(a_zo(h,s)+i*a_zr(h,s)+k)
def a_T(x:Nat,k:Nat)->Real: return a_kr(k)*a_c2(tu(tu(x)),tv(tu(x)),tu(tv(x)),tv(tv(x)),a_ka(k))
def a_k3(x:Nat,y:Nat,z:Nat)->Real: return sum(a_T(x,k)*a_T(y,k)*a_T(z,k) for k in range(a_nK2))
def a_d0(p:Nat,q:Nat,r:Nat,s:Nat)->Real:
    def ix(a:Nat,b:Nat,c:Nat,e:Nat,d:Nat)->Nat: return tri(tri(a_qi(p,a,d),a_qi(q,b,d)),tri(a_qi(r,c,d),a_qi(s,e,d)))
    return sum(a_qc(p,a)*sum(a_qc(q,b)*sum(a_qc(r,c)*sum(a_qc(s,e)*a_k3(ix(a,b,c,e,0),ix(a,b,c,e,1),ix(a,b,c,e,2)) for e in range(a_ql(s))) for c in range(a_ql(r))) for b in range(a_ql(q))) for a in range(a_ql(p)))
def a_T0(h:Nat,x:Nat)->Real: return a_d0(a_pu(0,h,tu(x)),a_pv(0,h,tu(x)),a_pu(0,h,tv(x)),a_pv(0,h,tv(x))) if tu(x)<a_pn(0,h) else 0
def a_cP(P:Nat)->Nat: return xr(a_pc(tu(P)),a_pc(tv(P)))
def a_e0(h:Nat,p:Nat,q:Nat,r:Nat,s:Nat)->Real: return a_T0(h,tri(a_pp(0,p,q),a_pp(0,r,s))) if (a_pp(0,p,q)<a_pn(0,h) and a_pu(0,h,a_pp(0,p,q))==p and a_pv(0,h,a_pp(0,p,q))==q) and (a_pp(0,r,s)<a_pn(0,h) and a_pu(0,h,a_pp(0,r,s))==r and a_pv(0,h,a_pp(0,r,s))==s) else a_d0(p,q,r,s)
def a_d1(h:Nat,P:Nat,r:Nat,d:Nat)->Real:
    p=tu(P)
    q=tv(P)
    return sum(a_co(d,k)*a_e0(h,p,q,max(r,a_sp(d,k)),min(r,a_sp(d,k))) for k in range(a_sl(d)))
def a_T1(P:Nat,j:Nat)->Real: return a_d1(a_cP(P),P,a_pu(1,a_cP(P),j),a_pv(1,a_cP(P),j)) if j<a_pn(1,a_cP(P)) else 0
def a_e1(h:Nat,P:Nat,a:Nat,b:Nat)->Real: return a_T1(P,a_pp(1,a,b)) if (a_pp(1,a,b)<a_pn(1,h) and a_pu(1,h,a_pp(1,a,b))==a and a_pv(1,h,a_pp(1,a,b))==b) else a_d1(h,P,a,b)
def a_d2(h:Nat,P:Nat,c:Nat,d:Nat)->Real: return sum(a_co(c,k)*a_e1(a_cP(P),P,a_sp(c,k),d) for k in range(a_sl(c)))
def a_T2(P:Nat,j:Nat)->Real: return a_d2(a_cP(P),P,a_pu(2,a_cP(P),j),a_pv(2,a_cP(P),j)) if j<a_pn(2,a_cP(P)) else 0
def a_e2(h:Nat,P:Nat,a:Nat,b:Nat)->Real: return a_T2(P,a_pp(2,a,b)) if (a_pp(2,a,b)<a_pn(2,h) and a_pu(2,h,a_pp(2,a,b))==a and a_pv(2,h,a_pp(2,a,b))==b) else a_d2(h,P,a,b)
def a_cM(P:Nat)->Nat: return xr(a_oc(tu(P)),a_oc(tv(P)))
def a_d3(h:Nat,P:Nat,p:Nat,b:Nat)->Real: return sum(a_co(b,k)*a_e2(a_cP(tri(p,a_sp(b,k))),tri(p,a_sp(b,k)),tu(P),tv(P)) for k in range(a_sl(b)))
def a_T3(P:Nat,j:Nat)->Real: return a_d3(a_cM(P),P,a_pu(1,a_cM(P),j),a_pv(1,a_cM(P),j)) if j<a_pn(1,a_cM(P)) else 0
def a_e3(h:Nat,P:Nat,a:Nat,b:Nat)->Real: return a_T3(P,a_pp(1,a,b)) if (a_pp(1,a,b)<a_pn(1,h) and a_pu(1,h,a_pp(1,a,b))==a and a_pv(1,h,a_pp(1,a,b))==b) else a_d3(h,P,a,b)
def a_d4(h:Nat,P:Nat,a:Nat,b:Nat)->Real: return sum(a_co(a,k)*a_e3(a_cM(P),P,a_sp(a,k),b) for k in range(a_sl(a)))
def a_T4(P:Nat,j:Nat)->Real: return a_d4(a_cM(P),P,a_pu(2,a_cM(P),j),a_pv(2,a_cM(P),j)) if j<a_pn(2,a_cM(P)) else 0
def a_e4(h:Nat,P:Nat,a:Nat,b:Nat)->Real: return a_T4(P,a_pp(2,a,b)) if (a_pp(2,a,b)<a_pn(2,h) and a_pu(2,h,a_pp(2,a,b))==a and a_pv(2,h,a_pp(2,a,b))==b) else a_d4(h,P,a,b)
def a_er(a:Nat,b:Nat,c:Nat,d:Nat)->Real: return a_e4(a_cM(tri(c,d)),tri(c,d),max(a,b),min(a,b))
def a_blk(h:Nat,s:Nat)->Nat:
    n=a_pn(2,h)
    r=a_zr(h,s)
    g=sn(s)
    @table(n,n)
    def Rb(i:Nat,j:Nat)->Real: return (1 if i==j else 2)*(a_er(a_pu(2,h,j),a_pu(2,h,i),a_pv(2,h,j),a_pv(2,h,i))+g*a_er(a_pu(2,h,j),a_pv(2,h,i),a_pv(2,h,j),a_pu(2,h,i))) if j<i+1 else 0
    @table(r,n)
    def Zt(k:Nat,i:Nat)->Real: return a_zz(h,s,k,i)
    @table(r,n)
    def nz(k:Nat,i:Nat)->Nat: return 0 if Zt(k,i)==0 else 1
    @table(n,r)
    def RZ(i:Nat,k:Nat)->Real: return sum(0 if nz(k,j)==0 else Zt(k,j)*Rb(i,j) for j in range(i+1))
    @table(r,r)
    def GG(k:Nat,l:Nat)->Real: return sum(Zt(l,i)*RZ(i,k) for i in range(n))
    return sum(0 if 0<a_zw(h,s,k) and sum(abs(GG(k,l)+GG(l,k))*a_zw(h,s,l) for l in range(r))<=a_zw(h,s,k) else 1 for k in range(r))
def a_top(zero:Nat)->Nat: return sum(a_blk(x//2,x%2) for x in range(16))
def a_run(zero:Nat)->Nat:
    @table(tri(tri(a_nE,0),0),a_nK2)
    def i_T(x:Nat,k:Nat)->Real: return a_kr(k)*a_c2(tu(tu(x)),tv(tu(x)),tu(tv(x)),tv(tv(x)),a_ka(k))
    def i_k3(x:Nat,y:Nat,z:Nat)->Real: return sum(i_T(x,k)*i_T(y,k)*i_T(z,k) for k in range(a_nK2))
    def i_d0(p:Nat,q:Nat,r:Nat,s:Nat)->Real:
        def ix(a:Nat,b:Nat,c:Nat,e:Nat,d:Nat)->Nat: return tri(tri(a_qi(p,a,d),a_qi(q,b,d)),tri(a_qi(r,c,d),a_qi(s,e,d)))
        return sum(a_qc(p,a)*sum(a_qc(q,b)*sum(a_qc(r,c)*sum(a_qc(s,e)*i_k3(ix(a,b,c,e,0),ix(a,b,c,e,1),ix(a,b,c,e,2)) for e in range(a_ql(s))) for c in range(a_ql(r))) for b in range(a_ql(q))) for a in range(a_ql(p)))
    @table(8,tri(a_pm(0),0))
    def i_T0(h:Nat,x:Nat)->Real: return i_d0(a_pu(0,h,tu(x)),a_pv(0,h,tu(x)),a_pu(0,h,tv(x)),a_pv(0,h,tv(x))) if tu(x)<a_pn(0,h) else 0
    @table(tri(a_nP,0))
    def i_cP(P:Nat)->Nat: return xr(a_pc(tu(P)),a_pc(tv(P)))
    def i_e0(h:Nat,p:Nat,q:Nat,r:Nat,s:Nat)->Real: return i_T0(h,tri(a_pp(0,p,q),a_pp(0,r,s))) if (a_pp(0,p,q)<a_pn(0,h) and a_pu(0,h,a_pp(0,p,q))==p and a_pv(0,h,a_pp(0,p,q))==q) and (a_pp(0,r,s)<a_pn(0,h) and a_pu(0,h,a_pp(0,r,s))==r and a_pv(0,h,a_pp(0,r,s))==s) else i_d0(p,q,r,s)
    def i_d1(h:Nat,P:Nat,r:Nat,d:Nat)->Real:
        p=tu(P)
        q=tv(P)
        return sum(a_co(d,k)*i_e0(h,p,q,max(r,a_sp(d,k)),min(r,a_sp(d,k))) for k in range(a_sl(d)))
    @table(tri(a_nP,0),a_pm(1))
    def i_T1(P:Nat,j:Nat)->Real: return i_d1(i_cP(P),P,a_pu(1,i_cP(P),j),a_pv(1,i_cP(P),j)) if j<a_pn(1,i_cP(P)) else 0
    def i_e1(h:Nat,P:Nat,a:Nat,b:Nat)->Real: return i_T1(P,a_pp(1,a,b)) if (a_pp(1,a,b)<a_pn(1,h) and a_pu(1,h,a_pp(1,a,b))==a and a_pv(1,h,a_pp(1,a,b))==b) else i_d1(h,P,a,b)
    def i_d2(h:Nat,P:Nat,c:Nat,d:Nat)->Real: return sum(a_co(c,k)*i_e1(i_cP(P),P,a_sp(c,k),d) for k in range(a_sl(c)))
    @table(tri(a_nP,0),a_pm(2))
    def i_T2(P:Nat,j:Nat)->Real: return i_d2(i_cP(P),P,a_pu(2,i_cP(P),j),a_pv(2,i_cP(P),j)) if j<a_pn(2,i_cP(P)) else 0
    def i_e2(h:Nat,P:Nat,a:Nat,b:Nat)->Real: return i_T2(P,a_pp(2,a,b)) if (a_pp(2,a,b)<a_pn(2,h) and a_pu(2,h,a_pp(2,a,b))==a and a_pv(2,h,a_pp(2,a,b))==b) else i_d2(h,P,a,b)
    @table(tri(a_nM,0))
    def i_cM(P:Nat)->Nat: return xr(a_oc(tu(P)),a_oc(tv(P)))
    def i_d3(h:Nat,P:Nat,p:Nat,b:Nat)->Real: return sum(a_co(b,k)*i_e2(i_cP(tri(p,a_sp(b,k))),tri(p,a_sp(b,k)),tu(P),tv(P)) for k in range(a_sl(b)))
    @table(tri(a_nM,0),a_pm(1))
    def i_T3(P:Nat,j:Nat)->Real: return i_d3(i_cM(P),P,a_pu(1,i_cM(P),j),a_pv(1,i_cM(P),j)) if j<a_pn(1,i_cM(P)) else 0
    def i_e3(h:Nat,P:Nat,a:Nat,b:Nat)->Real: return i_T3(P,a_pp(1,a,b)) if (a_pp(1,a,b)<a_pn(1,h) and a_pu(1,h,a_pp(1,a,b))==a and a_pv(1,h,a_pp(1,a,b))==b) else i_d3(h,P,a,b)
    def i_d4(h:Nat,P:Nat,a:Nat,b:Nat)->Real: return sum(a_co(a,k)*i_e3(i_cM(P),P,a_sp(a,k),b) for k in range(a_sl(a)))
    @table(tri(a_nM,0),a_pm(2))
    def i_T4(P:Nat,j:Nat)->Real: return i_d4(i_cM(P),P,a_pu(2,i_cM(P),j),a_pv(2,i_cM(P),j)) if j<a_pn(2,i_cM(P)) else 0
    def i_e4(h:Nat,P:Nat,a:Nat,b:Nat)->Real: return i_T4(P,a_pp(2,a,b)) if (a_pp(2,a,b)<a_pn(2,h) and a_pu(2,h,a_pp(2,a,b))==a and a_pv(2,h,a_pp(2,a,b))==b) else i_d4(h,P,a,b)
    def i_er(a:Nat,b:Nat,c:Nat,d:Nat)->Real: return i_e4(i_cM(tri(c,d)),tri(c,d),max(a,b),min(a,b))
    def i_blk(h:Nat,s:Nat)->Nat:
        n=a_pn(2,h)
        r=a_zr(h,s)
        g=sn(s)
        @table(n,n)
        def Rb(i:Nat,j:Nat)->Real: return (1 if i==j else 2)*(i_er(a_pu(2,h,j),a_pu(2,h,i),a_pv(2,h,j),a_pv(2,h,i))+g*i_er(a_pu(2,h,j),a_pv(2,h,i),a_pv(2,h,j),a_pu(2,h,i))) if j<i+1 else 0
        @table(r,n)
        def Zt(k:Nat,i:Nat)->Real: return a_zz(h,s,k,i)
        @table(r,n)
        def nz(k:Nat,i:Nat)->Nat: return 0 if Zt(k,i)==0 else 1
        @table(n,r)
        def RZ(i:Nat,k:Nat)->Real: return sum(0 if nz(k,j)==0 else Zt(k,j)*Rb(i,j) for j in range(i+1))
        @table(r,r)
        def GG(k:Nat,l:Nat)->Real: return sum(Zt(l,i)*RZ(i,k) for i in range(n))
        return sum(0 if 0<a_zw(h,s,k) and sum(abs(GG(k,l)+GG(l,k))*a_zw(h,s,l) for l in range(r))<=a_zw(h,s,k) else 1 for k in range(r))
    return sum(i_blk(x//2,x%2) for x in range(16))
assert a_run(0)==0 #hrun
assert 0<a_nM #hm
assert all(a_fz(t,a,b)<=a_KM for t in range(4) for a in range(a_nM) for b in range(a_nM)) #hfz
assert all(a_fz(2+s,b,a)==a_fz(2+s,a,b) and all(a_fd(a_fr(2+s,b,a)+k)==sn(s)*a_fd(a_fr(2+s,a,b)+k) for k in range(a_fz(2+s,a,b))) for s in range(2) for a in range(a_nM) for b in range(a_nM)) #hQ
def a_Y(t:Nat,a:Nat,b:Nat,c:Nat,d:Nat)->Real: return sum(a_fd(a_fr(t,a,b)+k)*a_fd(a_fr(t,c,d)+k) for k in range(min(a_fz(t,a,b),a_fz(t,c,d)))) if a_X(a,b)==a_X(c,d) else 0
def a_x1(a:Nat,b:Nat)->Real: return a_x1d(a,b) if a_oc(a)==a_oc(b) else 0
assert psd(a_nM,lambda a,b:a_x1(a,b)) and 0<=a_x0 and all(0<=a_x2(a) for a in range(a_nM)) #hx
def a_TT(a:Nat,b:Nat,c:Nat,d:Nat)->Real: return a_Y(0,c,a,b,d)-a_Y(1,c,a,b,d)-2*a_Y(1,d,a,b,c)+a_Y(2,a,b,c,d)+a_Y(3,a,b,c,d)+((a_x0 if a==c else 0)-a_x1(a,c) if b==d else 0)
@table(a_nM,a_nM)
def a_hh(a:Nat,b:Nat)->Real: return sum(a_Y(0,c,a,c,b)+3*a_Y(1,c,a,c,b)-2*a_Y(2,c,a,c,b)-6*a_Y(3,c,a,c,b) for c in range(a_nM))+2*(sum(a_al(k)*a_fd(a_fr(0,a,b)+k) for k in range(a_fz(0,a,b))) if a_X(a,b)==0 else 0)+(real(4)-1)*a_x1(a,b)-(2*(real(4)-1)*a_x0+a_x2(a) if a==b else 0)
a_ec=sum(a_al(k)**2 for k in range(a_KM))+sum(2*a_Y(2,a,b,a,b)+6*a_Y(3,a,b,a,b) for a in range(a_nM) for b in range(a_nM))+4*(real(4)-1)*a_x0+2*sum(a_x2(a) for a in range(a_nM))
def a_wt(a:Nat,b:Nat)->Real: return 0.5 if a==b else 1
def a_Tb(s:Nat,a:Nat,b:Nat,c:Nat,d:Nat)->Real: return a_wt(a,b)*a_wt(c,d)*0.5*(a_TT(a,b,c,d)+a_TT(b,a,d,c)+sn(s)*(a_TT(a,b,d,c)+a_TT(b,a,c,d)))
def a_ZZ(o:Nat,p:Nat,r:Nat)->Real: return (real(sum(zpos(a_zn(o+k),a_zn(p+k)) for k in range(r)))-real(sum(zneg(a_zn(o+k),a_zn(p+k)) for k in range(r))))*zsc
def a_KK(h:Nat,s:Nat,i:Nat,j:Nat)->Real: return (2*a_ZZ(a_zo(h,s)+i*a_zr(h,s),a_zo(h,s)+j*a_zr(h,s),a_zr(h,s)) if j<i else (a_ZZ(a_zo(h,s)+i*a_zr(h,s),a_zo(h,s)+j*a_zr(h,s),a_zr(h,s)) if j==i else 0))-a_Tb(s,a_pu(2,h,i),a_pv(2,h,i),a_pu(2,h,j),a_pv(2,h,j))+(1 if i==j and s==1 and a_pu(2,h,i)==a_pv(2,h,i) else 0)
assert all(psd(a_pn(2,x//2),lambda i,j:a_KK(x//2,x%2,i,j)) for x in range(16)) #hK
assert a_En<=show(a_c0-a_ec) #hE
def d_nF_()->Nat: ...
d_nF=d_nF_()
def d_nB_()->Nat: ...
d_nB=d_nB_()
def d_nX_()->Nat: ...
d_nX=d_nX_()
def d_nE_()->Nat: ...
d_nE=d_nE_()
def d_nT_()->Nat: ...
d_nT=d_nT_()
def d_nQ_()->Nat: ...
d_nQ=d_nQ_()
def d_nP_()->Nat: ...
d_nP=d_nP_()
def d_nM_()->Nat: ...
d_nM=d_nM_()
def d_nO_()->Nat: ...
d_nO=d_nO_()
def d_nK0_()->Nat: ...
d_nK0=d_nK0_()
def d_nK1_()->Nat: ...
d_nK1=d_nK1_()
def d_nK2_()->Nat: ...
d_nK2=d_nK2_()
def d_one_()->Nat: ...
d_one=d_one_()
def d_fn(i:Nat)->Nat: ...
def d_fp(i:Nat)->Nat: ...
def d_fl(i:Nat)->Nat: ...
def d_fm(i:Nat)->Nat: ...
def d_fo(i:Nat)->Nat: ...
def d_tf(i:Nat)->Nat: ...
def d_ql(i:Nat)->Nat: ...
def d_qi(i:Nat,j:Nat,k:Nat)->Nat: ...
def d_pc(i:Nat)->Nat: ...
def d_vx(i:Nat)->Nat: ...
def d_vz(i:Nat)->Nat: ...
def d_oc(i:Nat)->Nat: ...
def d_nA(i:Nat)->Nat: ...
def d_id(i:Nat,j:Nat)->Nat: ...
def d_mA_()->Nat: ...
d_mA=d_mA_()
def d_pn(i:Nat,j:Nat)->Nat: ...
def d_pu(i:Nat,j:Nat,k:Nat)->Nat: ...
def d_pv(i:Nat,j:Nat,k:Nat)->Nat: ...
def d_pp(i:Nat,j:Nat,k:Nat)->Nat: ...
def d_pm(i:Nat)->Nat: ...
def d_th_()->Real: ...
d_th=d_th_()
def d_fa(i:Nat)->Real: ...
def d_tk(i:Nat)->Real: ...
def d_tcd(i:Nat)->Real: ...
def d_qc(i:Nat,j:Nat)->Real: ...
def d_vc(i:Nat)->Real: ...
def d_kr(i:Nat)->Real: ...
def d_ka(i:Nat)->Real: ...
def d_ep(i:Nat)->Real: ...
def d_oa(i:Nat)->Real: ...
def d_oz(i:Nat,j:Nat)->Real: ...
def d_En_()->Real: ...
d_En=d_En_()
d_nV=2+d_nK0+d_nK1
def d_len(i:Nat)->Nat: return d_fm(i)*d_fl(i)
@table(d_nT)
def d_tc(t:Nat)->Real: return d_tcd(t)*2.507
assert all(0<=d_fa(i) and d_fp(i)<2 and all(d_tf(d_fo(i)+s)==i for s in range(d_len(i))) and (d_fm(i)==1 and d_fn(i)%2==d_fp(i) and all(d_tcd(d_fo(i)+s)==0 for s in range(d_fl(i))) or d_fm(i)==2 and d_fn(i)==0 and all(d_tcd(d_fo(i)+(d_fl(i)+s))==-d_tcd(d_fo(i)+s) and d_tk(d_fo(i)+(d_fl(i)+s))==sn(d_fp(i))*d_tk(d_fo(i)+s) for s in range(d_fl(i)))) for i in range(d_nF)) #hf
assert all(i<d_nF and 0<d_fa(i) for i in range(d_nB)) #hb
assert d_one<d_nF and d_len(d_one)==1 and d_fn(d_one)==0 and d_fp(d_one)==0 and d_fa(d_one)==0 and d_tk(d_fo(d_one))==1 #hone
assert all(d_qi(p,t,d)<d_nB and d_fp(d_qi(p,t,d))==bt(d_pc(p),d) for p in range(d_nQ) for t in range(d_ql(p)) for d in range(3)) #hq
assert all(d_id(h,i)<d_nQ and d_pc(d_id(h,i))==h for h in range(8) for i in range(d_nA(h))) #hid
assert all(d_oc(a)<8 for a in range(d_nM)) #hoc
def d_isg(i:Nat,a:Real,c:Real,p:Nat)->Nat: return 1 if i<d_nF and d_fp(i)==p and d_fn(i)==0 and d_fl(i)==1 and d_fa(i)==a and d_tcd(d_fo(i))==c and d_fm(i)*d_tk(d_fo(i))==2 else 0
assert all(0<=d_oa(k) and d_oz(k,1)==d_oz(k,0) and d_isg(d_vx(k),d_oa(k),d_oz(k,0),0)==1 and d_isg(d_vz(k),d_oa(k),d_oz(k,2),0)==1 for k in range(d_nV)) #hv
assert all(d_oz(2+k,0)==0 and d_oz(2+k,2)==0 for k in range(d_nK0)) and all(d_oz(2+d_nK0+k,0)==0 and d_oz(2+d_nK0+k,2)==1 for k in range(d_nK1)) #hv2
assert all(0<=d_ka(k) for k in range(d_nK2)) #hka
@table(d_nT,d_nT)
def d_PK(s:Nat,t:Nat)->Real: return d_tk(s)*d_tk(t)*gx(dv(d_fa(d_tf(s))*d_fa(d_tf(t)),d_fa(d_tf(s))+d_fa(d_tf(t))),d_tc(t),d_tc(s))
@table(d_nT,d_nT)
def d_PC(s:Nat,t:Nat)->Real: return dv(d_fa(d_tf(s))*d_tc(s)+d_fa(d_tf(t))*d_tc(t),d_fa(d_tf(s))+d_fa(d_tf(t)))
@table(2,d_nT,5)
def d_dc(d:Nat,t:Nat,p:Nat)->Real: return dco(d,d_fn(d_tf(t)),d_fa(d_tf(t)),d_tc(t),p)
def d_MM(d:Nat,e:Nat,n:Nat,m:Nat,s:Nat,t:Nat,u:Real,v:Real)->Real: return mo(n+m,u,v) if d+e==0 else sum(d_dc(d,s,p)*d_dc(e,t,q)*mo((n+p-2*d)+(m+q-2*e),u,v) for p in range(4*d+1) for q in range(4*e+1))
def d_J0(d:Nat,e:Nat,i:Nat,j:Nat,k:Nat,l:Nat)->Real:
    a=d_fa(i)+d_fa(j)
    b=d_fa(k)+d_fa(l)
    w=1/(a+b)
    r=-(a*b*w)
    z=w*0.5
    def g(s:Nat,t:Nat,u:Nat,v:Nat)->Real:
        x=d_PK(u,v)*exp(r*(d_PC(s,t)-d_PC(u,v))**2)
        return x if d+e+d_fn(i)+d_fn(j)==0 else x*d_MM(d,e,d_fn(i),d_fn(j),s,t,(a*d_PC(s,t)+b*d_PC(u,v))*w,z)
    return d_fm(i)*(sqrt(pi*w)*sum(d_PK(d_fo(i)+s,d_fo(j)+t)*sum(g(d_fo(i)+s,d_fo(j)+t,d_fo(k)+u,d_fo(l)+v) for u in range(d_len(k)) for v in range(d_len(l))) for s in range(d_fl(i)) for t in range(d_len(j))))
def d_J(d:Nat,e:Nat,i:Nat,j:Nat,k:Nat,l:Nat)->Real: return d_J0(d,e,i,j,k,l) if d_fp(i)==d_fp(j) else 0
@table(2,2,d_nB,d_nB)
def d_S1(d:Nat,e:Nat,i:Nat,j:Nat)->Real: return d_J(d,e,i,j,d_one,d_one)
def d_G(u:Nat,v:Nat,p:Nat,q:Nat)->Real: return sum(d_qc(p,s)*d_qc(q,t)*prod(d_S1(eqn(d,u),eqn(d,v),d_qi(p,s,d),d_qi(q,t,d)) for d in range(3)) for s in range(d_ql(p)) for t in range(d_ql(q)))
def d_rn(z:Nat)->Nat: return d_nK0 if z==0 else (d_nK1 if z==1 else d_nK2)
@table(3,d_nV+d_nK2)
def d_rc(z:Nat,k:Nat)->Real: return (-8*d_vc(2+k) if z==0 else (-4*d_vc(2+d_nK0+k) if z==1 else d_kr(k)**3)) if k<d_rn(z) else 0
def d_ra(z:Nat,k:Nat)->Real: return d_oa(2+k) if z==0 else (d_oa(2+d_nK0+k) if z==1 else d_ka(k))
def d_f0(z:Nat,r:Real)->Real: return sum(d_rc(z,k)*exp(-d_ra(z,k)*r**2) for k in range(d_rn(z)))
def d_f1(z:Nat,r:Real)->Real: return sum(-d_ra(z,k)*d_rc(z,k)*exp(-d_ra(z,k)*r**2) for k in range(d_rn(z)))
def d_f2(z:Nat,r:Real)->Real: return sum(d_ra(z,k)**2*abs(d_rc(z,k))*exp(-d_ra(z,k)*r**2) for k in range(d_rn(z)))
def d_fc(z:Nat)->Real: return sum(d_rc(z,k) if d_ra(z,k)==0 else 0 for k in range(d_rn(z)))
def d_ft(z:Nat,r:Real)->Real: return sum(0 if d_ra(z,k)==0 else abs(d_rc(z,k))*exp(-d_ra(z,k)*r**2) for k in range(d_rn(z)))
def d_enc(z:Nat,e:Real,r:Real,s:Real)->Real:
    a=d_f0(z,r)
    b=d_f1(z,r)
    return r*a+e*((s-r)*abs(a+2*b*r**2)+2*abs(b)*r*(s-r)**2+s*(abs(b)*(s-r)**2+d_f2(z,r)*(s**2-r**2)**2))
def d_Z(z:Nat)->Real: return 4 if z==0 else (1 if z==1 else 1)
def d_cc2(i:Nat,j:Nat,k:Nat,l:Nat,g:Real)->Real:
    a=d_fa(i)+d_fa(j)
    b=d_fa(k)+d_fa(l)
    n=d_fn(i)+d_fn(j)
    m=d_fn(k)+d_fn(l)
    w=1/(b+g)
    r=b*g*w
    y=1/(a+r)
    e=-(a*r*y)
    w2=w*0.5
    y2=y*0.5
    @table(m+1)
    def cf(q:Nat)->Real: return choose(m,q)*(g*w)**q
    def f(u:Real,v:Real)->Real: return sum(cf(q)*mo(m-q,u,w2)*mo(n+q,v,y2) for q in range(m+1))
    def f3(A:Real,B:Real)->Real: return exp(e*(A-B)**2) if n+m==0 else exp(e*(A-B)**2)*f(b*B*w,(a*A+r*B)*y)
    return d_fm(i)*(sqrt(pi*w)*sqrt(pi*y)*sum(d_PK(d_fo(i)+s,d_fo(j)+t)*sum(d_PK(d_fo(k)+u,d_fo(l)+v)*f3(d_PC(d_fo(i)+s,d_fo(j)+t),d_PC(d_fo(k)+u,d_fo(l)+v)) for u in range(d_len(k)) for v in range(d_len(l))) for s in range(d_fl(i)) for t in range(d_len(j))))
def d_c2(i:Nat,j:Nat,k:Nat,l:Nat,g:Real)->Real: return d_cc2(i,j,k,l,g) if (d_fp(i)+d_fp(j)+d_fp(k)+d_fp(l))%2==0 else 0
@table(1,d_nX,d_nX,d_nV)
def d_VX(d:Nat,i:Nat,j:Nat,k:Nat)->Real: return d_J(d,0,i,j,d_vx(k),d_one)
@table(1,d_nB,d_nB,d_nV)
def d_VZ(d:Nat,i:Nat,j:Nat,k:Nat)->Real: return d_vc(k)*d_J(d,0,i,j,d_vz(k),d_one)
def d_GV(u:Nat,p:Nat,q:Nat)->Real: return sum(d_qc(p,s)*d_qc(q,t)*sum(d_VX(eqn(0,u),d_qi(p,s,0),d_qi(q,t,0),k)*d_VX(eqn(1,u),d_qi(p,s,1),d_qi(q,t,1),k)*d_VZ(eqn(2,u),d_qi(p,s,2),d_qi(q,t,2),k) for k in range(d_nV)) for s in range(d_ql(p)) for t in range(d_ql(q)))
@table(8,d_mA,d_mA)
def d_Sm(h:Nat,i:Nat,j:Nat)->Real: return d_G(3,3,d_id(h,i),d_id(h,j)) if i<d_nA(h) and j<d_nA(h) else 0
@table(8,d_mA,d_mA)
def d_Am(h:Nat,i:Nat,j:Nat)->Real: return -d_th/2*sum(d_G(u,3,d_id(h,i),d_id(h,j)) for u in range(3))+d_GV(3,d_id(h,i),d_id(h,j)) if i<d_nA(h) and j<d_nA(h) else 0
def d_nD_()->Nat: ...
d_nD=d_nD_()
def d_nG_()->Nat: ...
d_nG=d_nG_()
def d_ob(i:Nat,j:Nat)->Nat: ...
def d_pe(i:Nat,j:Nat)->Nat: ...
def d_gm(i:Nat,j:Nat)->Nat: ...
def d_gw(i:Nat,j:Nat)->Nat: ...
def d_cr(i:Nat,j:Nat)->Real: ...
def d_cd(i:Nat)->Real: ...
def d_gs(i:Nat)->Real: ...
def d_sl(a:Nat)->Nat: return d_nA(d_oc(a))
def d_sp(a:Nat,k:Nat)->Nat: return d_id(d_oc(a),k)
assert all(d_fc(z)+d_ft(z,gA(35000))<=0 and all(d_enc(z,1,gA(j),gA(j+1))<=d_Z(z) for j in range(35000)) for z in range(2)) #hrad
assert 0<=d_ep(2) and d_Z(2)<=gA(35000)*(d_fc(2)-d_ft(2,gA(35000))) and all(d_Z(2)<=d_enc(2,-1,gA(j),gA(j+1))+d_ep(2)/gA(j+1) for j in range(35000)) #hR
assert d_vc(0)==0 and d_vc(1)==0 and 1+4*(real(6)-1)*d_ep(2)<=d_th #hsc
@table(d_nM,d_mA)
def d_rs(a:Nat,i:Nat)->Real: return sum(d_cr(a,k)*d_Sm(d_oc(a),k,i) for k in range(d_sl(a)))
def d_n0(a:Nat)->Real: return sum(d_cr(a,i)*d_rs(a,i) for i in range(d_sl(a)))
@table(d_nM,d_mA)
def d_co(a:Nat,k:Nat)->Real: return (d_cr(a,k)-sum((sum(d_co(b,i)*d_rs(a,i) for i in range(d_sl(b))) if d_oc(b)==d_oc(a) else 0)*d_co(b,k) for b in range(a)))/sqrt(d_n0(a)-sum((sum(d_co(b,i)*d_rs(a,i) for i in range(d_sl(b))) if d_oc(b)==d_oc(a) else 0)**2 for b in range(a)))
def d_pj(a:Nat,b:Nat)->Real: return sum(d_co(b,i)*d_rs(a,i) for i in range(d_sl(b))) if d_oc(b)==d_oc(a) else 0
assert all(0<d_n0(a)-sum(d_pj(a,b)**2 for b in range(a)) for a in range(d_nM)) #hgs
@table(d_nM,d_nM)
def d_hh(a:Nat,b:Nat)->Real: return sum(d_co(a,k)*sum(d_co(b,l)*d_Am(d_oc(a),k,l) for l in range(d_sl(b))) for k in range(d_sl(a))) if d_oc(a)==d_oc(b) else 0
assert all(d_ob(t,i)<d_nM for t in range(d_nD) for i in range(6)) #hob
assert 0<d_nG and all(d_pe(g,i)<6 and all(d_pe(g,i)!=d_pe(g,j) or i==j for j in range(6)) for g in range(d_nG) for i in range(6)) #hpe
assert all(d_gm(g,h)<d_nG and d_gs(d_gm(g,h))*d_gs(g)==d_gs(h) and all(d_pe(d_gm(g,h),i)==d_pe(h,d_pe(g,i)) for i in range(6)) and all(d_gm(g,h)!=d_gm(g,k) or h==k for k in range(d_nG)) for g in range(d_nG) for h in range(d_nG)) #hgm
assert all(d_gs(g)*d_gs(g)==1 for g in range(d_nG)) #hg1
assert all(i==j or i//3!=j//3 or d_gw(i,j)<d_nG and d_gs(d_gw(i,j))==-1 and all(d_pe(d_gw(i,j),k)==(j if k==i else (i if k==j else k)) for k in range(6)) for i in range(6) for j in range(6)) #hgw
def d_T(x:Nat,k:Nat)->Real: return d_kr(k)*d_c2(tu(tu(x)),tv(tu(x)),tu(tv(x)),tv(tv(x)),d_ka(k))
def d_k3(x:Nat,y:Nat,z:Nat)->Real: return sum(d_T(x,k)*d_T(y,k)*d_T(z,k) for k in range(d_nK2))
def d_d0(p:Nat,q:Nat,r:Nat,s:Nat)->Real:
    def ix(a:Nat,b:Nat,c:Nat,e:Nat,d:Nat)->Nat: return tri(tri(d_qi(p,a,d),d_qi(q,b,d)),tri(d_qi(r,c,d),d_qi(s,e,d)))
    return sum(d_qc(p,a)*sum(d_qc(q,b)*sum(d_qc(r,c)*sum(d_qc(s,e)*d_k3(ix(a,b,c,e,0),ix(a,b,c,e,1),ix(a,b,c,e,2)) for e in range(d_ql(s))) for c in range(d_ql(r))) for b in range(d_ql(q))) for a in range(d_ql(p)))
def d_T0(h:Nat,x:Nat)->Real: return d_d0(d_pu(0,h,tu(x)),d_pv(0,h,tu(x)),d_pu(0,h,tv(x)),d_pv(0,h,tv(x))) if tu(x)<d_pn(0,h) else 0
def d_cP(P:Nat)->Nat: return xr(d_pc(tu(P)),d_pc(tv(P)))
def d_e0(h:Nat,p:Nat,q:Nat,r:Nat,s:Nat)->Real: return d_T0(h,tri(d_pp(0,p,q),d_pp(0,r,s))) if (d_pp(0,p,q)<d_pn(0,h) and d_pu(0,h,d_pp(0,p,q))==p and d_pv(0,h,d_pp(0,p,q))==q) and (d_pp(0,r,s)<d_pn(0,h) and d_pu(0,h,d_pp(0,r,s))==r and d_pv(0,h,d_pp(0,r,s))==s) else d_d0(p,q,r,s)
def d_d1(h:Nat,P:Nat,r:Nat,d:Nat)->Real:
    p=tu(P)
    q=tv(P)
    return sum(d_co(d,k)*d_e0(h,p,q,max(r,d_sp(d,k)),min(r,d_sp(d,k))) for k in range(d_sl(d)))
def d_T1(P:Nat,j:Nat)->Real: return d_d1(d_cP(P),P,d_pu(1,d_cP(P),j),d_pv(1,d_cP(P),j)) if j<d_pn(1,d_cP(P)) else 0
def d_e1(h:Nat,P:Nat,a:Nat,b:Nat)->Real: return d_T1(P,d_pp(1,a,b)) if (d_pp(1,a,b)<d_pn(1,h) and d_pu(1,h,d_pp(1,a,b))==a and d_pv(1,h,d_pp(1,a,b))==b) else d_d1(h,P,a,b)
def d_d2(h:Nat,P:Nat,c:Nat,d:Nat)->Real: return sum(d_co(c,k)*d_e1(d_cP(P),P,d_sp(c,k),d) for k in range(d_sl(c)))
def d_T2(P:Nat,j:Nat)->Real: return d_d2(d_cP(P),P,d_pu(2,d_cP(P),j),d_pv(2,d_cP(P),j)) if j<d_pn(2,d_cP(P)) else 0
def d_e2(h:Nat,P:Nat,a:Nat,b:Nat)->Real: return d_T2(P,d_pp(2,a,b)) if (d_pp(2,a,b)<d_pn(2,h) and d_pu(2,h,d_pp(2,a,b))==a and d_pv(2,h,d_pp(2,a,b))==b) else d_d2(h,P,a,b)
def d_cM(P:Nat)->Nat: return xr(d_oc(tu(P)),d_oc(tv(P)))
def d_d3(h:Nat,P:Nat,p:Nat,b:Nat)->Real: return sum(d_co(b,k)*d_e2(d_cP(tri(p,d_sp(b,k))),tri(p,d_sp(b,k)),tu(P),tv(P)) for k in range(d_sl(b)))
def d_T3(P:Nat,j:Nat)->Real: return d_d3(d_cM(P),P,d_pu(1,d_cM(P),j),d_pv(1,d_cM(P),j)) if j<d_pn(1,d_cM(P)) else 0
def d_e3(h:Nat,P:Nat,a:Nat,b:Nat)->Real: return d_T3(P,d_pp(1,a,b)) if (d_pp(1,a,b)<d_pn(1,h) and d_pu(1,h,d_pp(1,a,b))==a and d_pv(1,h,d_pp(1,a,b))==b) else d_d3(h,P,a,b)
def d_d4(h:Nat,P:Nat,a:Nat,b:Nat)->Real: return sum(d_co(a,k)*d_e3(d_cM(P),P,d_sp(a,k),b) for k in range(d_sl(a)))
def d_T4(P:Nat,j:Nat)->Real: return d_d4(d_cM(P),P,d_pu(2,d_cM(P),j),d_pv(2,d_cM(P),j)) if j<d_pn(2,d_cM(P)) else 0
def d_e4(h:Nat,P:Nat,a:Nat,b:Nat)->Real: return d_T4(P,d_pp(2,a,b)) if (d_pp(2,a,b)<d_pn(2,h) and d_pu(2,h,d_pp(2,a,b))==a and d_pv(2,h,d_pp(2,a,b))==b) else d_d4(h,P,a,b)
def d_er(a:Nat,b:Nat,c:Nat,d:Nat)->Real: return d_e4(d_cM(tri(c,d)),tri(c,d),max(a,b),min(a,b))
def d_ms(u:Nat,i:Nat,a:Nat)->Nat: return prod(0 if a==d_ob(u,d_pe(g,i)) else 1 for g in range(d_nG))
def d_me(t:Nat,u:Nat,g:Nat)->Real:
    def o(i:Nat)->Nat: return d_ob(u,d_pe(g,i))
    def ne(i:Nat)->Nat: return 0 if d_ob(t,i)==o(i) else 1
    c=sum(ne(i) for i in range(6))
    return 0 if 2<c else d_gs(g)*(sum(d_hh(d_ob(t,i),o(i)) if c==ne(i) else 0 for i in range(6))+sum(sum(0 if i==j else 0.5*d_er(d_ob(t,i),o(i),d_ob(t,j),o(j)) if c==ne(i)+ne(j) else 0 for j in range(6)) for i in range(6))-(d_En if c==0 else 0))
def d_top(zero:Nat)->Real: return sum(d_cd(u)*sum(0 if 2<sum(d_ms(u,i,d_ob(t,i)) for i in range(6)) else d_cd(t)*sum(d_me(t,u,g) for g in range(d_nG)) for t in range(d_nD)) for u in range(d_nD))
def d_run(zero:Nat)->Real:
    @table(tri(tri(d_nE,0),0),d_nK2)
    def i_T(x:Nat,k:Nat)->Real: return d_kr(k)*d_c2(tu(tu(x)),tv(tu(x)),tu(tv(x)),tv(tv(x)),d_ka(k))
    def i_k3(x:Nat,y:Nat,z:Nat)->Real: return sum(i_T(x,k)*i_T(y,k)*i_T(z,k) for k in range(d_nK2))
    def i_d0(p:Nat,q:Nat,r:Nat,s:Nat)->Real:
        def ix(a:Nat,b:Nat,c:Nat,e:Nat,d:Nat)->Nat: return tri(tri(d_qi(p,a,d),d_qi(q,b,d)),tri(d_qi(r,c,d),d_qi(s,e,d)))
        return sum(d_qc(p,a)*sum(d_qc(q,b)*sum(d_qc(r,c)*sum(d_qc(s,e)*i_k3(ix(a,b,c,e,0),ix(a,b,c,e,1),ix(a,b,c,e,2)) for e in range(d_ql(s))) for c in range(d_ql(r))) for b in range(d_ql(q))) for a in range(d_ql(p)))
    @table(8,tri(d_pm(0),0))
    def i_T0(h:Nat,x:Nat)->Real: return i_d0(d_pu(0,h,tu(x)),d_pv(0,h,tu(x)),d_pu(0,h,tv(x)),d_pv(0,h,tv(x))) if tu(x)<d_pn(0,h) else 0
    @table(tri(d_nP,0))
    def i_cP(P:Nat)->Nat: return xr(d_pc(tu(P)),d_pc(tv(P)))
    def i_e0(h:Nat,p:Nat,q:Nat,r:Nat,s:Nat)->Real: return i_T0(h,tri(d_pp(0,p,q),d_pp(0,r,s))) if (d_pp(0,p,q)<d_pn(0,h) and d_pu(0,h,d_pp(0,p,q))==p and d_pv(0,h,d_pp(0,p,q))==q) and (d_pp(0,r,s)<d_pn(0,h) and d_pu(0,h,d_pp(0,r,s))==r and d_pv(0,h,d_pp(0,r,s))==s) else i_d0(p,q,r,s)
    def i_d1(h:Nat,P:Nat,r:Nat,d:Nat)->Real:
        p=tu(P)
        q=tv(P)
        return sum(d_co(d,k)*i_e0(h,p,q,max(r,d_sp(d,k)),min(r,d_sp(d,k))) for k in range(d_sl(d)))
    @table(tri(d_nP,0),d_pm(1))
    def i_T1(P:Nat,j:Nat)->Real: return i_d1(i_cP(P),P,d_pu(1,i_cP(P),j),d_pv(1,i_cP(P),j)) if j<d_pn(1,i_cP(P)) else 0
    def i_e1(h:Nat,P:Nat,a:Nat,b:Nat)->Real: return i_T1(P,d_pp(1,a,b)) if (d_pp(1,a,b)<d_pn(1,h) and d_pu(1,h,d_pp(1,a,b))==a and d_pv(1,h,d_pp(1,a,b))==b) else i_d1(h,P,a,b)
    def i_d2(h:Nat,P:Nat,c:Nat,d:Nat)->Real: return sum(d_co(c,k)*i_e1(i_cP(P),P,d_sp(c,k),d) for k in range(d_sl(c)))
    @table(tri(d_nP,0),d_pm(2))
    def i_T2(P:Nat,j:Nat)->Real: return i_d2(i_cP(P),P,d_pu(2,i_cP(P),j),d_pv(2,i_cP(P),j)) if j<d_pn(2,i_cP(P)) else 0
    def i_e2(h:Nat,P:Nat,a:Nat,b:Nat)->Real: return i_T2(P,d_pp(2,a,b)) if (d_pp(2,a,b)<d_pn(2,h) and d_pu(2,h,d_pp(2,a,b))==a and d_pv(2,h,d_pp(2,a,b))==b) else i_d2(h,P,a,b)
    @table(tri(d_nM,0))
    def i_cM(P:Nat)->Nat: return xr(d_oc(tu(P)),d_oc(tv(P)))
    def i_d3(h:Nat,P:Nat,p:Nat,b:Nat)->Real: return sum(d_co(b,k)*i_e2(i_cP(tri(p,d_sp(b,k))),tri(p,d_sp(b,k)),tu(P),tv(P)) for k in range(d_sl(b)))
    @table(tri(d_nM,0),d_pm(1))
    def i_T3(P:Nat,j:Nat)->Real: return i_d3(i_cM(P),P,d_pu(1,i_cM(P),j),d_pv(1,i_cM(P),j)) if j<d_pn(1,i_cM(P)) else 0
    def i_e3(h:Nat,P:Nat,a:Nat,b:Nat)->Real: return i_T3(P,d_pp(1,a,b)) if (d_pp(1,a,b)<d_pn(1,h) and d_pu(1,h,d_pp(1,a,b))==a and d_pv(1,h,d_pp(1,a,b))==b) else i_d3(h,P,a,b)
    def i_d4(h:Nat,P:Nat,a:Nat,b:Nat)->Real: return sum(d_co(a,k)*i_e3(i_cM(P),P,d_sp(a,k),b) for k in range(d_sl(a)))
    @table(tri(d_nM,0),d_pm(2))
    def i_T4(P:Nat,j:Nat)->Real: return i_d4(i_cM(P),P,d_pu(2,i_cM(P),j),d_pv(2,i_cM(P),j)) if j<d_pn(2,i_cM(P)) else 0
    def i_e4(h:Nat,P:Nat,a:Nat,b:Nat)->Real: return i_T4(P,d_pp(2,a,b)) if (d_pp(2,a,b)<d_pn(2,h) and d_pu(2,h,d_pp(2,a,b))==a and d_pv(2,h,d_pp(2,a,b))==b) else i_d4(h,P,a,b)
    def i_er(a:Nat,b:Nat,c:Nat,d:Nat)->Real: return i_e4(i_cM(tri(c,d)),tri(c,d),max(a,b),min(a,b))
    @table(d_nD,6,d_nM)
    def i_ms(u:Nat,i:Nat,a:Nat)->Nat: return prod(0 if a==d_ob(u,d_pe(g,i)) else 1 for g in range(d_nG))
    def i_me(t:Nat,u:Nat,g:Nat)->Real:
        def o(i:Nat)->Nat: return d_ob(u,d_pe(g,i))
        def ne(i:Nat)->Nat: return 0 if d_ob(t,i)==o(i) else 1
        c=sum(ne(i) for i in range(6))
        return 0 if 2<c else d_gs(g)*(sum(d_hh(d_ob(t,i),o(i)) if c==ne(i) else 0 for i in range(6))+sum(sum(0 if i==j else 0.5*i_er(d_ob(t,i),o(i),d_ob(t,j),o(j)) if c==ne(i)+ne(j) else 0 for j in range(6)) for i in range(6))-(d_En if c==0 else 0))
    return sum(d_cd(u)*sum(0 if 2<sum(i_ms(u,i,d_ob(t,i)) for i in range(6)) else d_cd(t)*sum(i_me(t,u,g) for g in range(d_nG)) for t in range(d_nD)) for u in range(d_nD))
assert show(d_run(0))<0 #hrun
def c_nF_()->Nat: ...
c_nF=c_nF_()
def c_nB_()->Nat: ...
c_nB=c_nB_()
def c_nX_()->Nat: ...
c_nX=c_nX_()
def c_nE_()->Nat: ...
c_nE=c_nE_()
def c_nT_()->Nat: ...
c_nT=c_nT_()
def c_nQ_()->Nat: ...
c_nQ=c_nQ_()
def c_nP_()->Nat: ...
c_nP=c_nP_()
def c_nM_()->Nat: ...
c_nM=c_nM_()
def c_nO_()->Nat: ...
c_nO=c_nO_()
def c_nK0_()->Nat: ...
c_nK0=c_nK0_()
def c_nK1_()->Nat: ...
c_nK1=c_nK1_()
def c_nK2_()->Nat: ...
c_nK2=c_nK2_()
def c_one_()->Nat: ...
c_one=c_one_()
def c_fn(i:Nat)->Nat: ...
def c_fp(i:Nat)->Nat: ...
def c_fl(i:Nat)->Nat: ...
def c_fm(i:Nat)->Nat: ...
def c_fo(i:Nat)->Nat: ...
def c_tf(i:Nat)->Nat: ...
def c_ql(i:Nat)->Nat: ...
def c_qi(i:Nat,j:Nat,k:Nat)->Nat: ...
def c_pc(i:Nat)->Nat: ...
def c_vx(i:Nat)->Nat: ...
def c_vz(i:Nat)->Nat: ...
def c_oc(i:Nat)->Nat: ...
def c_nA(i:Nat)->Nat: ...
def c_id(i:Nat,j:Nat)->Nat: ...
def c_mA_()->Nat: ...
c_mA=c_mA_()
def c_pn(i:Nat,j:Nat)->Nat: ...
def c_pu(i:Nat,j:Nat,k:Nat)->Nat: ...
def c_pv(i:Nat,j:Nat,k:Nat)->Nat: ...
def c_pp(i:Nat,j:Nat,k:Nat)->Nat: ...
def c_pm(i:Nat)->Nat: ...
def c_th_()->Real: ...
c_th=c_th_()
def c_fa(i:Nat)->Real: ...
def c_tk(i:Nat)->Real: ...
def c_tcd(i:Nat)->Real: ...
def c_qc(i:Nat,j:Nat)->Real: ...
def c_vc(i:Nat)->Real: ...
def c_kr(i:Nat)->Real: ...
def c_ka(i:Nat)->Real: ...
def c_ep(i:Nat)->Real: ...
def c_oa(i:Nat)->Real: ...
def c_oz(i:Nat,j:Nat)->Real: ...
def c_En_()->Real: ...
c_En=c_En_()
c_nV=2+c_nK0+c_nK1
def c_len(i:Nat)->Nat: return c_fm(i)*c_fl(i)
@table(c_nT)
def c_tc(t:Nat)->Real: return c_tcd(t)*2.507
assert all(0<=c_fa(i) and c_fp(i)<2 and all(c_tf(c_fo(i)+s)==i for s in range(c_len(i))) and (c_fm(i)==1 and c_fn(i)%2==c_fp(i) and all(c_tcd(c_fo(i)+s)==0 for s in range(c_fl(i))) or c_fm(i)==2 and c_fn(i)==0 and all(c_tcd(c_fo(i)+(c_fl(i)+s))==-c_tcd(c_fo(i)+s) and c_tk(c_fo(i)+(c_fl(i)+s))==sn(c_fp(i))*c_tk(c_fo(i)+s) for s in range(c_fl(i)))) for i in range(c_nF)) #hf
assert all(i<c_nF and 0<c_fa(i) for i in range(c_nB)) #hb
assert c_one<c_nF and c_len(c_one)==1 and c_fn(c_one)==0 and c_fp(c_one)==0 and c_fa(c_one)==0 and c_tk(c_fo(c_one))==1 #hone
assert all(c_qi(p,t,d)<c_nB and c_fp(c_qi(p,t,d))==bt(c_pc(p),d) for p in range(c_nQ) for t in range(c_ql(p)) for d in range(3)) #hq
assert all(c_id(h,i)<c_nQ and c_pc(c_id(h,i))==h for h in range(8) for i in range(c_nA(h))) #hid
assert all(c_oc(a)<8 for a in range(c_nM)) #hoc
def c_isg(i:Nat,a:Real,c:Real,p:Nat)->Nat: return 1 if i<c_nF and c_fp(i)==p and c_fn(i)==0 and c_fl(i)==1 and c_fa(i)==a and c_tcd(c_fo(i))==c and c_fm(i)*c_tk(c_fo(i))==2 else 0
assert all(0<=c_oa(k) and c_oz(k,1)==c_oz(k,0) and c_isg(c_vx(k),c_oa(k),c_oz(k,0),0)==1 and c_isg(c_vz(k),c_oa(k),c_oz(k,2),0)==1 for k in range(c_nV)) #hv
assert all(c_oz(2+k,0)==0 and c_oz(2+k,2)==0 for k in range(c_nK0)) and all(c_oz(2+c_nK0+k,0)==0 and c_oz(2+c_nK0+k,2)==1 for k in range(c_nK1)) #hv2
assert all(0<=c_ka(k) for k in range(c_nK2)) #hka
@table(c_nT,c_nT)
def c_PK(s:Nat,t:Nat)->Real: return c_tk(s)*c_tk(t)*gx(dv(c_fa(c_tf(s))*c_fa(c_tf(t)),c_fa(c_tf(s))+c_fa(c_tf(t))),c_tc(t),c_tc(s))
@table(c_nT,c_nT)
def c_PC(s:Nat,t:Nat)->Real: return dv(c_fa(c_tf(s))*c_tc(s)+c_fa(c_tf(t))*c_tc(t),c_fa(c_tf(s))+c_fa(c_tf(t)))
@table(2,c_nT,5)
def c_dc(d:Nat,t:Nat,p:Nat)->Real: return dco(d,c_fn(c_tf(t)),c_fa(c_tf(t)),c_tc(t),p)
def c_MM(d:Nat,e:Nat,n:Nat,m:Nat,s:Nat,t:Nat,u:Real,v:Real)->Real: return mo(n+m,u,v) if d+e==0 else sum(c_dc(d,s,p)*c_dc(e,t,q)*mo((n+p-2*d)+(m+q-2*e),u,v) for p in range(4*d+1) for q in range(4*e+1))
def c_J0(d:Nat,e:Nat,i:Nat,j:Nat,k:Nat,l:Nat)->Real:
    a=c_fa(i)+c_fa(j)
    b=c_fa(k)+c_fa(l)
    w=1/(a+b)
    r=-(a*b*w)
    z=w*0.5
    def g(s:Nat,t:Nat,u:Nat,v:Nat)->Real:
        x=c_PK(u,v)*exp(r*(c_PC(s,t)-c_PC(u,v))**2)
        return x if d+e+c_fn(i)+c_fn(j)==0 else x*c_MM(d,e,c_fn(i),c_fn(j),s,t,(a*c_PC(s,t)+b*c_PC(u,v))*w,z)
    return c_fm(i)*(sqrt(pi*w)*sum(c_PK(c_fo(i)+s,c_fo(j)+t)*sum(g(c_fo(i)+s,c_fo(j)+t,c_fo(k)+u,c_fo(l)+v) for u in range(c_len(k)) for v in range(c_len(l))) for s in range(c_fl(i)) for t in range(c_len(j))))
def c_J(d:Nat,e:Nat,i:Nat,j:Nat,k:Nat,l:Nat)->Real: return c_J0(d,e,i,j,k,l) if c_fp(i)==c_fp(j) else 0
@table(2,2,c_nB,c_nB)
def c_S1(d:Nat,e:Nat,i:Nat,j:Nat)->Real: return c_J(d,e,i,j,c_one,c_one)
def c_G(u:Nat,v:Nat,p:Nat,q:Nat)->Real: return sum(c_qc(p,s)*c_qc(q,t)*prod(c_S1(eqn(d,u),eqn(d,v),c_qi(p,s,d),c_qi(q,t,d)) for d in range(3)) for s in range(c_ql(p)) for t in range(c_ql(q)))
def c_rn(z:Nat)->Nat: return c_nK0 if z==0 else (c_nK1 if z==1 else c_nK2)
@table(3,c_nV+c_nK2)
def c_rc(z:Nat,k:Nat)->Real: return (-8*c_vc(2+k) if z==0 else (-4*c_vc(2+c_nK0+k) if z==1 else c_kr(k)**3)) if k<c_rn(z) else 0
def c_ra(z:Nat,k:Nat)->Real: return c_oa(2+k) if z==0 else (c_oa(2+c_nK0+k) if z==1 else c_ka(k))
def c_f0(z:Nat,r:Real)->Real: return sum(c_rc(z,k)*exp(-c_ra(z,k)*r**2) for k in range(c_rn(z)))
def c_f1(z:Nat,r:Real)->Real: return sum(-c_ra(z,k)*c_rc(z,k)*exp(-c_ra(z,k)*r**2) for k in range(c_rn(z)))
def c_f2(z:Nat,r:Real)->Real: return sum(c_ra(z,k)**2*abs(c_rc(z,k))*exp(-c_ra(z,k)*r**2) for k in range(c_rn(z)))
def c_fc(z:Nat)->Real: return sum(c_rc(z,k) if c_ra(z,k)==0 else 0 for k in range(c_rn(z)))
def c_ft(z:Nat,r:Real)->Real: return sum(0 if c_ra(z,k)==0 else abs(c_rc(z,k))*exp(-c_ra(z,k)*r**2) for k in range(c_rn(z)))
def c_enc(z:Nat,e:Real,r:Real,s:Real)->Real:
    a=c_f0(z,r)
    b=c_f1(z,r)
    return r*a+e*((s-r)*abs(a+2*b*r**2)+2*abs(b)*r*(s-r)**2+s*(abs(b)*(s-r)**2+c_f2(z,r)*(s**2-r**2)**2))
def c_Z(z:Nat)->Real: return 4 if z==0 else (0 if z==1 else 1)
def c_cc2(i:Nat,j:Nat,k:Nat,l:Nat,g:Real)->Real:
    a=c_fa(i)+c_fa(j)
    b=c_fa(k)+c_fa(l)
    n=c_fn(i)+c_fn(j)
    m=c_fn(k)+c_fn(l)
    w=1/(b+g)
    r=b*g*w
    y=1/(a+r)
    e=-(a*r*y)
    w2=w*0.5
    y2=y*0.5
    @table(m+1)
    def cf(q:Nat)->Real: return choose(m,q)*(g*w)**q
    def f(u:Real,v:Real)->Real: return sum(cf(q)*mo(m-q,u,w2)*mo(n+q,v,y2) for q in range(m+1))
    def f3(A:Real,B:Real)->Real: return exp(e*(A-B)**2) if n+m==0 else exp(e*(A-B)**2)*f(b*B*w,(a*A+r*B)*y)
    return c_fm(i)*(sqrt(pi*w)*sqrt(pi*y)*sum(c_PK(c_fo(i)+s,c_fo(j)+t)*sum(c_PK(c_fo(k)+u,c_fo(l)+v)*f3(c_PC(c_fo(i)+s,c_fo(j)+t),c_PC(c_fo(k)+u,c_fo(l)+v)) for u in range(c_len(k)) for v in range(c_len(l))) for s in range(c_fl(i)) for t in range(c_len(j))))
def c_c2(i:Nat,j:Nat,k:Nat,l:Nat,g:Real)->Real: return c_cc2(i,j,k,l,g) if (c_fp(i)+c_fp(j)+c_fp(k)+c_fp(l))%2==0 else 0
@table(1,c_nX,c_nX,c_nV)
def c_VX(d:Nat,i:Nat,j:Nat,k:Nat)->Real: return c_J(d,0,i,j,c_vx(k),c_one)
@table(1,c_nB,c_nB,c_nV)
def c_VZ(d:Nat,i:Nat,j:Nat,k:Nat)->Real: return c_vc(k)*c_J(d,0,i,j,c_vz(k),c_one)
def c_GV(u:Nat,p:Nat,q:Nat)->Real: return sum(c_qc(p,s)*c_qc(q,t)*sum(c_VX(eqn(0,u),c_qi(p,s,0),c_qi(q,t,0),k)*c_VX(eqn(1,u),c_qi(p,s,1),c_qi(q,t,1),k)*c_VZ(eqn(2,u),c_qi(p,s,2),c_qi(q,t,2),k) for k in range(c_nV)) for s in range(c_ql(p)) for t in range(c_ql(q)))
@table(8,c_mA,c_mA)
def c_Sm(h:Nat,i:Nat,j:Nat)->Real: return c_G(3,3,c_id(h,i),c_id(h,j)) if i<c_nA(h) and j<c_nA(h) else 0
@table(8,c_mA,c_mA)
def c_Am(h:Nat,i:Nat,j:Nat)->Real: return -c_th/2*sum(c_G(u,3,c_id(h,i),c_id(h,j)) for u in range(3))+c_GV(3,c_id(h,i),c_id(h,j)) if i<c_nA(h) and j<c_nA(h) else 0
def c_nD_()->Nat: ...
c_nD=c_nD_()
def c_nG_()->Nat: ...
c_nG=c_nG_()
def c_ob(i:Nat,j:Nat)->Nat: ...
def c_pe(i:Nat,j:Nat)->Nat: ...
def c_gm(i:Nat,j:Nat)->Nat: ...
def c_gw(i:Nat,j:Nat)->Nat: ...
def c_cr(i:Nat,j:Nat)->Real: ...
def c_cd(i:Nat)->Real: ...
def c_gs(i:Nat)->Real: ...
def c_sl(a:Nat)->Nat: return c_nA(c_oc(a))
def c_sp(a:Nat,k:Nat)->Nat: return c_id(c_oc(a),k)
assert all(c_fc(z)+c_ft(z,gA(35000))<=0 and all(c_enc(z,1,gA(j),gA(j+1))<=c_Z(z) for j in range(35000)) for z in range(2)) #hrad
assert 0<=c_ep(2) and c_Z(2)<=gA(35000)*(c_fc(2)-c_ft(2,gA(35000))) and all(c_Z(2)<=c_enc(2,-1,gA(j),gA(j+1))+c_ep(2)/gA(j+1) for j in range(35000)) #hR
assert c_vc(0)==0 and c_vc(1)==0 and 1+4*(real(4)-1)*c_ep(2)<=c_th #hsc
@table(c_nM,c_mA)
def c_rs(a:Nat,i:Nat)->Real: return sum(c_cr(a,k)*c_Sm(c_oc(a),k,i) for k in range(c_sl(a)))
def c_n0(a:Nat)->Real: return sum(c_cr(a,i)*c_rs(a,i) for i in range(c_sl(a)))
@table(c_nM,c_mA)
def c_co(a:Nat,k:Nat)->Real: return (c_cr(a,k)-sum((sum(c_co(b,i)*c_rs(a,i) for i in range(c_sl(b))) if c_oc(b)==c_oc(a) else 0)*c_co(b,k) for b in range(a)))/sqrt(c_n0(a)-sum((sum(c_co(b,i)*c_rs(a,i) for i in range(c_sl(b))) if c_oc(b)==c_oc(a) else 0)**2 for b in range(a)))
def c_pj(a:Nat,b:Nat)->Real: return sum(c_co(b,i)*c_rs(a,i) for i in range(c_sl(b))) if c_oc(b)==c_oc(a) else 0
assert all(0<c_n0(a)-sum(c_pj(a,b)**2 for b in range(a)) for a in range(c_nM)) #hgs
@table(c_nM,c_nM)
def c_hh(a:Nat,b:Nat)->Real: return sum(c_co(a,k)*sum(c_co(b,l)*c_Am(c_oc(a),k,l) for l in range(c_sl(b))) for k in range(c_sl(a))) if c_oc(a)==c_oc(b) else 0
assert all(c_ob(t,i)<c_nM for t in range(c_nD) for i in range(4)) #hob
assert 0<c_nG and all(c_pe(g,i)<4 and all(c_pe(g,i)!=c_pe(g,j) or i==j for j in range(4)) for g in range(c_nG) for i in range(4)) #hpe
assert all(c_gm(g,h)<c_nG and c_gs(c_gm(g,h))*c_gs(g)==c_gs(h) and all(c_pe(c_gm(g,h),i)==c_pe(h,c_pe(g,i)) for i in range(4)) and all(c_gm(g,h)!=c_gm(g,k) or h==k for k in range(c_nG)) for g in range(c_nG) for h in range(c_nG)) #hgm
assert all(c_gs(g)*c_gs(g)==1 for g in range(c_nG)) #hg1
assert all(i==j or i//2!=j//2 or c_gw(i,j)<c_nG and c_gs(c_gw(i,j))==-1 and all(c_pe(c_gw(i,j),k)==(j if k==i else (i if k==j else k)) for k in range(4)) for i in range(4) for j in range(4)) #hgw
def c_T(x:Nat,k:Nat)->Real: return c_kr(k)*c_c2(tu(tu(x)),tv(tu(x)),tu(tv(x)),tv(tv(x)),c_ka(k))
def c_k3(x:Nat,y:Nat,z:Nat)->Real: return sum(c_T(x,k)*c_T(y,k)*c_T(z,k) for k in range(c_nK2))
def c_d0(p:Nat,q:Nat,r:Nat,s:Nat)->Real:
    def ix(a:Nat,b:Nat,c:Nat,e:Nat,d:Nat)->Nat: return tri(tri(c_qi(p,a,d),c_qi(q,b,d)),tri(c_qi(r,c,d),c_qi(s,e,d)))
    return sum(c_qc(p,a)*sum(c_qc(q,b)*sum(c_qc(r,c)*sum(c_qc(s,e)*c_k3(ix(a,b,c,e,0),ix(a,b,c,e,1),ix(a,b,c,e,2)) for e in range(c_ql(s))) for c in range(c_ql(r))) for b in range(c_ql(q))) for a in range(c_ql(p)))
def c_T0(h:Nat,x:Nat)->Real: return c_d0(c_pu(0,h,tu(x)),c_pv(0,h,tu(x)),c_pu(0,h,tv(x)),c_pv(0,h,tv(x))) if tu(x)<c_pn(0,h) else 0
def c_cP(P:Nat)->Nat: return xr(c_pc(tu(P)),c_pc(tv(P)))
def c_e0(h:Nat,p:Nat,q:Nat,r:Nat,s:Nat)->Real: return c_T0(h,tri(c_pp(0,p,q),c_pp(0,r,s))) if (c_pp(0,p,q)<c_pn(0,h) and c_pu(0,h,c_pp(0,p,q))==p and c_pv(0,h,c_pp(0,p,q))==q) and (c_pp(0,r,s)<c_pn(0,h) and c_pu(0,h,c_pp(0,r,s))==r and c_pv(0,h,c_pp(0,r,s))==s) else c_d0(p,q,r,s)
def c_d1(h:Nat,P:Nat,r:Nat,d:Nat)->Real:
    p=tu(P)
    q=tv(P)
    return sum(c_co(d,k)*c_e0(h,p,q,max(r,c_sp(d,k)),min(r,c_sp(d,k))) for k in range(c_sl(d)))
def c_T1(P:Nat,j:Nat)->Real: return c_d1(c_cP(P),P,c_pu(1,c_cP(P),j),c_pv(1,c_cP(P),j)) if j<c_pn(1,c_cP(P)) else 0
def c_e1(h:Nat,P:Nat,a:Nat,b:Nat)->Real: return c_T1(P,c_pp(1,a,b)) if (c_pp(1,a,b)<c_pn(1,h) and c_pu(1,h,c_pp(1,a,b))==a and c_pv(1,h,c_pp(1,a,b))==b) else c_d1(h,P,a,b)
def c_d2(h:Nat,P:Nat,c:Nat,d:Nat)->Real: return sum(c_co(c,k)*c_e1(c_cP(P),P,c_sp(c,k),d) for k in range(c_sl(c)))
def c_T2(P:Nat,j:Nat)->Real: return c_d2(c_cP(P),P,c_pu(2,c_cP(P),j),c_pv(2,c_cP(P),j)) if j<c_pn(2,c_cP(P)) else 0
def c_e2(h:Nat,P:Nat,a:Nat,b:Nat)->Real: return c_T2(P,c_pp(2,a,b)) if (c_pp(2,a,b)<c_pn(2,h) and c_pu(2,h,c_pp(2,a,b))==a and c_pv(2,h,c_pp(2,a,b))==b) else c_d2(h,P,a,b)
def c_cM(P:Nat)->Nat: return xr(c_oc(tu(P)),c_oc(tv(P)))
def c_d3(h:Nat,P:Nat,p:Nat,b:Nat)->Real: return sum(c_co(b,k)*c_e2(c_cP(tri(p,c_sp(b,k))),tri(p,c_sp(b,k)),tu(P),tv(P)) for k in range(c_sl(b)))
def c_T3(P:Nat,j:Nat)->Real: return c_d3(c_cM(P),P,c_pu(1,c_cM(P),j),c_pv(1,c_cM(P),j)) if j<c_pn(1,c_cM(P)) else 0
def c_e3(h:Nat,P:Nat,a:Nat,b:Nat)->Real: return c_T3(P,c_pp(1,a,b)) if (c_pp(1,a,b)<c_pn(1,h) and c_pu(1,h,c_pp(1,a,b))==a and c_pv(1,h,c_pp(1,a,b))==b) else c_d3(h,P,a,b)
def c_d4(h:Nat,P:Nat,a:Nat,b:Nat)->Real: return sum(c_co(a,k)*c_e3(c_cM(P),P,c_sp(a,k),b) for k in range(c_sl(a)))
def c_T4(P:Nat,j:Nat)->Real: return c_d4(c_cM(P),P,c_pu(2,c_cM(P),j),c_pv(2,c_cM(P),j)) if j<c_pn(2,c_cM(P)) else 0
def c_e4(h:Nat,P:Nat,a:Nat,b:Nat)->Real: return c_T4(P,c_pp(2,a,b)) if (c_pp(2,a,b)<c_pn(2,h) and c_pu(2,h,c_pp(2,a,b))==a and c_pv(2,h,c_pp(2,a,b))==b) else c_d4(h,P,a,b)
def c_er(a:Nat,b:Nat,c:Nat,d:Nat)->Real: return c_e4(c_cM(tri(c,d)),tri(c,d),max(a,b),min(a,b))
def c_ms(u:Nat,i:Nat,a:Nat)->Nat: return prod(0 if a==c_ob(u,c_pe(g,i)) else 1 for g in range(c_nG))
def c_me(t:Nat,u:Nat,g:Nat)->Real:
    def o(i:Nat)->Nat: return c_ob(u,c_pe(g,i))
    def ne(i:Nat)->Nat: return 0 if c_ob(t,i)==o(i) else 1
    c=sum(ne(i) for i in range(4))
    return 0 if 2<c else c_gs(g)*(sum(c_hh(c_ob(t,i),o(i)) if c==ne(i) else 0 for i in range(4))+sum(sum(0 if i==j else 0.5*c_er(c_ob(t,i),o(i),c_ob(t,j),o(j)) if c==ne(i)+ne(j) else 0 for j in range(4)) for i in range(4))-(c_En if c==0 else 0))
def c_top(zero:Nat)->Real: return sum(c_cd(u)*sum(0 if 2<sum(c_ms(u,i,c_ob(t,i)) for i in range(4)) else c_cd(t)*sum(c_me(t,u,g) for g in range(c_nG)) for t in range(c_nD)) for u in range(c_nD))
def c_run(zero:Nat)->Real:
    @table(tri(tri(c_nE,0),0),c_nK2)
    def i_T(x:Nat,k:Nat)->Real: return c_kr(k)*c_c2(tu(tu(x)),tv(tu(x)),tu(tv(x)),tv(tv(x)),c_ka(k))
    def i_k3(x:Nat,y:Nat,z:Nat)->Real: return sum(i_T(x,k)*i_T(y,k)*i_T(z,k) for k in range(c_nK2))
    def i_d0(p:Nat,q:Nat,r:Nat,s:Nat)->Real:
        def ix(a:Nat,b:Nat,c:Nat,e:Nat,d:Nat)->Nat: return tri(tri(c_qi(p,a,d),c_qi(q,b,d)),tri(c_qi(r,c,d),c_qi(s,e,d)))
        return sum(c_qc(p,a)*sum(c_qc(q,b)*sum(c_qc(r,c)*sum(c_qc(s,e)*i_k3(ix(a,b,c,e,0),ix(a,b,c,e,1),ix(a,b,c,e,2)) for e in range(c_ql(s))) for c in range(c_ql(r))) for b in range(c_ql(q))) for a in range(c_ql(p)))
    @table(8,tri(c_pm(0),0))
    def i_T0(h:Nat,x:Nat)->Real: return i_d0(c_pu(0,h,tu(x)),c_pv(0,h,tu(x)),c_pu(0,h,tv(x)),c_pv(0,h,tv(x))) if tu(x)<c_pn(0,h) else 0
    @table(tri(c_nP,0))
    def i_cP(P:Nat)->Nat: return xr(c_pc(tu(P)),c_pc(tv(P)))
    def i_e0(h:Nat,p:Nat,q:Nat,r:Nat,s:Nat)->Real: return i_T0(h,tri(c_pp(0,p,q),c_pp(0,r,s))) if (c_pp(0,p,q)<c_pn(0,h) and c_pu(0,h,c_pp(0,p,q))==p and c_pv(0,h,c_pp(0,p,q))==q) and (c_pp(0,r,s)<c_pn(0,h) and c_pu(0,h,c_pp(0,r,s))==r and c_pv(0,h,c_pp(0,r,s))==s) else i_d0(p,q,r,s)
    def i_d1(h:Nat,P:Nat,r:Nat,d:Nat)->Real:
        p=tu(P)
        q=tv(P)
        return sum(c_co(d,k)*i_e0(h,p,q,max(r,c_sp(d,k)),min(r,c_sp(d,k))) for k in range(c_sl(d)))
    @table(tri(c_nP,0),c_pm(1))
    def i_T1(P:Nat,j:Nat)->Real: return i_d1(i_cP(P),P,c_pu(1,i_cP(P),j),c_pv(1,i_cP(P),j)) if j<c_pn(1,i_cP(P)) else 0
    def i_e1(h:Nat,P:Nat,a:Nat,b:Nat)->Real: return i_T1(P,c_pp(1,a,b)) if (c_pp(1,a,b)<c_pn(1,h) and c_pu(1,h,c_pp(1,a,b))==a and c_pv(1,h,c_pp(1,a,b))==b) else i_d1(h,P,a,b)
    def i_d2(h:Nat,P:Nat,c:Nat,d:Nat)->Real: return sum(c_co(c,k)*i_e1(i_cP(P),P,c_sp(c,k),d) for k in range(c_sl(c)))
    @table(tri(c_nP,0),c_pm(2))
    def i_T2(P:Nat,j:Nat)->Real: return i_d2(i_cP(P),P,c_pu(2,i_cP(P),j),c_pv(2,i_cP(P),j)) if j<c_pn(2,i_cP(P)) else 0
    def i_e2(h:Nat,P:Nat,a:Nat,b:Nat)->Real: return i_T2(P,c_pp(2,a,b)) if (c_pp(2,a,b)<c_pn(2,h) and c_pu(2,h,c_pp(2,a,b))==a and c_pv(2,h,c_pp(2,a,b))==b) else i_d2(h,P,a,b)
    @table(tri(c_nM,0))
    def i_cM(P:Nat)->Nat: return xr(c_oc(tu(P)),c_oc(tv(P)))
    def i_d3(h:Nat,P:Nat,p:Nat,b:Nat)->Real: return sum(c_co(b,k)*i_e2(i_cP(tri(p,c_sp(b,k))),tri(p,c_sp(b,k)),tu(P),tv(P)) for k in range(c_sl(b)))
    @table(tri(c_nM,0),c_pm(1))
    def i_T3(P:Nat,j:Nat)->Real: return i_d3(i_cM(P),P,c_pu(1,i_cM(P),j),c_pv(1,i_cM(P),j)) if j<c_pn(1,i_cM(P)) else 0
    def i_e3(h:Nat,P:Nat,a:Nat,b:Nat)->Real: return i_T3(P,c_pp(1,a,b)) if (c_pp(1,a,b)<c_pn(1,h) and c_pu(1,h,c_pp(1,a,b))==a and c_pv(1,h,c_pp(1,a,b))==b) else i_d3(h,P,a,b)
    def i_d4(h:Nat,P:Nat,a:Nat,b:Nat)->Real: return sum(c_co(a,k)*i_e3(i_cM(P),P,c_sp(a,k),b) for k in range(c_sl(a)))
    @table(tri(c_nM,0),c_pm(2))
    def i_T4(P:Nat,j:Nat)->Real: return i_d4(i_cM(P),P,c_pu(2,i_cM(P),j),c_pv(2,i_cM(P),j)) if j<c_pn(2,i_cM(P)) else 0
    def i_e4(h:Nat,P:Nat,a:Nat,b:Nat)->Real: return i_T4(P,c_pp(2,a,b)) if (c_pp(2,a,b)<c_pn(2,h) and c_pu(2,h,c_pp(2,a,b))==a and c_pv(2,h,c_pp(2,a,b))==b) else i_d4(h,P,a,b)
    def i_er(a:Nat,b:Nat,c:Nat,d:Nat)->Real: return i_e4(i_cM(tri(c,d)),tri(c,d),max(a,b),min(a,b))
    @table(c_nD,4,c_nM)
    def i_ms(u:Nat,i:Nat,a:Nat)->Nat: return prod(0 if a==c_ob(u,c_pe(g,i)) else 1 for g in range(c_nG))
    def i_me(t:Nat,u:Nat,g:Nat)->Real:
        def o(i:Nat)->Nat: return c_ob(u,c_pe(g,i))
        def ne(i:Nat)->Nat: return 0 if c_ob(t,i)==o(i) else 1
        c=sum(ne(i) for i in range(4))
        return 0 if 2<c else c_gs(g)*(sum(c_hh(c_ob(t,i),o(i)) if c==ne(i) else 0 for i in range(4))+sum(sum(0 if i==j else 0.5*i_er(c_ob(t,i),o(i),c_ob(t,j),o(j)) if c==ne(i)+ne(j) else 0 for j in range(4)) for i in range(4))-(c_En if c==0 else 0))
    return sum(c_cd(u)*sum(0 if 2<sum(i_ms(u,i,c_ob(t,i)) for i in range(4)) else c_cd(t)*sum(i_me(t,u,g) for g in range(c_nG)) for t in range(c_nD)) for u in range(c_nD))
assert show(c_run(0))<0 #hrun
def e_nF_()->Nat: ...
e_nF=e_nF_()
def e_nB_()->Nat: ...
e_nB=e_nB_()
def e_nX_()->Nat: ...
e_nX=e_nX_()
def e_nE_()->Nat: ...
e_nE=e_nE_()
def e_nT_()->Nat: ...
e_nT=e_nT_()
def e_nQ_()->Nat: ...
e_nQ=e_nQ_()
def e_nP_()->Nat: ...
e_nP=e_nP_()
def e_nM_()->Nat: ...
e_nM=e_nM_()
def e_nO_()->Nat: ...
e_nO=e_nO_()
def e_nK0_()->Nat: ...
e_nK0=e_nK0_()
def e_nK1_()->Nat: ...
e_nK1=e_nK1_()
def e_nK2_()->Nat: ...
e_nK2=e_nK2_()
def e_one_()->Nat: ...
e_one=e_one_()
def e_fn(i:Nat)->Nat: ...
def e_fp(i:Nat)->Nat: ...
def e_fl(i:Nat)->Nat: ...
def e_fm(i:Nat)->Nat: ...
def e_fo(i:Nat)->Nat: ...
def e_tf(i:Nat)->Nat: ...
def e_ql(i:Nat)->Nat: ...
def e_qi(i:Nat,j:Nat,k:Nat)->Nat: ...
def e_pc(i:Nat)->Nat: ...
def e_vx(i:Nat)->Nat: ...
def e_vz(i:Nat)->Nat: ...
def e_oc(i:Nat)->Nat: ...
def e_nA(i:Nat)->Nat: ...
def e_id(i:Nat,j:Nat)->Nat: ...
def e_mA_()->Nat: ...
e_mA=e_mA_()
def e_pn(i:Nat,j:Nat)->Nat: ...
def e_pu(i:Nat,j:Nat,k:Nat)->Nat: ...
def e_pv(i:Nat,j:Nat,k:Nat)->Nat: ...
def e_pp(i:Nat,j:Nat,k:Nat)->Nat: ...
def e_pm(i:Nat)->Nat: ...
def e_th_()->Real: ...
e_th=e_th_()
def e_fa(i:Nat)->Real: ...
def e_tk(i:Nat)->Real: ...
def e_tcd(i:Nat)->Real: ...
def e_qc(i:Nat,j:Nat)->Real: ...
def e_vc(i:Nat)->Real: ...
def e_kr(i:Nat)->Real: ...
def e_ka(i:Nat)->Real: ...
def e_ep(i:Nat)->Real: ...
def e_oa(i:Nat)->Real: ...
def e_oz(i:Nat,j:Nat)->Real: ...
def e_En_()->Real: ...
e_En=e_En_()
e_nV=2+e_nK0+e_nK1
def e_len(i:Nat)->Nat: return e_fm(i)*e_fl(i)
@table(e_nT)
def e_tc(t:Nat)->Real: return e_tcd(t)*2.507
assert all(0<=e_fa(i) and e_fp(i)<2 and all(e_tf(e_fo(i)+s)==i for s in range(e_len(i))) and (e_fm(i)==1 and e_fn(i)%2==e_fp(i) and all(e_tcd(e_fo(i)+s)==0 for s in range(e_fl(i))) or e_fm(i)==2 and e_fn(i)==0 and all(e_tcd(e_fo(i)+(e_fl(i)+s))==-e_tcd(e_fo(i)+s) and e_tk(e_fo(i)+(e_fl(i)+s))==sn(e_fp(i))*e_tk(e_fo(i)+s) for s in range(e_fl(i)))) for i in range(e_nF)) #hf
assert all(i<e_nF and 0<e_fa(i) for i in range(e_nB)) #hb
assert e_one<e_nF and e_len(e_one)==1 and e_fn(e_one)==0 and e_fp(e_one)==0 and e_fa(e_one)==0 and e_tk(e_fo(e_one))==1 #hone
assert all(e_qi(p,t,d)<e_nB and e_fp(e_qi(p,t,d))==bt(e_pc(p),d) for p in range(e_nQ) for t in range(e_ql(p)) for d in range(3)) #hq
assert all(e_id(h,i)<e_nQ and e_pc(e_id(h,i))==h for h in range(8) for i in range(e_nA(h))) #hid
assert all(e_oc(a)<8 for a in range(e_nM)) #hoc
def e_isg(i:Nat,a:Real,c:Real,p:Nat)->Nat: return 1 if i<e_nF and e_fp(i)==p and e_fn(i)==0 and e_fl(i)==1 and e_fa(i)==a and e_tcd(e_fo(i))==c and e_fm(i)*e_tk(e_fo(i))==2 else 0
assert all(0<=e_oa(k) and e_oz(k,1)==e_oz(k,0) and e_isg(e_vx(k),e_oa(k),e_oz(k,0),0)==1 and e_isg(e_vz(k),e_oa(k),e_oz(k,2),0)==1 for k in range(e_nV)) #hv
assert all(e_oz(2+k,0)==0 and e_oz(2+k,2)==0 for k in range(e_nK0)) and all(e_oz(2+e_nK0+k,0)==0 and e_oz(2+e_nK0+k,2)==1 for k in range(e_nK1)) #hv2
assert all(0<=e_ka(k) for k in range(e_nK2)) #hka
@table(e_nT,e_nT)
def e_PK(s:Nat,t:Nat)->Real: return e_tk(s)*e_tk(t)*gx(dv(e_fa(e_tf(s))*e_fa(e_tf(t)),e_fa(e_tf(s))+e_fa(e_tf(t))),e_tc(t),e_tc(s))
@table(e_nT,e_nT)
def e_PC(s:Nat,t:Nat)->Real: return dv(e_fa(e_tf(s))*e_tc(s)+e_fa(e_tf(t))*e_tc(t),e_fa(e_tf(s))+e_fa(e_tf(t)))
@table(2,e_nT,5)
def e_dc(d:Nat,t:Nat,p:Nat)->Real: return dco(d,e_fn(e_tf(t)),e_fa(e_tf(t)),e_tc(t),p)
def e_MM(d:Nat,e:Nat,n:Nat,m:Nat,s:Nat,t:Nat,u:Real,v:Real)->Real: return mo(n+m,u,v) if d+e==0 else sum(e_dc(d,s,p)*e_dc(e,t,q)*mo((n+p-2*d)+(m+q-2*e),u,v) for p in range(4*d+1) for q in range(4*e+1))
def e_J0(d:Nat,e:Nat,i:Nat,j:Nat,k:Nat,l:Nat)->Real:
    a=e_fa(i)+e_fa(j)
    b=e_fa(k)+e_fa(l)
    w=1/(a+b)
    r=-(a*b*w)
    z=w*0.5
    def g(s:Nat,t:Nat,u:Nat,v:Nat)->Real:
        x=e_PK(u,v)*exp(r*(e_PC(s,t)-e_PC(u,v))**2)
        return x if d+e+e_fn(i)+e_fn(j)==0 else x*e_MM(d,e,e_fn(i),e_fn(j),s,t,(a*e_PC(s,t)+b*e_PC(u,v))*w,z)
    return e_fm(i)*(sqrt(pi*w)*sum(e_PK(e_fo(i)+s,e_fo(j)+t)*sum(g(e_fo(i)+s,e_fo(j)+t,e_fo(k)+u,e_fo(l)+v) for u in range(e_len(k)) for v in range(e_len(l))) for s in range(e_fl(i)) for t in range(e_len(j))))
def e_J(d:Nat,e:Nat,i:Nat,j:Nat,k:Nat,l:Nat)->Real: return e_J0(d,e,i,j,k,l) if e_fp(i)==e_fp(j) else 0
@table(2,2,e_nB,e_nB)
def e_S1(d:Nat,e:Nat,i:Nat,j:Nat)->Real: return e_J(d,e,i,j,e_one,e_one)
def e_G(u:Nat,v:Nat,p:Nat,q:Nat)->Real: return sum(e_qc(p,s)*e_qc(q,t)*prod(e_S1(eqn(d,u),eqn(d,v),e_qi(p,s,d),e_qi(q,t,d)) for d in range(3)) for s in range(e_ql(p)) for t in range(e_ql(q)))
def e_rn(z:Nat)->Nat: return e_nK0 if z==0 else (e_nK1 if z==1 else e_nK2)
@table(3,e_nV+e_nK2)
def e_rc(z:Nat,k:Nat)->Real: return (-8*e_vc(2+k) if z==0 else (-4*e_vc(2+e_nK0+k) if z==1 else e_kr(k)**3)) if k<e_rn(z) else 0
def e_ra(z:Nat,k:Nat)->Real: return e_oa(2+k) if z==0 else (e_oa(2+e_nK0+k) if z==1 else e_ka(k))
def e_f0(z:Nat,r:Real)->Real: return sum(e_rc(z,k)*exp(-e_ra(z,k)*r**2) for k in range(e_rn(z)))
def e_f1(z:Nat,r:Real)->Real: return sum(-e_ra(z,k)*e_rc(z,k)*exp(-e_ra(z,k)*r**2) for k in range(e_rn(z)))
def e_f2(z:Nat,r:Real)->Real: return sum(e_ra(z,k)**2*abs(e_rc(z,k))*exp(-e_ra(z,k)*r**2) for k in range(e_rn(z)))
def e_fc(z:Nat)->Real: return sum(e_rc(z,k) if e_ra(z,k)==0 else 0 for k in range(e_rn(z)))
def e_ft(z:Nat,r:Real)->Real: return sum(0 if e_ra(z,k)==0 else abs(e_rc(z,k))*exp(-e_ra(z,k)*r**2) for k in range(e_rn(z)))
def e_enc(z:Nat,e:Real,r:Real,s:Real)->Real:
    a=e_f0(z,r)
    b=e_f1(z,r)
    return r*a+e*((s-r)*abs(a+2*b*r**2)+2*abs(b)*r*(s-r)**2+s*(abs(b)*(s-r)**2+e_f2(z,r)*(s**2-r**2)**2))
def e_Z(z:Nat)->Real: return 1 if z==0 else (0 if z==1 else 1)
def e_cc2(i:Nat,j:Nat,k:Nat,l:Nat,g:Real)->Real:
    a=e_fa(i)+e_fa(j)
    b=e_fa(k)+e_fa(l)
    n=e_fn(i)+e_fn(j)
    m=e_fn(k)+e_fn(l)
    w=1/(b+g)
    r=b*g*w
    y=1/(a+r)
    e=-(a*r*y)
    w2=w*0.5
    y2=y*0.5
    @table(m+1)
    def cf(q:Nat)->Real: return choose(m,q)*(g*w)**q
    def f(u:Real,v:Real)->Real: return sum(cf(q)*mo(m-q,u,w2)*mo(n+q,v,y2) for q in range(m+1))
    def f3(A:Real,B:Real)->Real: return exp(e*(A-B)**2) if n+m==0 else exp(e*(A-B)**2)*f(b*B*w,(a*A+r*B)*y)
    return e_fm(i)*(sqrt(pi*w)*sqrt(pi*y)*sum(e_PK(e_fo(i)+s,e_fo(j)+t)*sum(e_PK(e_fo(k)+u,e_fo(l)+v)*f3(e_PC(e_fo(i)+s,e_fo(j)+t),e_PC(e_fo(k)+u,e_fo(l)+v)) for u in range(e_len(k)) for v in range(e_len(l))) for s in range(e_fl(i)) for t in range(e_len(j))))
def e_c2(i:Nat,j:Nat,k:Nat,l:Nat,g:Real)->Real: return e_cc2(i,j,k,l,g) if (e_fp(i)+e_fp(j)+e_fp(k)+e_fp(l))%2==0 else 0
@table(1,e_nX,e_nX,e_nV)
def e_VX(d:Nat,i:Nat,j:Nat,k:Nat)->Real: return e_J(d,0,i,j,e_vx(k),e_one)
@table(1,e_nB,e_nB,e_nV)
def e_VZ(d:Nat,i:Nat,j:Nat,k:Nat)->Real: return e_vc(k)*e_J(d,0,i,j,e_vz(k),e_one)
def e_GV(u:Nat,p:Nat,q:Nat)->Real: return sum(e_qc(p,s)*e_qc(q,t)*sum(e_VX(eqn(0,u),e_qi(p,s,0),e_qi(q,t,0),k)*e_VX(eqn(1,u),e_qi(p,s,1),e_qi(q,t,1),k)*e_VZ(eqn(2,u),e_qi(p,s,2),e_qi(q,t,2),k) for k in range(e_nV)) for s in range(e_ql(p)) for t in range(e_ql(q)))
@table(8,e_mA,e_mA)
def e_Sm(h:Nat,i:Nat,j:Nat)->Real: return e_G(3,3,e_id(h,i),e_id(h,j)) if i<e_nA(h) and j<e_nA(h) else 0
@table(8,e_mA,e_mA)
def e_Am(h:Nat,i:Nat,j:Nat)->Real: return -e_th/2*sum(e_G(u,3,e_id(h,i),e_id(h,j)) for u in range(3))+e_GV(3,e_id(h,i),e_id(h,j)) if i<e_nA(h) and j<e_nA(h) else 0
def e_nD_()->Nat: ...
e_nD=e_nD_()
def e_nG_()->Nat: ...
e_nG=e_nG_()
def e_ob(i:Nat,j:Nat)->Nat: ...
def e_pe(i:Nat,j:Nat)->Nat: ...
def e_gm(i:Nat,j:Nat)->Nat: ...
def e_gw(i:Nat,j:Nat)->Nat: ...
def e_cr(i:Nat,j:Nat)->Real: ...
def e_cd(i:Nat)->Real: ...
def e_gs(i:Nat)->Real: ...
def e_sl(a:Nat)->Nat: return e_nA(e_oc(a))
def e_sp(a:Nat,k:Nat)->Nat: return e_id(e_oc(a),k)
assert all(e_fc(z)+e_ft(z,gA(35000))<=0 and all(e_enc(z,1,gA(j),gA(j+1))<=e_Z(z) for j in range(35000)) for z in range(2)) #hrad
assert 0<=e_ep(2) and e_Z(2)<=gA(35000)*(e_fc(2)-e_ft(2,gA(35000))) and all(e_Z(2)<=e_enc(2,-1,gA(j),gA(j+1))+e_ep(2)/gA(j+1) for j in range(35000)) #hR
assert e_vc(0)==0 and e_vc(1)==0 and 1+4*(real(1)-1)*e_ep(2)<=e_th #hsc
@table(e_nM,e_mA)
def e_rs(a:Nat,i:Nat)->Real: return sum(e_cr(a,k)*e_Sm(e_oc(a),k,i) for k in range(e_sl(a)))
def e_n0(a:Nat)->Real: return sum(e_cr(a,i)*e_rs(a,i) for i in range(e_sl(a)))
@table(e_nM,e_mA)
def e_co(a:Nat,k:Nat)->Real: return (e_cr(a,k)-sum((sum(e_co(b,i)*e_rs(a,i) for i in range(e_sl(b))) if e_oc(b)==e_oc(a) else 0)*e_co(b,k) for b in range(a)))/sqrt(e_n0(a)-sum((sum(e_co(b,i)*e_rs(a,i) for i in range(e_sl(b))) if e_oc(b)==e_oc(a) else 0)**2 for b in range(a)))
def e_pj(a:Nat,b:Nat)->Real: return sum(e_co(b,i)*e_rs(a,i) for i in range(e_sl(b))) if e_oc(b)==e_oc(a) else 0
assert all(0<e_n0(a)-sum(e_pj(a,b)**2 for b in range(a)) for a in range(e_nM)) #hgs
@table(e_nM,e_nM)
def e_hh(a:Nat,b:Nat)->Real: return sum(e_co(a,k)*sum(e_co(b,l)*e_Am(e_oc(a),k,l) for l in range(e_sl(b))) for k in range(e_sl(a))) if e_oc(a)==e_oc(b) else 0
assert all(e_ob(t,i)<e_nM for t in range(e_nD) for i in range(1)) #hob
assert 0<e_nG and all(e_pe(g,i)<1 and all(e_pe(g,i)!=e_pe(g,j) or i==j for j in range(1)) for g in range(e_nG) for i in range(1)) #hpe
assert all(e_gm(g,h)<e_nG and e_gs(e_gm(g,h))*e_gs(g)==e_gs(h) and all(e_pe(e_gm(g,h),i)==e_pe(h,e_pe(g,i)) for i in range(1)) and all(e_gm(g,h)!=e_gm(g,k) or h==k for k in range(e_nG)) for g in range(e_nG) for h in range(e_nG)) #hgm
assert all(e_gs(g)*e_gs(g)==1 for g in range(e_nG)) #hg1
assert all(i==j or i//1!=j//1 or e_gw(i,j)<e_nG and e_gs(e_gw(i,j))==-1 and all(e_pe(e_gw(i,j),k)==(j if k==i else (i if k==j else k)) for k in range(1)) for i in range(1) for j in range(1)) #hgw
def e_T(x:Nat,k:Nat)->Real: return e_kr(k)*e_c2(tu(tu(x)),tv(tu(x)),tu(tv(x)),tv(tv(x)),e_ka(k))
def e_k3(x:Nat,y:Nat,z:Nat)->Real: return sum(e_T(x,k)*e_T(y,k)*e_T(z,k) for k in range(e_nK2))
def e_d0(p:Nat,q:Nat,r:Nat,s:Nat)->Real:
    def ix(a:Nat,b:Nat,c:Nat,e:Nat,d:Nat)->Nat: return tri(tri(e_qi(p,a,d),e_qi(q,b,d)),tri(e_qi(r,c,d),e_qi(s,e,d)))
    return sum(e_qc(p,a)*sum(e_qc(q,b)*sum(e_qc(r,c)*sum(e_qc(s,e)*e_k3(ix(a,b,c,e,0),ix(a,b,c,e,1),ix(a,b,c,e,2)) for e in range(e_ql(s))) for c in range(e_ql(r))) for b in range(e_ql(q))) for a in range(e_ql(p)))
def e_T0(h:Nat,x:Nat)->Real: return e_d0(e_pu(0,h,tu(x)),e_pv(0,h,tu(x)),e_pu(0,h,tv(x)),e_pv(0,h,tv(x))) if tu(x)<e_pn(0,h) else 0
def e_cP(P:Nat)->Nat: return xr(e_pc(tu(P)),e_pc(tv(P)))
def e_e0(h:Nat,p:Nat,q:Nat,r:Nat,s:Nat)->Real: return e_T0(h,tri(e_pp(0,p,q),e_pp(0,r,s))) if (e_pp(0,p,q)<e_pn(0,h) and e_pu(0,h,e_pp(0,p,q))==p and e_pv(0,h,e_pp(0,p,q))==q) and (e_pp(0,r,s)<e_pn(0,h) and e_pu(0,h,e_pp(0,r,s))==r and e_pv(0,h,e_pp(0,r,s))==s) else e_d0(p,q,r,s)
def e_d1(h:Nat,P:Nat,r:Nat,d:Nat)->Real:
    p=tu(P)
    q=tv(P)
    return sum(e_co(d,k)*e_e0(h,p,q,max(r,e_sp(d,k)),min(r,e_sp(d,k))) for k in range(e_sl(d)))
def e_T1(P:Nat,j:Nat)->Real: return e_d1(e_cP(P),P,e_pu(1,e_cP(P),j),e_pv(1,e_cP(P),j)) if j<e_pn(1,e_cP(P)) else 0
def e_e1(h:Nat,P:Nat,a:Nat,b:Nat)->Real: return e_T1(P,e_pp(1,a,b)) if (e_pp(1,a,b)<e_pn(1,h) and e_pu(1,h,e_pp(1,a,b))==a and e_pv(1,h,e_pp(1,a,b))==b) else e_d1(h,P,a,b)
def e_d2(h:Nat,P:Nat,c:Nat,d:Nat)->Real: return sum(e_co(c,k)*e_e1(e_cP(P),P,e_sp(c,k),d) for k in range(e_sl(c)))
def e_T2(P:Nat,j:Nat)->Real: return e_d2(e_cP(P),P,e_pu(2,e_cP(P),j),e_pv(2,e_cP(P),j)) if j<e_pn(2,e_cP(P)) else 0
def e_e2(h:Nat,P:Nat,a:Nat,b:Nat)->Real: return e_T2(P,e_pp(2,a,b)) if (e_pp(2,a,b)<e_pn(2,h) and e_pu(2,h,e_pp(2,a,b))==a and e_pv(2,h,e_pp(2,a,b))==b) else e_d2(h,P,a,b)
def e_cM(P:Nat)->Nat: return xr(e_oc(tu(P)),e_oc(tv(P)))
def e_d3(h:Nat,P:Nat,p:Nat,b:Nat)->Real: return sum(e_co(b,k)*e_e2(e_cP(tri(p,e_sp(b,k))),tri(p,e_sp(b,k)),tu(P),tv(P)) for k in range(e_sl(b)))
def e_T3(P:Nat,j:Nat)->Real: return e_d3(e_cM(P),P,e_pu(1,e_cM(P),j),e_pv(1,e_cM(P),j)) if j<e_pn(1,e_cM(P)) else 0
def e_e3(h:Nat,P:Nat,a:Nat,b:Nat)->Real: return e_T3(P,e_pp(1,a,b)) if (e_pp(1,a,b)<e_pn(1,h) and e_pu(1,h,e_pp(1,a,b))==a and e_pv(1,h,e_pp(1,a,b))==b) else e_d3(h,P,a,b)
def e_d4(h:Nat,P:Nat,a:Nat,b:Nat)->Real: return sum(e_co(a,k)*e_e3(e_cM(P),P,e_sp(a,k),b) for k in range(e_sl(a)))
def e_T4(P:Nat,j:Nat)->Real: return e_d4(e_cM(P),P,e_pu(2,e_cM(P),j),e_pv(2,e_cM(P),j)) if j<e_pn(2,e_cM(P)) else 0
def e_e4(h:Nat,P:Nat,a:Nat,b:Nat)->Real: return e_T4(P,e_pp(2,a,b)) if (e_pp(2,a,b)<e_pn(2,h) and e_pu(2,h,e_pp(2,a,b))==a and e_pv(2,h,e_pp(2,a,b))==b) else e_d4(h,P,a,b)
def e_er(a:Nat,b:Nat,c:Nat,d:Nat)->Real: return e_e4(e_cM(tri(c,d)),tri(c,d),max(a,b),min(a,b))
def e_ms(u:Nat,i:Nat,a:Nat)->Nat: return prod(0 if a==e_ob(u,e_pe(g,i)) else 1 for g in range(e_nG))
def e_me(t:Nat,u:Nat,g:Nat)->Real:
    def o(i:Nat)->Nat: return e_ob(u,e_pe(g,i))
    def ne(i:Nat)->Nat: return 0 if e_ob(t,i)==o(i) else 1
    c=sum(ne(i) for i in range(1))
    return 0 if 2<c else e_gs(g)*(sum(e_hh(e_ob(t,i),o(i)) if c==ne(i) else 0 for i in range(1))+sum(sum(0 if i==j else 0.5*e_er(e_ob(t,i),o(i),e_ob(t,j),o(j)) if c==ne(i)+ne(j) else 0 for j in range(1)) for i in range(1))-(e_En if c==0 else 0))
def e_top(zero:Nat)->Real: return sum(e_cd(u)*sum(0 if 2<sum(e_ms(u,i,e_ob(t,i)) for i in range(1)) else e_cd(t)*sum(e_me(t,u,g) for g in range(e_nG)) for t in range(e_nD)) for u in range(e_nD))
def e_run(zero:Nat)->Real:
    @table(tri(tri(e_nE,0),0),e_nK2)
    def i_T(x:Nat,k:Nat)->Real: return e_kr(k)*e_c2(tu(tu(x)),tv(tu(x)),tu(tv(x)),tv(tv(x)),e_ka(k))
    def i_k3(x:Nat,y:Nat,z:Nat)->Real: return sum(i_T(x,k)*i_T(y,k)*i_T(z,k) for k in range(e_nK2))
    def i_d0(p:Nat,q:Nat,r:Nat,s:Nat)->Real:
        def ix(a:Nat,b:Nat,c:Nat,e:Nat,d:Nat)->Nat: return tri(tri(e_qi(p,a,d),e_qi(q,b,d)),tri(e_qi(r,c,d),e_qi(s,e,d)))
        return sum(e_qc(p,a)*sum(e_qc(q,b)*sum(e_qc(r,c)*sum(e_qc(s,e)*i_k3(ix(a,b,c,e,0),ix(a,b,c,e,1),ix(a,b,c,e,2)) for e in range(e_ql(s))) for c in range(e_ql(r))) for b in range(e_ql(q))) for a in range(e_ql(p)))
    @table(8,tri(e_pm(0),0))
    def i_T0(h:Nat,x:Nat)->Real: return i_d0(e_pu(0,h,tu(x)),e_pv(0,h,tu(x)),e_pu(0,h,tv(x)),e_pv(0,h,tv(x))) if tu(x)<e_pn(0,h) else 0
    @table(tri(e_nP,0))
    def i_cP(P:Nat)->Nat: return xr(e_pc(tu(P)),e_pc(tv(P)))
    def i_e0(h:Nat,p:Nat,q:Nat,r:Nat,s:Nat)->Real: return i_T0(h,tri(e_pp(0,p,q),e_pp(0,r,s))) if (e_pp(0,p,q)<e_pn(0,h) and e_pu(0,h,e_pp(0,p,q))==p and e_pv(0,h,e_pp(0,p,q))==q) and (e_pp(0,r,s)<e_pn(0,h) and e_pu(0,h,e_pp(0,r,s))==r and e_pv(0,h,e_pp(0,r,s))==s) else i_d0(p,q,r,s)
    def i_d1(h:Nat,P:Nat,r:Nat,d:Nat)->Real:
        p=tu(P)
        q=tv(P)
        return sum(e_co(d,k)*i_e0(h,p,q,max(r,e_sp(d,k)),min(r,e_sp(d,k))) for k in range(e_sl(d)))
    @table(tri(e_nP,0),e_pm(1))
    def i_T1(P:Nat,j:Nat)->Real: return i_d1(i_cP(P),P,e_pu(1,i_cP(P),j),e_pv(1,i_cP(P),j)) if j<e_pn(1,i_cP(P)) else 0
    def i_e1(h:Nat,P:Nat,a:Nat,b:Nat)->Real: return i_T1(P,e_pp(1,a,b)) if (e_pp(1,a,b)<e_pn(1,h) and e_pu(1,h,e_pp(1,a,b))==a and e_pv(1,h,e_pp(1,a,b))==b) else i_d1(h,P,a,b)
    def i_d2(h:Nat,P:Nat,c:Nat,d:Nat)->Real: return sum(e_co(c,k)*i_e1(i_cP(P),P,e_sp(c,k),d) for k in range(e_sl(c)))
    @table(tri(e_nP,0),e_pm(2))
    def i_T2(P:Nat,j:Nat)->Real: return i_d2(i_cP(P),P,e_pu(2,i_cP(P),j),e_pv(2,i_cP(P),j)) if j<e_pn(2,i_cP(P)) else 0
    def i_e2(h:Nat,P:Nat,a:Nat,b:Nat)->Real: return i_T2(P,e_pp(2,a,b)) if (e_pp(2,a,b)<e_pn(2,h) and e_pu(2,h,e_pp(2,a,b))==a and e_pv(2,h,e_pp(2,a,b))==b) else i_d2(h,P,a,b)
    @table(tri(e_nM,0))
    def i_cM(P:Nat)->Nat: return xr(e_oc(tu(P)),e_oc(tv(P)))
    def i_d3(h:Nat,P:Nat,p:Nat,b:Nat)->Real: return sum(e_co(b,k)*i_e2(i_cP(tri(p,e_sp(b,k))),tri(p,e_sp(b,k)),tu(P),tv(P)) for k in range(e_sl(b)))
    @table(tri(e_nM,0),e_pm(1))
    def i_T3(P:Nat,j:Nat)->Real: return i_d3(i_cM(P),P,e_pu(1,i_cM(P),j),e_pv(1,i_cM(P),j)) if j<e_pn(1,i_cM(P)) else 0
    def i_e3(h:Nat,P:Nat,a:Nat,b:Nat)->Real: return i_T3(P,e_pp(1,a,b)) if (e_pp(1,a,b)<e_pn(1,h) and e_pu(1,h,e_pp(1,a,b))==a and e_pv(1,h,e_pp(1,a,b))==b) else i_d3(h,P,a,b)
    def i_d4(h:Nat,P:Nat,a:Nat,b:Nat)->Real: return sum(e_co(a,k)*i_e3(i_cM(P),P,e_sp(a,k),b) for k in range(e_sl(a)))
    @table(tri(e_nM,0),e_pm(2))
    def i_T4(P:Nat,j:Nat)->Real: return i_d4(i_cM(P),P,e_pu(2,i_cM(P),j),e_pv(2,i_cM(P),j)) if j<e_pn(2,i_cM(P)) else 0
    def i_e4(h:Nat,P:Nat,a:Nat,b:Nat)->Real: return i_T4(P,e_pp(2,a,b)) if (e_pp(2,a,b)<e_pn(2,h) and e_pu(2,h,e_pp(2,a,b))==a and e_pv(2,h,e_pp(2,a,b))==b) else i_d4(h,P,a,b)
    def i_er(a:Nat,b:Nat,c:Nat,d:Nat)->Real: return i_e4(i_cM(tri(c,d)),tri(c,d),max(a,b),min(a,b))
    @table(e_nD,1,e_nM)
    def i_ms(u:Nat,i:Nat,a:Nat)->Nat: return prod(0 if a==e_ob(u,e_pe(g,i)) else 1 for g in range(e_nG))
    def i_me(t:Nat,u:Nat,g:Nat)->Real:
        def o(i:Nat)->Nat: return e_ob(u,e_pe(g,i))
        def ne(i:Nat)->Nat: return 0 if e_ob(t,i)==o(i) else 1
        c=sum(ne(i) for i in range(1))
        return 0 if 2<c else e_gs(g)*(sum(e_hh(e_ob(t,i),o(i)) if c==ne(i) else 0 for i in range(1))+sum(sum(0 if i==j else 0.5*i_er(e_ob(t,i),o(i),e_ob(t,j),o(j)) if c==ne(i)+ne(j) else 0 for j in range(1)) for i in range(1))-(e_En if c==0 else 0))
    return sum(e_cd(u)*sum(0 if 2<sum(i_ms(u,i,e_ob(t,i)) for i in range(1)) else e_cd(t)*sum(i_me(t,u,g) for g in range(e_nG)) for t in range(e_nD)) for u in range(e_nD))
assert show(e_run(0))<0 #hrun
@table(2,a_nX,a_nX,a_nV)
def a_VX(d:Nat,i:Nat,j:Nat,k:Nat)->Real: return a_J(d,0,i,j,a_vx(k),a_one)
@table(2,a_nB,a_nB,a_nV)
def a_VZ(d:Nat,i:Nat,j:Nat,k:Nat)->Real: return a_vc(k)*a_J(d,0,i,j,a_vz(k),a_one)
def a_GV(u:Nat,p:Nat,q:Nat)->Real: return sum(a_qc(p,s)*a_qc(q,t)*sum(a_VX(eqn(0,u),a_qi(p,s,0),a_qi(q,t,0),k)*a_VX(eqn(1,u),a_qi(p,s,1),a_qi(q,t,1),k)*a_VZ(eqn(2,u),a_qi(p,s,2),a_qi(q,t,2),k) for k in range(a_nV)) for s in range(a_ql(p)) for t in range(a_ql(q)))
@table(8,a_mA,a_mA)
def a_Sm(h:Nat,i:Nat,j:Nat)->Real: return a_G(3,3,a_id(h,i),a_id(h,j)) if i<a_nA(h) and j<a_nA(h) else 0
@table(8,a_mA,a_mA)
def a_Am(h:Nat,i:Nat,j:Nat)->Real: return -a_th/2*sum(a_G(u,3,a_id(h,i),a_id(h,j)) for u in range(3))+a_GV(3,a_id(h,i),a_id(h,j)) if i<a_nA(h) and j<a_nA(h) else 0
def a_wi(i:Nat,j:Nat)->Nat: ...
def a_wu(i:Nat)->Nat: ...
def a_wv(i:Nat)->Nat: ...
def a_nW_()->Nat: ...
a_nW=a_nW_()
def a_nWX_()->Nat: ...
a_nWX=a_nWX_()
def a_oj(i:Nat,j:Nat)->Nat: ...
def a_ng(i:Nat)->Nat: ...
def a_mG_()->Nat: ...
a_mG=a_mG_()
def a_mJ_()->Nat: ...
a_mJ=a_mJ_()
def a_xo(i:Nat)->Nat: ...
def a_ow(i:Nat)->Real: ...
def a_ou(i:Nat)->Real: ...
def a_cc_()->Real: ...
a_cc=a_cc_()
def a_gn(i:Nat,j:Nat)->Real: ...
def a_gl(i:Nat,j:Nat,k:Nat)->Real: ...
def a_gh(i:Nat,j:Nat,k:Nat)->Real: ...
def a_xd(i:Nat)->Real: ...
def a_ce(h:Nat,j:Nat,i:Nat)->Real: return a_xd(a_xo(h)+j*(a_nA(h)+a_nJ(h))+a_nA(h)+i)
def a_cx(h:Nat,j:Nat,i:Nat)->Real: return a_xd(a_xo(h)+j*(a_nA(h)+a_nJ(h))+i)
def a_oq(k:Nat,d:Nat)->Real: return a_oz(k,d)*2.507
def a_xs(d:Nat,i:Nat,t:Nat)->Real: return mix(t/64,a_gn(d,i),a_gn(d,i+1))
assert all(a_gn(d,0)==0 for d in range(3)) and a_nV<=a_nO and 0<a_cc #hg0
assert all(all(0<=a_gl(k,d,i) for i in range(a_ng(d)+1)) and a_gl(k,d,a_ng(d))<=(2 if a_oa(k)==0 else 0) and gx(a_oa(k),0,max(0,a_gn(d,a_ng(d))-a_oq(k,d)))+gx(a_oa(k),0,max(0,a_gn(d,a_ng(d))- -a_oq(k,d)))<=a_gh(k,d,a_ng(d)) and all(mix(t/64,a_gl(k,d,i),a_gl(k,d,i+1))<=gL(a_oa(k),a_oq(k,d),a_xs(d,i,t),a_xs(d,i,t+1))+gL(a_oa(k),-a_oq(k,d),a_xs(d,i,t),a_xs(d,i,t+1)) and gH(a_oa(k),a_oq(k,d),a_xs(d,i,t),a_xs(d,i,t+1))+gH(a_oa(k),-a_oq(k,d),a_xs(d,i,t),a_xs(d,i,t+1))<=mix(t/64,a_gh(k,d,i),a_gh(k,d,i+1)) for i in range(a_ng(d)) for t in range(64)) for k in range(a_nO) for d in range(3)) #hg1
@table(2,a_nO)
def a_cf(z:Nat,k:Nat)->Real: return -a_ow(k) if z==0 else (a_vc(k) if k<a_nV else 0)+a_ou(k)*a_oa(k)/16+2*a_oa(k)*a_ow(k)
@table(2,3,a_mG,a_nO)
def a_gb(z:Nat,d:Nat,i:Nat,k:Nat)->Real: return a_gl(k,d,i) if 0<=a_cf(z,k) else a_gh(k,d,i)
@table(2)
def a_rh(z:Nat)->Real: return sum(a_ou(k) for k in range(a_nO))-a_th/2 if z==0 else a_cc
def a_gc(z:Nat,i:Nat,j:Nat)->Nat:
    @table(a_nO)
    def w(k:Nat)->Real: return a_cf(z,k)*a_gb(z,0,i,k)*a_gb(z,1,j,k)
    return sum(0 if a_rh(z)<=sum(w(k)*a_gb(z,2,l,k) for k in range(a_nO)) else 1 for l in range(a_ng(2)+1))
assert all(a_gc(z,i,j)==0 for z in range(2) for i in range(a_ng(0)+1) for j in range(a_ng(1)+1)) #hg2
def a_zf(k:Nat,h:Nat)->Nat: return sum(1 if a_oz(k,d)==0 and bt(h,d)==1 else 0 for d in range(3))
assert all(0<=a_oa(k) and 0<=a_ou(k) and (a_ow(k)==0 or 0<a_ow(k) and 0<a_oa(k) and all(a_zf(k,h)!=0 or a_oj(k,h)<a_nJ(h) and a_ql(a_id(h,a_oj(k,h)))==1 and a_qc(a_id(h,a_oj(k,h)),0)==1 and all(a_isg(a_qi(a_id(h,a_oj(k,h)),0,d),a_oa(k),a_oz(k,d),bt(h,d))==1 for d in range(3)) for h in range(8))) for k in range(a_nO)) #ho
@table(8,a_mJ)
def a_fw(h:Nat,j:Nat)->Real: return sum(a_ow(k)*(a_oa(k)/4/sqrt(pi/a_oa(k))**3) if a_ow(k)!=0 and a_zf(k,h)==0 and a_oj(k,h)==j else 0 for k in range(a_nO))
assert all(a_fp(i)!=a_fp(j) or a_wu(a_wi(i,j))==max(i,j) and a_wv(a_wi(i,j))==min(i,j) for i in range(a_nB) for j in range(a_nB)) #hw
a_nVV=tri(a_nV,0)
@table(a_nWX,a_nVV)
def a_WX(P:Nat,w:Nat)->Real: return a_J(0,0,a_wu(P),a_wv(P),a_vx(tu(w)),a_vx(tv(w)))
@table(a_nVV)
def a_wc(w:Nat)->Real: return (1 if tu(w)==tv(w) else 2)*a_vc(tu(w))*a_vc(tv(w))
@table(a_nW,a_nVV)
def a_WZ(P:Nat,w:Nat)->Real: return a_wc(w)*(a_WX(P,w) if P<a_nWX and a_vz(tu(w))==a_vx(tu(w)) and a_vz(tv(w))==a_vx(tv(w)) else a_J(0,0,a_wu(P),a_wv(P),a_vz(tu(w)),a_vz(tv(w))))
def a_w3(x:Nat,y:Nat,z:Nat)->Real: return sum(a_WX(x,w)*a_WX(y,w)*a_WZ(z,w) for w in range(a_nVV))
def a_GW(p:Nat,q:Nat)->Real: return sum(a_qc(p,s)*a_qc(q,t)*a_w3(a_wi(a_qi(p,s,0),a_qi(q,t,0)),a_wi(a_qi(p,s,1),a_qi(q,t,1)),a_wi(a_qi(p,s,2),a_qi(q,t,2))) for s in range(a_ql(p)) for t in range(a_ql(q)))
def a_Hp(p:Nat,q:Nat)->Real: return (a_th/2)**2*sum(a_G(u,v,p,q) for u in range(3) for v in range(3))+-a_th/2*sum(a_GV(u,p,q)+a_GV(u,q,p) for u in range(3))+a_GW(p,q)
@table(8,a_mA,a_mA)
def a_Hm(h:Nat,i:Nat,j:Nat)->Real: return a_Hp(a_id(h,i),a_id(h,j)) if i<a_nA(h) and j<=i else 0
@table(8,a_mA,a_mA)
def a_Bm(h:Nat,l:Nat,i:Nat)->Real: return a_Am(h,i,l)-a_Hm(h,max(i,l),min(i,l))/a_cc
@table(8,a_mJ,a_mA)
def a_XB(h:Nat,j:Nat,l:Nat)->Real: return sum(a_cx(h,j,i)*a_Bm(h,l,i) for i in range(a_nA(h))) if j<a_nJ(h) and l<a_nA(h) else 0
@table(8,a_mJ,a_mJ)
def a_XS(h:Nat,j:Nat,l:Nat)->Real: return sum(a_cx(h,j,i)*a_Sm(h,i,l) for i in range(a_nA(h))) if j<a_nJ(h) else 0
@table(8,a_mJ,a_mJ)
def a_XE(h:Nat,j:Nat,l:Nat)->Real: return 2*sum(a_cx(h,j,i)*a_Am(h,i,l) for i in range(a_nA(h)))/a_cc-2*a_XS(h,j,l)-sum(a_ce(h,j,i)*a_Sm(h,i,l) for i in range(a_nJ(h)))/a_cc if j<a_nJ(h) else 0
@table(8,a_nM,a_mJ)
def a_Cb(h:Nat,a:Nat,j:Nat)->Real: return sum(a_co(a,k) if a_sj(a,k)==j else 0 for k in range(a_sl(a))) if a_oc(a)==h else 0
@table(8,a_mJ,a_nM)
def a_CK(h:Nat,j:Nat,b:Nat)->Real: return sum(a_Cb(h,a,j)*a_hh(a,b) for a in range(a_nM))
def a_M1(h:Nat,j:Nat,l:Nat)->Real: return sum(a_cx(h,l,i)*a_XB(h,j,i) for i in range(a_nA(h)))+sum(a_ce(h,l,i)*a_XE(h,j,i) for i in range(a_nJ(h)))
def a_M2(h:Nat,j:Nat,l:Nat)->Real: return sum(a_fw(h,k)*((eqn(j,k)-a_XS(h,j,k))*(eqn(l,k)-a_XS(h,l,k))) for k in range(a_nJ(h)))
assert all(psd(a_nJ(h),lambda j,l:a_M1(h,j,l)+2*a_ce(h,j,l)-a_M2(h,j,l)-sum(a_CK(h,j,b)*a_Cb(h,b,l) for b in range(a_nM))) for h in range(8)) #hM
@table(2,b_nX,b_nX,b_nV)
def b_VX(d:Nat,i:Nat,j:Nat,k:Nat)->Real: return b_J(d,0,i,j,b_vx(k),b_one)
@table(2,b_nB,b_nB,b_nV)
def b_VZ(d:Nat,i:Nat,j:Nat,k:Nat)->Real: return b_vc(k)*b_J(d,0,i,j,b_vz(k),b_one)
def b_GV(u:Nat,p:Nat,q:Nat)->Real: return sum(b_qc(p,s)*b_qc(q,t)*sum(b_VX(eqn(0,u),b_qi(p,s,0),b_qi(q,t,0),k)*b_VX(eqn(1,u),b_qi(p,s,1),b_qi(q,t,1),k)*b_VZ(eqn(2,u),b_qi(p,s,2),b_qi(q,t,2),k) for k in range(b_nV)) for s in range(b_ql(p)) for t in range(b_ql(q)))
@table(8,b_mA,b_mA)
def b_Sm(h:Nat,i:Nat,j:Nat)->Real: return b_G(3,3,b_id(h,i),b_id(h,j)) if i<b_nA(h) and j<b_nA(h) else 0
@table(8,b_mA,b_mA)
def b_Am(h:Nat,i:Nat,j:Nat)->Real: return -b_th/2*sum(b_G(u,3,b_id(h,i),b_id(h,j)) for u in range(3))+b_GV(3,b_id(h,i),b_id(h,j)) if i<b_nA(h) and j<b_nA(h) else 0
def b_wi(i:Nat,j:Nat)->Nat: ...
def b_wu(i:Nat)->Nat: ...
def b_wv(i:Nat)->Nat: ...
def b_nW_()->Nat: ...
b_nW=b_nW_()
def b_nWX_()->Nat: ...
b_nWX=b_nWX_()
def b_oj(i:Nat,j:Nat)->Nat: ...
def b_ng(i:Nat)->Nat: ...
def b_mG_()->Nat: ...
b_mG=b_mG_()
def b_mJ_()->Nat: ...
b_mJ=b_mJ_()
def b_xo(i:Nat)->Nat: ...
def b_ow(i:Nat)->Real: ...
def b_ou(i:Nat)->Real: ...
def b_cc_()->Real: ...
b_cc=b_cc_()
def b_gn(i:Nat,j:Nat)->Real: ...
def b_gl(i:Nat,j:Nat,k:Nat)->Real: ...
def b_gh(i:Nat,j:Nat,k:Nat)->Real: ...
def b_xd(i:Nat)->Real: ...
def b_ce(h:Nat,j:Nat,i:Nat)->Real: return b_xd(b_xo(h)+j*(b_nA(h)+b_nJ(h))+b_nA(h)+i)
def b_cx(h:Nat,j:Nat,i:Nat)->Real: return b_xd(b_xo(h)+j*(b_nA(h)+b_nJ(h))+i)
def b_oq(k:Nat,d:Nat)->Real: return b_oz(k,d)*2.507
def b_xs(d:Nat,i:Nat,t:Nat)->Real: return mix(t/64,b_gn(d,i),b_gn(d,i+1))
assert all(b_gn(d,0)==0 for d in range(3)) and b_nV<=b_nO and 0<b_cc #hg0
assert all(all(0<=b_gl(k,d,i) for i in range(b_ng(d)+1)) and b_gl(k,d,b_ng(d))<=(2 if b_oa(k)==0 else 0) and gx(b_oa(k),0,max(0,b_gn(d,b_ng(d))-b_oq(k,d)))+gx(b_oa(k),0,max(0,b_gn(d,b_ng(d))- -b_oq(k,d)))<=b_gh(k,d,b_ng(d)) and all(mix(t/64,b_gl(k,d,i),b_gl(k,d,i+1))<=gL(b_oa(k),b_oq(k,d),b_xs(d,i,t),b_xs(d,i,t+1))+gL(b_oa(k),-b_oq(k,d),b_xs(d,i,t),b_xs(d,i,t+1)) and gH(b_oa(k),b_oq(k,d),b_xs(d,i,t),b_xs(d,i,t+1))+gH(b_oa(k),-b_oq(k,d),b_xs(d,i,t),b_xs(d,i,t+1))<=mix(t/64,b_gh(k,d,i),b_gh(k,d,i+1)) for i in range(b_ng(d)) for t in range(64)) for k in range(b_nO) for d in range(3)) #hg1
@table(2,b_nO)
def b_cf(z:Nat,k:Nat)->Real: return -b_ow(k) if z==0 else (b_vc(k) if k<b_nV else 0)+b_ou(k)*b_oa(k)/16+2*b_oa(k)*b_ow(k)
@table(2,3,b_mG,b_nO)
def b_gb(z:Nat,d:Nat,i:Nat,k:Nat)->Real: return b_gl(k,d,i) if 0<=b_cf(z,k) else b_gh(k,d,i)
@table(2)
def b_rh(z:Nat)->Real: return sum(b_ou(k) for k in range(b_nO))-b_th/2 if z==0 else b_cc
def b_gc(z:Nat,i:Nat,j:Nat)->Nat:
    @table(b_nO)
    def w(k:Nat)->Real: return b_cf(z,k)*b_gb(z,0,i,k)*b_gb(z,1,j,k)
    return sum(0 if b_rh(z)<=sum(w(k)*b_gb(z,2,l,k) for k in range(b_nO)) else 1 for l in range(b_ng(2)+1))
assert all(b_gc(z,i,j)==0 for z in range(2) for i in range(b_ng(0)+1) for j in range(b_ng(1)+1)) #hg2
def b_zf(k:Nat,h:Nat)->Nat: return sum(1 if b_oz(k,d)==0 and bt(h,d)==1 else 0 for d in range(3))
assert all(0<=b_oa(k) and 0<=b_ou(k) and (b_ow(k)==0 or 0<b_ow(k) and 0<b_oa(k) and all(b_zf(k,h)!=0 or b_oj(k,h)<b_nJ(h) and b_ql(b_id(h,b_oj(k,h)))==1 and b_qc(b_id(h,b_oj(k,h)),0)==1 and all(b_isg(b_qi(b_id(h,b_oj(k,h)),0,d),b_oa(k),b_oz(k,d),bt(h,d))==1 for d in range(3)) for h in range(8))) for k in range(b_nO)) #ho
@table(8,b_mJ)
def b_fw(h:Nat,j:Nat)->Real: return sum(b_ow(k)*(b_oa(k)/4/sqrt(pi/b_oa(k))**3) if b_ow(k)!=0 and b_zf(k,h)==0 and b_oj(k,h)==j else 0 for k in range(b_nO))
assert all(b_fp(i)!=b_fp(j) or b_wu(b_wi(i,j))==max(i,j) and b_wv(b_wi(i,j))==min(i,j) for i in range(b_nB) for j in range(b_nB)) #hw
b_nVV=tri(b_nV,0)
@table(b_nWX,b_nVV)
def b_WX(P:Nat,w:Nat)->Real: return b_J(0,0,b_wu(P),b_wv(P),b_vx(tu(w)),b_vx(tv(w)))
@table(b_nVV)
def b_wc(w:Nat)->Real: return (1 if tu(w)==tv(w) else 2)*b_vc(tu(w))*b_vc(tv(w))
@table(b_nW,b_nVV)
def b_WZ(P:Nat,w:Nat)->Real: return b_wc(w)*(b_WX(P,w) if P<b_nWX and b_vz(tu(w))==b_vx(tu(w)) and b_vz(tv(w))==b_vx(tv(w)) else b_J(0,0,b_wu(P),b_wv(P),b_vz(tu(w)),b_vz(tv(w))))
def b_w3(x:Nat,y:Nat,z:Nat)->Real: return sum(b_WX(x,w)*b_WX(y,w)*b_WZ(z,w) for w in range(b_nVV))
def b_GW(p:Nat,q:Nat)->Real: return sum(b_qc(p,s)*b_qc(q,t)*b_w3(b_wi(b_qi(p,s,0),b_qi(q,t,0)),b_wi(b_qi(p,s,1),b_qi(q,t,1)),b_wi(b_qi(p,s,2),b_qi(q,t,2))) for s in range(b_ql(p)) for t in range(b_ql(q)))
def b_Hp(p:Nat,q:Nat)->Real: return (b_th/2)**2*sum(b_G(u,v,p,q) for u in range(3) for v in range(3))+-b_th/2*sum(b_GV(u,p,q)+b_GV(u,q,p) for u in range(3))+b_GW(p,q)
@table(8,b_mA,b_mA)
def b_Hm(h:Nat,i:Nat,j:Nat)->Real: return b_Hp(b_id(h,i),b_id(h,j)) if i<b_nA(h) and j<=i else 0
@table(8,b_mA,b_mA)
def b_Bm(h:Nat,l:Nat,i:Nat)->Real: return b_Am(h,i,l)-b_Hm(h,max(i,l),min(i,l))/b_cc
@table(8,b_mJ,b_mA)
def b_XB(h:Nat,j:Nat,l:Nat)->Real: return sum(b_cx(h,j,i)*b_Bm(h,l,i) for i in range(b_nA(h))) if j<b_nJ(h) and l<b_nA(h) else 0
@table(8,b_mJ,b_mJ)
def b_XS(h:Nat,j:Nat,l:Nat)->Real: return sum(b_cx(h,j,i)*b_Sm(h,i,l) for i in range(b_nA(h))) if j<b_nJ(h) else 0
@table(8,b_mJ,b_mJ)
def b_XE(h:Nat,j:Nat,l:Nat)->Real: return 2*sum(b_cx(h,j,i)*b_Am(h,i,l) for i in range(b_nA(h)))/b_cc-2*b_XS(h,j,l)-sum(b_ce(h,j,i)*b_Sm(h,i,l) for i in range(b_nJ(h)))/b_cc if j<b_nJ(h) else 0
@table(8,b_nM,b_mJ)
def b_Cb(h:Nat,a:Nat,j:Nat)->Real: return sum(b_co(a,k) if b_sj(a,k)==j else 0 for k in range(b_sl(a))) if b_oc(a)==h else 0
@table(8,b_mJ,b_nM)
def b_CK(h:Nat,j:Nat,b:Nat)->Real: return sum(b_Cb(h,a,j)*b_hh(a,b) for a in range(b_nM))
def b_M1(h:Nat,j:Nat,l:Nat)->Real: return sum(b_cx(h,l,i)*b_XB(h,j,i) for i in range(b_nA(h)))+sum(b_ce(h,l,i)*b_XE(h,j,i) for i in range(b_nJ(h)))
def b_M2(h:Nat,j:Nat,l:Nat)->Real: return sum(b_fw(h,k)*((eqn(j,k)-b_XS(h,j,k))*(eqn(l,k)-b_XS(h,l,k))) for k in range(b_nJ(h)))
assert all(psd(b_nJ(h),lambda j,l:b_M1(h,j,l)+2*b_ce(h,j,l)-b_M2(h,j,l)-sum(b_CK(h,j,b)*b_Cb(h,b,l) for b in range(b_nM))) for h in range(8)) #hM
assert -14.6951611<=a_En #hEn
assert -19.3488751<=b_En #hEn
assert c_En<=-14.6652999 #hEn
assert d_En<=-19.2879379 #hEn
assert e_En<=-0.4999929 #hEn
```

The certificate's arrays, by value or by size: a_nE_ = 43; a_nX_ = 287; a_nB_ = 287; a_nF_ = 317; a_nT_ = 400; a_nQ_ = 2303; a_nP_ = 167; a_nM_ = 140; a_nO_ = 197; a_nK0_ = 28; a_nK1_ = 0; a_nK2_ = 14; a_one_ = 316; a_fn: 317; a_fp: 317; a_fl: 317; a_fm: 317; a_fo: 317; a_tf: 400; a_ql: 2303; a_qi: 2303 × 6 × 3; a_pc: 2303; a_vx: 30; a_vz: 30; a_oc: 140; a_nA = [492, 343, 343, 212, 343, 212, 212, 146]; a_id: 8 × 492; a_mA_ = 492; a_fa: 317; a_tk: 400; a_tcd: 400; a_qc: 2303 × 6; a_vc: 30; a_kr: 14; a_ka: 14; a_oa: 197; a_oz: 197 × 3; a_pp: 3 × 167 × 167; a_pn: 3 × 8; a_pm = [2184, 2350, 1517]; a_pu: 3 × 8 × 2350; a_pv: 3 × 8 × 2350; a_th_ = 0.999986719999; a_ep = [1.66e-06, 0.0, 0.0]; a_En_ = -14.695161; a_sl: 140; a_sj: 140 × 64; a_nJ = [206, 138, 138, 90, 138, 90, 90, 58]; a_zr = [[96, 77], [62, 62], [62, 62], [54, 45], [73, 69], [55, 55], [55, 55], [33, 30]]; a_zo: 8 × 2; a_zn: 1198794; a_zw: 8 × 2 × 96; a_fz: 4 × 140 × 140; a_fr: 4 × 140 × 140; a_KM_ = 59; a_fd: 183690; a_al: 59; a_x1d: 140 × 140; a_x2: 140; a_x0_ = 0.11512342922756724; a_e0c_ = 0.002; a_co: 140 × 13; a_wi: 287 × 287; a_wu: 21606; a_wv: 21606; a_nW_ = 21606; a_nWX_ = 21606; a_oj: 197 × 8; a_ng = [102, 102, 102]; a_mG_ = 103; a_mJ_ = 206; a_xo = [0, 143788, 210166, 276544, 303724, 370102, 397282, 424462]; a_xd: 436294; a_ow: 197; a_ou: 197; a_cc_ = 0.08; a_gn: 3 × 103; a_gl: 197 × 3 × 103; a_gh: 197 × 3 × 103; b_nE_ = 65; ….

The calls to `show` printed:

```text
[-19.34887395770482771356264 +/- 2.24e-24]
[-14.69516013518329967650408 +/- 2.18e-24]
[-1.518221226716667358914790e-6 +/- 4.51e-31]
[-1.321039040290634604947390e-6 +/- 2.74e-31]
[-1.904621662515968794138671e-6 +/- 3.40e-31]
```

## Proof

Comments that start with `-->` or `/->` are Lean's own output: what is new in the first goal and its hypotheses before the next tactic, apart from very long entries. In them, … is a subterm that hasn't changed since that goal or hypothesis was last shown.

```lean
-- Left out here: 18 repetitive declarations (FF, b_hf, b_hb, …, b_hp2).
lemma b_hrun [h : FF] : ((Numerics.«b_run» (0 : ℕ)) = (0 : ℕ)) := h.f.2.2.2.2.2.2.2.2.2.2.2.2.2.2.2.2.2.1
lemma b_hm [h : FF] : ((0 : ℕ) < Numerics.«b_nM») := h.f.2.2.2.2.2.2.2.2.2.2.2.2.2.2.2.2.2.2.1

-- Left out here: 22 repetitive declarations (b_hfz, b_hQ, b_hx, …, a_hp2).
lemma a_hrun [h : FF] : ((Numerics.«a_run» (0 : ℕ)) = (0 : ℕ)) := h.f.2.2.2.2.2.2.2.2.2.2.2.2.2.2.2.2.2.2.2.2.2.2.2.2.2.2.2.2.2.2.2.2.2.2.2.2.2.2.2.2.2.1
lemma a_hm [h : FF] : ((0 : ℕ) < Numerics.«a_nM») := h.f.2.2.2.2.2.2.2.2.2.2.2.2.2.2.2.2.2.2.2.2.2.2.2.2.2.2.2.2.2.2.2.2.2.2.2.2.2.2.2.2.2.2.1
lemma a_hfz [h : FF] : (∀ «t» : ℕ, «t» < (4 : ℕ) → (∀ «a» : ℕ, «a» < Numerics.«a_nM» → (∀ «b» : ℕ, «b» < Numerics.«a_nM» → ((Numerics.«a_fz» «t» «a» «b») ≤ Numerics.«a_KM»)))) := h.f.2.2.2.2.2.2.2.2.2.2.2.2.2.2.2.2.2.2.2.2.2.2.2.2.2.2.2.2.2.2.2.2.2.2.2.2.2.2.2.2.2.2.2.1
lemma a_hQ [h : FF] : (∀ «s» : ℕ, «s» < (2 : ℕ) → (∀ «a» : ℕ, «a» < Numerics.«a_nM» → (∀ «b» : ℕ, «b» < Numerics.«a_nM» → (((Numerics.«a_fz» ((2 : ℕ) + «s») «b» «a») = (Numerics.«a_fz» ((2 : ℕ) + «s») «a» «b»)) ∧ (∀ «k» : ℕ, «k» < (Numerics.«a_fz» ((2 : ℕ) + «s») «a» «b») → ((Numerics.«a_fd» ((Numerics.«a_fr» ((2 : ℕ) + «s») «b» «a») + «k»)) = ((Numerics.«sn» «s») * (Numerics.«a_fd» ((Numerics.«a_fr» ((2 : ℕ) + «s») «a» «b») + «k»))))))))) := h.f.2.2.2.2.2.2.2.2.2.2.2.2.2.2.2.2.2.2.2.2.2.2.2.2.2.2.2.2.2.2.2.2.2.2.2.2.2.2.2.2.2.2.2.2.1
lemma a_hx [h : FF] : ((Numerics.psd Numerics.«a_nM» fun «a» «b» : ℕ => (Numerics.«a_x1» «a» «b»)) ∧ (((0 : ℝ) ≤ Numerics.«a_x0») ∧ (∀ «a» : ℕ, «a» < Numerics.«a_nM» → ((0 : ℝ) ≤ (Numerics.«a_x2» «a»))))) := h.f.2.2.2.2.2.2.2.2.2.2.2.2.2.2.2.2.2.2.2.2.2.2.2.2.2.2.2.2.2.2.2.2.2.2.2.2.2.2.2.2.2.2.2.2.2.1
lemma a_hK [h : FF] : (∀ «x» : ℕ, «x» < (16 : ℕ) → (Numerics.psd (Numerics.«a_pn» (2 : ℕ) («x» / (2 : ℕ))) fun «i» «j» : ℕ => (Numerics.«a_KK» («x» / (2 : ℕ)) («x» % (2 : ℕ)) «i» «j»))) := …  -- left out, as it's much like another proof
lemma a_hE [h : FF] : (Numerics.«a_En» ≤ ((Numerics.«a_c0» - Numerics.«a_ec»))) := h.f.2.2.2.2.2.2.2.2.2.2.2.2.2.2.2.2.2.2.2.2.2.2.2.2.2.2.2.2.2.2.2.2.2.2.2.2.2.2.2.2.2.2.2.2.2.2.2.1

-- Left out here: 18 repetitive declarations (d_hf, d_hb, d_hone, …, d_hgw).
lemma d_hrun [h : FF] : (((Numerics.«d_run» (0 : ℕ))) < (0 : ℝ)) := h.f.2.2.2.2.2.2.2.2.2.2.2.2.2.2.2.2.2.2.2.2.2.2.2.2.2.2.2.2.2.2.2.2.2.2.2.2.2.2.2.2.2.2.2.2.2.2.2.2.2.2.2.2.2.2.2.2.2.2.2.2.2.2.2.2.2.2.1

-- Left out here: 18 repetitive declarations (c_hf, c_hb, c_hone, …, c_hgw).
lemma c_hrun [h : FF] : (((Numerics.«c_run» (0 : ℕ))) < (0 : ℝ)) := h.f.2.2.2.2.2.2.2.2.2.2.2.2.2.2.2.2.2.2.2.2.2.2.2.2.2.2.2.2.2.2.2.2.2.2.2.2.2.2.2.2.2.2.2.2.2.2.2.2.2.2.2.2.2.2.2.2.2.2.2.2.2.2.2.2.2.2.2.2.2.2.2.2.2.2.2.2.2.2.2.2.2.2.2.2.2.1

-- Left out here: 11 repetitive declarations (e_hf, e_hb, e_hone, …, e_hR).
lemma e_hsc [h : FF] : (((Numerics.«e_vc» (0 : ℕ)) = (0 : ℝ)) ∧ (((Numerics.«e_vc» (1 : ℕ)) = (0 : ℝ)) ∧ (((1 : ℝ) + (((4 : ℝ) * (((1 : ℝ)) - (1 : ℝ))) * (Numerics.«e_ep» (2 : ℕ)))) ≤ Numerics.«e_th»))) := h.f.2.2.2.2.2.2.2.2.2.2.2.2.2.2.2.2.2.2.2.2.2.2.2.2.2.2.2.2.2.2.2.2.2.2.2.2.2.2.2.2.2.2.2.2.2.2.2.2.2.2.2.2.2.2.2.2.2.2.2.2.2.2.2.2.2.2.2.2.2.2.2.2.2.2.2.2.2.2.2.2.2.2.2.2.2.2.2.2.2.2.2.2.2.2.2.2.2.1

-- Left out here: 6 repetitive declarations (e_hgs, e_hob, e_hpe, …, e_hgw).
lemma e_hrun [h : FF] : (((Numerics.«e_run» (0 : ℕ))) < (0 : ℝ)) := h.f.2.2.2.2.2.2.2.2.2.2.2.2.2.2.2.2.2.2.2.2.2.2.2.2.2.2.2.2.2.2.2.2.2.2.2.2.2.2.2.2.2.2.2.2.2.2.2.2.2.2.2.2.2.2.2.2.2.2.2.2.2.2.2.2.2.2.2.2.2.2.2.2.2.2.2.2.2.2.2.2.2.2.2.2.2.2.2.2.2.2.2.2.2.2.2.2.2.2.2.2.2.2.2.2.1

-- Left out here: 12 repetitive declarations (a_hg0, a_hg1, a_hg2, …, b_hM).
lemma a_hEn [h : FF] : ((-(14.6951611 : ℝ)) ≤ Numerics.«a_En») := h.f.2.2.2.2.2.2.2.2.2.2.2.2.2.2.2.2.2.2.2.2.2.2.2.2.2.2.2.2.2.2.2.2.2.2.2.2.2.2.2.2.2.2.2.2.2.2.2.2.2.2.2.2.2.2.2.2.2.2.2.2.2.2.2.2.2.2.2.2.2.2.2.2.2.2.2.2.2.2.2.2.2.2.2.2.2.2.2.2.2.2.2.2.2.2.2.2.2.2.2.2.2.2.2.2.2.2.2.2.2.2.2.2.2.2.2.2.2.1
lemma b_hEn [h : FF] : ((-(19.3488751 : ℝ)) ≤ Numerics.«b_En») := h.f.2.2.2.2.2.2.2.2.2.2.2.2.2.2.2.2.2.2.2.2.2.2.2.2.2.2.2.2.2.2.2.2.2.2.2.2.2.2.2.2.2.2.2.2.2.2.2.2.2.2.2.2.2.2.2.2.2.2.2.2.2.2.2.2.2.2.2.2.2.2.2.2.2.2.2.2.2.2.2.2.2.2.2.2.2.2.2.2.2.2.2.2.2.2.2.2.2.2.2.2.2.2.2.2.2.2.2.2.2.2.2.2.2.2.2.2.2.2.1
lemma c_hEn [h : FF] : (Numerics.«c_En» ≤ (-(14.6652999 : ℝ))) := h.f.2.2.2.2.2.2.2.2.2.2.2.2.2.2.2.2.2.2.2.2.2.2.2.2.2.2.2.2.2.2.2.2.2.2.2.2.2.2.2.2.2.2.2.2.2.2.2.2.2.2.2.2.2.2.2.2.2.2.2.2.2.2.2.2.2.2.2.2.2.2.2.2.2.2.2.2.2.2.2.2.2.2.2.2.2.2.2.2.2.2.2.2.2.2.2.2.2.2.2.2.2.2.2.2.2.2.2.2.2.2.2.2.2.2.2.2.2.2.2.1
lemma d_hEn [h : FF] : (Numerics.«d_En» ≤ (-(19.2879379 : ℝ))) := h.f.2.2.2.2.2.2.2.2.2.2.2.2.2.2.2.2.2.2.2.2.2.2.2.2.2.2.2.2.2.2.2.2.2.2.2.2.2.2.2.2.2.2.2.2.2.2.2.2.2.2.2.2.2.2.2.2.2.2.2.2.2.2.2.2.2.2.2.2.2.2.2.2.2.2.2.2.2.2.2.2.2.2.2.2.2.2.2.2.2.2.2.2.2.2.2.2.2.2.2.2.2.2.2.2.2.2.2.2.2.2.2.2.2.2.2.2.2.2.2.2.1
lemma e_hEn [h : FF] : (Numerics.«e_En» ≤ (-(0.4999929 : ℝ))) := h.f.2.2.2.2.2.2.2.2.2.2.2.2.2.2.2.2.2.2.2.2.2.2.2.2.2.2.2.2.2.2.2.2.2.2.2.2.2.2.2.2.2.2.2.2.2.2.2.2.2.2.2.2.2.2.2.2.2.2.2.2.2.2.2.2.2.2.2.2.2.2.2.2.2.2.2.2.2.2.2.2.2.2.2.2.2.2.2.2.2.2.2.2.2.2.2.2.2.2.2.2.2.2.2.2.2.2.2.2.2.2.2.2.2.2.2.2.2.2.2.2.2.1
section
open MeasureTheory Finset
noncomputable section
set_option maxHeartbeats 1500000
section
variable {ι κ : Type} [Fintype ι] [Fintype κ]
def Qf (K : ι → ι → ℝ) (x : ι → ℝ) : ℝ := ∑ i, ∑ j, x i * K i j * x j
def PK (K : ι → ι → ℝ) : Prop := ∀ x, 0 ≤ Qf K x
def dl [DecidableEq ι] (i j : ι) : ℝ := if i = j then 1 else 0
lemma sum3 {α β γ : Type*} (s : Finset α) (t : Finset β) (u : Finset γ) (f : α → β → γ → ℝ) :
    ∑ a ∈ s, ∑ b ∈ t, ∑ c ∈ u, f a b c = ∑ c ∈ u, ∑ a ∈ s, ∑ b ∈ t, f a b c := by
  rw [sum_comm (s := u)]; exact sum_congr rfl fun _ _ => sum_comm
macro "sc" : tactic => `(tactic| repeat' (with_reducible_and_instances apply Finset.sum_congr rfl; intro _ _))
lemma PK.fac {K : ι → ι → ℝ} (h : PK K) (s : ∀ i j, K i j = K j i) :
    ∃ (m : ℕ) (v : Fin m → ι → ℝ), ∀ i j, K i j = ∑ k, v k i * v k j := by
  have : (Matrix.of K).PosSemidef := by
    refine Matrix.posSemidef_iff_dotProduct_mulVec.2 ⟨by ext i j; simp [s i j], fun x => ?_⟩
    simpa [Qf, dotProduct, Matrix.mulVec, mul_sum, mul_assoc] using h x
  obtain ⟨m, v, e⟩ := Matrix.posSemidef_iff_eq_sum_vecMulVec.1 this
  exact ⟨m, v, fun i j => by simpa [Matrix.sum_apply, Matrix.vecMulVec_apply] using congr_fun₂ e i j⟩
lemma PK.mul {T K : ι → ι → ℝ} (t : PK T) (h : PK K) (s : ∀ i j, K i j = K j i) : PK fun i j => T i j * K i j := by
  obtain ⟨m, v, e⟩ := h.fac s
  --> m : ℕ;  v : Fin m → ι → ℝ;  e : ∀ (i j : ι), K i j = ∑ k, v k i * v k j
  intro x
  --> x : ι → ℝ  ⊢ 0 ≤ Qf (fun i j => T i j * K i j) x
  refine (sum_nonneg (s := univ) fun k _ => t fun i => x i * v k i).trans_eq ?_
  --> ⊢ (∑ i, Qf T fun i_1 => x i_1 * v i i_1) = Qf (fun i j => T i j * K i j) x
  simp only [Qf, e, mul_sum, sum_mul]; rw [← sum3]; sc; /-> x✝² : ι;  a✝² : x✝² ∈ univ;  x✝¹ : ι;  a✝¹ : x✝¹ ∈ univ;  x✝ : Fin m;  a✝ : x✝ ∈ univ  ⊢ x x✝² * v x✝ x✝² * T x✝² x✝¹ * (x x✝¹ * v x✝ x✝¹) = x x✝² * (T x✝² x✝¹ * (v x✝ x✝² * v x✝ x✝¹)) * x x✝¹ -/ ring
lemma PK.tr {T K : ι → ι → ℝ} (t : PK T) (h : PK K) (s : ∀ i j, K i j = K j i) : 0 ≤ ∑ i, ∑ j, T i j * K i j := by
  simpa [Qf] using t.mul h s 1
lemma pk_pull {α : Type} (s : Finset α) (T : α → α → ℝ) (t : ∀ x : α → ℝ, 0 ≤ ∑ i ∈ s, ∑ j ∈ s, x i * T i j * x j)
    (p : κ → α) (x : κ → ℝ) (hp : ∀ k, x k ≠ 0 → p k ∈ s) : 0 ≤ Qf (fun i j => T (p i) (p j)) x := by
  classical
  have e (g : α → ℝ) : ∑ i ∈ s, (∑ k, if p k = i then x k else 0) * g i = ∑ k, x k * g (p k) := by
    simp only [sum_mul]; rw [sum_comm]; refine sum_congr rfl fun k _ => ?_
    --> k : κ;  x✝ : k ∈ univ  ⊢ ∑ x_1 ∈ s, (if p k = x_1 then x k else 0) * g x_1 = x k * g (p k)
    by_cases h : x k = 0 <;> simp [h, hp k]
  have := t fun i => ∑ k, if p k = i then x k else 0
  --> this : 0 ≤ ∑ i ∈ s, ∑ j ∈ s, (∑ k, if p k = i then x k else 0) * T i j * ∑ k, if p k = j then x k else 0
  simp only [mul_assoc, mul_comm (T _ _), ← mul_sum, e, Qf] at this ⊢; /-> this : 0 ≤ ∑ k, x k * ∑ k_1, x k_1 * T (p k) (p k_1)  ⊢ 0 ≤ ∑ x_1, x x_1 * ∑ i, x i * T (p x_1) (p i) -/ exact this
lemma PK.comp {T : ι → ι → ℝ} (t : PK T) (p : κ → ι) : PK fun i j => T (p i) (p j) :=
  fun x => pk_pull univ T t p x (by simp)
lemma PK.add {T K : ι → ι → ℝ} (t : PK T) (h : PK K) : PK fun i j => T i j + K i j := fun x => by
  simpa [Qf, mul_add, add_mul, sum_add_distrib] using add_nonneg (t x) (h x)
lemma PK.of {T K : ι → ι → ℝ} (t : PK T) (h : ∀ i j, K i j = T i j) : PK K := by rwa [funext₂ h]
lemma PK.sum {T : κ → ι → ι → ℝ} (t : ∀ k, PK (T k)) : PK fun i j => ∑ k, T k i j := fun x => by
  simp only [Qf, mul_sum, sum_mul]; rw [sum3]; exact sum_nonneg fun k _ => t k x
section
variable {V W : Type} [AddCommGroup V] [Module ℝ V] [AddCommGroup W] [Module ℝ W]
lemma qf_gram (d : V →ₗ[ℝ] V →ₗ[ℝ] ℝ) (v : ι → V) (x : ι → ℝ) :
    Qf (fun i j => d (v i) (v j)) x = d (∑ i, x i • v i) (∑ i, x i • v i) := by
  simp [Qf, mul_sum]; rw [sum_comm]; sc; /-> x✝¹ : ι;  a✝¹ : x✝¹ ∈ univ;  x✝ : ι;  a✝ : x✝ ∈ univ  ⊢ x x✝ * (d (v x✝)) (v x✝¹) * x x✝¹ = x x✝¹ * (x x✝ * (d (v x✝)) (v x✝¹)) -/ ring
lemma pk_gram (d : V →ₗ[ℝ] V →ₗ[ℝ] ℝ) (h : ∀ v, 0 ≤ d v v) (v : ι → V) : PK fun i j => d (v i) (v j) :=
  fun x => by rw [qf_gram]; /-> ⊢ 0 ≤ (d (∑ i, x i • v i)) (∑ i, x i • v i) -/ apply h
lemma bessel [DecidableEq ι] (d : V →ₗ[ℝ] V →ₗ[ℝ] ℝ) (B : W →ₗ[ℝ] W →ₗ[ℝ] ℝ) (hd : ∀ v, 0 ≤ d v v) (hB : ∀ v, 0 ≤ B v v)
    (sd : ∀ u v, d u v = d v u) (sB : ∀ u v, B u v = B v u) (S : ι → ι → ℝ) (hS : PK fun i j => dl i j - S i j)
    (u : ι → V) (e : ι → W) (F : W) (h1 : ∀ i, B (e i) F = d (u i) (u i)) (h2 : ∀ i j, B (e j) (e i) = S i j * d (u i) (u j)) :
    ∑ i, d (u i) (u i) ≤ B F F := by
  have a := hB (F - ∑ i, e i)
  --> a : 0 ≤ (B (F - ∑ i, e i)) (F - ∑ i, e i)
  have b := hS.tr (pk_gram d hd u) fun _ _ => sd _ _
  --> b : 0 ≤ ∑ i, ∑ j, (dl i j - S i j) * (d (u i)) (u j)
  simp [sB F (e _), h1, h2, sub_mul, dl] at a b; rw [sum_comm] at b; /-> a : ∑ x, (d (u x)) (u x) ≤ (B F) F - ∑ x, (d (u x)) (u x) + ∑ x, ∑ x_1, S x_1 x * (d (u x_1)) (u x);  b : ∑ y, ∑ x, S x y * (d (u x)) (u y) ≤ ∑ x, (d (u x)) (u x) -/ linarith
end

structure RDM [DecidableEq ι] (N ν : ℝ) (S g : ι → ι → ℝ) (G : ι → ι → ι → ι → ℝ) : Prop where
  nu : 0 ≤ ν
  gs : ∀ a b, g a b = g b a
  Gs : ∀ a b c d, G a b c d = G c d a b
  Gw : ∀ a b c d, G a b c d = G b a d c
  gp : PK g
  gq : PK fun a b => 2 * ν * S a b - g a b
  D : PK fun p q : ι × ι => G p.1 p.2 q.1 q.2
  G0 : ∀ x α, 0 ≤ Qf (fun p q : ι × ι => S p.1 q.1 * g p.2 q.2 + G p.2 q.1 p.1 q.2) x + 2 * α * ∑ p, x p * g p.1 p.2 + α ^ 2 * ν
  G1 : PK fun p q : ι × ι => 3 * (S p.1 q.1 * g p.2 q.2) - G p.2 q.1 p.1 q.2 - 2 * G p.2 q.1 q.2 p.1
  Q : PK fun p q : ι × ι => 2 * (2 * ν * S p.1 q.1 * S p.2 q.2 - S p.1 q.1 * g p.2 q.2 - S p.2 q.2 * g p.1 q.1)
    - (2 * ν * S p.1 q.2 * S p.2 q.1 - S p.1 q.2 * g p.2 q.1 - S p.2 q.1 * g p.1 q.2) + G p.1 p.2 q.1 q.2
  C1 : PK fun a b => (N - 1) * g a b - ∑ c, G a c b c
  C0 : 0 ≤ N * (N - 1) * ν - 2 * (N - 1) * ∑ a, g a a + ∑ a, ∑ b, G a b a b
  C2 : ∑ a, g a a ≤ N * ν
end

section
variable {Y : Type} [MeasurableSpace Y] {n : ℕ}
lemma mp_cons (μ : Fin (n+1) → Measure Y) [∀ i, SigmaFinite (μ i)] :
    ∃ e : Y × (Fin n → Y) ≃ᵐ (Fin (n+1) → Y), MeasurePreserving e ((μ 0).prod (.pi fun i => μ i.succ)) (.pi μ) ∧ ∀ p, e p = Fin.cons p.1 p.2 :=
  ⟨_, (measurePreserving_piFinSuccAbove μ 0).symm, fun p => by simp [MeasurableEquiv.piFinSuccAbove, Fin.consEquiv]⟩
lemma int_cons (μ : Fin (n+1) → Measure Y) [∀ i, SigmaFinite (μ i)] {F : (Fin (n+1) → Y) → ℝ} (h : Integrable F (.pi μ)) :
    ∫ x, F x ∂.pi μ = ∫ x, ∫ y, F (Fin.cons y x) ∂μ 0 ∂.pi fun i => μ i.succ := by
  obtain ⟨e, m, he⟩ := mp_cons μ
  --> e : Y × (Fin n → Y) ≃ᵐ (Fin (n + 1) → Y)
  --> m : MeasurePreserving (⇑e) ((μ 0).prod (Measure.pi fun i => μ i.succ)) (Measure.pi μ)
  --> he : ∀ (p : Y × (Fin n → Y)), e p = Fin.cons p.1 p.2
  rw [← m.integral_comp', integral_prod_symm (fun x => F (e x)) (m.integrable_comp_of_integrable h)]; /-> ⊢ (∫ (y : Fin n → Y), ∫ (x : Y), F (e (x, y)) ∂μ 0 ∂Measure.pi fun i => μ i.succ) = … -/ simp [he]
lemma int_perm (μ : Measure Y) [SigmaFinite μ] (F : (Fin n → Y) → ℝ) (σ : Equiv.Perm (Fin n)) :
    ∫ x, F (x ∘ σ) ∂.pi (fun _ => μ) = ∫ x, F x ∂.pi fun _ => μ :=
  (measurePreserving_piCongrLeft (fun _ => μ) σ).symm.integral_comp' F
end
def sgn {n} (σ : Equiv.Perm (Fin n)) : ℝ := (Equiv.Perm.sign σ : ℤ)
lemma sgn_mul {n} (σ τ : Equiv.Perm (Fin n)) : sgn (σ * τ) = sgn σ * sgn τ := by simp [sgn]
@[simp] lemma sgn_sq {n} (σ : Equiv.Perm (Fin n)) : sgn σ * sgn σ = 1 := by rw [← sgn_mul]; simp [sgn]
lemma sgn_swap {n} (i j : Fin n) : sgn (Equiv.swap i j) = if i = j then 1 else -1 := by by_cases h : i = j <;> simp [sgn, h]
def Anti {Y : Type} {n} (F : (Fin n → Y) → ℝ) : Prop := ∀ σ x, F (x ∘ (σ : Equiv.Perm (Fin n))) = sgn σ * F x
lemma anti_sum {Y : Type} {n} (F : (Fin n → Y) → ℝ) : Anti fun x => ∑ σ, sgn σ * F (x ∘ σ) := by
  intro τ x
  --> τ : Equiv.Perm (Fin n);  x : Fin n → Y
  --> ⊢ (fun x => ∑ σ, sgn σ * F (x ∘ ⇑σ)) (x ∘ ⇑τ) = sgn τ * (fun x => ∑ σ, sgn σ * F (x ∘ ⇑σ)) x
  simp only [mul_sum]
  --> ⊢ ∑ σ, sgn σ * F ((x ∘ ⇑τ) ∘ ⇑σ) = ∑ i, sgn τ * (sgn i * F (x ∘ ⇑i))
  refine Fintype.sum_equiv (Equiv.mulLeft τ) _ _ fun σ => ?_
  --> σ : Equiv.Perm (Fin n)
  --> ⊢ sgn σ * F ((x ∘ ⇑τ) ∘ ⇑σ) = sgn τ * (sgn ((Equiv.mulLeft τ) σ) * F (x ∘ ⇑((Equiv.mulLeft τ) σ)))
  simp [sgn_mul, ← mul_assoc, Function.comp_assoc]
lemma cons_sw {Y : Type} {n} (y z : Y) (x : Fin n → Y) :
    (Fin.cons y (Fin.cons z x) : Fin (n+2) → Y) ∘ Equiv.swap 0 1 = Fin.cons z (Fin.cons y x) := …  -- left out, as it's much like another proof

namespace Fock
variable {X : Type} [TopologicalSpace X] [CompactSpace X] [T2Space X] [SecondCountableTopology X] [MeasurableSpace X] [BorelSpace X]
  (μ : Measure X) [IsFiniteMeasure μ] {n : ℕ}
lemma ci {f : X → ℝ} (h : Continuous f) : Integrable f μ := h.integrable_of_hasCompactSupport (.of_compactSpace _)
abbrev V (X : Type) [TopologicalSpace X] (n : ℕ) := C(Fin n → X, ℝ)
def ip : V X n →ₗ[ℝ] V X n →ₗ[ℝ] ℝ := LinearMap.mk₂ ℝ (fun u v => (∫ x, u x * v x ∂.pi fun _ => μ) / n.factorial)
  (by intros; simp [add_mul]; /-> m₁✝ m₂✝ n✝ : V X n  ⊢ (∫ (x : Fin n → X), m₁✝ x * n✝ x + m₂✝ x * n✝ x ∂Measure.pi fun x => μ) / ↑n.factorial = (∫ (x : Fin n → X), m₁✝ x * n✝ x ∂Measure.pi fun x => μ) / ↑n.factorial + (∫ (x : Fin n → X), m₂✝ x * n✝ x ∂Measure.pi fun x => μ) / ↑n.factorial -/ rw [integral_add, add_div] <;> exact ci _ (by fun_prop))
  (by intros; /-> c✝ : ℝ;  m✝ n✝ : V X n  ⊢ (∫ (x : Fin n → X), (c✝ • m✝) x * n✝ x ∂Measure.pi fun x => μ) / ↑n.factorial = c✝ • ((∫ (x : Fin n → X), m✝ x * n✝ x ∂Measure.pi fun x => μ) / ↑n.factorial) -/ simp [mul_assoc, integral_const_mul, mul_div_assoc])
  (by intros; simp [mul_add]; /-> m✝ n₁✝ n₂✝ : V X n  ⊢ (∫ (x : Fin n → X), m✝ x * n₁✝ x + m✝ x * n₂✝ x ∂Measure.pi fun x => μ) / ↑n.factorial = (∫ (x : Fin n → X), m✝ x * n₁✝ x ∂Measure.pi fun x => μ) / ↑n.factorial + (∫ (x : Fin n → X), m✝ x * n₂✝ x ∂Measure.pi fun x => μ) / ↑n.factorial -/ rw [integral_add, add_div] <;> exact ci _ (by fun_prop))
  (by intro c u v; /-> c : ℝ;  u v : V X n  ⊢ (∫ (x : Fin n → X), u x * (c • v) x ∂Measure.pi fun x => μ) / ↑n.factorial = c • ((∫ (x : Fin n → X), u x * v x ∂Measure.pi fun x => μ) / ↑n.factorial) -/ simp [mul_left_comm _ c, integral_const_mul, mul_div_assoc])
lemma ip_def (u v : V X n) : ip μ u v = (∫ x, u x * v x ∂.pi fun _ => μ) / n.factorial := rfl
lemma ip_comm (u v : V X n) : ip μ u v = ip μ v u := by simp [ip_def, mul_comm]
lemma ip_pos (u : V X n) : 0 ≤ ip μ u u := div_nonneg (integral_nonneg fun _ => mul_self_nonneg _) (by positivity)
def an (f : C(X, ℝ)) : V X (n+1) →ₗ[ℝ] V X n where
  toFun v := ⟨fun x => ∫ y, f y * v (Fin.cons y x) ∂μ, by
    --> ⊢ Continuous fun x => ∫ (y : X), f y * v (Fin.cons y x) ∂μ
    simpa using continuous_parametric_integral_of_continuous (μ := μ) (f := fun x y => f y * v (Fin.cons y x)) (by fun_prop) isCompact_univ⟩
  map_add' u v := by ext x; simp [mul_add]; /-> x : Fin n → X  ⊢ ∫ (y : X), f y * u (Fin.cons y x) + f y * v (Fin.cons y x) ∂μ = ∫ (y : X), f y * u (Fin.cons y x) ∂μ + ∫ (y : X), f y * v (Fin.cons y x) ∂μ -/ rw [integral_add] <;> exact ci _ (by fun_prop)
  map_smul' c v := by ext x; /-> x : Fin n → X  ⊢ { toFun := fun x => ∫ (y : X), f y * (c • v) (Fin.cons y x) ∂μ, continuous_toFun := ⋯ } x = ((RingHom.id ℝ) c • { toFun := fun x => ∫ (y : X), f y * v (Fin.cons y x) ∂μ, continuous_toFun := ⋯ }) x -/ simp [mul_left_comm _ c, integral_const_mul]
lemma an_def (f : C(X, ℝ)) (v : V X (n+1)) (x) : an μ f v x = ∫ y, f y * v (Fin.cons y x) ∂μ := rfl
def ee (f : C(X, ℝ)) (v : V X n) : V X (n+1) := ⟨fun x => f (x 0) * v fun i => x i.succ, by fun_prop⟩
def pm (σ : Equiv.Perm (Fin n)) : V X n →ₗ[ℝ] V X n where
  toFun v := ⟨fun x => v (x ∘ σ), v.2.comp (continuous_pi fun _ => continuous_apply _)⟩
  map_add' _ _ := rfl
  map_smul' _ _ := rfl
lemma pm_def (σ) (v : V X n) (x) : pm σ v x = v (x ∘ σ) := rfl
lemma ip_pm (σ) (u v : V X n) : ip μ (pm σ u) (pm σ v) = ip μ u v := by
  simp only [ip_def, pm_def, int_perm μ (fun x => u x * v x)]
lemma pm_anti {v : V X n} (h : Anti v) (σ) : pm σ v = sgn σ • v := by ext x; /-> x : Fin n → X  ⊢ ((pm σ) v) x = (sgn σ • v) x -/ exact h σ x
lemma ip_ee (f) (v : V X n) (w) : (n+1) * ip μ (ee f v) w = ip μ v (an μ f w) := by
  rw [ip_def, ip_def, int_cons _ (ci _ (by fun_prop))]
  --> ⊢ (↑n + 1) * ((∫ (x : Fin n → X), ∫ (y : X), (ee f v) (Fin.cons y x) * w (Fin.cons y x) ∂μ ∂Measure.pi fun i => μ) / ↑(n + 1).factorial) = (∫ (x : Fin n → X), v x * ((an μ f) w) x ∂Measure.pi fun x => μ) / ↑n.factorial
  simp [ee, an_def, mul_comm (f _) (v _), mul_assoc, integral_const_mul, Nat.factorial_succ]; /-> ⊢ (↑n + 1) * ((∫ (x : Fin n → X), (v fun i => x i) * ∫ (a : X), f a * w (Fin.cons a x) ∂μ ∂Measure.pi fun i => μ) / ((↑n + 1) * ↑n.factorial)) = (∫ (x : Fin n → X), v x * ∫ (y : X), f y * w (Fin.cons y x) ∂μ ∂Measure.pi fun i => μ) / ↑n.factorial -/ field_simp
lemma an_ee (f g) (v : V X n) : an μ g (ee f v) = (∫ y, f y * g y ∂μ) • v := by
  ext x; /-> x : Fin n → X  ⊢ ((an μ g) (ee f v)) x = ((∫ (y : X), f y * g y ∂μ) • v) x -/ simp [an_def, ee, ← mul_assoc, integral_mul_const, mul_comm (g _) (f _)]
lemma anti_an (f) {v : V X (n+1)} (h : Anti v) : Anti (an μ f v) := by
  intro σ x
  --> σ : Equiv.Perm (Fin n);  x : Fin n → X  ⊢ ((an μ f) v) (x ∘ ⇑σ) = sgn σ * ((an μ f) v) x
  simp only [an_def, ← integral_const_mul]; congr 1; ext y
  --> y : X  ⊢ f y * v (Fin.cons y (x ∘ ⇑σ)) = sgn σ * (f y * v (Fin.cons y x))
  have := h (Equiv.Perm.decomposeFin.symm (0, σ)) (Fin.cons y x)
  --> this : v (Fin.cons y x ∘ ⇑(Equiv.Perm.decomposeFin.symm (0, σ))) = sgn (Equiv.Perm.decomposeFin.symm (0, σ)) * v (Fin.cons y x)
  rw [show Fin.cons y x ∘ Equiv.Perm.decomposeFin.symm (0, σ) = Fin.cons y (x ∘ σ) by
    ext i; refine Fin.cases ?_ (fun j => ?_) i <;> simp] at this
  --> this : v (Fin.cons y (x ∘ ⇑σ)) = sgn (Equiv.Perm.decomposeFin.symm (0, σ)) * v (Fin.cons y x)
  simp [this, sgn, mul_left_comm]
lemma an_sw (f g) (v : V X (n+2)) : an μ f (an μ g (pm (Equiv.swap 0 1) v)) = an μ g (an μ f v) := by
  ext x; simp only [an_def, pm_def, cons_sw, ← integral_const_mul]
  --> x : Fin n → X
  --> ⊢ ∫ (y : X), ∫ (a : X), f y * (g a * v (Fin.cons y (Fin.cons a x))) ∂μ ∂μ = ∫ (y : X), ∫ (a : X), g y * (f a * v (Fin.cons a (Fin.cons y x))) ∂μ ∂μ
  rw [integral_integral_swap (ci _ (by fun_prop))]; /-> ⊢ ∫ (y : X), ∫ (x_1 : X), f x_1 * (g y * v (Fin.cons x_1 (Fin.cons y x))) ∂μ ∂μ = … -/ simp only [mul_left_comm]
lemma an_an (f g) {v : V X (n+2)} (h : Anti v) : an μ f (an μ g v) = - an μ g (an μ f v) := by
  rw [← an_sw, pm_anti h]; /-> ⊢ (an μ g) ((an μ f) (sgn (Equiv.swap 0 1) • v)) = -(an μ g) ((an μ f) v) -/ simp [sgn_swap]
def cr (f : C(X, ℝ)) (v : V X n) : V X (n+1) := ∑ i : Fin (n+1), sgn (Equiv.swap 0 i) • pm (Equiv.swap 0 i) (ee f v)
lemma ip_cr (f) (v : V X n) {w : V X (n+1)} (h : Anti w) : ip μ (cr f v) w = ip μ v (an μ f w) := by
  have (σ : Equiv.Perm (Fin (n+1))) : sgn σ * ip μ (pm σ (ee f v)) w = ip μ (ee f v) w := by rw [← ip_pm μ σ (ee f v), pm_anti h]; /-> ⊢ sgn σ * ((ip μ) ((pm σ) (ee f v))) w = ((ip μ) ((pm σ) (ee f v))) (sgn σ • w) -/ simp
  simp [cr, this, ip_ee]
lemma anti_cr (f) {v : V X n} (h : Anti v) : Anti (cr f v) := by
  have e (x) : ∑ σ, sgn σ * ee f v (x ∘ σ) = n.factorial * cr f v x := by
    rw [← Equiv.Perm.decomposeFin.symm.sum_comp, Fintype.sum_prod_type]
    --> ⊢ ∑ x_1, ∑ y, sgn (Equiv.Perm.decomposeFin.symm (x_1, y)) * (ee f v) (x ∘ ⇑(Equiv.Perm.decomposeFin.symm (x_1, y))) = ↑n.factorial * (cr f v) x
    simp [cr, mul_sum]; refine sum_congr rfl fun i _ => ?_
    --> i : Fin (n + 1);  x✝ : i ∈ univ
    --> ⊢ ∑ x_1, sgn (Equiv.Perm.decomposeFin.symm (i, x_1)) * (ee f v) (x ∘ ⇑(Equiv.Perm.decomposeFin.symm (i, x_1))) = ↑n.factorial * (sgn (Equiv.swap 0 i) * ((pm (Equiv.swap 0 i)) (ee f v)) x)
    rw [sum_eq_card_nsmul (b := sgn (Equiv.swap 0 i) * pm (Equiv.swap 0 i) (ee f v) x)]
    --> ⊢ #univ • … = ↑n.factorial * (sgn (Equiv.swap 0 i) * ((pm (Equiv.swap 0 i)) (ee f v)) x)
    · simp [Fintype.card_perm]
    --> ⊢ ∀ a ∈ univ, sgn (Equiv.Perm.decomposeFin.symm (i, a)) * (ee f v) (x ∘ ⇑(Equiv.Perm.decomposeFin.symm (i, a))) = sgn (Equiv.swap 0 i) * ((pm (Equiv.swap 0 i)) (ee f v)) x
    intro σ _
    --> σ : Equiv.Perm (Fin n);  a✝ : σ ∈ univ
    --> ⊢ sgn (Equiv.Perm.decomposeFin.symm (i, σ)) * (ee f v) (x ∘ ⇑(Equiv.Perm.decomposeFin.symm (i, σ))) = …
    have a : sgn (Equiv.Perm.decomposeFin.symm (i, σ)) = sgn (Equiv.swap 0 i) * sgn σ := by
      by_cases h : i = 0 <;> simp [sgn, h, eq_comm (b := i)]
    have b := h σ fun j => x (Equiv.swap 0 i j.succ)
    --> b : v ((fun j => x ((Equiv.swap 0 i) j.succ)) ∘ ⇑σ) = sgn σ * v fun j => x ((Equiv.swap 0 i) j.succ)
    simp [a, ee, pm_def, Function.comp_def] at b ⊢; rw [b]; have := sgn_sq σ; /-> b : (v fun x_1 => x ((Equiv.swap 0 i) (σ x_1).succ)) = sgn σ * v fun j => x ((Equiv.swap 0 i) j.succ);  this : sgn σ * sgn σ = 1  ⊢ sgn (Equiv.swap 0 i) * sgn σ * (f (x i) * (sgn σ * v fun j => x ((Equiv.swap 0 i) j.succ))) = sgn (Equiv.swap 0 i) * (f (x i) * v fun i_1 => x ((Equiv.swap 0 i) i_1.succ)) -/ grind
  intro σ x
  --> σ : Equiv.Perm (Fin (n + 1));  x : Fin (n + 1) → X  ⊢ (cr f v) (x ∘ ⇑σ) = sgn σ * (cr f v) x
  have := anti_sum (ee f v) σ x
  --> this : (fun x => ∑ σ, sgn σ * (ee f v) (x ∘ ⇑σ)) (x ∘ ⇑σ) = sgn σ * (fun x => ∑ σ, sgn σ * (ee f v) (x ∘ ⇑σ)) x
  simp only [e] at this
  --> this : ↑n.factorial * (cr f v) (x ∘ ⇑σ) = sgn σ * (↑n.factorial * (cr f v) x)
  exact mul_left_cancel₀ (a := (n.factorial : ℝ)) (by positivity) (by linarith)
lemma car (f g) {v : V X (n+1)} (h : Anti v) : an μ g (cr f v) = (∫ y, f y * g y ∂μ) • v - cr f (an μ g v) := by
  rw [cr, Fin.sum_univ_succ, map_add, sub_eq_add_neg]; congr 1
  --> ⊢ (an μ g) (sgn (Equiv.swap 0 0) • (pm (Equiv.swap 0 0)) (ee f v)) = (∫ (y : X), f y * g y ∂μ) • v
  · rw [← an_ee]; congr 1; ext x; /-> x : Fin (n + 1 + 1) → X  ⊢ (sgn (Equiv.swap 0 0) • (pm (Equiv.swap 0 0)) (ee f v)) x = (ee f v) x -/ simp [pm_def, sgn]
  --> ⊢ (an μ g) (∑ i, sgn (Equiv.swap 0 i.succ) • (pm (Equiv.swap 0 i.succ)) (ee f v)) = -cr f ((an μ g) v)
  rw [cr, map_sum, ← sum_neg_distrib]; refine sum_congr rfl fun j _ => ?_
  --> j : Fin (n + 1);  x✝ : j ∈ univ
  --> ⊢ (an μ g) (sgn (Equiv.swap 0 j.succ) • (pm (Equiv.swap 0 j.succ)) (ee f v)) = -(sgn (Equiv.swap 0 j) • (pm (Equiv.swap 0 j)) (ee f ((an μ g) v)))
  rw [sgn_swap, if_neg (Fin.succ_ne_zero j).symm]; ext x
  --> x : Fin (n + 1) → X  ⊢ ((an μ g) (-1 • (pm (Equiv.swap 0 j.succ)) (ee f v))) x = (-…) x
  simp [an_def, pm_def, ee, ← integral_const_mul]; congr 1; ext y
  --> y : X
  --> ⊢ g y * (f (x j) * v fun i => Fin.cons y x ((Equiv.swap 0 j.succ) i.succ)) = sgn (Equiv.swap 0 j) * (f (x j) * (g y * v (Fin.cons y fun i => x ((Equiv.swap 0 j) i.succ))))
  have : (fun i : Fin (n+1) => (Fin.cons y x : Fin (n+2) → X) (Equiv.swap 0 j.succ i.succ)) =
      Fin.cons y (fun i => x (Equiv.swap 0 j i.succ)) ∘ Equiv.swap 0 j := by
    ext i; obtain ⟨k, rfl⟩ := (Equiv.swap 0 j).surjective i
    --> k : Fin (n + 1)
    --> ⊢ Fin.cons y x ((Equiv.swap 0 j.succ) ((Equiv.swap 0 j) k).succ) = (… ∘ ⇑(Equiv.swap 0 j)) ((Equiv.swap 0 j) k)
    refine Fin.cases (by simp) (fun k => ?_) k
    --> k : Fin n
    --> ⊢ Fin.cons y x ((Equiv.swap 0 j.succ) ((Equiv.swap 0 j) k.succ).succ) = … ((Equiv.swap 0 j) k.succ)
    rw [Equiv.swap_apply_of_ne_of_ne] <;> simp [Equiv.swap_apply_eq_iff]
  rw [this, h]; /-> ⊢ g y * (f (x j) * (sgn (Equiv.swap 0 j) * …)) = sgn (Equiv.swap 0 j) * (f (x j) * (g y * v (Fin.cons y fun i => x ((Equiv.swap 0 j) i.succ)))) -/ ring
lemma cr_cr (f g) {u v : V X (n+1)} (hu : Anti u) (hv : Anti v) :
    ip μ (cr f u) (cr g v) = (∫ y, g y * f y ∂μ) * ip μ u v - ip μ (an μ g u) (an μ f v) := by
  rw [ip_cr _ _ _ (anti_cr _ hv), car _ _ _ hv, map_sub, ip_comm μ u (cr _ _), ip_cr _ _ _ hu, ip_comm μ (an μ f v)]; /-> ⊢ ((ip μ) u) ((∫ (y : X), g y * f y ∂μ) • v) - ((ip μ) ((an μ g) u)) ((an μ f) v) = … -/ simp
variable {ι : Type} [Fintype ι] [DecidableEq ι]
def df (f : ι → C(X, ℝ)) : V X (n+1) →ₗ[ℝ] V X (n+1) →ₗ[ℝ] ℝ := (n+1 : ℝ) • ip μ - ∑ i, (ip μ).compl₁₂ (an μ (f i)) (an μ (f i))
lemma df_def (f : ι → C(X, ℝ)) (u v : V X (n+1)) : df μ f u v = (n+1) * ip μ u v - ∑ i, ip μ (an μ (f i) u) (an μ (f i) v) := by simp [df]
lemma df_comm (f : ι → C(X, ℝ)) (u v : V X (n+1)) : df μ f u v = df μ f v u := by simp [df_def, ip_comm]
lemma df_pos (f : ι → C(X, ℝ)) (hS : PK fun i j => dl i j - ∫ y, f i y * f j y ∂μ) (v : V X (n+1)) : 0 ≤ df μ f v v := by
  have := bessel (ip μ) ((n+1 : ℝ) • ip μ) (ip_pos μ) (fun v => mul_nonneg (by positivity : (0:ℝ) ≤ n+1) (ip_pos μ v)) (ip_comm μ) (by simp [ip_comm]) _ hS
    (fun i => an μ (f i) v) (fun i => ee (f i) (an μ (f i) v)) v (by simp [ip_ee]) (by intro i j; simp [ip_ee, an_ee]; /-> i j : ι  ⊢ ((ip μ) ((an μ (f j)) v)) ((an μ (f i)) v) = ((ip μ) ((an μ (f i)) v)) ((an μ (f j)) v) ∨ ∫ (y : X), (f i) y * (f j) y ∂μ = 0 -/ simp [ip_comm])
  --> this : ∑ i, ((ip μ) ((an μ (f i)) v)) ((an μ (f i)) v) ≤ (((↑n + 1) • ip μ) v) v
  simpa [df_def] using this
lemma df2 (f : ι → C(X, ℝ)) (hS : PK fun i j => dl i j - ∫ y, f i y * f j y ∂μ) {v : V X (n+2)} (h : Anti v) :
    ∑ i, df μ f (an μ (f i) v) (an μ (f i) v) ≤ (n+1) * df μ f v v := by
  let B : V X (n+2) →ₗ[ℝ] V X (n+2) →ₗ[ℝ] ℝ := (n+1 : ℝ) • (df μ f).compl₁₂ (pm (Equiv.swap 0 1)) (pm (Equiv.swap 0 1))
  have a (g k) (u : V X (n+1)) : an μ g (pm (Equiv.swap 0 1) (ee k u)) = ee k (an μ g u) := by
    ext x; rw [← Fin.cons_self_tail x]; simp only [an_def, pm_def, cons_sw]
    --> x : Fin (n + 1) → X
    --> ⊢ ∫ (y : X), g y * (ee k u) (Fin.cons (x 0) (Fin.cons y (Fin.tail x))) ∂μ = (ee k ((an μ g) u)) (Fin.cons (x 0) (Fin.tail x))
    simp only [ee, ContinuousMap.coe_mk, Fin.cons_zero, Fin.cons_succ, an_def, ← integral_const_mul, mul_left_comm]
  have b (g u w) : B (ee g u) w = df μ f u (an μ g w) := by
    simp only [B, LinearMap.smul_apply, LinearMap.compl₁₂_apply, df_def, ip_pm, a, smul_eq_mul, mul_sub, mul_sum, ip_ee, an_sw]
  have := bessel (df μ f) B (df_pos μ f hS) (fun v => mul_nonneg (by positivity : (0:ℝ) ≤ n+1) (df_pos μ f hS (pm _ v))) (df_comm μ f) (by simp [B, df_comm]) _ hS
    (fun i => an μ (f i) v) (fun i => ee (f i) (an μ (f i) v)) v (by simp [b]) (by intro i j; simp [b, an_ee]; /-> i j : ι  ⊢ ((df μ f) ((an μ (f j)) v)) ((an μ (f i)) v) = ((df μ f) ((an μ (f i)) v)) ((an μ (f j)) v) ∨ ∫ (y : X), (f i) y * (f j) y ∂μ = 0 -/ simp [df_comm])
  --> this : ∑ i, ((df μ f) ((an μ (f i)) v)) ((an μ (f i)) v) ≤ (B v) v
  simpa [B, pm_anti h, sgn_swap] using this

theorem rdm (f : ι → Bool → C(X, ℝ)) (S : ι → ι → ℝ) (Ss : ∀ a b, S a b = S b a) (hS : PK fun i j => dl i j - S i j)
    (hf : ∀ a b s t, ∫ y, f a s y * f b t y ∂μ = if s = t then S a b else 0) (v : V X (n+2)) (h : Anti v) :
    RDM (n+2) (ip μ v v) S (fun a b => ∑ s, ip μ (an μ (f a s) v) (an μ (f b s) v))
      fun a b c d => ∑ s, ∑ t, ip μ (an μ (f b t) (an μ (f a s) v)) (an μ (f d t) (an μ (f c s) v)) := by
  let F (p : ι × Bool) := f p.1 p.2
  have hF : PK fun i j => dl i j - ∫ y, F i y * F j y ∂μ := fun x => by
    --> x : ι × Bool → ℝ  ⊢ 0 ≤ Qf (fun i j => dl i j - ∫ (y : X), (F i) y * (F j) y ∂μ) x
    refine (add_nonneg (hS fun a => x (a, true)) (hS fun a => x (a, false))).trans_eq ?_
    --> ⊢ ((Qf (fun i j => dl i j - S i j) fun a => x (a, true)) + Qf (fun i j => dl i j - S i j) fun a => x (a, false)) = …
    simp [Qf, F, hf, dl, Fintype.sum_prod_type, sum_add_distrib]
  have ha (g) := anti_an μ g h
  --> ha : ∀ (g : C(X, ℝ)), Anti ⇑((an μ g) v)
  have gg (a b c d) : ip μ (cr a (an μ b v)) (cr c (an μ d v)) = (∫ y, c y * a y ∂μ) * ip μ (an μ b v) (an μ d v) + ip μ (an μ c (an μ b v)) (an μ d (an μ a v)) := by
    rw [cr_cr _ _ _ (ha _) (ha _), an_an μ a d h]; /-> ⊢ … - ((ip μ) ((an μ c) ((an μ b) v))) (-(an μ d) ((an μ a) v)) = (∫ (y : X), c y * a y ∂μ) * ((ip μ) ((an μ b) v)) ((an μ d) v) + … -/ simp
  have P {k} {κ : Type} [Fintype κ] (u : κ → V X k) := pk_gram (ip μ) (ip_pos μ) u
  --> P : ∀ {k : ℕ} {κ : Type} [inst : Fintype κ] (u : κ → V X k), PK fun i j => ((ip μ) (u i)) (u j)
  refine ⟨ip_pos _ _, by simp [ip_comm], by simp [ip_comm], ?_, .sum fun s => P _, ?_, .sum fun s => .sum fun t => P _, ?_, ?_, ?_, ?_, ?_, ?_⟩
  --> ⊢ ∀ (a b c d : ι), … = ∑ s, ∑ t, ((ip μ) ((an μ (f a t)) ((an μ (f b s)) v))) ((an μ (f c t)) ((an μ (f d s)) v))
  · intro a b c d; simp only [an_an μ (f b _) (f a _) h, an_an μ (f d _) (f c _) h]; simp; /-> a b c d : ι  ⊢ (long) -/ ring
  --> ⊢ PK fun a b => 2 * ((ip μ) v) v * S a b - ∑ s, ((ip μ) ((an μ (f a s)) v)) ((an μ (f b s)) v)
  · refine (PK.sum fun s => P fun a => cr (f a s) v).of fun a b => ?_
    --> a b : ι  ⊢ … = ∑ k, ((ip μ) (cr (f a k) v)) (cr (f b k) v)
    simp [cr_cr _ _ _ h h, hf, Ss b a, ip_comm μ (an μ (f b _) v) (an μ (f a _) v)]; /-> ⊢ 2 * ((ip μ) v) v * S a b = 2 * (S a b * ((ip μ) v) v) -/ ring
  --> ⊢ ∀ (x : ι × ι → ℝ) (α : ℝ), 0 ≤ Qf (fun p q => S p.1 q.1 * ∑ s, ((ip μ) ((an μ (f p.2 s)) v)) ((an μ (f q.2 s)) v) + ∑ s, ∑ t, ((ip μ) ((an μ (f q.1 t)) ((an μ (f p.2 s)) v))) ((an μ (f q.2 t)) ((an μ (f p.1 s)) v))) x + 2 * α * ∑ p, x p * ∑ s, ((ip μ) ((an μ (f p.1 s)) v)) ((an μ (f p.2 s)) v) + α ^ 2 * ((ip μ) v) v
  · intro x α
    --> x : ι × ι → ℝ;  α : ℝ
    let u (p : ι × ι) := ∑ s, cr (f p.1 s) (an μ (f p.2 s) v)
    have e (p q) : ip μ (u p) (u q) = S p.1 q.1 * (∑ s, ip μ (an μ (f p.2 s) v) (an μ (f q.2 s) v)) + ∑ s, ∑ t, ip μ (an μ (f q.1 t) (an μ (f p.2 s) v)) (an μ (f q.2 t) (an μ (f p.1 s) v)) := by
      simp [u, gg, hf, Ss q.1 p.1]; ring
    have e2 : ip μ (∑ p, x p • u p) v = ∑ p : ι × ι, x p * ∑ s, ip μ (an μ (f p.1 s) v) (an μ (f p.2 s) v) := by
      simp [u, ip_cr _ _ _ h, mul_add]; /-> ⊢ ∑ x_1, (x x_1 * ((ip μ) ((an μ (f x_1.2 true)) v)) ((an μ (f x_1.1 true)) v) + x x_1 * ((ip μ) ((an μ (f x_1.2 false)) v)) ((an μ (f x_1.1 false)) v)) = ∑ x_1, (x x_1 * ((ip μ) ((an μ (f x_1.1 true)) v)) ((an μ (f x_1.2 true)) v) + x x_1 * ((ip μ) ((an μ (f x_1.1 false)) v)) ((an μ (f x_1.2 false)) v)) -/ simp [ip_comm]
    simp only [← e, qf_gram, ← e2]
    --> ⊢ 0 ≤ ((ip μ) (∑ i, x i • u i)) (∑ i, x i • u i) + 2 * α * ((ip μ) (∑ p, x p • u p)) v + α ^ 2 * ((ip μ) v) v
    generalize ∑ p, x p • u p = w
    --> w : V X (n + 1 + 1)  ⊢ 0 ≤ ((ip μ) w) w + 2 * α * ((ip μ) w) v + α ^ 2 * ((ip μ) v) v
    have := ip_pos μ (w + α • v); simp [ip_comm μ v w] at this; /-> this : 0 ≤ ((ip μ) w) w + α * ((ip μ) w) v + α * (((ip μ) w) v + α * ((ip μ) v) v) -/ linarith
  --> ⊢ PK fun p q => 3 * (S p.1 q.1 * ∑ s, ((ip μ) ((an μ (f p.2 s)) v)) ((an μ (f q.2 s)) v)) - ∑ s, ∑ t, ((ip μ) ((an μ (f q.1 t)) ((an μ (f p.2 s)) v))) ((an μ (f q.2 t)) ((an μ (f p.1 s)) v)) - 2 * ∑ s, ∑ t, ((ip μ) ((an μ (f q.1 t)) ((an μ (f p.2 s)) v))) ((an μ (f p.1 t)) ((an μ (f q.2 s)) v))
  · have a := (P fun p : ι × ι => cr (f p.1 true) (an μ (f p.2 false) v)).add (P fun p : ι × ι => cr (f p.1 false) (an μ (f p.2 true) v))
    --> a : PK fun i j => ((ip μ) (cr (f i.1 true) ((an μ (f i.2 false)) v))) (cr (f j.1 true) ((an μ (f j.2 false)) v)) + ((ip μ) (cr (f i.1 false) ((an μ (f i.2 true)) v))) (cr (f j.1 false) ((an μ (f j.2 true)) v))
    refine ((a.add a).add (P fun p : ι × ι => cr (f p.1 true) (an μ (f p.2 true) v) - cr (f p.1 false) (an μ (f p.2 false) v))).of ?_
    rintro ⟨a, b⟩ ⟨c, d⟩
    --> a b c d : ι  ⊢ (long)
    simp [gg, hf, Ss c a, an_an μ (f a _) (f d _) h]; ring
  · refine (PK.sum fun s => .sum fun t => P fun p : ι × ι => cr (f p.1 s) (cr (f p.2 t) v)).of ?_
    rintro ⟨a, b⟩ ⟨c, d⟩
    --> a b c d : ι  ⊢ (long)
    simp only [cr_cr _ _ _ (anti_cr _ h) (anti_cr _ h), cr_cr _ _ _ h h, car _ _ _ h, map_sub, map_smul, LinearMap.sub_apply, LinearMap.smul_apply, gg,
      ip_comm μ v (cr _ _), ip_cr _ _ _ h, hf, an_an μ (f a _) (f b _) h]
    simp [Ss c a, Ss d b, Ss d a]; simp only [ip_comm]; ring
  --> ⊢ PK fun a b => (↑n + 2 - 1) * … - ∑ c, ∑ s, ∑ t, ((ip μ) ((an μ (f c t)) ((an μ (f a s)) v))) ((an μ (f c t)) ((an μ (f b s)) v))
  · refine (PK.sum fun s => pk_gram _ (df_pos μ F hF) fun a => an μ (f a s) v).of fun a b => ?_
    --> a b : ι  ⊢ … = ∑ k, ((df μ F) ((an μ (f a k)) v)) ((an μ (f b k)) v)
    simp [df_def, F, Fintype.sum_prod_type, sum_add_distrib]; /-> ⊢ (↑n + 2 - 1) * (((ip μ) ((an μ (f a true)) v)) ((an μ (f b true)) v) + ((ip μ) ((an μ (f a false)) v)) ((an μ (f b false)) v)) = (↑n + 1) * ((ip μ) ((an μ (f a true)) v)) ((an μ (f b true)) v) + (↑n + 1) * ((ip μ) ((an μ (f a false)) v)) ((an μ (f b false)) v) -/ ring
  --> ⊢ 0 ≤ (↑n + 2) * (↑n + 2 - 1) * ((ip μ) v) v - 2 * (↑n + 2 - 1) * ∑ a, ∑ s, ((ip μ) ((an μ (f a s)) v)) ((an μ (f a s)) v) + ∑ a, ∑ b, ∑ s, ∑ t, … ((an μ (f b t)) ((an μ (f a s)) v))
  · have := df2 μ F hF h
    --> this : ∑ i, ((df μ F) ((an μ (F i)) v)) ((an μ (F i)) v) ≤ (↑n + 1) * ((df μ F) v) v
    simp [df_def, F, Fintype.sum_prod_type, sum_add_distrib, ← mul_sum] at this ⊢; linarith
  --> ⊢ ∑ a, ∑ s, ((ip μ) ((an μ (f a s)) v)) ((an μ (f a s)) v) ≤ (↑n + 2) * ((ip μ) v) v
  · have := df_pos μ F hF v
    --> this : 0 ≤ ((df μ F) v) v
    simp [df_def, F, Fintype.sum_prod_type] at this ⊢; /-> this : ∑ x, (((ip μ) ((an μ (f x true)) v)) ((an μ (f x true)) v) + ((ip μ) ((an μ (f x false)) v)) ((an μ (f x false)) v)) ≤ (↑n + 1 + 1) * ((ip μ) v) v  ⊢ ∑ a, (((ip μ) ((an μ (f a true)) v)) ((an μ (f a true)) v) + ((ip μ) ((an μ (f a false)) v)) ((an μ (f a false)) v)) ≤ (↑n + 2) * ((ip μ) v) v -/ linarith
end Fock
end
end
section
open MeasureTheory Finset Filter Topology Real
noncomputable section
section
variable {E F : Type} [TopologicalSpace E] [TopologicalSpace F] {f g : E → ℝ}
@[fun_prop] def BC (f : E → ℝ) : Prop := Continuous f ∧ ∃ C, ∀ x, |f x| ≤ C
@[fun_prop] lemma BC.const (c : ℝ) : BC fun _ : E => c := ⟨continuous_const, _, fun _ => le_rfl⟩
@[fun_prop] lemma BC.add (a : BC f) (b : BC g) : BC fun x => f x + g x := by
  obtain ⟨a, A, h⟩ := a; obtain ⟨b, B, k⟩ := b
  exact ⟨a.add b, A + B, fun x => (abs_add_le _ _).trans (add_le_add (h x) (k x))⟩
@[fun_prop] lemma BC.mul (a : BC f) (b : BC g) : BC fun x => f x * g x := by
  obtain ⟨a, A, h⟩ := a; obtain ⟨b, B, k⟩ := b
  exact ⟨a.mul b, A * B, fun x => by rw [abs_mul]; exact mul_le_mul (h x) (k x) (abs_nonneg _) ((abs_nonneg _).trans (h x))⟩
@[fun_prop] lemma BC.neg (a : BC f) : BC fun x => -f x := by simpa using (BC.const (-1)).mul a
@[fun_prop] lemma BC.sub (a : BC f) (b : BC g) : BC fun x => f x - g x := a.add b.neg
@[fun_prop] lemma BC.sq (a : BC f) : BC fun x => f x ^ 2 := by simpa [pow_two] using a.mul a
lemma BC.comp (a : BC f) {p : F → E} (h : Continuous p) : BC fun x => f (p x) := ⟨a.1.comp h, a.2.imp fun _ h _ => h _⟩
lemma BC.sum {ι : Type} {s : Finset ι} {f : ι → E → ℝ} (h : ∀ i ∈ s, BC (f i)) : BC fun x => ∑ i ∈ s, f i x := by
  rw [← Finset.sum_fn]; exact sum_induction _ BC (fun _ _ => .add) (.const 0) h
lemma BC.prod {ι : Type} {s : Finset ι} {f : ι → E → ℝ} (h : ∀ i ∈ s, BC (f i)) : BC fun x => ∏ i ∈ s, f i x := by
  rw [← Finset.prod_fn]; /-> ⊢ BC (∏ c ∈ s, f c) -/ exact prod_induction _ BC (fun _ _ => .mul) (.const 1) h
lemma BC.gau {a : ℝ} (h : 0 ≤ a) (c : Continuous f) : BC fun x => exp (-a * f x ^ 2) :=
  ⟨by fun_prop, 1, fun x => by simp; /-> ⊢ 0 ≤ a * f x ^ 2 -/ positivity⟩
lemma BC.imul [MeasurableSpace E] [OpensMeasurableSpace E] {μ : Measure E} (a : BC f) (b : Integrable g μ) : Integrable (fun x => f x * g x) μ :=
  a.2.elim fun _ h => b.bdd_mul a.1.aestronglyMeasurable (.of_forall h)
lemma BC.int [MeasurableSpace E] [OpensMeasurableSpace E] {μ : Measure E} [IsFiniteMeasure μ] (a : BC f) : Integrable f μ := by
  simpa using a.imul (integrable_const (μ := μ) 1)
variable [MeasureSpace E] [OpensMeasurableSpace E]
def BI (f : E → ℝ) : Prop := BC f ∧ Integrable f
lemma BC.bi (a : BC f) (b : BI g) : BI fun x => f x * g x := ⟨a.mul b.1, a.imul b.2⟩
lemma BI.bc (a : BI f) (b : BC g) : BI fun x => f x * g x := by simpa [mul_comm] using b.bi a
lemma BI.mul (a : BI f) (b : BI g) : BI fun x => f x * g x := a.1.bi b
lemma BI.sq (a : BI f) : BI fun x => f x ^ 2 := by simpa [pow_two] using a.mul a
lemma BI.c (a : BI f) (c : ℝ) : BI fun x => c * f x := (BC.const c).bi a
lemma BI.add (a : BI f) (b : BI g) : BI fun x => f x + g x := ⟨a.1.add b.1, a.2.add b.2⟩
lemma BI.sub (a : BI f) (b : BI g) : BI fun x => f x - g x := ⟨a.1.sub b.1, a.2.sub b.2⟩
lemma BI.sum {ι : Type} {s : Finset ι} {f : ι → E → ℝ} (h : ∀ i ∈ s, BI (f i)) : BI fun x => ∑ i ∈ s, f i x :=
  ⟨.sum fun i a => (h i a).1, integrable_finset_sum _ fun i a => (h i a).2⟩
lemma BI.cs [IsFiniteMeasureOnCompacts (volume : Measure E)] (a : Continuous f) (b : HasCompactSupport f) : BI f :=
  ⟨⟨a, a.bounded_above_of_compact_support b⟩, a.integrable_of_hasCompactSupport b⟩
end
section
variable {E : Type} [MeasurableSpace E] {μ : Measure E} {f g : E → ℝ} {a b : ℝ}
def HI (μ : Measure E) (f : E → ℝ) (a : ℝ) : Prop := Integrable f μ ∧ ∫ x, f x ∂μ = a
lemma MeasureTheory.Integrable.hi (h : Integrable f μ) : HI μ f (∫ x, f x ∂μ) := ⟨h, rfl⟩
lemma HI.add (h : HI μ f a) (k : HI μ g b) : HI μ (fun x => f x + g x) (a + b) := ⟨h.1.add k.1, by rw [integral_add h.1 k.1, h.2, k.2]⟩
lemma HI.sub (h : HI μ f a) (k : HI μ g b) : HI μ (fun x => f x - g x) (a - b) := ⟨h.1.sub k.1, by rw [integral_sub h.1 k.1, h.2, k.2]⟩
lemma HI.c (h : HI μ f a) (c : ℝ) : HI μ (fun x => c * f x) (c * a) := ⟨h.1.const_mul c, by rw [integral_const_mul, h.2]⟩
lemma HI.sum {ι : Type} (s : Finset ι) {f : ι → E → ℝ} {a : ι → ℝ} (h : ∀ i ∈ s, HI μ (f i) (a i)) : HI μ (fun x => ∑ i ∈ s, f i x) (∑ i ∈ s, a i) := …  -- left out, as it's much like another proof
lemma HI.ae (h : HI μ f a) (k : HI μ g b) (l : ∀ᵐ x ∂μ, f x ≤ g x) : a ≤ b := h.2 ▸ k.2 ▸ integral_mono_ae h.1 k.1 l
lemma HI.le (h : HI μ f a) (k : HI μ g b) (l : ∀ x, f x ≤ g x) : a ≤ b := h.ae k (.of_forall l)
lemma HI.of (h : HI μ f a) (l : ∀ x, g x = f x) (e : b = a) : HI μ g b := by rwa [funext l, e]
lemma HI.eq (h : HI μ f a) (l : ∀ x, g x = f x) : ∫ x, g x ∂μ = a := (h.of l rfl).2
end

def ek (k : Fin 3) : Space := EuclideanSpace.single k 1
lemma nsq (y : Space) : ‖y‖ ^ 2 = ∑ k, y k ^ 2 := by simp [EuclideanSpace.norm_sq_eq]
section
variable {E : Type} [NormedAddCommGroup E] [NormedSpace ℝ E] {f g : E → ℝ}
lemma line (h : Differentiable ℝ f) (x v : E) (t : ℝ) : HasDerivAt (fun t : ℝ => f (x + t • v)) (fderiv ℝ f (x + t • v) v) t := by
  have := (h _).hasFDerivAt.comp_hasDerivAt t (((hasDerivAt_id t).smul_const v).const_add x)
  --> this : HasDerivAt (f ∘ fun x_1 => x + id x_1 • v) ((fderiv ℝ f (x + id t • v)) (1 • v)) t
  simp only [one_smul] at this; /-> this : HasDerivAt (f ∘ fun x_1 => x + id x_1 • v) ((fderiv ℝ f (x + id t • v)) v) t -/ exact this
lemma fd_line (h : Differentiable ℝ f) {x v : E} {d : ℝ} (k : HasDerivAt (fun t : ℝ => f (x + t • v)) d 0) : fderiv ℝ f x v = d := by
  simpa using (line h x v 0).unique k
variable [FiniteDimensional ℝ E] [MeasureSpace E] [BorelSpace E] [(volume : Measure E).IsAddHaarMeasure]
structure Nice (f : E → ℝ) : Prop where
  s : ContDiff ℝ (⊤ : ℕ∞) f
  b : BI f
  p : ∀ v, BI fun x => fderiv ℝ f x v
lemma Nice.d (h : Nice f) : Differentiable ℝ f := h.s.differentiable (by simp)
lemma Nice.cs (a : ContDiff ℝ (⊤ : ℕ∞) f) (b : HasCompactSupport f) : Nice f := …  -- left out, as it's much like another proof
lemma fd_lin {ι : Type} {s : Finset ι} {f : ι → E → ℝ} (h : ∀ i ∈ s, Nice (f i)) (c : ι → ℝ) (x v) :
    fderiv ℝ (fun x => ∑ i ∈ s, c i * f i x) x v = ∑ i ∈ s, c i * fderiv ℝ (f i) x v := by
  rw [(HasFDerivAt.fun_sum fun i k => ((h i k).d x).hasFDerivAt.const_mul (c i)).fderiv]; /-> ⊢ (∑ i ∈ s, c i • fderiv ℝ (f i) x) v = ∑ i ∈ s, c i * (fderiv ℝ (f i) x) v -/ simp
lemma Nice.lin {ι : Type} {s : Finset ι} {f : ι → E → ℝ} (h : ∀ i ∈ s, Nice (f i)) (c : ι → ℝ) : Nice fun x => ∑ i ∈ s, c i * f i x :=
  ⟨.sum fun i k => contDiff_const.mul (h i k).s, .sum fun i k => (h i k).b.c _, fun v => by
    --> ⊢ BI fun x => (fderiv ℝ (fun x => ∑ i ∈ s, c i * f i x) x) v
    simp only [fd_lin h]; /-> ⊢ BI fun x => ∑ i ∈ s, c i * (fderiv ℝ (f i) x) v -/ exact .sum fun i k => ((h i k).p v).c _⟩
lemma Nice.sub (a : Nice f) (b : Nice g) : Nice fun x => f x - g x :=
  ⟨a.s.sub b.s, a.b.sub b.b, fun v => by simpa [fderiv_fun_sub (a.d _) (b.d _)] using (a.p v).sub (b.p v)⟩
lemma ibp (a : Nice f) (b : Nice g) (v) : ∫ x, f x * fderiv ℝ g x v = -∫ x, fderiv ℝ f x v * g x :=
  integral_mul_fderiv_eq_neg_fderiv_mul_of_integrable ((a.p v).mul b.b).2 (a.b.mul (b.p v)).2 (a.b.mul b.b).2 (fun _ _ => a.d _) fun _ _ => b.d _
lemma cutoff (h : Nice f) (z : E → ℝ) (hz : ContDiff ℝ (⊤ : ℕ∞) z) (cz : HasCompactSupport z) (z0 : z 0 = 1) :
    (∀ V, BC V → Tendsto (fun t : ℝ => ∫ x, V x * (z (t • x) * f x) ^ 2) (𝓝 0) (𝓝 (∫ x, V x * f x ^ 2))) ∧
    ∀ v, Tendsto (fun t : ℝ => ∫ x, fderiv ℝ (fun x => z (t • x) * f x) x v ^ 2) (𝓝 0) (𝓝 (∫ x, fderiv ℝ f x v ^ 2)) := by
  have n := Nice.cs hz cz
  --> n : Nice z
  have K {u w : E → ℝ} (a : BC u) (b : BI w) : Tendsto (fun t : ℝ => ∫ x, u (t • x) * w x) (𝓝 0) (𝓝 (∫ x, u 0 * w x)) := by
    obtain ⟨C, c⟩ := a.2
    --> C : ℝ;  c : ∀ (x : E), |u x| ≤ C
    have := a.1
    --> this : Continuous[PseudoMetricSpace.toUniformSpace.toTopologicalSpace, _] u
    refine Continuous.tendsto' (continuous_of_dominated (bound := fun x => C * |w x|) (fun t => ((a.comp (by fun_prop)).bi b).2.1)
      (fun t => .of_forall fun x => by simp; gcongr; apply c) (b.2.abs.const_mul C) (.of_forall fun x => by fun_prop)) _ _ (by simp)
  constructor
  --> ⊢ ∀ (V : E → ℝ), …
  · intro V hV; /-> V : E → ℝ;  hV : BC V -/ simpa [z0, mul_pow, mul_left_comm (V _)] using K n.b.1.sq (hV.bi h.b.sq)
  --> ⊢ ∀ (v : E), Tendsto (fun t => ∫ (x : E), (fderiv ℝ (fun x => z (t • x) * f x) x) v ^ 2) (𝓝 0) (𝓝 (∫ (x : E), (fderiv ℝ f x) v ^ 2))
  intro v
  --> v : E
  have T : Tendsto (fun t : ℝ => t) (𝓝 0) (𝓝 0) := tendsto_id
  have := ((K n.b.1.sq (h.p v).sq).add ((T.const_mul 2).mul (K (n.b.1.mul (n.p v).1) (h.b.mul (h.p v))))).add ((T.pow 2).mul (K (n.p v).1.sq h.b.sq))
  --> this : Tendsto (fun x => ((∫ (x_1 : E), z (x • x_1) ^ 2 * (fderiv ℝ f x_1) v ^ 2) + 2 * x * ∫ (x_1 : E), z (x • x_1) * (fderiv ℝ z (x • x_1)) v * (f x_1 * (fderiv ℝ f x_1) v)) + x ^ 2 * ∫ (x_1 : E), (fderiv ℝ z (x • x_1)) v ^ 2 * f x_1 ^ 2) (𝓝 0) (𝓝 (((∫ (x : E), z 0 ^ 2 * (fderiv ℝ f x) v ^ 2) + 2 * 0 * ∫ (x : E), z 0 * (fderiv ℝ z 0) v * (f x * (fderiv ℝ f x) v)) + 0 ^ 2 * ∫ (x : E), (fderiv ℝ z 0) v ^ 2 * f x ^ 2))
  simp [z0] at this
  --> this : Tendsto … (𝓝 0) (𝓝 (∫ (x : E), (fderiv ℝ f x) v ^ 2))
  refine this.congr fun t => Eq.symm ?_
  --> t : ℝ
  --> ⊢ … = ((∫ (x : E), z (t • x) ^ 2 * (fderiv ℝ f x) v ^ 2) + 2 * t * ∫ (x : E), z (t • x) * (fderiv ℝ z (t • x)) v * (f x * (fderiv ℝ f x) v)) + t ^ 2 * ∫ (x : E), (fderiv ℝ z (t • x)) v ^ 2 * f x ^ 2
  have c : Continuous fun x : E => t • x := by fun_prop
  refine ((((n.b.1.sq.comp c).bi (h.p v).sq).2.hi.add ((((n.b.1.mul (n.p v).1).comp c).bi (h.b.mul (h.p v))).2.hi.c _)).add ((((n.p v).1.sq.comp c).bi h.b.sq).2.hi.c _)).eq fun x => ?_
  --> x : E
  --> ⊢ … = … + 2 * t * (z (t • x) * (fderiv ℝ z (t • x)) v * (f x * (fderiv ℝ f x) v)) + t ^ 2 * ((fderiv ℝ z (t • x)) v ^ 2 * f x ^ 2)
  have d := n.d
  --> d : Differentiable ℝ z
  rw [fderiv_fun_mul (by fun_prop) (h.d x), fderiv_comp_smul]; simp; /-> ⊢ (z (t • x) * (fderiv ℝ f x) v + f x * (t * (fderiv ℝ z (t • x)) v)) ^ 2 = … -/ ring

structure Coord (y : E → Space) (v : Fin 3 → E) : Prop where
  d : Differentiable ℝ y
  l : ∀ x k (t : ℝ), y (x + t • v k) = y x + t • ek k
def kin (v : Fin 3 → E) (f : E → ℝ) : ℝ := ∑ k, ∫ x, fderiv ℝ f x (v k) ^ 2
lemma kin_pos (v : Fin 3 → E) : 0 ≤ kin v f := by unfold kin; /-> ⊢ 0 ≤ ∑ k, ∫ (x : E), (fderiv ℝ f x) (v k) ^ 2 -/ positivity
lemma Nice.k (h : Nice f) (v : Fin 3 → E) : HI volume (fun x => ∑ k, fderiv ℝ f x (v k) ^ 2) (kin v f) := .sum _ fun k _ => (h.p _).sq.2.hi
variable {y : E → Space} {v : Fin 3 → E}
lemma Coord.ae (c : Coord y v) : ∀ᵐ x, 0 < ‖y x‖ := by
  have m : Continuous y := c.d.continuous
  refine ae_mem_of_ae_add_linearMap_mem (LinearMap.toSpanSingleton ℝ E (v 0)) volume volume (s := {x | 0 < ‖y x‖}) (measurableSet_lt measurable_const m.norm.measurable) fun x => ?_
  --> x : E  ⊢ ∀ᵐ (x_1 : ℝ), x + (LinearMap.toSpanSingleton ℝ E (v 0)) x_1 ∈ {x | 0 < ‖y x‖}
  filter_upwards [(Set.countable_singleton (-y x 0)).ae_notMem volume] with t ht
  --> t : ℝ;  ht : t ∉ {-(y x).ofLp 0}  ⊢ 0 < ‖y (x + (LinearMap.toSpanSingleton ℝ E (v 0)) t)‖
  simp [c.l]; intro e
  --> e : y x + t • ek 0 = 0  ⊢ False
  have := congrArg (· 0) e
  --> this : (y x + t • ek 0).ofLp 0 = WithLp.ofLp 0 0
  simp [ek] at this ht; /-> this : (y x).ofLp 0 + t = 0;  ht : ¬t = -(y x).ofLp 0 -/ exact ht (by linarith)
lemma field (h : Nice f) {u w : E → ℝ} (v : E) (a : BC u) (b : BC w) (d : Differentiable ℝ u) (e : ∀ x, fderiv ℝ u x v = w x) :
    ∫ x, (w x - u x ^ 2) * f x ^ 2 ≤ ∫ x, fderiv ℝ f x v ^ 2 := by
  have p (x) : fderiv ℝ (fun x => f x ^ 2) x v = 2 * (f x * fderiv ℝ f x v) := by
    rw [((h.d x).hasFDerivAt.pow 2).fderiv]; /-> ⊢ ((2 • f x ^ (2 - 1)) • fderiv ℝ f x) v = 2 * (f x * (fderiv ℝ f x) v) -/ simp [mul_assoc]
  have i := (a.bi ((h.b.mul (h.p v)).c 2)).2
  --> i : Integrable (fun x => u x * (2 * (f x * (fderiv ℝ f x) v))) volume
  have := integral_mul_fderiv_eq_neg_fderiv_mul_of_integrable (μ := volume) (f := u) (g := fun x => f x ^ 2) (v := v)
  --> this : Integrable (fun x => (fderiv ℝ u x) v * f x ^ 2) volume → Integrable (fun x => u x * (fderiv ℝ (fun x => f x ^ 2) x) v) volume → Integrable (fun x => u x * f x ^ 2) volume → (∀ x ∈ tsupport fun x => f x ^ 2, DifferentiableAt ℝ u x) → (∀ x ∈ tsupport u, DifferentiableAt ℝ (fun x => f x ^ 2) x) → ∫ (x : E), u x * (fderiv ℝ (fun x => f x ^ 2) x) v = -∫ (x : E), (fderiv ℝ u x) v * f x ^ 2
  simp only [p, e] at this
  --> this : Integrable (fun x => w x * f x ^ 2) volume → Integrable (fun x => u x * (2 * (f x * (fderiv ℝ f x) v))) volume → … → … → … → ∫ (x : E), u x * (2 * (f x * (fderiv ℝ f x) v)) = -∫ (x : E), w x * f x ^ 2
  have q := this (b.bi h.b.sq).2 i (a.bi h.b.sq).2 (fun _ _ => d _) fun _ _ => (h.d _).pow 2
  --> q : ∫ (x : E), u x * (2 * (f x * (fderiv ℝ f x) v)) = -∫ (x : E), w x * f x ^ 2
  have := ((b.sub a.sq).bi h.b.sq).2.hi.le (((h.p v).sq.2.hi.add i.hi).add (b.bi h.b.sq).2.hi) fun x => by
    --> x : E
    --> ⊢ (w x - u x ^ 2) * f x ^ 2 ≤ (fderiv ℝ f x) v ^ 2 + u x * (2 * (f x * (fderiv ℝ f x) v)) + w x * f x ^ 2
    nlinarith [sq_nonneg (fderiv ℝ f x v + u x * f x)]
  --> this : ∫ (x : E), (w x - u x ^ 2) * f x ^ 2 ≤ ((∫ (x : E), (fderiv ℝ f x) v ^ 2) + …) + ∫ (x : E), w x * f x ^ 2
  linarith
def rg (e : ℝ) (y : Space) : ℝ := (√(‖y‖ ^ 2 + e ^ 2))⁻¹
lemma rg_pos {e : ℝ} (h : 0 < e) (y) : 0 < rg e y := by unfold rg; positivity
lemma rg_sq {e : ℝ} (h : 0 < e) (y) : rg e y ^ 2 * (‖y‖ ^ 2 + e ^ 2) = 1 := by
  rw [rg, inv_pow, sq_sqrt (by positivity)]; /-> ⊢ (‖y‖ ^ 2 + e ^ 2)⁻¹ * (‖y‖ ^ 2 + e ^ 2) = 1 -/ field_simp
lemma rg_d {e : ℝ} (h : 0 < e) : Differentiable ℝ (rg e) :=
  ((((differentiable_id (𝕜 := ℝ) (E := Space)).norm_sq ℝ).add_const _).sqrt fun _ => by positivity).inv fun _ => by positivity
lemma rg_bc {e : ℝ} (h : 0 < e) : BC (rg e) := ⟨(rg_d h).continuous, e⁻¹, fun y => by
  --> ⊢ |rg e y| ≤ e⁻¹
  rw [abs_of_pos (rg_pos h y), rg]; gcongr; /-> ⊢ e ≤ √(‖y‖ ^ 2 + e ^ 2) -/ exact le_sqrt_of_sq_le (by simp)⟩
lemma hardy0 (h : Nice f) (c : Coord y v) {e : ℝ} (he : 0 < e) (α β : ℝ) {W : E → ℝ} (hW : BC W)
    (l : ∀ x, W x ≤ 3 * (α * rg e (y x) + β * rg e (y x) ^ 2) - rg e (y x) ^ 2 * ‖y x‖ ^ 2 * (α * rg e (y x) + 2 * β * rg e (y x) ^ 2 + (α + β * rg e (y x)) ^ 2)) :
    ∫ x, W x * f x ^ 2 ≤ kin v f := by
  have R := (rg_bc he).comp c.d.continuous
  --> R : BC fun x => rg e (y x)
  have d := rg_d he
  --> d : Differentiable ℝ (rg e)
  have d' := c.d
  --> d' : Differentiable ℝ y
  have dk (k) : Differentiable ℝ fun x => y x k := differentiable_euclidean.1 d' k
  have Y (k) : BC fun x => y x k * rg e (y x) := ⟨(dk k).continuous.mul R.1, 1, fun x => by
    --> k : Fin 3;  x : E  ⊢ |(fun x => (y x).ofLp k * rg e (y x)) x| ≤ 1
    rw [← sq_le_one_iff_abs_le_one, ← rg_sq he (y x), mul_pow, mul_comm, nsq]; gcongr
    --> ⊢ (y x).ofLp k ^ 2 ≤ ∑ k, (y x).ofLp k ^ 2 + e ^ 2
    nlinarith [single_le_sum (f := fun k => y x k ^ 2) (fun _ _ => sq_nonneg _) (mem_univ k)]⟩
  have U (k) := (Y k).mul ((BC.const α).add ((BC.const β).mul R))
  --> U : ∀ (k : Fin 3), BC fun x => (y x).ofLp k * rg e (y x) * (α + β * rg e (y x))
  have Q (b : ℝ) := ((BC.const α).mul R).add ((BC.const b).mul R.sq)
  --> Q : ∀ (b : ℝ), BC fun x => α * rg e (y x) + b * rg e (y x) ^ 2
  have Z (k) := (Q β).sub ((Y k).sq.mul (Q (2 * β)))
  --> Z : ∀ (k : Fin 3), BC fun x => α * rg e (y x) + β * rg e (y x) ^ 2 - ((y x).ofLp k * rg e (y x)) ^ 2 * (α * rg e (y x) + 2 * β * rg e (y x) ^ 2)
  refine ((hW.bi h.b.sq).2.hi.le (HI.sum univ fun k _ => (((Z k).sub (U k).sq).bi h.b.sq).2.hi) fun x => ?_).trans (sum_le_sum fun k _ => ?_)
  --> x : E
  --> ⊢ W x * f x ^ 2 ≤ ∑ i, (α * rg e (y x) + β * rg e (y x) ^ 2 - ((y x).ofLp i * rg e (y x)) ^ 2 * (α * rg e (y x) + 2 * β * rg e (y x) ^ 2) - ((y x).ofLp i * rg e (y x) * (α + β * rg e (y x))) ^ 2) * f x ^ 2
  · rw [← sum_mul]; gcongr; refine (l x).trans_eq ?_; simp only [nsq, Fin.sum_univ_three]; ring
  --> k : Fin 3;  x✝ : k ∈ univ
  --> ⊢ ∫ (x : E), (α * rg e (y x) + β * rg e (y x) ^ 2 - ((y x).ofLp k * rg e (y x)) ^ 2 * (α * rg e (y x) + 2 * β * rg e (y x) ^ 2) - ((y x).ofLp k * rg e (y x) * (α + β * rg e (y x))) ^ 2) * f x ^ 2 ≤ ∫ (x : E), (fderiv ℝ f x) (v k) ^ 2
  have D : Differentiable ℝ fun x => y x k * rg e (y x) * (α + β * rg e (y x)) := ((dk k).mul (d.comp d')).mul (by fun_prop)
  refine field h _ (U k) (Z k) D fun x => fd_line D ?_
  --> x : E
  --> ⊢ HasDerivAt (fun t => (y (x + t • v k)).ofLp k * rg e (y (x + t • v k)) * (α + β * rg e (y (x + t • v k)))) (α * rg e (y x) + β * rg e (y x) ^ 2 - …) 0
  simp only [c.l]; generalize y x = z
  --> z : Space
  --> ⊢ HasDerivAt (fun t => (z + t • ek k).ofLp k * rg e (z + t • ek k) * (α + β * rg e (z + t • ek k))) (α * rg e z + β * rg e z ^ 2 - (z.ofLp k * rg e z) ^ 2 * (α * rg e z + 2 * β * rg e z ^ 2)) 0
  have r : HasDerivAt (fun t : ℝ => rg e (z + t • ek k)) (-z k * rg e z ^ 3) 0 := by
    refine ((((((hasDerivAt_id (0:ℝ)).smul_const (ek k)).const_add z).norm_sq.add_const (e ^ 2)).sqrt (by positivity)).inv (by positivity)).congr_deriv ?_
    --> ⊢ -(2 * inner ℝ (z + id 0 • ek k) (1 • ek k) / (2 * √(‖z + id 0 • ek k‖ ^ 2 + e ^ 2))) / √(‖z + id 0 • ek k‖ ^ 2 + e ^ 2) ^ 2 = -z.ofLp k * rg e z ^ 3
    simp only [id, zero_smul, add_zero, one_smul, ek, EuclideanSpace.inner_single_right, rg, conj_trivial]; /-> ⊢ -(2 * (1 * z.ofLp k) / (2 * √(‖z‖ ^ 2 + e ^ 2))) / √(‖z‖ ^ 2 + e ^ 2) ^ 2 = -z.ofLp k * (√(‖z‖ ^ 2 + e ^ 2))⁻¹ ^ 3 -/ ring
  have s : HasDerivAt (fun t : ℝ => (z + t • ek k) k) 1 0 := by simpa [ek] using (hasDerivAt_id (0:ℝ)).const_add (z k)
  refine ((s.mul r).mul ((r.const_mul β).const_add α)).congr_deriv ?_
  --> ⊢ (1 * rg e (z + 0 • ek k) + (z + 0 • ek k).ofLp k * (-z.ofLp k * rg e z ^ 3)) * (α + β * rg e (z + 0 • ek k)) + ((fun t => (z + t • ek k).ofLp k) * fun t => rg e (z + t • ek k)) 0 * (β * (-z.ofLp k * rg e z ^ 3)) = α * rg e z + β * rg e z ^ 2 - …
  simp; /-> ⊢ (rg e z + -(z.ofLp k * (z.ofLp k * rg e z ^ 3))) * (α + β * rg e z) + -(z.ofLp k * rg e z * (β * (z.ofLp k * rg e z ^ 3))) = … -/ ring
lemma hardy (h : Nice f) (c : Coord y v) : ∃ a, HI volume (fun x => 1 / ‖y x‖ ^ 2 * f x ^ 2) a ∧ a ≤ 4 * kin v f := by
  have I {e : ℝ} (he : 0 < e) := ((rg_bc he).comp c.d.continuous).sq
  --> I : ∀ {e : ℝ}, 0 < e → BC fun x => rg e (y x) ^ 2
  have A {e : ℝ} (he : 0 < e) : ∫ x, rg e (y x) ^ 2 * f x ^ 2 ≤ 4 * kin v f := by
    have := hardy0 h c he 0 (1/2) ((BC.const (1/4)).mul (I he)) fun x => by
      --> x : E
      --> ⊢ 1 / 4 * rg e (y x) ^ 2 ≤ 3 * (0 * rg e (y x) + 1 / 2 * rg e (y x) ^ 2) - rg e (y x) ^ 2 * ‖y x‖ ^ 2 * (0 * rg e (y x) + 2 * (1 / 2) * rg e (y x) ^ 2 + (0 + 1 / 2 * rg e (y x)) ^ 2)
      nlinarith [congrArg (· * rg e (y x) ^ 2) (rg_sq he (y x)), sq_nonneg (e * rg e (y x) ^ 2)]
    --> this : ∫ (x : E), 1 / 4 * rg e (y x) ^ 2 * f x ^ 2 ≤ kin v f
    simp only [mul_assoc, integral_const_mul] at this; /-> this : 1 / 4 * ∫ (a : E), rg e (y a) ^ 2 * f a ^ 2 ≤ kin v f -/ linarith
  have p (n : ℕ) : (0:ℝ) < 1 / (n + 1) := by positivity
  have L : ∫⁻ x, .ofReal (1 / ‖y x‖ ^ 2 * f x ^ 2) ≤ .ofReal (4 * kin v f) := by
    refine le_trans (lintegral_mono_ae ?_) ((lintegral_liminf_le' (u := atTop) fun n => ((I (p n)).bi h.b.sq).2.1.aemeasurable.ennreal_ofReal).trans ?_)
    --> ⊢ ∀ᵐ (a : E), ENNReal.ofReal (1 / ‖y a‖ ^ 2 * f a ^ 2) ≤ liminf (fun i => ENNReal.ofReal (rg (1 / (↑i + 1)) (y a) ^ 2 * f a ^ 2)) atTop
    · filter_upwards [c.ae] with x hx
      --> x : E;  hx : 0 < ‖y x‖
      --> ⊢ ENNReal.ofReal (1 / ‖y x‖ ^ 2 * f x ^ 2) ≤ liminf (fun i => ENNReal.ofReal (rg (1 / (↑i + 1)) (y x) ^ 2 * f x ^ 2)) atTop
      refine (ENNReal.tendsto_ofReal (Tendsto.mul_const _ ?_)).liminf_eq.ge
      --> ⊢ Tendsto (fun i => rg (1 / (↑i + 1)) (y x) ^ 2) atTop (𝓝 (1 / ‖y x‖ ^ 2))
      have : Tendsto (fun e => rg e (y x)) (𝓝 0) (𝓝 (rg 0 (y x))) := ContinuousAt.inv₀ (f := fun e => √(‖y x‖ ^ 2 + e ^ 2)) (by fun_prop) (by positivity)
      simpa [rg] using (this.comp tendsto_one_div_add_atTop_nhds_zero_nat).pow 2
    --> ⊢ liminf (fun i => ∫⁻ (a : E), ENNReal.ofReal (rg (1 / (↑i + 1)) (y a) ^ 2 * f a ^ 2)) atTop ≤ ENNReal.ofReal (4 * kin v f)
    refine liminf_le_of_frequently_le' (.of_forall fun n => ?_)
    --> n : ℕ
    --> ⊢ ∫⁻ (a : E), ENNReal.ofReal (rg (1 / (↑n + 1)) (y a) ^ 2 * f a ^ 2) ≤ ENNReal.ofReal (4 * kin v f)
    rw [← ofReal_integral_eq_lintegral_ofReal ((I (p n)).bi h.b.sq).2 (.of_forall fun x => by dsimp; /-> x : E  ⊢ 0 ≤ rg (1 / (↑n + 1)) (y x) ^ 2 * f x ^ 2 -/ positivity)]
    --> ⊢ ENNReal.ofReal (∫ (x : E), rg (1 / (↑n + 1)) (y x) ^ 2 * f x ^ 2) ≤ ENNReal.ofReal (4 * kin v f)
    exact ENNReal.ofReal_le_ofReal (A (p n))
  have m1 := c.d.continuous.measurable; have m2 := h.d.continuous.measurable
  --> m1 : Measurable y;  m2 : Measurable f
  have nn : 0 ≤ᵐ[volume] fun x => 1 / ‖y x‖ ^ 2 * f x ^ 2 := .of_forall fun x => by dsimp; /-> x : E  ⊢ 0 ≤ 1 / ‖y x‖ ^ 2 * f x ^ 2 -/ positivity
  have i : Integrable fun x => 1 / ‖y x‖ ^ 2 * f x ^ 2 := ⟨Measurable.aestronglyMeasurable (by fun_prop), (hasFiniteIntegral_iff_ofReal nn).2 (L.trans_lt ENNReal.ofReal_lt_top)⟩
  refine ⟨_, i.hi, ?_⟩
  --> ⊢ ∫ (x : E), 1 / ‖y x‖ ^ 2 * f x ^ 2 ≤ 4 * kin v f
  rwa [← ofReal_integral_eq_lintegral_ofReal i nn, ENNReal.ofReal_le_ofReal_iff (by linarith [kin_pos (f := f) v])] at L
lemma coul_int (h : Nice f) (c : Coord y v) : Integrable fun x => 1 / ‖y x‖ * f x ^ 2 := by
  obtain ⟨a, i, -⟩ := hardy h c
  --> a : ℝ;  i : HI volume (fun x => 1 / ‖y x‖ ^ 2 * f x ^ 2) a
  have m1 := c.d.continuous.measurable; have m2 := h.d.continuous.measurable
  --> m1 : Measurable y;  m2 : Measurable f
  refine (i.add h.b.sq.2.hi).1.mono' (Measurable.aestronglyMeasurable (by fun_prop)) (.of_forall fun x => ?_)
  --> x : E  ⊢ ‖1 / ‖y x‖ * f x ^ 2‖ ≤ 1 / ‖y x‖ ^ 2 * f x ^ 2 + f x ^ 2
  rw [Real.norm_of_nonneg (by positivity), ← one_div_pow, ← add_one_mul]; gcongr; /-> ⊢ 1 / ‖y x‖ ≤ (1 / ‖y x‖) ^ 2 + 1 -/ nlinarith [sq_nonneg (1 / ‖y x‖ - 1/2)]
lemma hardy_le (h : Nice f) (c : Coord y v) {U : E → ℝ} (hU : BC U) {e : ℝ} (he : 0 ≤ e) (l : ∀ x, 0 < ‖y x‖ → 1 / ‖y x‖ ≤ U x + e / ‖y x‖ ^ 2) :
    ∫ x, 1 / ‖y x‖ * f x ^ 2 ≤ (∫ x, U x * f x ^ 2) + 4 * e * kin v f := by
  obtain ⟨a, i, j⟩ := hardy h c
  --> a : ℝ;  i : HI volume (fun x => 1 / ‖y x‖ ^ 2 * f x ^ 2) a;  j : a ≤ 4 * kin v f
  have := (coul_int h c).hi.ae ((hU.bi h.b.sq).2.hi.add (i.c e)) (c.ae.mono fun x hx => by grw [l x hx]; apply le_of_eq; /-> x : E;  hx : 0 < ‖y x‖  ⊢ (U x + e / ‖y x‖ ^ 2) * f x ^ 2 = U x * f x ^ 2 + e * (1 / ‖y x‖ ^ 2 * f x ^ 2) -/ ring)
  --> this : ∫ (x : E), 1 / ‖y x‖ * f x ^ 2 ≤ (∫ (x : E), U x * f x ^ 2) + e * a
  nlinarith
lemma hydro (h : Nice f) (c : Coord y v) : ∫ x, 1 / ‖y x‖ * f x ^ 2 ≤ kin v f / 2 + 0.5000001 * ∫ x, f x ^ 2 := by
  have he : (0:ℝ) < 1e-10 := by norm_num
  have R := (rg_bc he).comp c.d.continuous
  --> R : BC fun x => rg 1e-10 (y x)
  have a := hardy_le h c R he.le fun x hx => by
    --> x : E;  hx : 0 < ‖y x‖  ⊢ 1 / ‖y x‖ ≤ rg 1e-10 (y x) + 1e-10 / ‖y x‖ ^ 2
    have : (‖y x‖ + 1e-10)⁻¹ ≤ rg 1e-10 (y x) := by unfold rg; gcongr; /-> ⊢ √(‖y x‖ ^ 2 + 1e-10 ^ 2) ≤ ‖y x‖ + 1e-10 -/ exact sqrt_le_iff.2 ⟨by positivity, by nlinarith⟩
    grw [← this]; field_simp; /-> ⊢ ‖y x‖ * (‖y x‖ + 1e-10) ≤ ‖y x‖ ^ 2 + 1e-10 * (‖y x‖ + 1e-10) -/ nlinarith
  --> a : ∫ (x : E), 1 / ‖y x‖ * f x ^ 2 ≤ (∫ (x : E), rg 1e-10 (y x) * f x ^ 2) + 4 * 1e-10 * kin v f
  have b := hardy0 h c he 1.0000001 0 (((BC.const 2.0000002).mul R).sub (.const (1.0000001 ^ 2))) fun x => by
    --> x : E
    --> ⊢ 2.0000002 * rg 1e-10 (y x) - 1.0000001 ^ 2 ≤ 3 * (1.0000001 * rg 1e-10 (y x) + 0 * rg 1e-10 (y x) ^ 2) - rg 1e-10 (y x) ^ 2 * ‖y x‖ ^ 2 * (1.0000001 * rg 1e-10 (y x) + 2 * 0 * rg 1e-10 (y x) ^ 2 + (1.0000001 + 0 * rg 1e-10 (y x)) ^ 2)
    have p := rg_pos he (y x)
    --> p : 0 < rg 1e-10 (y x)
    grw [show rg 1e-10 (y x) ^ 2 * ‖y x‖ ^ 2 ≤ 1 by nlinarith [rg_sq he (y x)]]; /-> ⊢ 2.0000002 * rg 1e-10 (y x) - 1.0000001 ^ 2 ≤ 3 * (1.0000001 * rg 1e-10 (y x) + 0 * rg 1e-10 (y x) ^ 2) - 1 * (1.0000001 * rg 1e-10 (y x) + 2 * 0 * rg 1e-10 (y x) ^ 2 + (1.0000001 + 0 * rg 1e-10 (y x)) ^ 2) -/ linarith
  --> b : ∫ (x : E), (2.0000002 * rg 1e-10 (y x) - 1.0000001 ^ 2) * f x ^ 2 ≤ kin v f
  rw [(((R.bi h.b.sq).2.hi.c 2.0000002).sub (h.b.sq.2.hi.c (1.0000001 ^ 2))).eq fun x => by ring] at b
  --> b : (2.0000002 * ∫ (x : E), rg 1e-10 (y x) * f x ^ 2) - 1.0000001 ^ 2 * ∫ (x : E), f x ^ 2 ≤ kin v f
  linarith [kin_pos (f := f) v, show 0 ≤ ∫ x, f x ^ 2 by positivity]
end
end
end
section
open MeasureTheory Finset Filter Topology Real
noncomputable section
def ga (a c x : ℝ) : ℝ := exp (-a * (x - c) ^ 2)
def tm (n : ℕ) (a c x : ℝ) : ℝ := x ^ n * ga a c x
def mom (u v : ℝ) : ℕ → ℝ
  | 0 => 1
  | n + 1 => u * mom u v n + n * v * mom u v (n - 1)
variable {a b : ℝ}
lemma ga_pos (a c x) : 0 < ga a c x := exp_pos _
lemma ga_bc (h : 0 ≤ a) (c) : BC (ga a c) := BC.gau h (by fun_prop)
lemma ga_hi (h : 0 < a) (c) : HI volume (ga a c) √(π / a) :=
  ⟨(integrable_exp_neg_mul_sq h).comp_sub_right c, (integral_sub_right_eq_self (fun x => exp (-a * x ^ 2)) c).trans (integral_gaussian a)⟩
lemma ga_d (a c x) : HasDerivAt (ga a c) (-2 * a * (x - c) * ga a c x) x :=
  ((((hasDerivAt_id x).sub_const c).pow 2).const_mul (-a)).exp.congr_deriv (by simp [ga]; ring)
lemma tm_d (n a c x) : HasDerivAt (tm n a c) (n * tm (n-1) a c x + 2 * a * c * tm n a c x + -2 * a * tm (n+1) a c x) x :=
  ((hasDerivAt_pow n x).mul (ga_d a c x)).congr_deriv (by simp [tm]; /-> ⊢ ↑n * x ^ (n - 1) * ga a c x + -(x ^ n * (2 * a * (x - c) * ga a c x)) = ↑n * (x ^ (n - 1) * ga a c x) + 2 * a * c * (x ^ n * ga a c x) + -(2 * a * (x ^ (n + 1) * ga a c x)) -/ ring)
lemma ga_mul (ha : 0 ≤ a) (hb : 0 ≤ b) (c d x) : ga a c x * ga b d x = ga (a * b / (a + b)) d c * ga (a + b) ((a * c + b * d) / (a + b)) x := by
  by_cases h : a + b = 0
  --> h : a + b = 0
  · simp [ga, show a = 0 by linarith, show b = 0 by linarith]
  --> h : ¬a + b = 0
  simp only [ga, ← exp_add]; congr 1; field_simp; /-> ⊢ (-(a * (x - c) ^ 2) + -(b * (x - d) ^ 2)) * (a + b) = -(a * b * (c - d) ^ 2) + -(x * (a + b) - (a * c + b * d)) ^ 2 -/ ring
lemma tm_bi (n) (h : 0 < a) (c) : BI (tm n a c) := by
  induction n generalizing a with
  --> ⊢ BI (tm 0 a c)
  | zero => unfold tm; simp only [pow_zero, one_mul]; /-> ⊢ BI fun x => ga a c x -/ exact ⟨ga_bc h.le c, (ga_hi h c).1⟩
  | succ n ih =>
    --> ih : ∀ {a : ℝ}, 0 < a → BI (tm n a c)  ⊢ BI (tm (n + 1) a c)
    have h2 := half_pos h
    --> h2 : 0 < a / 2
    have : BC fun x => (x - c) * ga (a/2) c x := ⟨by unfold ga; fun_prop, 1 + 2 / a, fun x => by
      --> x : ℝ  ⊢ |(fun x => (x - c) * ga (a / 2) c x) x| ≤ 1 + 2 / a
      rw [abs_mul, abs_of_pos (ga_pos ..), ga, neg_mul, exp_neg, mul_inv_le_iff₀ (exp_pos _), ← sq_abs]
      --> ⊢ |x - c| ≤ (1 + 2 / a) * rexp (a / 2 * |x - c| ^ 2)
      grw [← add_one_le_exp]; field_simp; /-> ⊢ |x - c| * 2 * a ≤ (a + 2) * (|x - c| ^ 2 * a + 2) -/ nlinarith [sq_nonneg (a * |x - c| - 1), mul_nonneg h.le (sq_nonneg |x - c|)]⟩
    convert (this.bi (ih h2)).add ((ih h).c c) using 2 with x
    --> x : ℝ  ⊢ tm (n + 1) a c x = (x - c) * ga (a / 2) c x * tm n (a / 2) c x + c * tm n a c x
    have : ga a c x = ga (a/2) c x * ga (a/2) c x := by simp only [ga, ← exp_add]; congr 1; /-> ⊢ -a * (x - c) ^ 2 = -(a / 2) * (x - c) ^ 2 + -(a / 2) * (x - c) ^ 2 -/ ring
    simp only [tm, this]; /-> ⊢ x ^ (n + 1) * (ga (a / 2) c x * ga (a / 2) c x) = (x - c) * ga (a / 2) c x * (x ^ n * ga (a / 2) c x) + c * (x ^ n * (ga (a / 2) c x * ga (a / 2) c x)) -/ ring
lemma tm_hi (n) (h : 0 < a) (c) : HI volume (tm n a c) (√(π / a) * mom c (1 / (2 * a)) n) := by
  induction n using Nat.strong_induction_on with | _ n ih =>
  --> ih : ∀ m < n, HI volume (tm m a c) (√(π / a) * mom c (1 / (2 * a)) m)
  rcases n with _ | n
  --> ih : ∀ m < 0, HI volume (tm m a c) (√(π / a) * mom c (1 / (2 * a)) m)
  --> ⊢ HI volume (tm 0 a c) (√(π / a) * mom c (1 / (2 * a)) 0)
  · exact (ga_hi h c).of (by simp [tm]) (by simp [mom])
  --> ih : ∀ m < n + 1, HI volume (tm m a c) (√(π / a) * mom c (1 / (2 * a)) m)
  --> ⊢ HI volume (tm (n + 1) a c) (√(π / a) * mom c (1 / (2 * a)) (n + 1))
  have := (((ih (n-1) (by omega)).c n).add ((ih n (by omega)).c (2 * a * c))).add ((tm_bi (n+1) h c).2.hi.c (-2 * a))
  --> this : HI volume (fun x => ↑n * tm (n - 1) a c x + 2 * a * c * tm n a c x + -2 * a * tm (n + 1) a c x) (↑n * (√(π / a) * mom c (1 / (2 * a)) (n - 1)) + 2 * a * c * (√(π / a) * mom c (1 / (2 * a)) n) + -2 * a * ∫ (x : ℝ), tm (n + 1) a c x)
  have e := integral_eq_zero_of_hasDerivAt_of_integrable (tm_d n a c) this.1 (tm_bi n h c).2
  --> e : ∫ (x : ℝ), ↑n * tm (n - 1) a c x + 2 * a * c * tm n a c x + -2 * a * tm (n + 1) a c x = 0
  rw [this.2] at e
  --> e : ↑n * (√(π / a) * mom c (1 / (2 * a)) (n - 1)) + 2 * a * c * (√(π / a) * mom c (1 / (2 * a)) n) + -2 * a * ∫ (x : ℝ), tm (n + 1) a c x = 0
  refine ⟨(tm_bi _ h c).2, ?_⟩
  --> ⊢ ∫ (x : ℝ), tm (n + 1) a c x = √(π / a) * mom c (1 / (2 * a)) (n + 1)
  rw [mom]; generalize mom c (1 / (2 * a)) = m at *; field_simp; /-> m : ℕ → ℝ;  ih : ∀ m_1 < n + 1, HI volume (tm m_1 a c) (√(π / a) * m m_1);  this : HI volume … (↑n * (√(π / a) * m (n - 1)) + 2 * a * c * (√(π / a) * m n) + …);  e : ↑n * (√(π / a) * m (n - 1)) + 2 * a * c * (√(π / a) * m n) + -2 * a * ∫ (x : ℝ), tm (n + 1) a c x = 0  ⊢ (∫ (x : ℝ), tm (n + 1) a c x) * a * 2 = √(π / a) * (a * c * m n * 2 + ↑n * m (n - 1)) -/ linarith
lemma tm_ga (n) (ha : 0 < a) (hb : 0 ≤ b) (c d) : HI volume (fun x => tm n a c x * ga b d x)
    (√(π / (a + b)) * (ga (a * b / (a + b)) d c * mom ((a * c + b * d) / (a + b)) (1 / (2 * (a + b))) n)) :=
  ((tm_hi n (by positivity : 0 < a + b) ((a * c + b * d) / (a + b))).c (ga (a * b / (a + b)) d c)).of (fun x => by rw [tm, mul_assoc, ga_mul ha.le hb, tm]; ring) (by ring)
lemma mom_add (h : 0 < a) (u w m) : mom (w + u) (1 / (2 * a)) m = ∑ k ∈ range (m+1), m.choose k * w ^ k * mom u (1 / (2 * a)) (m - k) := by
  apply mul_left_cancel₀ (a := √(π / a)) (by positivity)
  --> ⊢ √(π / a) * mom (w + u) (1 / (2 * a)) m = √(π / a) * …
  rw [← (tm_hi m h _).2, ← integral_add_left_eq_self _ w]
  --> ⊢ ∫ (x : ℝ), tm m a (w + u) (w + x) ∂volume = …
  refine ((HI.sum (range (m+1)) fun k _ => (tm_hi (m-k) h u).c (m.choose k * w ^ k)).of (fun x => ?_) ?_).2
  --> x : ℝ  ⊢ tm m a (w + u) (w + x) = ∑ i ∈ range (m + 1), ↑(m.choose i) * w ^ i * tm (m - i) a u x
  · simp only [tm, add_pow w, sum_mul, ga, add_sub_add_left_eq_sub]; sc; /-> a✝ : x✝ ∈ range (m + 1)  ⊢ w ^ x✝ * x ^ (m - x✝) * ↑(m.choose x✝) * rexp (-a * (x - u) ^ 2) = ↑(m.choose x✝) * w ^ x✝ * (x ^ (m - x✝) * rexp (-a * (x - u) ^ 2)) -/ ring
  --> ⊢ … = ∑ i ∈ range (m + 1), ↑(m.choose i) * w ^ i * (√(π / a) * mom u (1 / (2 * a)) (m - i))
  · rw [mul_sum]; sc; /-> a✝ : x✝ ∈ range (m + 1)  ⊢ √(π / a) * (↑(m.choose x✝) * w ^ x✝ * mom u (1 / (2 * a)) (m - x✝)) = ↑(m.choose x✝) * w ^ x✝ * (√(π / a) * mom u (1 / (2 * a)) (m - x✝)) -/ ring
lemma tm_two (n m) (ha : 0 < a) (hb : 0 < b) {g r : ℝ} (hg : 0 ≤ g) (hr : r = b * g / (b + g)) (A B) :
    HI volume (fun p : ℝ × ℝ => ga g p.1 p.2 * (tm n a A p.1 * tm m b B p.2))
    (√(π / (b + g)) * √(π / (a + r)) * (ga (a * r / (a + r)) B A * ∑ k ∈ range (m+1), m.choose k * (g / (b + g)) ^ k *
      mom (b * B / (b + g)) (1 / (2 * (b + g))) (m - k) * mom ((a * A + r * B) / (a + r)) (1 / (2 * (a + r))) (n + k))) := by
  have i : Integrable (fun p : ℝ × ℝ => ga g p.1 p.2 * (tm n a A p.1 * tm m b B p.2)) :=
    (BC.gau hg (by fun_prop)).imul ((tm_bi n ha A).2.mul_prod (tm_bi m hb B).2)
  refine ⟨i, (integral_prod _ i).trans ?_⟩
  --> ⊢ ∫ (x : ℝ) (y : ℝ), ga g (x, y).1 (x, y).2 * (tm n a A (x, y).1 * tm m b B (x, y).2) = √(π / (b + g)) * √(π / (a + r)) * …
  refine ((HI.sum (range (m+1)) fun k _ => (tm_ga (n+k) ha (b := r) (by rw [hr]; positivity) A B).c
    (√(π / (b + g)) * m.choose k * (g / (b + g)) ^ k * mom (b * B / (b + g)) (1 / (2 * (b + g))) (m - k))).of (fun x => ?_) ?_).2
  --> x : ℝ
  --> ⊢ ∫ (y : ℝ), … = ∑ i ∈ range (m + 1), √(π / (b + g)) * ↑(m.choose i) * (g / (b + g)) ^ i * mom (b * B / (b + g)) (1 / (2 * (b + g))) (m - i) * (tm (n + i) a A x * ga r B x)
  · refine (((tm_ga m hb hg B x).c (tm n a A x)).eq fun y => by ring).trans ?_
    --> ⊢ tm n a A x * (√(π / (b + g)) * (ga (b * g / (b + g)) x B * mom ((b * B + g * x) / (b + g)) (1 / (2 * (b + g))) m)) = …
    rw [← hr, show (b * B + g * x) / (b + g) = g / (b + g) * x + b * B / (b + g) by ring, mom_add (by positivity), show ga r x B = ga r B x by unfold ga; congr 1; /-> ⊢ -r * (B - x) ^ 2 = -r * (x - B) ^ 2 -/ ring]
    --> ⊢ tm n a A x * (√(π / (b + g)) * (ga r B x * ∑ k ∈ range (m + 1), ↑(m.choose k) * (g / (b + g) * x) ^ k * mom (b * B / (b + g)) (1 / (2 * (b + g))) (m - k))) = …
    simp only [mul_sum, tm]; sc; /-> a✝ : x✝ ∈ range (m + 1)  ⊢ x ^ n * ga a A x * (√(π / (b + g)) * (ga r B x * (↑(m.choose x✝) * (g / (b + g) * x) ^ x✝ * mom (b * B / (b + g)) (1 / (2 * (b + g))) (m - x✝)))) = √(π / (b + g)) * ↑(m.choose x✝) * (g / (b + g)) ^ x✝ * mom (b * B / (b + g)) (1 / (2 * (b + g))) (m - x✝) * (x ^ (n + x✝) * ga a A x * ga r B x) -/ ring
  --> ⊢ … = ∑ i ∈ range (m + 1), √(π / (b + g)) * ↑(m.choose i) * (g / (b + g)) ^ i * mom (b * B / (b + g)) (1 / (2 * (b + g))) (m - i) * (√(π / (a + r)) * (ga (a * r / (a + r)) B A * mom ((a * A + r * B) / (a + r)) (1 / (2 * (a + r))) (n + i)))
  · simp only [mul_sum]; sc; /-> a✝ : x✝ ∈ range (m + 1)  ⊢ (long) -/ ring

inductive PG : (ℝ → ℝ) → Prop
  | t (n) {a} (h : 0 < a) (c) : PG (tm n a c)
  | add {f g} : PG f → PG g → PG fun x => f x + g x
  | c {f} : PG f → ∀ c, PG fun x => c * f x
lemma PG.sum {s : Finset ℕ} {f : ℕ → ℝ → ℝ} (h : ∀ i ∈ s, PG (f i)) : PG fun x => ∑ i ∈ s, f i x := by
  rw [← Finset.sum_fn]; refine sum_induction _ PG (fun _ _ => .add) ?_ h
  --> ⊢ PG 0
  have := (PG.t 0 one_pos 0).c 0; simp only [zero_mul] at this; /-> this : PG fun x => 0 -/ exact this
lemma PG.all {f} (h : PG f) : ContDiff ℝ (⊤ : ℕ∞) f ∧ BI f ∧ ∃ g, PG g ∧ ∀ x, HasDerivAt f (g x) x := by
  induction h with
  --> n : ℕ;  a✝ : ℝ;  h : 0 < a✝;  c : ℝ
  --> ⊢ ContDiff ℝ (↑⊤) (tm n a✝ c) ∧ BI (tm n a✝ c) ∧ ∃ g, PG g ∧ ∀ (x : ℝ), HasDerivAt (tm n a✝ c) (g x) x
  | t n h c => exact ⟨by unfold tm ga; fun_prop, tm_bi n h c, _, (((PG.t _ h c).c _).add ((PG.t _ h c).c _)).add ((PG.t _ h c).c _), tm_d n _ c⟩
  | add _ _ i j =>
    --> a✝¹ : PG f✝;  a✝ : PG g✝
    --> i : ContDiff ℝ (↑⊤) f✝ ∧ BI f✝ ∧ ∃ g, PG g ∧ ∀ (x : ℝ), HasDerivAt f✝ (g x) x
    --> j : ContDiff ℝ (↑⊤) g✝ ∧ BI g✝ ∧ ∃ g, PG g ∧ ∀ (x : ℝ), HasDerivAt g✝ (g x) x
    --> ⊢ (ContDiff ℝ ↑⊤ fun x => f✝ x + g✝ x) ∧ (BI fun x => f✝ x + g✝ x) ∧ ∃ g, PG g ∧ ∀ (x : ℝ), HasDerivAt (fun x => f✝ x + g✝ x) (g x) x
    obtain ⟨a, b, _, c, d⟩ := i; obtain ⟨a', b', _, c', d'⟩ := j
    --> a : ContDiff ℝ (↑⊤) f✝;  b : BI f✝;  c : PG w✝¹;  d : ∀ (x : ℝ), HasDerivAt f✝ (w✝¹ x) x
    --> a' : ContDiff ℝ (↑⊤) g✝;  b' : BI g✝;  c' : PG w✝;  d' : ∀ (x : ℝ), HasDerivAt g✝ (w✝ x) x
    exact ⟨a.add a', b.add b', _, c.add c', fun x => (d x).add (d' x)⟩
  --> a✝ : PG f✝;  k : ℝ;  i : ContDiff ℝ (↑⊤) f✝ ∧ BI f✝ ∧ ∃ g, PG g ∧ ∀ (x : ℝ), HasDerivAt f✝ (g x) x
  --> ⊢ (ContDiff ℝ ↑⊤ fun x => k * f✝ x) ∧ (BI fun x => k * f✝ x) ∧ ∃ g, PG g ∧ ∀ (x : ℝ), HasDerivAt (fun x => k * f✝ x) (g x) x
  | c _ k i => obtain ⟨a, b, _, c, d⟩ := i; /-> a : ContDiff ℝ (↑⊤) f✝;  b : BI f✝;  c : PG w✝;  d : ∀ (x : ℝ), HasDerivAt f✝ (w✝ x) x -/ exact ⟨contDiff_const.mul a, b.c k, _, c.c k, fun x => (d x).const_mul k⟩
lemma PG.d {f} (h : PG f) : PG (deriv f) := by obtain ⟨g, a, b⟩ := h.all.2.2; /-> g : ℝ → ℝ;  a : PG g;  b : ∀ (x : ℝ), HasDerivAt f (g x) x -/ rwa [deriv_eq b]
lemma PG.nice {f} (h : PG f) : Nice f := ⟨h.all.1, h.all.2.1, fun v => by simpa using h.d.all.2.1.c v⟩

section
variable {E F : Type} [NormedAddCommGroup E] [NormedSpace ℝ E] [FiniteDimensional ℝ E] [MeasureSpace E] [BorelSpace E] [(volume : Measure E).IsAddHaarMeasure]
  [NormedAddCommGroup F] [NormedSpace ℝ F] [FiniteDimensional ℝ F] [MeasureSpace F] [BorelSpace F] [(volume : Measure F).IsAddHaarMeasure] {n : ℕ}
lemma fd_prod (L : Fin n → E →L[ℝ] F) {f : Fin n → F → ℝ} (h : ∀ i, Nice (f i)) (x v) :
    fderiv ℝ (fun x => ∏ i, f i (L i x)) x v = ∑ i, ∏ j, (if j = i then fderiv ℝ (f j) (L j x) (L j v) else f j (L j x)) := by
  rw [(HasFDerivAt.finset_prod (g := fun i x => f i (L i x)) fun i _ => ((h i).d _).hasFDerivAt.comp x (L i).hasFDerivAt).fderiv]
  --> ⊢ (∑ i, (∏ j ∈ univ.erase i, f j ((L j) x)) • fderiv ℝ (f i) ((L i) x) ∘SL L i) v = …
  simp [prod_ite, filter_eq', filter_ne', mul_comm]
lemma fd_prod1 (L : Fin n → E →L[ℝ] F) {f : Fin n → F → ℝ} (h : ∀ i, Nice (f i)) (x v i) (z : ∀ j, j ≠ i → L j v = 0) :
    fderiv ℝ (fun x => ∏ i, f i (L i x)) x v = ∏ j, (if j = i then fderiv ℝ (f j) (L j x) (L j v) else f j (L j x)) := by
  rw [fd_prod L h, Fintype.sum_eq_single i]; /-> ⊢ ∀ (x_1 : Fin n), x_1 ≠ i → (∏ j, if j = x_1 then (fderiv ℝ (f j) ((L j) x)) ((L j) v) else f j ((L j) x)) = 0 -/ exact fun j k => prod_eq_zero (mem_univ j) (by simp [z j k])
lemma nice_prod (L : Fin n → E →L[ℝ] F) (I : ∀ f : Fin n → F → ℝ, (∀ i, Integrable (f i)) → Integrable fun x => ∏ i, f i (L i x))
    {f : Fin n → F → ℝ} (h : ∀ i, Nice (f i)) : Nice fun x => ∏ i, f i (L i x) := by
  have B (f : Fin n → F → ℝ) (h : ∀ i, BI (f i)) : BI fun x => ∏ i, f i (L i x) := ⟨.prod fun i _ => (h i).1.comp (L i).continuous, I f fun i => (h i).2⟩
  refine ⟨contDiff_prod fun i _ => (h i).s.comp (L i).contDiff, B f fun i => (h i).b, fun v => ?_⟩
  --> v : E  ⊢ BI fun x => (fderiv ℝ (fun x => ∏ i, f i ((L i) x)) x) v
  simp only [fd_prod L h]
  --> ⊢ BI fun x => ∑ i, ∏ j, if j = i then (fderiv ℝ (f j) ((L j) x)) ((L j) v) else f j ((L j) x)
  refine .sum fun i _ => B (fun j y => if j = i then fderiv ℝ (f j) y (L j v) else f j y) fun j => ?_
  --> i : Fin n;  x✝ : i ∈ univ;  j : Fin n
  --> ⊢ BI fun y => if j = i then (fderiv ℝ (f j) y) ((L j) v) else f j y
  split_ifs; /-> h✝ : j = i  ⊢ BI fun y => (fderiv ℝ (f j) y) ((L j) v) -/ exacts [(h j).p _, (h j).b]
end
lemma HI.mp {E F : Type} [MeasurableSpace E] [MeasurableSpace F] {μ : Measure E} {ν : Measure F} {f : F → ℝ} (h : HI ν f a) {e : E → F} (m : MeasurePreserving e μ ν) :
    HI μ (fun x => f (e x)) a := ⟨m.integrable_comp_of_integrable h.1, by
  --> ⊢ ∫ (x : E), (fun x => f (e x)) x ∂μ = a
  rw [← h.2, ← m.map_eq, integral_map m.measurable.aemeasurable (m.map_eq.symm ▸ h.1.1)]⟩
lemma HI.pi {E : Type} [MeasureSpace E] [SigmaFinite (volume : Measure E)] {n} {f : Fin n → E → ℝ} {a : Fin n → ℝ} (h : ∀ i, HI volume (f i) (a i)) :
    HI volume (fun x : Fin n → E => ∏ i, f i (x i)) (∏ i, a i) :=
  ⟨Integrable.fintype_prod fun i => (h i).1, by rw [integral_fintype_prod_volume_eq_prod]; /-> ⊢ ∏ i, ∫ (x : E), f i x = ∏ i, a i -/ simp [(h _).2]⟩
lemma HI.sp {f : Fin 3 → ℝ → ℝ} {a : Fin 3 → ℝ} (h : ∀ i, HI volume (f i) (a i)) : HI volume (fun x : Space => ∏ i, f i (x i)) (∏ i, a i) :=
  (HI.pi h).mp (PiLp.volume_preserving_ofLp _)
lemma HI.sp2 {f : Fin 3 → ℝ × ℝ → ℝ} {a : Fin 3 → ℝ} (h : ∀ i, HI volume (f i) (a i)) : HI volume (fun x : Space × Space => ∏ i, f i (x.1 i, x.2 i)) (∏ i, a i) := …  -- left out, as it's much like another proof
lemma nice_sp {f : Fin 3 → ℝ → ℝ} (h : ∀ i, PG (f i)) : Nice fun x : Space => ∏ i, f i (x i) :=
  nice_prod (E := Space) (fun i => EuclideanSpace.proj i) (fun _ h => (HI.sp fun i => (h i).hi).1) fun i => (h i).nice
lemma fd_sp {f : Fin 3 → ℝ → ℝ} (h : ∀ i, PG (f i)) (x k) :
    fderiv ℝ (fun x : Space => ∏ i, f i (x i)) x (ek k) = ∏ i, (if i = k then deriv (f i) else f i) (x i) := by
  refine (fd_prod1 (E := Space) (fun i => EuclideanSpace.proj i) (fun i => (h i).nice) x _ k (by simp [ek])).trans (prod_congr rfl fun i _ => ?_)
  --> i : Fin 3;  x✝ : i ∈ univ
  --> ⊢ (if i = k then (fderiv ℝ (f i) ((EuclideanSpace.proj i) x)) ((EuclideanSpace.proj i) (ek k)) else f i ((EuclideanSpace.proj i) x)) = …
  split_ifs with e <;> simp [ek, e]
def g3 (a : ℝ) (c : Fin 3 → ℝ) (y : Space) : ℝ := ∏ i, ga a (c i) (y i)
lemma g3_eq (a) (c y : Space) : g3 a c y = exp (-a * ‖y - c‖ ^ 2) := by simp [g3, ga, nsq, mul_sum, ← exp_sum]
lemma g3_pos (a c y) : 0 < g3 a c y := prod_pos fun _ _ => ga_pos ..
lemma g3_bc (h : 0 ≤ a) (c) : BC (g3 a c) := .prod fun i _ => (ga_bc h _).comp (by fun_prop)
lemma g3_pk {ι : Type} [Fintype ι] (h : 0 < a) (x : ι → Fin 3 → ℝ) : PK fun i j => ∏ k, ga a (x i k) (x j k) := by
  have s (u v) : ga a u v = ga a v u := by unfold ga; congr 1; /-> ⊢ -a * (v - u) ^ 2 = -a * (u - v) ^ 2 -/ ring
  have (k : Fin 3) : PK fun i j => ga a (x i k) (x j k) := fun q => by
    --> k : Fin 3;  q : ι → ℝ  ⊢ 0 ≤ Qf (fun i j => ga a (x i k) (x j k)) q
    have h2 : 0 < 2 * a := by positivity
    have := (HI.sum univ fun i _ => HI.sum univ fun j _ => (tm_ga 0 h2 h2.le (x j k) (x i k)).c (q i * q j)).of
      (g := fun t => (∑ i, q i * ga (2 * a) (x i k) t) ^ 2) (b := √(π / (2 * a + 2 * a)) * Qf (fun i j => ga a (x i k) (x j k)) q)
      (fun t => by rw [sq, sum_mul_sum]; sc; rw [tm]; /-> t : ℝ;  x✝¹ : ι;  a✝¹ : x✝¹ ∈ univ;  x✝ : ι;  a✝ : x✝ ∈ univ  ⊢ q x✝¹ * ga (2 * a) (x x✝¹ k) t * (q x✝ * ga (2 * a) (x x✝ k) t) = q x✝¹ * q x✝ * (t ^ 0 * ga (2 * a) (x x✝ k) t * ga (2 * a) (x x✝¹ k) t) -/ ring)
      (by simp only [Qf, mul_sum, mom, show 2 * a * (2 * a) / (2 * a + 2 * a) = a by field_simp; ring]; sc; /-> x✝¹ : ι;  a✝¹ : x✝¹ ∈ univ;  x✝ : ι;  a✝ : x✝ ∈ univ  ⊢ √(π / (2 * a + 2 * a)) * (q x✝¹ * ga a (x x✝¹ k) (x x✝ k) * q x✝) = q x✝¹ * q x✝ * (√(π / (2 * a + 2 * a)) * (ga a (x x✝¹ k) (x x✝ k) * 1)) -/ ring)
    --> this : HI volume (fun t => (∑ i, q i * ga (2 * a) (x i k) t) ^ 2) (√(π / (2 * a + 2 * a)) * Qf (fun i j => ga a (x i k) (x j k)) q)
    exact nonneg_of_mul_nonneg_right (this.2 ▸ integral_nonneg fun _ => sq_nonneg _) (by positivity)
  simp only [Fin.prod_univ_three]
  --> ⊢ PK fun i j => ga a (x i 0) (x j 0) * ga a (x i 1) (x j 1) * ga a (x i 2) (x j 2)
  exact ((this 0).mul (this 1) fun _ _ => s _ _).mul (this 2) fun _ _ => s _ _

lemma poin1 (h : 0 < a) (c : ℝ) {f d : ℝ → ℝ} (hf : BC f) (hd : BC d) (D : ∀ x, HasDerivAt f (d x) x) :
    2 * a * ∫ x, (f x - f c) ^ 2 * ga a c x ≤ ∫ x, d x ^ 2 * ga a c x := by
  obtain ⟨C, hC⟩ := hd.2
  --> C : ℝ;  hC : ∀ (x : ℝ), |d x| ≤ C
  let q := dslope f c
  have e (x) : f x - f c = (x - c) * q x := (sub_smul_dslope f c x).symm
  have qc : q c = d c := by simp [q, (D c).deriv]
  have Q : BC q := by
    refine ⟨continuousOn_univ.1 ((continuousOn_dslope univ_mem).2 ⟨hf.1.continuousOn, (D c).differentiableAt⟩), C, fun x => ?_⟩
    --> x : ℝ  ⊢ |q x| ≤ C
    by_cases k : x = c
    --> k : x = c
    · rw [k, qc]; /-> ⊢ |d c| ≤ C -/ apply hC
    --> k : ¬x = c
    have := convex_univ.norm_image_sub_le_of_norm_hasDerivWithin_le (fun x _ => (D x).hasDerivWithinAt) (fun x _ => hC x) (Set.mem_univ c) (Set.mem_univ x)
    --> this : ‖f x - f c‖ ≤ C * ‖x - c‖
    rw [e, norm_mul, mul_comm] at this
    --> this : ‖q x‖ * ‖x - c‖ ≤ C * ‖x - c‖
    exact le_of_mul_le_mul_right this (by simpa [sub_eq_zero])
  have H (x) : HasDerivAt (fun x => (f x - f c) * q x) (2 * q x * d x - q x ^ 2) x := by
    by_cases k : x = c
    --> k : x = c
    · rw [k, hasDerivAt_iff_tendsto_slope, ← qc, show 2 * q c * q c - q c ^ 2 = q c ^ 2 by ring]
      --> ⊢ Tendsto (slope (fun x => (f x - f c) * q x) c) (𝓝[≠] c) (𝓝 (q c ^ 2))
      refine tendsto_nhdsWithin_congr (fun y hy => ?_) ((Q.sq.1.tendsto c).mono_left nhdsWithin_le_nhds)
      --> y : ℝ;  hy : y ∈ {c}ᶜ  ⊢ q y ^ 2 = slope (fun x => (f x - f c) * q x) c y
      have := sub_ne_zero.2 hy
      --> this : y - c ≠ 0
      rw [slope_def_field, e]; field_simp; /-> ⊢ q y ^ 2 * (y - c) = q y ^ 2 * (y - c) - f c * (1 - 1) * q c -/ ring
    --> k : ¬x = c
    have := sub_ne_zero.2 k
    --> this : x - c ≠ 0
    refine (((((D x).sub_const (f c)).pow 2).div ((hasDerivAt_id x).sub_const c) this).congr_deriv ?_).congr_of_eventuallyEq (.of_forall fun y => ?_)
    --> ⊢ (↑2 * (f x - f c) ^ (2 - 1) * d x * (id x - c) - ((fun x => f x - f c) ^ 2) x * 1) / (id x - c) ^ 2 = 2 * q x * d x - q x ^ 2
    · simp [e]; /-> ⊢ (2 * ((x - c) * q x) * d x * (x - c) - ((x - c) * q x) ^ 2) / (x - c) ^ 2 = 2 * q x * d x - q x ^ 2 -/ field_simp
    --> y : ℝ  ⊢ (fun x => (f x - f c) * q x) y = ((fun x => f x - f c) ^ 2 / fun x => id x - c) y
    · simp [e]; /-> ⊢ (y - c) * q y * q y = ((y - c) * q y) ^ 2 / (y - c) -/ grind
  have G := (ga_hi h c).1
  --> G : Integrable (ga a c) volume
  have F := hf.sub (.const (f c))
  --> F : BC fun x => f x - f c
  have i := ((hd.sq.imul G).hi.sub ((F.sq.imul G).hi.c (2 * a))).sub ((hd.sub Q).sq.imul G).hi
  --> i : HI volume (fun x => d x ^ 2 * ga a c x - 2 * a * ((f x - f c) ^ 2 * ga a c x) - (d x - q x) ^ 2 * ga a c x) (((∫ (x : ℝ), d x ^ 2 * ga a c x) - 2 * a * ∫ (x : ℝ), (f x - f c) ^ 2 * ga a c x) - ∫ (x : ℝ), (d x - q x) ^ 2 * ga a c x)
  have := integral_eq_zero_of_hasDerivAt_of_integrable (fun x => ((H x).mul (ga_d a c x)).congr_deriv (by simp only [e]; ring)) i.1 ((F.mul Q).imul G)
  --> this : ∫ (x : ℝ), d x ^ 2 * ga a c x - 2 * a * ((f x - f c) ^ 2 * ga a c x) - (d x - q x) ^ 2 * ga a c x = 0
  rw [i.2] at this
  --> this : ((∫ (x : ℝ), d x ^ 2 * ga a c x) - 2 * a * ∫ (x : ℝ), (f x - f c) ^ 2 * ga a c x) - ∫ (x : ℝ), (d x - q x) ^ 2 * ga a c x = 0
  linarith [show 0 ≤ ∫ x, (d x - q x) ^ 2 * ga a c x by unfold ga; /-> ⊢ 0 ≤ ∫ (x : ℝ), (d x - q x) ^ 2 * rexp (-a * (x - c) ^ 2) -/ positivity]
section
variable {E F : Type} [MetricSpace E] [MeasurableSpace E] [BorelSpace E] [SecondCountableTopology E] [MetricSpace F] [MeasurableSpace F] [BorelSpace F] [SecondCountableTopology F]
  (μ : Measure E) (ν : Measure F) [IsProbabilityMeasure μ] [IsProbabilityMeasure ν]
lemma BC.var {f : E → ℝ} (h : BC f) (m : ℝ) : ∫ x, (f x - m) ^ 2 ∂μ = (∫ x, f x ^ 2 ∂μ) - (∫ x, f x ∂μ) ^ 2 + ((∫ x, f x ∂μ) - m) ^ 2 :=
  (((h.sq.int.hi.sub (h.int.hi.c (2 * m))).add (integrable_const (m ^ 2)).hi).of (fun x => by ring) (by simp; ring)).2
lemma BC.marg {f : E × F → ℝ} (h : BC f) : BC fun x => ∫ y, f (x, y) ∂ν := by
  obtain ⟨c, C, k⟩ := h
  exact ⟨continuous_of_dominated (fun _ => Continuous.aestronglyMeasurable (by fun_prop)) (fun _ => .of_forall fun _ => k _) (integrable_const C) (.of_forall fun _ => by fun_prop),
    C, fun x => by simpa using norm_integral_le_of_norm_le_const (μ := ν) (f := fun y => f (x, y)) (.of_forall fun y => k _)⟩
def vr (f : E → ℝ) : ℝ := (∫ x, f x ^ 2 ∂μ) - (∫ x, f x ∂μ) ^ 2
lemma tens {f u v : E × F → ℝ} (h : BC f) (hu : BC u) (hv : BC v) (a : ∀ y, vr μ (fun x => f (x, y)) ≤ ∫ x, u (x, y) ∂μ)
    (b : ∀ x, vr ν (fun y => f (x, y)) ≤ ∫ y, v (x, y) ∂ν) : vr (μ.prod ν) f ≤ ∫ p, u p + v p ∂μ.prod ν := …  -- left out, as it's proved elsewhere
end
def gm (a c : ℝ) : Measure ℝ := volume.withDensity fun x => .ofReal (ga a c x / √(π / a))
lemma poincare (h : 0 < a) (c) {f : Space → ℝ} (n : Nice f) :
    2 * a * ((∫ x, g3 a c x * f x ^ 2) - (∫ x, g3 a c x * f x) ^ 2 / √(π / a) ^ 3) ≤ ∫ x, g3 a c x * ∑ k, fderiv ℝ f x (ek k) ^ 2 := by
  have M : 0 < √(π / a) := by positivity
  have nn (c x) : 0 ≤ ga a c x / √(π / a) := (div_pos (ga_pos ..) M).le
  have ms (c) : Measurable (ga a c) := (ga_bc h.le c).1.measurable
  have P (c) : IsProbabilityMeasure (gm a c) := ⟨by
    --> c : ℝ  ⊢ (gm a c) Set.univ = 1
    simp only [gm, withDensity_apply _ .univ, Measure.restrict_univ]
    --> ⊢ ∫⁻ (x : ℝ), ENNReal.ofReal (ga a c x / √(π / a)) = 1
    rw [← ofReal_integral_eq_lintegral_ofReal ((ga_hi h c).1.div_const _) (.of_forall (nn c)), integral_div, (ga_hi h c).2, div_self M.ne']; /-> ⊢ ENNReal.ofReal 1 = 1 -/ simp⟩
  have I (c) (g : ℝ → ℝ) : ∫ x, g x ∂gm a c = (∫ x, g x * ga a c x) / √(π / a) := by
    rw [gm, integral_withDensity_eq_integral_toReal_smul (by fun_prop) (by simp), ← integral_div]
    --> ⊢ ∫ (x : ℝ), (ENNReal.ofReal (ga a c x / √(π / a))).toReal • g x ∂volume = ∫ (a_1 : ℝ), g a_1 * ga a c a_1 / √(π / a)
    congr 1; ext x; rw [ENNReal.toReal_ofReal (nn ..), smul_eq_mul]; /-> x : ℝ  ⊢ ga a c x / √(π / a) * g x = g x * ga a c x / √(π / a) -/ ring
  let e : ℝ × ℝ × ℝ → Space := fun p => !₂[p.1, p.2.1, p.2.2]
  have ce : Continuous e := by fun_prop
  have me : MeasurePreserving (fun x : Space => (x 0, x 1, x 2)) := by
    exact ((MeasurePreserving.id volume).prod (volume_preserving_finTwoArrow ℝ)).comp ((volume_preserving_piFinSuccAbove (fun _ : Fin 3 => ℝ) 0).comp (PiLp.volume_preserving_ofLp _))
  have J (g : Space → ℝ) (cg : Continuous g) : ∫ p, g (e p) ∂(gm a (c 0)).prod ((gm a (c 1)).prod (gm a (c 2))) = (∫ x, g3 a c x * g x) / √(π / a) ^ 3 := by
    unfold gm
    --> ⊢ ∫ (p : ℝ × ℝ × ℝ), g (e p) ∂(volume.withDensity fun x => ENNReal.ofReal (ga a (c 0) x / √(π / a))).prod ((volume.withDensity fun x => ENNReal.ofReal (ga a (c 1) x / √(π / a))).prod (volume.withDensity fun x => ENNReal.ofReal (ga a (c 2) x / √(π / a)))) = …
    rw [prod_withDensity (by fun_prop) (by fun_prop), prod_withDensity (by fun_prop) (by fun_prop),
      integral_withDensity_eq_integral_toReal_smul (by fun_prop) (.of_forall fun _ => by finiteness), ← integral_div]
    --> ⊢ ∫ (x : ℝ × ℝ × ℝ), (ENNReal.ofReal (ga a (c 0) x.1 / √(π / a)) * (ENNReal.ofReal (ga a (c 1) x.2.1 / √(π / a)) * ENNReal.ofReal (ga a (c 2) x.2.2 / √(π / a)))).toReal • g (e x) ∂volume.prod (volume.prod volume) = ∫ (a_1 : Space), g3 a c a_1 * g a_1 / √(π / a) ^ 3
    simp only [← Measure.volume_eq_prod, ENNReal.toReal_mul, ENNReal.toReal_ofReal (nn ..)]
    --> ⊢ ∫ (x : ℝ × ℝ × ℝ), (ga a (c 0) x.1 / √(π / a) * (ga a (c 1) x.2.1 / √(π / a) * (ga a (c 2) x.2.2 / √(π / a)))) • g (e x) ∂volume = …
    rw [← me.map_eq, integral_map me.measurable.aemeasurable (Continuous.aestronglyMeasurable (by unfold ga; /-> ⊢ Continuous fun x => (rexp (-a * (x.1 - c 0) ^ 2) / √(π / a) * (rexp (-a * (x.2.1 - c 1) ^ 2) / √(π / a) * (rexp (-a * (x.2.2 - c 2) ^ 2) / √(π / a)))) • g (e x) -/ fun_prop))]
    --> ⊢ ∫ (x : Space), (ga a (c 0) (x.ofLp 0, x.ofLp 1, x.ofLp 2).1 / √(π / a) * (ga a (c 1) (x.ofLp 0, x.ofLp 1, x.ofLp 2).2.1 / √(π / a) * (ga a (c 2) (x.ofLp 0, x.ofLp 1, x.ofLp 2).2.2 / √(π / a)))) • g (e (x.ofLp 0, x.ofLp 1, x.ofLp 2)) ∂volume = …
    congr 1; ext x
    --> x : Space  ⊢ … = g3 a c x * g x / √(π / a) ^ 3
    rw [show e (x 0, x 1, x 2) = x by ext i; fin_cases i <;> rfl]; simp only [g3, Fin.prod_univ_three, smul_eq_mul]; /-> ⊢ ga a (c 0) (x.ofLp 0) / √(π / a) * (ga a (c 1) (x.ofLp 1) / √(π / a) * (ga a (c 2) (x.ofLp 2) / √(π / a))) * g x = ga a (c 0) (x.ofLp 0) * ga a (c 1) (x.ofLp 1) * ga a (c 2) (x.ofLp 2) * g x / √(π / a) ^ 3 -/ ring
  let d (k x) := (2 * a)⁻¹ * fderiv ℝ f x (ek k) ^ 2
  have D (k) : BC (d k) := ((n.p _).sq.c _).1
  have O (c k) (l : ℝ → Space) (hl : ∀ t, l t = l 0 + t • ek k) : vr (gm a c) (fun t => f (l t)) ≤ ∫ t, d k (l t) ∂gm a c := by
    have cl : Continuous l := by rw [funext hl]; /-> ⊢ Continuous fun x => l 0 + x • ek k -/ fun_prop
    have p := poin1 h c (n.b.1.comp cl) ((n.p (ek k)).1.comp cl) fun t => by simpa only [← hl] using line n.d (l 0) (ek k) t
    --> p : 2 * a * ∫ (x : ℝ), (f (l x) - f (l c)) ^ 2 * ga a c x ≤ ∫ (x : ℝ), (fderiv ℝ f (l x)) (ek k) ^ 2 * ga a c x
    refine le_trans (b := ∫ t, (f (l t) - f (l c)) ^ 2 ∂gm a c) (by rw [(n.b.1.comp cl).var (gm a c), vr]; simp [sq_nonneg]) ?_
    --> ⊢ ∫ (t : ℝ), (f (l t) - f (l c)) ^ 2 ∂gm a c ≤ ∫ (t : ℝ), d k (l t) ∂gm a c
    rw [I, I]; simp only [d, mul_assoc, integral_const_mul]; gcongr ?_ / _; /-> ⊢ ∫ (x : ℝ), (f (l x) - f (l c)) ^ 2 * ga a c x ≤ (2 * a)⁻¹ * ∫ (a_1 : ℝ), (fderiv ℝ f (l a_1)) (ek k) ^ 2 * ga a c a_1 -/ rwa [le_inv_mul_iff₀ (by positivity)]
  have T := tens (gm a (c 0)) ((gm a (c 1)).prod (gm a (c 2))) (n.b.1.comp ce) ((D 0).comp ce) (((D 1).add (D 2)).comp ce)
    (fun y => O _ 0 (fun t => e (t, y)) fun t => by ext i; fin_cases i <;> simp [e, ek]) fun x =>
      have cx : Continuous fun y => e (x, y) := by fun_prop
      tens _ _ (n.b.1.comp cx) ((D 1).comp cx) ((D 2).comp cx)
        (fun y => O _ 1 (fun t => e (x, t, y)) fun t => by ext i; /-> x : ℝ;  cx : Continuous fun y => e (x, y);  y t : ℝ;  i : Fin 3  ⊢ (e (x, t, y)).ofLp i = (e (x, 0, y) + t • ek 1).ofLp i -/ fin_cases i <;> simp [e, ek])
        (fun y => O _ 2 (fun t => e (x, y, t)) fun t => by ext i; /-> x : ℝ;  cx : Continuous fun y => e (x, y);  y t : ℝ;  i : Fin 3  ⊢ (e (x, y, t)).ofLp i = (e (x, y, 0) + t • ek 2).ofLp i -/ fin_cases i <;> simp [e, ek])
  --> T : (vr ((gm a (c 0)).prod ((gm a (c 1)).prod (gm a (c 2)))) fun x => f (e x)) ≤ ∫ (p : ℝ × ℝ × ℝ), d 0 (e p) + (d 1 (e p) + d 2 (e p)) ∂(gm a (c 0)).prod ((gm a (c 1)).prod (gm a (c 2)))
  rw [vr, J f n.b.1.1, J _ n.b.sq.1.1, J _ ((D 0).add ((D 1).add (D 2))).1,
    show (fun x => g3 a c x * (d 0 x + (d 1 x + d 2 x))) = fun x => (2 * a)⁻¹ * (g3 a c x * ∑ k, fderiv ℝ f x (ek k) ^ 2) by
      ext x; simp only [d, Fin.sum_univ_three]; ring, integral_const_mul, le_div_iff₀ (by positivity), le_inv_mul_iff₀ (by positivity)] at T
  --> T : 2 * a * (((∫ (x : Space), g3 a c x * f x ^ 2) / √(π / a) ^ 3 - ((∫ (x : Space), g3 a c x * f x) / √(π / a) ^ 3) ^ 2) * √(π / a) ^ 3) ≤ ∫ (a_1 : Space), g3 a c a_1 * ∑ k, (fderiv ℝ f a_1) (ek k) ^ 2
  refine le_trans (le_of_eq ?_) T; /-> ⊢ … = 2 * a * (((∫ (x : Space), g3 a c x * f x ^ 2) / √(π / a) ^ 3 - ((∫ (x : Space), g3 a c x * f x) / √(π / a) ^ 3) ^ 2) * √(π / a) ^ 3) -/ field_simp
end
end
section
open MeasureTheory Finset Filter Topology Real
noncomputable section
set_option maxHeartbeats 800000
abbrev Cf (N : ℕ) := Fin N → Space
variable {N n : ℕ}
instance haarCf : (volume : Measure (Cf N)).IsAddHaarMeasure := Measure.pi.isAddHaarMeasure _
def vv (i : Fin N) (k : Fin 3) : Cf N := Pi.single i (ek k)
lemma co1 (i : Fin N) (R : Space) : Coord (fun x : Cf N => x i - R) (vv i) := ⟨by fun_prop, fun x k t => by simp [vv]; /-> ⊢ x i + t • ek k - R = x i - R + t • ek k -/ abel⟩
lemma co2 {i j : Fin N} (h : i ≠ j) : Coord (fun x : Cf N => x i - x j) (vv i) := ⟨by fun_prop, fun x k t => by simp [vv, h]; /-> ⊢ x i + t • ek k - x j = x i - x j + t • ek k -/ abel⟩
def ps (w : Fin N → Fin N → ℝ) : ℝ := ∑ i, ∑ j, if i = j then 0 else 1 / 2 * w i j
lemma ps_le {u w : Fin N → Fin N → ℝ} (h : ∀ i j, i ≠ j → u i j ≤ w i j) : ps u ≤ ps w := by
  unfold ps; gcongr with i _ j; split_ifs with e; rfl; /-> i : Fin N;  a✝¹ : i ∈ univ;  j : Fin N;  a✝ : j ∈ univ;  e : ¬i = j  ⊢ 1 / 2 * u i j ≤ 1 / 2 * w i j -/ grw [h i j e]
lemma ps_add (u w : Fin N → Fin N → ℝ) : ps (fun i j => u i j + w i j) = ps u + ps w := by
  simp only [ps, ← sum_add_distrib]; sc; /-> x✝¹ : Fin N;  a✝¹ : x✝¹ ∈ univ;  x✝ : Fin N;  a✝ : x✝ ∈ univ  ⊢ (if x✝¹ = x✝ then 0 else 1 / 2 * (u x✝¹ x✝ + w x✝¹ x✝)) = (if x✝¹ = x✝ then 0 else 1 / 2 * u x✝¹ x✝) + if x✝¹ = x✝ then 0 else 1 / 2 * w x✝¹ x✝ -/ split_ifs <;> ring
lemma ps_mul (u : Fin N → Fin N → ℝ) (c) : ps (fun i j => u i j * c) = ps u * c := by
  simp only [ps, sum_mul]; sc; /-> x✝¹ : Fin N;  a✝¹ : x✝¹ ∈ univ;  x✝ : Fin N;  a✝ : x✝ ∈ univ  ⊢ (if x✝¹ = x✝ then 0 else 1 / 2 * (u x✝¹ x✝ * c)) = (if x✝¹ = x✝ then 0 else 1 / 2 * u x✝¹ x✝) * c -/ split_ifs <;> ring
lemma ps_eq (w : Fin N → Fin N → ℝ) : ps w = (∑ i, ∑ j, w i j - ∑ i, w i i) / 2 := by
  simp [ps, sum_ite, filter_ne, ← mul_sum]; /-> ⊢ 2⁻¹ * (∑ x, ∑ i, w x i - ∑ x, w x x) = (∑ i, ∑ j, w i j - ∑ x, w x x) / 2 -/ ring
lemma ps_const (c : ℝ) : ps (fun _ _ : Fin N => c) = N * (N - 1) / 2 * c := by simp [ps_eq]; /-> ⊢ (↑N * (↑N * c) - ↑N * c) / 2 = ↑N * (↑N - 1) / 2 * c -/ ring
lemma ps_perm (w : Fin N → Fin N → ℝ) (σ : Equiv.Perm (Fin N)) : ps (fun i j => w (σ i) (σ j)) = ps w :=
  Fintype.sum_equiv σ _ _ fun i => Fintype.sum_equiv σ _ _ fun j => by simp
lemma HI.ps {E : Type} [MeasurableSpace E] {μ : Measure E} {f : Fin N → Fin N → E → ℝ} {a : Fin N → Fin N → ℝ} (h : ∀ i j, i ≠ j → HI μ (f i j) (a i j)) :
    HI μ (fun x => ps fun i j => f i j x) (ps a) := .sum _ fun i _ => .sum _ fun j _ => by
  --> ⊢ HI μ (fun x => if i = j then 0 else 1 / 2 * (fun i j => f i j x) i j) (if i = j then 0 else 1 / 2 * a i j)
  split_ifs with e; /-> e : i = j  ⊢ HI μ (fun x => 0) 0 -/ exacts [⟨integrable_zero .., by simp⟩, (h i j e).c _]
def e1 (θ : ℝ) (V : Space → ℝ) (i : Fin N) (f : Cf N → ℝ) : ℝ := θ / 2 * kin (vv i) f + ∫ x, V (x i) * f x ^ 2
def e2 (W : Space × Space → ℝ) (i j : Fin N) (f : Cf N → ℝ) : ℝ := ∫ x, W (x i, x j) * f x ^ 2
def EB (θ : ℝ) (V : Space → ℝ) (W : Space × Space → ℝ) (f : Cf N → ℝ) : ℝ := ∑ i, e1 θ V i f + ps fun i j => e2 W i j f
def PB (V : Space → ℝ) (W : Space × Space → ℝ) (x : Cf N) : ℝ := ∑ i, V (x i) + ps fun i j => W (x i, x j)
variable {θ : ℝ} {V : Space → ℝ} {W : Space × Space → ℝ} {f : Cf N → ℝ}
lemma pb_hi (θ) (hV : BC V) (hW : BC W) (h : Nice f) : HI volume (fun x => PB V W x * f x ^ 2) (EB θ V W f - θ / 2 * ∑ i, kin (vv i) f) :=
  ((HI.sum univ fun i _ => ((hV.comp (continuous_apply i)).bi h.b.sq).2.hi).add (HI.ps fun i j _ => ((hW.comp ((continuous_apply i).prodMk (continuous_apply j))).bi h.b.sq).2.hi)).of
    (fun x => by simp only [PB, ps_mul, add_mul, sum_mul]) (by simp only [EB, e1, e2, sum_add_distrib, mul_sum]; /-> ⊢ ((∑ x, θ / 2 * kin (vv x) f + ∑ x, ∫ (x_1 : Cf N), V (x_1 x) * f x_1 ^ 2) + ps fun i j => ∫ (x : Cf N), W (x i, x j) * f x ^ 2) - ∑ i, θ / 2 * kin (vv i) f = (∑ i, ∫ (x : Cf N), V (x i) * f x ^ 2) + ps fun i j => ∫ (x : Cf N), W (x i, x j) * f x ^ 2 -/ ring)
def Gen (R : Fin 3 → Space) (x : Cf N) : Prop := (∀ i n, 0 < ‖x i - R n‖) ∧ ∀ i j, i ≠ j → 0 < ‖x i - x j‖
lemma gen_ae (R) : ∀ᵐ x : Cf N, Gen R x := by
  simp only [Gen, eventually_and, ae_all_iff]; /-> ⊢ (∀ (i : Fin N) (i_1 : Fin 3), ∀ᵐ (a : Cf N), 0 < ‖a i - R i_1‖) ∧ ∀ (i i_1 : Fin N), i ≠ i_1 → ∀ᵐ (a : Cf N), 0 < ‖a i - a i_1‖ -/ exact ⟨fun i n => (co1 i _).ae, fun i j h => (co2 h).ae⟩
def Nuc (l : List (ℝ × Space)) (Z : Fin 3 → ℝ) (R : Fin 3 → Space) : Prop := ∀ y, (l.map fun n => n.1 / ‖y - n.2‖).sum = ∑ n, Z n / ‖y - R n‖
variable {l : List (ℝ × Space)} {Z : Fin 3 → ℝ} {R : Fin 3 → Space} {up : ℕ}
lemma en_hi (H : Nuc l Z R) (h : Nice f) (up) : HI volume (fun x => (ps (fun i j => 1 / ‖x i - x j‖) - ∑ i, ∑ n, Z n / ‖x i - R n‖ + nuclearRepulsion l) * f x ^ 2)
    ((molecule N up l).energy f - 1 / 2 * ∑ i, kin (vv i) f) := by
  have := ((HI.ps fun i j e => (coul_int h (co2 e)).hi).sub (HI.sum univ fun i _ => HI.sum univ fun n _ => (coul_int h (co1 i (R n))).hi.c (Z n))).add (h.b.sq.2.hi.c (nuclearRepulsion l))
  --> this : HI volume (fun x => (ps fun i j => 1 / ‖x i - x j‖ * f x ^ 2) - ∑ i, ∑ i_1, Z i_1 * (1 / ‖x i - R i_1‖ * f x ^ 2) + nuclearRepulsion l * f x ^ 2) (((ps fun i j => ∫ (x : Cf N), 1 / ‖x i - x j‖ * f x ^ 2) - ∑ i, ∑ i_1, Z i_1 * ∫ (x : Cf N), 1 / ‖x i - R i_1‖ * f x ^ 2) + nuclearRepulsion l * ∫ (x : Cf N), f x ^ 2)
  simp only [ps_mul, ← mul_assoc, mul_one_div, ← sum_mul, ← sub_mul, ← add_mul] at this
  --> this : HI volume (fun x => ((ps fun i j => 1 / ‖x i - x j‖) - ∑ i, ∑ i_1, Z i_1 / ‖x i - R i_1‖ + nuclearRepulsion l) * f x ^ 2) …
  refine this.of (fun _ => rfl) ?_
  --> ⊢ (molecule N up l).energy f - 1 / 2 * ∑ i, kin (vv i) f = ((ps fun i j => ∫ (x : Cf N), 1 / ‖x i - x j‖ * f x ^ 2) - ∑ i, ∑ i_1, Z i_1 * ∫ (x : Cf N), 1 / ‖x i - R i_1‖ * f x ^ 2) + nuclearRepulsion l * ∫ (x : Cf N), f x ^ 2
  rw [sub_eq_iff_eq_add]
  --> ⊢ (molecule N up l).energy f = (… + …) + 1 / 2 * ∑ i, kin (vv i) f
  refine (this.add ((HI.sum univ fun i _ => h.k (vv i)).c _)).eq fun x => ?_
  --> x : Cf N
  --> ⊢ kinetic (molecule N up l).mass f x + (molecule N up l).potential x * f x ^ 2 = ((ps fun i j => 1 / ‖x i - x j‖) - ∑ i, ∑ i_1, Z i_1 / ‖x i - R i_1‖ + nuclearRepulsion l) * f x ^ 2 + 1 / 2 * ∑ i, ∑ k, (fderiv ℝ f x) (vv i k) ^ 2
  have e : ps (fun i j => 1 / ‖x i - x j‖) = ∑ i, ∑ j ∈ Iio i, 1 / ‖x i - x j‖ := by
    have a (i) : ∑ j, 1 / ‖x i - x j‖ = ∑ j, ((if j < i then 1 / ‖x i - x j‖ else 0) + if i < j then 1 / ‖x j - x i‖ else 0) := sum_congr rfl fun j _ => by
      --> i j : Fin N;  x✝ : j ∈ univ
      --> ⊢ 1 / ‖x i - x j‖ = (if j < i then 1 / ‖x i - x j‖ else 0) + if i < j then 1 / ‖x j - x i‖ else 0
      rcases lt_trichotomy i j with h | h | h
      --> h : i < j
      · simp [h, h.not_gt, norm_sub_rev]
      --> h : i = j
      · simp [h]
      --> h : j < i
      · simp [h, h.not_gt]
    simp only [ps_eq, a, sum_add_distrib]; rw [sum_comm (f := fun i j => if i < j then _ else _)]; /-> ⊢ (((∑ x_1, ∑ x_2, if x_2 < x_1 then 1 / ‖x x_1 - x x_2‖ else 0) + ∑ y, ∑ x_1, if x_1 < y then 1 / ‖x y - x x_1‖ else 0) - ∑ i, 1 / ‖x i - x i‖) / 2 = ∑ i, ∑ j < i, 1 / ‖x i - x j‖ -/ simp [← sum_filter, filter_gt_eq_Iio]
  simp only [e, molecule, kinetic, coulomb, H _, sum_sub_distrib, ← sum_div, vv, ek]; /-> ⊢ (∑ i, ∑ i_1, (fderiv ℝ f x) (Pi.single i (EuclideanSpace.single i_1 1)) ^ 2) / (2 * 1) + (∑ x_1, ∑ j < x_1, 1 / ‖x x_1 - x j‖ - ∑ x_1, ∑ n, Z n / ‖x x_1 - R n‖ + nuclearRepulsion l) * f x ^ 2 = (∑ x_1, ∑ j < x_1, 1 / ‖x x_1 - x j‖ - ∑ i, ∑ i_1, Z i_1 / ‖x i - R i_1‖ + nuclearRepulsion l) * f x ^ 2 + 1 / 2 * ∑ i, ∑ k, (fderiv ℝ f x) (Pi.single i (EuclideanSpace.single k 1)) ^ 2 -/ ring
lemma en_lo (H : Nuc l Z R) (h : Nice f) (h1 : ∫ x, f x ^ 2 = 1) (hV : BC V) (hW : BC W) (ε : Fin 3 → ℝ) (he : ∀ n, 0 ≤ ε n) (ht : θ ≤ 1 - 8 * ∑ n, ε n) (c : ℝ)
    (p : ∀ x : Cf N, Gen R x → PB V W x + c ≤ ps (fun i j => 1 / ‖x i - x j‖) - ∑ i, ∑ n, Z n / ‖x i - R n‖ + ∑ i, ∑ n, ε n / ‖x i - R n‖ ^ 2) :
    EB θ V W f + c + nuclearRepulsion l ≤ (molecule N up l).energy f := by
  choose a A B using fun i n => hardy h (co1 i (R n))
  --> a : Fin N → Fin 3 → ℝ
  --> A : ∀ (i : Fin N) (n : Fin 3), HI volume (fun x => 1 / ‖x i - R n‖ ^ 2 * f x ^ 2) (a i n)
  --> B : ∀ (i : Fin N) (n : Fin 3), a i n ≤ 4 * kin (vv i) f
  have := ((pb_hi θ hV hW h).add (h.b.sq.2.hi.c (c + nuclearRepulsion l))).ae ((en_hi H h up).add (HI.sum univ fun i _ => HI.sum univ fun n _ => (A i n).c (ε n)))
    ((gen_ae R).mono fun x g => by
      --> x : Cf N;  g : Gen R x
      --> ⊢ PB V W x * f x ^ 2 + (c + nuclearRepulsion l) * f x ^ 2 ≤ ((ps fun i j => 1 / ‖x i - x j‖) - ∑ i, ∑ n, Z n / ‖x i - R n‖ + nuclearRepulsion l) * f x ^ 2 + ∑ i, ∑ i_1, ε i_1 * (1 / ‖x i - R i_1‖ ^ 2 * f x ^ 2)
      simp only [← mul_assoc, mul_one_div, ← sum_mul, ← add_mul]; gcongr ?_ * _; /-> ⊢ PB V W x + (c + nuclearRepulsion l) ≤ … + nuclearRepulsion l + ∑ i, ∑ i_1, ε i_1 / ‖x i - R i_1‖ ^ 2 -/ linarith [p x g])
  --> this : EB θ V W f - θ / 2 * ∑ i, kin (vv i) f + (c + nuclearRepulsion l) * ∫ (x : Cf N), f x ^ 2 ≤ (molecule N up l).energy f - 1 / 2 * ∑ i, kin (vv i) f + ∑ i, ∑ i_1, ε i_1 * a i i_1
  have b : ∑ i, ∑ n, ε n * a i n ≤ ∑ i, ∑ n, ε n * (4 * kin (vv i) f) := by gcongr; /-> i : Fin N;  a✝¹ : i ∈ univ;  n : Fin 3;  a✝ : n ∈ univ  ⊢ 0 ≤ ε n -/ exacts [he _, B _ _]
  simp only [← sum_mul, ← mul_sum, h1] at b this
  --> b : ∑ i, ∑ n, ε n * a i n ≤ (∑ i, ε i) * (4 * ∑ i, kin (vv i) f)
  --> this : … + (c + nuclearRepulsion l) * 1 ≤ …
  nlinarith [sum_nonneg (s := univ) fun i _ => kin_pos (f := f) (vv i)]
lemma en_up (H : Nuc l Z R) (h : Nice f) (h1 : ∫ x, f x ^ 2 = 1) (hV : BC V) (hW : BC W) (ε : ℝ) (he : 0 ≤ ε) (ht : 1 + 4 * (N - 1) * ε ≤ θ)
    (p : ∀ y, (∀ n, 0 < ‖y - R n‖) → -V y ≤ ∑ n, Z n / ‖y - R n‖) (q : ∀ x y, 0 < ‖x - y‖ → 1 / ‖x - y‖ ≤ W (x, y) + ε / ‖x - y‖ ^ 2) :
    (molecule N up l).energy f ≤ EB θ V W f + nuclearRepulsion l := by
  choose! a A B using fun i j (e : i ≠ j) => hardy h (co2 e)
  --> a : Fin N → Fin N → ℝ
  --> A : ∀ (i j : Fin N), i ≠ j → HI volume (fun x => 1 / ‖x i - x j‖ ^ 2 * f x ^ 2) (a i j)
  --> B : ∀ (i j : Fin N), i ≠ j → a i j ≤ 4 * kin (vv i) f
  have := (en_hi H h up).ae (((pb_hi θ hV hW h).add (h.b.sq.2.hi.c (nuclearRepulsion l))).add (HI.ps fun i j e => (A i j e).c ε))
    ((gen_ae R).mono fun x g => by
      --> x : Cf N;  g : Gen R x
      --> ⊢ ((ps fun i j => 1 / ‖x i - x j‖) - ∑ i, ∑ n, Z n / ‖x i - R n‖ + nuclearRepulsion l) * f x ^ 2 ≤ PB V W x * f x ^ 2 + nuclearRepulsion l * f x ^ 2 + ps fun i j => ε * (1 / ‖x i - x j‖ ^ 2 * f x ^ 2)
      simp only [← mul_assoc, mul_one_div, ps_mul, ← add_mul]; gcongr ?_ * _
      --> ⊢ … + nuclearRepulsion l ≤ PB V W x + nuclearRepulsion l + ps fun i j => ε / ‖x i - x j‖ ^ 2
      have a := ps_le fun i j e => q _ _ (g.2 i j e)
      --> A : ∀ (i j : Fin N), i ≠ j → HI volume (fun x => 1 / ‖x i - x j‖ ^ 2 * f x ^ 2) (a✝ i j)
      --> B : ∀ (i j : Fin N), i ≠ j → a✝ i j ≤ 4 * kin (vv i) f
      --> a : (ps fun i j => 1 / ‖x i - x j‖) ≤ ps fun i j => W (x i, x j) + ε / ‖x i - x j‖ ^ 2
      have b := sum_le_sum (s := univ) fun i _ => p _ (g.1 i)
      --> b : ∑ i, -V (x i) ≤ ∑ i, ∑ n, Z n / ‖x i - R n‖
      rw [ps_add] at a; rw [sum_neg_distrib] at b; rw [PB]; /-> a : (ps fun i j => 1 / ‖x i - x j‖) ≤ (ps fun i j => W (x i, x j)) + ps fun i j => ε / ‖x i - x j‖ ^ 2;  b : -∑ x_1, V (x x_1) ≤ ∑ i, ∑ n, Z n / ‖x i - R n‖  ⊢ … ≤ (∑ i, V (x i) + ps fun i j => W (x i, x j)) + nuclearRepulsion l + ps fun i j => ε / ‖x i - x j‖ ^ 2 -/ linarith)
  --> this : (molecule N up l).energy f - 1 / 2 * ∑ i, kin (vv i) f ≤ (EB θ V W f - θ / 2 * ∑ i, kin (vv i) f + nuclearRepulsion l * ∫ (x : Cf N), f x ^ 2) + ps fun i j => ε * a i j
  have b := (ps_le fun i j e => mul_le_mul_of_nonneg_left (B i j e) he).trans_eq (ps_eq _)
  --> b : (ps fun i j => ε * a i j) ≤ (∑ i, ∑ j, ε * (4 * kin (vv i) f) - ∑ i, ε * (4 * kin (vv i) f)) / 2
  simp only [sum_const, card_univ, Fintype.card_fin, nsmul_eq_mul, ← mul_sum, h1] at b this
  --> b : (ps fun i j => ε * a i j) ≤ (↑N * (ε * (4 * ∑ i, kin (vv i) f)) - ε * (4 * ∑ i, kin (vv i) f)) / 2
  --> this : … ≤ … + nuclearRepulsion l * 1 + ps fun i j => ε * a i j
  nlinarith [sum_nonneg (s := univ) fun i _ => kin_pos (f := f) (vv i)]
def tw (k : ℝ) (σ : Equiv.Perm (Fin N)) (f : Cf N → ℝ) (x : Cf N) : ℝ := k * f (x ∘ σ)
lemma int_tw (k σ) (U f : Cf N → ℝ) : ∫ x, U (x ∘ (σ : Equiv.Perm (Fin N))) * tw k σ f x ^ 2 = k ^ 2 * ∫ x, U x * f x ^ 2 := by
  simp only [tw, mul_pow, mul_left_comm (U _), integral_const_mul]; congr 1; /-> ⊢ ∫ (a : Fin N → Space), U (a ∘ ⇑σ) * f (a ∘ ⇑σ) ^ 2 = ∫ (x : Cf N), U x * f x ^ 2 -/ exact int_perm volume (fun x => U x * f x ^ 2) σ
lemma n_tw (k σ) (f : Cf N → ℝ) : ∫ x, tw k σ f x ^ 2 = k ^ 2 * ∫ x, f x ^ 2 := by simpa using int_tw k σ 1 f
lemma e2_tw (k σ i j) : e2 W ((σ : Equiv.Perm (Fin N)) i) (σ j) (tw k σ f) = k ^ 2 * e2 W i j f := int_tw k σ (fun x => W (x i, x j)) f
lemma s_tw (h : ContDiff ℝ (⊤ : ℕ∞) f) (k σ) : ContDiff ℝ (⊤ : ℕ∞) (tw k σ f) := contDiff_const.mul (h.comp (contDiff_pi.2 fun _ => contDiff_apply ..))
lemma e1_tw (h : Nice f) (k σ i) : e1 θ V ((σ : Equiv.Perm (Fin N)) i) (tw k σ f) = k ^ 2 * e1 θ V i f := by
  have a (x d) : fderiv ℝ (tw k σ f) x (vv (σ i) d) = tw k σ (fun x => fderiv ℝ f x (vv i d)) x := by
    refine fd_line ((s_tw h.s k σ).differentiable (by simp)) ?_
    --> ⊢ HasDerivAt (fun t => tw k σ f (x + t • vv (σ i) d)) (tw k σ (fun x => (fderiv ℝ f x) (vv i d)) x) 0
    have e (t : ℝ) : (x + t • vv (σ i) d) ∘ σ = x ∘ σ + t • vv i d := by funext j; /-> j : Fin N  ⊢ ((x + t • vv (σ i) d) ∘ ⇑σ) j = (x ∘ ⇑σ + t • vv i d) j -/ simp [vv, Pi.single_apply]
    simpa only [tw, e, zero_smul, add_zero] using (line h.d (x ∘ σ) (vv i d) 0).const_mul k
  have b := int_tw k σ (fun x => V (x i)) f
  --> b : ∫ (x : Fin N → Space), V ((x ∘ ⇑σ) i) * tw k σ f x ^ 2 = k ^ 2 * ∫ (x : Cf N), V (x i) * f x ^ 2
  simp only [Function.comp_apply] at b
  --> b : ∫ (x : Fin N → Space), V (x (σ i)) * tw k σ f x ^ 2 = k ^ 2 * ∫ (x : Cf N), V (x i) * f x ^ 2
  simp only [e1, kin, a, n_tw, b, ← mul_sum]; /-> ⊢ θ / 2 * (k ^ 2 * ∑ i_1, ∫ (x : Cf N), (fderiv ℝ f x) (vv i i_1) ^ 2) + k ^ 2 * ∫ (x : Cf N), V (x i) * f x ^ 2 = k ^ 2 * ((θ / 2 * ∑ k, ∫ (x : Cf N), (fderiv ℝ f x) (vv i k) ^ 2) + ∫ (x : Cf N), V (x i) * f x ^ 2) -/ ring
lemma eb_tw (h : Nice f) (k σ) : EB θ V W (tw k σ f) = k ^ 2 * EB θ V W f := by
  rw [EB, ← ps_perm _ σ, ← Equiv.sum_comp σ]; simp only [e1_tw h, e2_tw, mul_comm (k ^ 2), ps_mul, ← sum_mul, EB]; /-> ⊢ (∑ i, e1 θ V i f) * k ^ 2 + (ps fun i j => e2 W i j f) * k ^ 2 = (∑ i, e1 θ V i f + ps fun i j => e2 W i j f) * k ^ 2 -/ ring
lemma ex_state (h : Nice f) (P : Pauli up f) (hV : BC V) (hW : BC W) {E : ℝ} (h0 : 0 < ∫ x, f x ^ 2) (h1 : EB θ V W f / ∫ x, f x ^ 2 < E) (l) :
    ∃ g, (molecule N up l).IsState g ∧ EB θ V W g ≤ E := by
  let b : ContDiffBump (0 : Space) := ⟨1, 2, one_pos, one_lt_two⟩
  let z (x : Cf N) := ∏ i, b (x i)
  have sz : ContDiff ℝ (⊤ : ℕ∞) z := contDiff_prod fun i _ => b.contDiff.comp (contDiff_apply ..)
  have cz : HasCompactSupport z := .intro (isCompact_univ_pi fun _ => b.hasCompactSupport) fun x hx => by
    --> x : Cf N;  hx : x ∉ Set.univ.pi fun x => tsupport ↑b  ⊢ z x = 0
    simp at hx; obtain ⟨i, hi⟩ := hx; /-> i : Fin N;  hi : x i ∉ tsupport ↑b -/ exact prod_eq_zero (mem_univ i) (image_eq_zero_of_notMem_tsupport hi)
  obtain ⟨A, B⟩ := cutoff h z sz cz (prod_eq_one fun _ _ => b.one_of_mem_closedBall (by simp [b]))
  --> A : ∀ (V : Cf N → ℝ), BC V → Tendsto (fun t => ∫ (x : Cf N), V x * (z (t • x) * f x) ^ 2) (𝓝 0) (𝓝 (∫ (x : Cf N), V x * f x ^ 2))
  --> B : ∀ (v : Cf N), Tendsto (fun t => ∫ (x : Cf N), (fderiv ℝ (fun x => z (t • x) * f x) x) v ^ 2) (𝓝 0) (𝓝 (∫ (x : Cf N), (fderiv ℝ f x) v ^ 2))
  have C := A _ (.const 1); simp only [one_mul] at C
  --> C : Tendsto (fun t => ∫ (x : Cf N), (z (t • x) * f x) ^ 2) (𝓝 0) (𝓝 (∫ (x : Cf N), f x ^ 2))
  have D : Tendsto (fun t : ℝ => EB θ V W fun x => z (t • x) * f x) (𝓝 0) (𝓝 (EB θ V W f)) := by
    refine (tendsto_finset_sum _ fun i _ => ((tendsto_finset_sum _ fun k _ => B _).const_mul _).add (A _ (hV.comp (by fun_prop)))).add (tendsto_finset_sum _ fun i _ => tendsto_finset_sum _ fun j _ => ?_)
    --> i : Fin N;  x✝¹ : i ∈ univ;  j : Fin N;  x✝ : j ∈ univ
    --> ⊢ Tendsto (fun t => if i = j then 0 else 1 / 2 * (fun i j => e2 W i j fun x => z (t • x) * f x) i j) (𝓝 0) (𝓝 (if i = j then 0 else 1 / 2 * (fun i j => e2 W i j f) i j))
    split_ifs; /-> h✝ : i = j  ⊢ Tendsto (fun t => 0) (𝓝 0) (𝓝 0) -/ exacts [tendsto_const_nhds, (A _ (hW.comp (by fun_prop))).const_mul _]
  obtain ⟨t, ht, u, v⟩ := ((C.eventually_const_lt h0).and ((D.div C h0.ne').eventually_lt_const h1)).exists_gt
  --> t : ℝ;  ht : 0 < t;  u : 0 < ∫ (x : Cf N), (z (t • x) * f x) ^ 2
  --> v : ((fun t => EB θ V W fun x => z (t • x) * f x) / fun t => ∫ (x : Cf N), (z (t • x) * f x) ^ 2) t < E
  have c : HasCompactSupport fun x => z (t • x) * f x := (cz.comp_smul ht.ne').mul_right
  have s : Nice fun x => z (t • x) * f x := .cs ((sz.comp (by fun_prop)).mul h.s) c
  refine ⟨tw (√(∫ x, (z (t • x) * f x) ^ 2))⁻¹ 1 _, ⟨s_tw s.s _ _, c.mul_left, fun i j e k x => ?_, ?_⟩, ?_⟩
  --> i j : Fin N;  e : i ≠ j;  k : ↑i < up ↔ ↑j < up;  x : Fin N → Space
  --> ⊢ tw (√(∫ (x : Cf N), (z (t • x) * f x) ^ 2))⁻¹ 1 (fun x => z (t • x) * f x) (x ∘ ⇑(Equiv.swap i j)) = -tw (√(∫ (x : Cf N), (z (t • x) * f x) ^ 2))⁻¹ 1 (fun x => z (t • x) * f x) x
  · have : z (t • x ∘ Equiv.swap i j) = z (t • x) := Equiv.prod_comp (Equiv.swap i j) fun i => b (t • x i)
    simp [tw, P i j e k, this]
  --> ⊢ ∫ (x : Fin N → Space), tw (√(∫ (x : Cf N), (z (t • x) * f x) ^ 2))⁻¹ 1 (fun x => z (t • x) * f x) x ^ 2 = 1
  · rw [n_tw, inv_pow, sq_sqrt u.le, inv_mul_cancel₀ u.ne']
  --> ⊢ EB θ V W (tw (√(∫ (x : Cf N), (z (t • x) * f x) ^ 2))⁻¹ 1 fun x => z (t • x) * f x) ≤ E
  · rw [eb_tw s, inv_pow, sq_sqrt u.le, inv_mul_eq_div]; /-> ⊢ (EB θ V W fun x => z (t • x) * f x) / ∫ (x : Cf N), (z (t • x) * f x) ^ 2 ≤ E -/ exact v.le

abbrev cn (y : Space) (x : Cf n) : Cf (n+1) := Fin.cons y x
lemma HI.cn {F : Cf (n+1) → ℝ} {a} (h : HI volume F a) : HI volume (fun x => ∫ y, F (cn y x)) a := by
  obtain ⟨e, m, he⟩ := mp_cons (n := n) fun _ => (volume : Measure Space)
  --> e : Space × (Fin n → Space) ≃ᵐ (Fin (n + 1) → Space)
  --> m : MeasurePreserving (⇑e) (volume.prod (Measure.pi fun i => volume)) (Measure.pi fun x => volume)
  --> he : ∀ (p : Space × (Fin n → Space)), e p = Fin.cons p.1 p.2
  have := (m.integrable_comp_of_integrable h.1).integral_prod_right
  --> this : Integrable (fun y => ∫ (x : Space), (F ∘ ⇑e) (x, y)) (Measure.pi fun i => volume)
  simp only [Function.comp_apply, he] at this
  --> this : Integrable (fun y => ∫ (x : Space), F (Fin.cons x y)) (Measure.pi fun i => volume)
  exact ⟨this, (int_cons _ h.1).symm.trans h.2⟩
def Sp (r : ℝ) (F : Cf n → ℝ) : Prop := Continuous F ∧ ∀ x i, r < ‖x i‖ → F x = 0
def An (φ : Space → ℝ) (F : Cf (n+1) → ℝ) (x : Cf n) : ℝ := ∫ y, φ y * F (cn y x)
variable {r : ℝ}
lemma Sp.cs (h : Sp r f) : HasCompactSupport f := .intro (isCompact_univ_pi fun _ => isCompact_closedBall 0 r) fun x hx => by
  --> ⊢ f x = 0
  simp at hx; /-> hx : ∃ x_1, r < ‖x x_1‖ -/ exact hx.elim (h.2 x)
lemma Sp.bi (h : Sp r f) : BI f := .cs h.1 h.cs
lemma Sp.set {F : Cf (n+1) → ℝ} (h : Sp r F) (φ x) : An φ F x = ∫ y in Metric.closedBall 0 r, φ y * F (cn y x) :=
  (setIntegral_eq_integral_of_forall_compl_eq_zero fun y hy => by rw [h.2 _ 0 (by simpa using hy), mul_zero]).symm
lemma Sp.an {F : Cf (n+1) → ℝ} (h : Sp r F) {φ} (c : Continuous φ) : Sp r (An φ F) := by
  refine ⟨?_, fun x i k => by simp [An, fun y => h.2 (cn y x) i.succ k]⟩
  --> ⊢ Continuous (An φ F)
  rw [funext (h.set φ)]; have := h.1
  --> this : Continuous F  ⊢ Continuous fun x => ∫ (y : Space) in Metric.closedBall 0 r, φ y * F (cn y x)
  exact continuous_parametric_integral_of_continuous (by unfold cn; fun_prop) (isCompact_closedBall ..)
lemma qf_hi {ι : Type} [Fintype ι] (K : ι → ι → ℝ) {u : ι → Cf n → ℝ} (h : ∀ i, BI (u i)) :
    HI volume (fun x => Qf K fun i => u i x) (∑ i, ∑ j, K i j * ∫ x, u i x * u j x) :=
  .sum _ fun i _ => .sum _ fun j _ => (((h i).mul (h j)).2.hi.c _).of (fun _ => by ring) rfl
variable {ι : Type} [Fintype ι] [DecidableEq ι]
lemma slot_le {F : Cf (n+1) → ℝ} (h : Sp r F) (s : Nice F) (hV : BC V) {φ : ι → Space → ℝ} (c : ∀ a, Continuous (φ a)) {K}
    (O : ∀ f, Nice f → Qf K (fun a => ∫ y, φ a y * f y) ≤ θ / 2 * kin ek f + ∫ y, V y * f y ^ 2) :
    ∑ a, ∑ b, K a b * ∫ x, An (φ a) F x * An (φ b) F x ≤ e1 θ V 0 F := by
  refine (qf_hi K fun a => (h.an (c a)).bi).le (((HI.sum univ fun k _ => (s.p (vv 0 k)).sq.2.hi.cn).c _).add ((hV.comp (continuous_apply 0)).bi s.b.sq).2.hi.cn) fun x => ?_
  --> x : Cf n
  --> ⊢ (Qf K fun i => An (φ i) F x) ≤ (θ / 2 * ∑ i, ∫ (y : Space), (fderiv ℝ F (cn y x)) (vv 0 i) ^ 2) + ∫ (y : Space), V (cn y x 0) * F (cn y x) ^ 2
  have m : Nice fun y => F (cn y x) := .cs (s.s.comp (contDiff_pi.2 (Fin.cases contDiff_id fun _ => contDiff_const (c := x _))))
    (.intro (isCompact_closedBall 0 r) fun y hy => h.2 _ 0 (by simpa using hy))
  have a (y k) : fderiv ℝ (fun y => F (cn y x)) y (ek k) = fderiv ℝ F (cn y x) (vv 0 k) := by
    refine fd_line m.d ?_
    --> ⊢ HasDerivAt (fun t => F (cn (y + t • ek k) x)) ((fderiv ℝ F (cn y x)) (vv 0 k)) 0
    have e (t : ℝ) : cn (y + t • ek k) x = cn y x + t • vv 0 k := by funext j; /-> j : Fin (n + 1)  ⊢ cn (y + t • ek k) x j = (cn y x + t • vv 0 k) j -/ refine Fin.cases ?_ (fun _ => ?_) j <;> simp [vv]
    simpa only [e, zero_smul, add_zero] using line s.d (cn y x) (vv 0 k) 0
  have := O _ m; simp only [kin, a] at this; /-> this : (Qf K fun a => ∫ (y : Space), φ a y * F (cn y x)) ≤ (θ / 2 * ∑ x_1, ∫ (x_2 : Space), (fderiv ℝ F (cn x_2 x)) (vv 0 x_1) ^ 2) + ∫ (y : Space), V y * F (cn y x) ^ 2 -/ exact this
lemma two_le {F : Cf (n+2) → ℝ} (h : Sp r F) (hW : BC W) {φ : ι → Space → ℝ} (c : ∀ a, BC (φ a)) {K : ι × ι → ι × ι → ℝ}
    (O : ∀ f : Space × Space → ℝ, BI f → Qf K (fun p => ∫ y : Space × Space, φ p.1 y.1 * φ p.2 y.2 * f y) ≤ ∫ y, W y * f y ^ 2) :
    ∑ p, ∑ q, K p q * ∫ x, An (φ p.2) (An (φ p.1) F) x * An (φ q.2) (An (φ q.1) F) x ≤ e2 W 0 1 F := by
  refine (qf_hi K fun p => ((h.an (c p.1).1).an (c p.2).1).bi).le ((hW.comp ((continuous_apply 0).prodMk (continuous_apply 1))).bi h.bi.sq).2.hi.cn.cn fun x => ?_
  --> x : Cf n
  --> ⊢ (Qf K fun i => An (φ i.2) (An (φ i.1) F) x) ≤ ∫ (y : Space) (y_1 : Space), W (cn y_1 (cn y x) 0, cn y_1 (cn y x) 1) * F (cn y_1 (cn y x)) ^ 2
  have m : BI fun y : Space × Space => F (cn y.1 (cn y.2 x)) := .cs (h.1.comp (by unfold cn; /-> ⊢ Continuous fun y => Fin.cons y.1 (Fin.cons y.2 x) -/ fun_prop))
    (.intro (isCompact_closedBall 0 r) fun y hy => by
      --> y : Space × Space;  hy : y ∉ Metric.closedBall 0 r  ⊢ F (cn y.1 (cn y.2 x)) = 0
      simp only [mem_closedBall_zero_iff, not_le, Prod.norm_def, lt_max_iff] at hy; /-> hy : r < ‖y.1‖ ∨ r < ‖y.2‖ -/ exact hy.elim (h.2 (cn y.1 (cn y.2 x)) 0) (h.2 (cn y.1 (cn y.2 x)) 1))
  refine le_trans (le_of_eq ?_) ((O _ m).trans_eq (integral_prod_symm _ (hW.bi m.sq).2))
  --> ⊢ … = Qf K fun p => ∫ (y : Space × Space), φ p.1 y.1 * φ p.2 y.2 * F (cn y.1 (cn y.2 x))
  congr 1; ext p
  --> p : ι × ι
  --> ⊢ An (φ p.2) (An (φ p.1) F) x = ∫ (y : Space × Space), φ p.1 y.1 * φ p.2 y.2 * F (cn y.1 (cn y.2 x))
  refine Eq.trans ?_ (integral_prod_symm _ ((((c p.1).comp continuous_fst).mul ((c p.2).comp continuous_snd)).bi m).2).symm
  --> ⊢ An (φ p.2) (An (φ p.1) F) x = ∫ (y : Space) (x_1 : Space), φ p.1 (x_1, y).1 * φ p.2 (x_1, y).2 * F (cn (x_1, y).1 (cn (x_1, y).2 x))
  simp only [An, ← integral_const_mul, mul_assoc, mul_left_comm]
lemma sum_cn (F : (Fin (n+1) → Bool) → ℝ) : ∑ b, ∑ s, F (Fin.cons b s) = ∑ s, F s := by
  rw [← (Fin.consEquiv fun _ => Bool).sum_comp, Fintype.sum_prod_type]; /-> ⊢ ∑ b, ∑ s, F (Fin.cons b s) = ∑ x, ∑ y, F ((Fin.consEquiv fun x => Bool) (x, y)) -/ rfl
lemma get_rdm (F : (Fin (n+2) → Bool) → Cf (n+2) → ℝ) (h : ∀ s, Sp r (F s)) (A : ∀ σ s x, F (s ∘ (σ : Equiv.Perm (Fin (n+2)))) (x ∘ σ) = sgn σ * F s x)
    {φ : ι → Space → ℝ} (c : ∀ a, BI (φ a)) (hS : PK fun a b => dl a b - ∫ y, φ a y * φ b y) :
    ∃ S : ι → ι → ℝ, (∀ a b, S a b = S b a) ∧ PK (fun a b => dl a b - S a b) ∧ RDM (n+2) ((∑ s, ∫ x, F s x * F s x) / (n+2).factorial) S
      (fun a b => (∑ s, ∫ x, An (φ a) (F s) x * An (φ b) (F s) x) / (n+1).factorial)
      fun a b c d => (∑ s, ∫ x, An (φ b) (An (φ a) (F s)) x * An (φ d) (An (φ c) (F s)) x) / n.factorial := by
  let K := Metric.closedBall (0 : Space) r
  have mK : MeasurableSet K := Metric.isClosed_closedBall.measurableSet
  have : CompactSpace K := isCompact_iff_compactSpace.1 (isCompact_closedBall ..)
  let ν : Measure K := volume.comap Subtype.val
  have mp : MeasurePreserving Subtype.val ν (volume.restrict K) := measurePreserving_subtype_coe mK
  have : IsFiniteMeasure ν := ⟨by rw [comap_subtype_coe_apply mK]; simp only [Set.image_univ, Subtype.range_coe]; /-> ⊢ volume K < ⊤ -/ exact measure_closedBall_lt_top⟩
  let μ : Measure (K × Bool) := ν.prod .count
  let f (a : ι) (s : Bool) : C(K × Bool, ℝ) := ⟨fun y => if y.2 = s then φ a y.1 else 0, continuous_prod_of_discrete_right.2 fun b => by
    --> a : ι;  s b : Bool  ⊢ Continuous fun x => if (x, b).2 = s then φ a ↑(x, b).1 else 0
    dsimp only; split_ifs; /-> h✝ : b = s  ⊢ Continuous fun x => φ a ↑x -/ exacts [(c a).1.1.comp continuous_subtype_val, continuous_const]⟩
  have I1 (a s) (g : K × Bool → ℝ) (cg : Continuous g) (G : Space → ℝ) (e : ∀ y, g (y, s) = G y) : ∫ y, f a s y * g y ∂μ = ∫ y in K, φ a y * G y := by
    rw [integral_prod _ (Fock.ci _ (by fun_prop)), ← integral_subtype_comap mK]; congr 1; ext y; /-> y : ↑K  ⊢ ∫ (y_1 : Bool), (f a s) (y, y_1) * g (y, y_1) ∂Measure.count = φ a ↑y * G ↑y -/ simp [f, e]
  let res {k} (F : (Fin k → Bool) → Cf k → ℝ) (h : ∀ s, Sp r (F s)) : Fock.V (K × Bool) k := ⟨fun x => F (fun i => (x i).2) fun i => (x i).1,
    (continuous_prod_of_discrete_left (f := Function.uncurry F) |>.2 fun s => (h s).1).comp₂ (by fun_prop) (by fun_prop)⟩
  have I2 {k} (F : (Fin (k+1) → Bool) → Cf (k+1) → ℝ) (h a b) : Fock.an μ (f a b) (res F h) = res (fun s => An (φ a) (F (Fin.cons b s))) fun s => (h _).an (c a).1.1 := by
    ext x
    --> x : Fin k → ↑K × Bool
    --> ⊢ ((Fock.an μ (f a b)) (res F h)) x = (res (fun s => An (φ a) (F (Fin.cons b s))) ⋯) x
    refine (I1 a b (fun y => res F h (Fin.cons y x)) ((res F h).2.comp (by fun_prop)) _ fun y => ?_).trans ((h _).set _ _).symm
    --> y : ↑K  ⊢ (res F h) (Fin.cons (y, b) x) = F (Fin.cons b fun i => (x i).2) (cn ↑y fun i => ↑(x i).1)
    refine congrArg₂ F ?_ ?_ <;> funext i <;> exact Fin.cases rfl (fun _ => rfl) i
  --> I2 : ∀ {k : ℕ} (F : (Fin (k + 1) → Bool) → Cf (k + 1) → ℝ) (h : ∀ (s : Fin (k + 1) → Bool), Sp r (F s)) (a : ι) (b : Bool), (Fock.an μ (f a b)) (res F h) = res (fun s => An (φ a) (F (Fin.cons b s))) ⋯
  have I3 {k} (F G : (Fin k → Bool) → Cf k → ℝ) (h g) : Fock.ip μ (res F h) (res G g) = (∑ s, ∫ x, F s x * G s x) / k.factorial := by
    rw [Fock.ip_def]; congr 1
    --> ⊢ (∫ (x : Fin k → ↑K × Bool), (res F h) x * (res G g) x ∂Measure.pi fun x => μ) = ∑ s, ∫ (x : Cf k), F s x * G s x
    have m := (measurePreserving_arrowProdEquivProdArrow K Bool (Fin k) (fun _ => ν) fun _ => .count).symm
    --> m : MeasurePreserving (⇑(MeasurableEquiv.arrowProdEquivProdArrow (↑K) Bool (Fin k)).symm) ((Measure.pi fun i => ν).prod (Measure.pi fun i => Measure.count)) (Measure.pi fun i => ν.prod Measure.count)
    refine (m.integral_comp' _).symm.trans ((integral_prod_symm _ (m.integrable_comp_of_integrable (g := fun x => res F h x * res G g x) (Fock.ci _ ((res F h).2.mul (res G g).2)))).trans ?_)
    --> ⊢ (∫ (y : Fin k → Bool), ∫ (x : Fin k → ↑K), ((fun x => (res F h) x * (res G g) x) ∘ ⇑(MeasurableEquiv.arrowProdEquivProdArrow (↑K) Bool (Fin k)).symm) (x, y) ∂Measure.pi fun i => ν ∂Measure.pi fun i => Measure.count) = ∑ s, ∫ (x : Cf k), F s x * G s x
    rw [integral_fintype .of_finite]; refine sum_congr rfl fun s _ => ?_
    --> s : Fin k → Bool;  x✝ : s ∈ univ
    --> ⊢ ((Measure.pi fun i => Measure.count).real {s} • ∫ (x : Fin k → ↑K), … (x, s) ∂Measure.pi fun i => ν) = ∫ (x : Cf k), F s x * G s x
    rw [show (Measure.pi fun _ : Fin k => (.count : Measure Bool)).real {s} = 1 by simp [Measure.real], one_smul]
    --> ⊢ (∫ (x : Fin k → ↑K), … ∂Measure.pi fun i => ν) = ∫ (x : Cf k), F s x * G s x
    have p := measurePreserving_pi _ _ fun _ : Fin k => mp
    --> p : MeasurePreserving (fun a i => ↑(a i)) (Measure.pi fun x => ν) (Measure.pi fun x => volume.restrict K)
    rw [← setIntegral_eq_integral_of_forall_compl_eq_zero (s := Set.univ.pi fun _ : Fin k => K) (f := fun x => F s x * G s x) fun x hx => by
      --> x : Cf k;  hx : x ∉ Set.univ.pi fun x => K  ⊢ F s x * G s x = 0
      simp [K] at hx; rw [hx.elim ((h s).2 x), zero_mul], volume_pi, Measure.restrict_pi_pi, ← p.map_eq,
      integral_map p.measurable.aemeasurable ((h s).bi.mul (g s).bi).1.1.aestronglyMeasurable]
    --> ⊢ … = ∫ (x : Fin k → { x // x ∈ K }), (F s fun i => ↑(x i)) * G s fun i => ↑(x i) ∂Measure.pi fun x => ν
    rfl
  have sy (a b) : ∫ y in K, φ a y * φ b y = ∫ y in K, φ b y * φ a y := by simp [mul_comm]
  have pk : PK fun a b => dl a b - ∫ y in K, φ a y * φ b y := by
    have : PK fun a b => ∫ y in Kᶜ, φ a y * φ b y := fun x =>
      (integral_nonneg fun y => mul_self_nonneg (∑ a, x a * φ a y)).trans_eq
        ((HI.sum univ fun a _ => HI.sum univ fun b _ => (((c a).mul (c b)).2.restrict (s := Kᶜ)).hi.c (x a * x b)).of (fun y => by rw [sum_mul_sum]; sc; ring) (by unfold Qf; sc; ring)).2
    exact (hS.add this).of fun a b => by linarith [integral_add_compl mK ((c a).mul (c b)).2]
  refine ⟨_, sy, pk, ?_⟩
  --> ⊢ RDM (↑n + 2) … (fun a b => ∫ (y : Space) in K, φ a y * φ b y) … …
  have := Fock.rdm μ f _ sy pk (fun a b s t => by
    --> a b : ι;  s t : Bool
    --> ⊢ ∫ (y : ↑K × Bool), (f a s) y * (f b t) y ∂μ = if s = t then ∫ (y : Space) in K, φ a y * φ b y else 0
    rw [I1 a s (f b t) (f b t).2 (fun y => if s = t then φ b y else 0) fun _ => rfl]; split_ifs <;> simp) (res F h) fun σ x => A σ (fun i => (x i).2) fun i => (x i).1
  --> this : RDM (↑n + 2) (((Fock.ip μ) (res F h)) (res F h)) (fun a b => ∫ (y : Space) in K, φ a y * φ b y) (fun a b => ∑ s, ((Fock.ip μ) ((Fock.an μ (f a s)) (res F h))) ((Fock.an μ (f b s)) (res F h))) fun a b c d => ∑ s, ∑ t, ((Fock.ip μ) ((Fock.an μ (f b t)) ((Fock.an μ (f a s)) (res F h)))) ((Fock.an μ (f d t)) ((Fock.an μ (f c s)) (res F h)))
  simp only [I2, I3, ← sum_div] at this
  --> this : RDM (↑n + 2) ((∑ s, ∫ (x : Cf (n + 2)), F s x * F s x) / ↑(n + 2).factorial) … (fun a b => (∑ i, ∑ s, ∫ (x : Cf (n + 1)), An (φ a) (F (Fin.cons i s)) x * An (φ b) (F (Fin.cons i s)) x) / ↑(n + 1).factorial) fun a b c d => (∑ i, ∑ i_1, ∑ s, ∫ (x : Cf n), An (φ b) (An (φ a) (F (Fin.cons i (Fin.cons i_1 s)))) x * An (φ d) (An (φ c) (F (Fin.cons i (Fin.cons i_1 s)))) x) / ↑n.factorial
  convert this using 4
  --> x✝¹ x✝ : ι
  --> ⊢ ∑ s, ∫ (x : Cf (n + 1)), An (φ x✝¹) (F s) x * An (φ x✝) (F s) x = ∑ i, ∑ s, ∫ (x : Cf (n + 1)), An (φ x✝¹) (F (Fin.cons i s)) x * An (φ x✝) (F (Fin.cons i s)) x
  · exact (sum_cn _).symm
  --> x✝² x✝¹ x✝ : ι
  --> ⊢ (fun d => (∑ s, ∫ (x : Cf n), An (φ x✝¹) (An (φ x✝²) (F s)) x * An (φ d) (An (φ x✝) (F s)) x) / ↑n.factorial) = fun d => (∑ i, ∑ i_1, ∑ s, ∫ (x : Cf n), An (φ x✝¹) (An (φ x✝²) (F (Fin.cons i (Fin.cons i_1 s)))) x * An (φ d) (An (φ x✝) (F (Fin.cons i (Fin.cons i_1 s)))) x) / ↑n.factorial
  · ext d; /-> d : ι  ⊢ (∑ s, ∫ (x : Cf n), An (φ x✝¹) (An (φ x✝²) (F s)) x * An (φ d) (An (φ x✝) (F s)) x) / ↑n.factorial = (∑ i, ∑ i_1, ∑ s, ∫ (x : Cf n), An (φ x✝¹) (An (φ x✝²) (F (Fin.cons i (Fin.cons i_1 s)))) x * An (φ d) (An (φ x✝) (F (Fin.cons i (Fin.cons i_1 s)))) x) / ↑n.factorial -/ simp only [← sum_cn (n := n+1), ← sum_cn (n := n)]
lemma pauli_stab (P : Pauli up f) (σ : Equiv.Perm (Fin N)) (h : ∀ i, (σ i).val < up ↔ i.val < up) (x) : f (x ∘ σ) = sgn σ * f x := by
  induction' k : σ.support.card using Nat.strong_induction_on with n ih generalizing σ x
  --> n : ℕ
  --> ih : ∀ m < n, ∀ (σ : Equiv.Perm (Fin N)), (∀ (i : Fin N), ↑(σ i) < up ↔ ↑i < up) → ∀ (x : Fin N → Space), #σ.support = m → f (x ∘ ⇑σ) = sgn σ * f x
  --> k : #σ.support = n
  by_cases e : ∀ i, σ i = i
  --> e : ∀ (i : Fin N), σ i = i
  · rw [show σ = 1 from Equiv.ext e]; /-> ⊢ f (x ∘ ⇑1) = sgn 1 * f x -/ simp [sgn]
  --> e : ¬∀ (i : Fin N), σ i = i
  obtain ⟨i, e⟩ := not_forall.1 e
  --> i : Fin N;  e : ¬σ i = i
  have := ih _ (k ▸ Equiv.Perm.card_support_swap_mul e) (Equiv.swap i (σ i) * σ) (fun j => by
    --> j : Fin N  ⊢ ↑((Equiv.swap i (σ i) * σ) j) < up ↔ ↑j < up
    have := h i; have := h j; simp only [Equiv.Perm.mul_apply, Equiv.swap_apply_def]; split_ifs <;> grind) (x ∘ Equiv.swap i (σ i)) rfl
  --> this : f ((x ∘ ⇑(Equiv.swap i (σ i))) ∘ ⇑(Equiv.swap i (σ i) * σ)) = sgn (Equiv.swap i (σ i) * σ) * f (x ∘ ⇑(Equiv.swap i (σ i)))
  rw [P _ _ (Ne.symm e) (h i).symm, sgn_mul, sgn_swap, if_neg (Ne.symm e)] at this
  --> this : f ((x ∘ ⇑(Equiv.swap i (σ i))) ∘ ⇑(Equiv.swap i (σ i) * σ)) = -1 * sgn σ * -f x
  simpa [Function.comp_def] using this
theorem lower {f : Cf (n+2) → ℝ} (st : (molecule (n+2) up l).IsState f) (hV : BC V) (hW : BC W) {φ : ι → Space → ℝ} (c : ∀ a, BI (φ a))
    (hS : PK fun a b => dl a b - ∫ y, φ a y * φ b y) {K : ι → ι → ℝ} {L : ι × ι → ι × ι → ℝ} {E : ℝ}
    (O : ∀ f, Nice f → Qf K (fun a => ∫ y, φ a y * f y) ≤ θ / 2 * kin ek f + ∫ y, V y * f y ^ 2)
    (P : ∀ f : Space × Space → ℝ, BI f → Qf L (fun p => ∫ y : Space × Space, φ p.1 y.1 * φ p.2 y.2 * f y) ≤ ∫ y, W y * f y ^ 2)
    (C : ∀ ν S g G, (∀ a b, S a b = S b a) → PK (fun a b => dl a b - S a b) → RDM (n+2) ν S g G →
      E * ν ≤ ∑ a, ∑ b, K a b * g a b + (∑ p, ∑ q, L p q * G p.1 p.2 q.1 q.2) / 2) : E ≤ EB θ V W f := by
  have nf := Nice.cs st.1 st.2.1
  --> nf : Nice f
  obtain ⟨r, -, hr⟩ := st.2.1.exists_pos_le_norm
  --> r : ℝ;  hr : ∀ (x : Fin (n + 2) → Space), r ≤ ‖x‖ → f x = 0
  let s0 (i : Fin (n+2)) := decide (i.val < up)
  let F (s : Fin (n+2) → Bool) (x : Cf (n+2)) := ∑ σ, sgn σ * if s ∘ σ = s0 then f (x ∘ σ) else 0
  have A (σ : Equiv.Perm _) (s x) : F (s ∘ σ) (x ∘ σ) = sgn σ * F s x :=
    anti_sum (fun z : Fin (n+2) → Bool × Space => if Prod.fst ∘ z = s0 then f (Prod.snd ∘ z) else 0) σ fun i => (s i, x i)
  have A' (σ : Equiv.Perm _) (s) : F s = tw (sgn σ) σ (F (s ∘ σ)) := by ext x; /-> x : Cf (n + 2)  ⊢ F s x = tw (sgn σ) σ (F (s ∘ ⇑σ)) x -/ simp [tw, A, ← mul_assoc]
  obtain ⟨k, k0, hk⟩ : ∃ k > 0, F s0 = tw k 1 f := by
    refine ⟨∑ σ : Equiv.Perm (Fin (n+2)), if s0 ∘ σ = s0 then 1 else 0, sum_pos' (fun _ _ => by positivity) ⟨1, by simp⟩, funext fun x => ?_⟩
    --> x : Cf (n + 2)  ⊢ F s0 x = tw (∑ σ, if s0 ∘ ⇑σ = s0 then 1 else 0) 1 f x
    rw [tw, sum_mul]; refine sum_congr rfl fun σ _ => ?_
    --> σ : Equiv.Perm (Fin (n + 2));  x✝ : σ ∈ univ
    --> ⊢ (sgn σ * if s0 ∘ ⇑σ = s0 then f (x ∘ ⇑σ) else 0) = (if s0 ∘ ⇑σ = s0 then 1 else 0) * f (x ∘ ⇑1)
    split_ifs with e
    --> e : s0 ∘ ⇑σ = s0  ⊢ sgn σ * f (x ∘ ⇑σ) = 1 * f (x ∘ ⇑1)
    · rw [pauli_stab st.2.2.1 σ fun i => by simpa [s0] using congr_fun e i]; /-> ⊢ sgn σ * (sgn σ * f x) = 1 * f (x ∘ ⇑1) -/ simp [← mul_assoc]
    --> e : ¬s0 ∘ ⇑σ = s0  ⊢ sgn σ * 0 = 0 * f (x ∘ ⇑1)
    · simp
  have T (s) : ∃ k σ, F s = tw k σ f := by
    by_cases e : ∃ σ : Equiv.Perm (Fin (n+2)), s ∘ σ = s0
    --> e : ∃ σ, s ∘ ⇑σ = s0
    · obtain ⟨σ, e⟩ := e; /-> σ : Equiv.Perm (Fin (n + 2));  e : s ∘ ⇑σ = s0 -/ exact ⟨sgn σ * k, σ, by rw [A' σ, e, hk]; ext x; /-> x : Cf (n + 2)  ⊢ tw (sgn σ) σ (tw k 1 f) x = tw (sgn σ * k) σ f x -/ simp [tw, mul_assoc]⟩
    --> e : ¬∃ σ, s ∘ ⇑σ = s0
    · exact ⟨0, 1, by ext x; /-> x : Cf (n + 2)  ⊢ F s x = tw 0 1 f x -/ simp [F, tw, not_exists.1 e]⟩
  have U (s) : Sp r (F s) ∧ Nice (F s) ∧ EB θ V W (F s) = (∫ x, F s x ^ 2) * EB θ V W f := by
    obtain ⟨k, σ, e⟩ := T s; rw [e]
    --> k0 : k✝ > 0;  hk : F s0 = tw k✝ 1 f;  σ : Equiv.Perm (Fin (n + 2));  e : F s = tw k σ f
    --> ⊢ Sp r (tw k σ f) ∧ Nice (tw k σ f) ∧ EB θ V W (tw k σ f) = (∫ (x : Cf (n + 2)), tw k σ f x ^ 2) * EB θ V W f
    have : Sp r (tw k σ f) := ⟨(s_tw nf.s ..).continuous, fun x i h => by
      --> x : Cf (n + 2);  i : Fin (n + 2);  h : r < ‖x i‖  ⊢ tw k σ f x = 0
      rw [tw, hr _ (h.le.trans (by simpa using norm_le_pi_norm (x ∘ σ) (σ.symm i))), mul_zero]⟩
    exact ⟨this, .cs (s_tw nf.s ..) this.cs, by rw [eb_tw nf, n_tw, st.2.2.2, mul_one]⟩
  have pos : 0 < ∑ s, ∫ x, F s x ^ 2 := sum_pos' (fun _ _ => by positivity) ⟨s0, mem_univ _, by rw [hk, n_tw, st.2.2.2]; /-> ⊢ 0 < k ^ 2 * 1 -/ positivity⟩
  have a1 (i) : ∑ s, e1 θ V i (F s) = ∑ s, e1 θ V 0 (F s) := by
    obtain ⟨σ, rfl⟩ : ∃ σ : Equiv.Perm _, σ 0 = i := ⟨Equiv.swap 0 i, by simp⟩
    --> σ : Equiv.Perm (Fin (n + 2))  ⊢ ∑ s, e1 θ V (σ 0) (F s) = ∑ s, e1 θ V 0 (F s)
    exact Fintype.sum_bijective _ σ.bijective.comp_right _ _ fun s => by rw [A' σ s, e1_tw (U _).2.1, sq, sgn_sq, one_mul]
  have a2 (i j) (e : i ≠ j) : ∑ s, e2 W i j (F s) = ∑ s, e2 W 0 1 (F s) := by
    obtain ⟨σ, rfl, rfl⟩ : ∃ σ : Equiv.Perm _, σ 0 = i ∧ σ 1 = j := ⟨Equiv.swap 0 i * Equiv.swap 1 (Equiv.swap 0 i j), by
      --> ⊢ (Equiv.swap 0 i * Equiv.swap 1 ((Equiv.swap 0 i) j)) 0 = i
      rw [Equiv.Perm.mul_apply, Equiv.swap_apply_of_ne_of_ne (x := 0)] <;> simp [eq_comm (a := (0 : Fin _)), Equiv.swap_apply_eq_iff, e.symm], by simp⟩
    --> σ : Equiv.Perm (Fin (n + 2));  e : σ 0 ≠ σ 1  ⊢ ∑ s, e2 W (σ 0) (σ 1) (F s) = ∑ s, e2 W 0 1 (F s)
    exact Fintype.sum_bijective _ σ.bijective.comp_right _ _ fun s => by rw [A' σ s, e2_tw, sq, sgn_sq, one_mul]
  have tot : ∑ s, EB θ V W (F s) = (n+2) * ∑ s, e1 θ V 0 (F s) + ps fun _ _ : Fin (n+2) => ∑ s, e2 W 0 1 (F s) := by
    simp only [EB, sum_add_distrib, ps]; congr 1
    --> ⊢ ∑ x, ∑ i, e1 θ V i (F x) = (↑n + 2) * ∑ s, e1 θ V 0 (F s)
    · rw [sum_comm]; /-> ⊢ ∑ y, ∑ x, e1 θ V y (F x) = (↑n + 2) * ∑ s, e1 θ V 0 (F s) -/ simp [a1]
    --> ⊢ (∑ x, ∑ x_1, ∑ x_2, if x_1 = x_2 then 0 else 1 / 2 * e2 W x_1 x_2 (F x)) = ∑ x, ∑ x_1, if x = x_1 then 0 else 1 / 2 * ∑ s, e2 W 0 1 (F s)
    · rw [← sum3]; refine sum_congr rfl fun i _ => sum_congr rfl fun j _ => ?_
      --> i : Fin (n + 2);  x✝¹ : i ∈ univ;  j : Fin (n + 2);  x✝ : j ∈ univ
      --> ⊢ (∑ c, if i = j then 0 else 1 / 2 * e2 W i j (F c)) = if i = j then 0 else 1 / 2 * ∑ s, e2 W 0 1 (F s)
      split_ifs with e; simp; /-> e : ¬i = j  ⊢ ∑ x, 1 / 2 * e2 W i j (F x) = 1 / 2 * ∑ s, e2 W 0 1 (F s) -/ rw [← mul_sum, a2 i j e]
  --> tot : ∑ s, EB θ V W (F s) = (↑n + 2) * ∑ s, e1 θ V 0 (F s) + ps fun x x_1 => ∑ s, e2 W 0 1 (F s)
  obtain ⟨S, s1, s2, s3⟩ := get_rdm F (fun s => (U s).1) A c hS
  --> S : ι → ι → ℝ;  s1 : ∀ (a b : ι), S a b = S b a;  s2 : PK fun a b => dl a b - S a b
  --> s3 : RDM (↑n + 2) ((∑ s, ∫ (x : Cf (n + 2)), F s x * F s x) / ↑(n + 2).factorial) S (fun a b => (∑ s, ∫ (x : Cf (n + 1)), An (φ a) (F s) x * An (φ b) (F s) x) / ↑(n + 1).factorial) fun a b c d => (∑ s, ∫ (x : Cf n), An (φ b) (An (φ a) (F s)) x * An (φ d) (An (φ c) (F s)) x) / ↑n.factorial
  have b := C _ _ _ _ s1 s2 s3
  --> b : E * ((∑ s, ∫ (x : Cf (n + 2)), F s x * F s x) / ↑(n + 2).factorial) ≤ ∑ a, ∑ b, K a b * ((∑ s, ∫ (x : Cf (n + 1)), An (φ a) (F s) x * An (φ b) (F s) x) / ↑(n + 1).factorial) + (∑ p, ∑ q, L p q * ((∑ s, ∫ (x : Cf n), An (φ p.2) (An (φ p.1) (F s)) x * An (φ q.2) (An (φ q.1) (F s)) x) / ↑n.factorial)) / 2
  have b1 := sum_le_sum (s := univ) fun s _ => slot_le (U s).1 (U s).2.1 hV (fun a => (c a).1.1) O
  --> b1 : ∑ i, ∑ a, ∑ b, K a b * ∫ (x : Cf (n + 1)), An (φ a) (F i) x * An (φ b) (F i) x ≤ ∑ i, e1 θ V 0 (F i)
  have b2 := sum_le_sum (s := univ) fun s _ => two_le (U s).1 hW (fun a => (c a).1) P
  --> b2 : ∑ i, ∑ p, ∑ q, L p q * ∫ (x : Cf n), An (φ p.2) (An (φ p.1) (F i)) x * An (φ q.2) (An (φ q.1) (F i)) x ≤ ∑ i, e2 W 0 1 (F i)
  rw [← sum3] at b1 b2; simp only [← mul_sum] at b1 b2
  --> b1 : ∑ x, ∑ x_1, K x x_1 * ∑ i, ∫ (x_2 : Cf (n + 1)), An (φ x) (F i) x_2 * An (φ x_1) (F i) x_2 ≤ ∑ i, e1 θ V 0 (F i)
  --> b2 : ∑ x, ∑ x_1, L x x_1 * ∑ i, ∫ (x_2 : Cf n), An (φ x.2) (An (φ x.1) (F i)) x_2 * An (φ x_1.2) (An (φ x_1.1) (F i)) x_2 ≤ ∑ i, e2 W 0 1 (F i)
  simp only [← mul_div_assoc, ← sum_div, ← sq] at b
  --> b : (E * ∑ x, ∫ (x_1 : Cf (n + 2)), F x x_1 ^ 2) / ↑(n + 2).factorial ≤ (∑ i, ∑ i_1, K i i_1 * ∑ s, ∫ (x : Cf (n + 1)), An (φ i) (F s) x * An (φ i_1) (F s) x) / ↑(n + 1).factorial + (∑ i, ∑ i_1, L i i_1 * ∑ s, ∫ (x : Cf n), An (φ i.2) (An (φ i.1) (F s)) x * An (φ i_1.2) (An (φ i_1.1) (F s)) x) / ↑n.factorial / 2
  grw [b1, b2] at b
  --> b : … ≤ (∑ i, e1 θ V 0 (F i)) / ↑(n + 1).factorial + (∑ i, e2 W 0 1 (F i)) / ↑n.factorial / 2
  simp only [(U _).2.2, ← sum_mul, ps_const] at tot
  --> tot : (∑ i, ∫ (x : Cf (n + 2)), F i x ^ 2) * EB θ V W f = (↑n + 2) * ∑ s, e1 θ V 0 (F s) + ↑(n + 2) * (↑(n + 2) - 1) / 2 * ∑ s, e2 W 0 1 (F s)
  refine le_of_mul_le_mul_left ?_ pos
  --> ⊢ (∑ s, ∫ (x : Cf (n + 2)), F s x ^ 2) * E ≤ (∑ s, ∫ (x : Cf (n + 2)), F s x ^ 2) * EB θ V W f
  rw [tot]; rw [div_le_iff₀ (by positivity), mul_comm] at b
  --> b : (∑ x, ∫ (x_1 : Cf (n + 2)), F x x_1 ^ 2) * E ≤ (… + …) * ↑(n + 2).factorial
  --> ⊢ … ≤ (↑n + 2) * ∑ s, e1 θ V 0 (F s) + ↑(n + 2) * (↑(n + 2) - 1) / 2 * ∑ s, e2 W 0 1 (F s)
  refine b.trans_eq ?_
  --> ⊢ ((∑ i, e1 θ V 0 (F i)) / ↑(n + 1).factorial + (∑ i, e2 W 0 1 (F i)) / ↑n.factorial / 2) * ↑(n + 2).factorial = …
  simp only [Nat.factorial_succ]; push_cast; field_simp; /-> ⊢ ((∑ i, e1 θ V 0 (F i)) * 2 + (↑n + 1) * ∑ i, e2 W 0 1 (F i)) * (↑n + 1 + 1) = (↑n + 2) * ((∑ i, e1 θ V 0 (F i)) * 2 + (∑ i, e2 W 0 1 (F i)) * (↑n + 2 - 1)) -/ ring
end
end
section
open MeasureTheory Finset Real Numerics
noncomputable section
set_option maxHeartbeats 800000
lemma tr_succ (n : ℕ) : (n+1) * (n+1+1) / 2 = n * (n+1) / 2 + (n+1) := by
  rw [show (n+1) * (n+1+1) = n * (n+1) + (n+1) * 2 by ring]; /-> ⊢ (n * (n + 1) + (n + 1) * 2) / 2 = n * (n + 1) / 2 + (n + 1) -/ omega
lemma tu_at (n : ℕ) : ∀ j ≤ n, tu (n * (n+1) / 2 + j) = n := by
  have s (n) (h : tu (n * (n+1) / 2) = n) : ∀ j ≤ n, tu (n * (n+1) / 2 + j) = n := by
    intro j; induction j with
    --> ⊢ 0 ≤ n → tu (n * (n + 1) / 2 + 0) = n
    | zero => exact fun _ => h
    --> j : ℕ;  ih : j ≤ n → tu (n * (n + 1) / 2 + j) = n  ⊢ j + 1 ≤ n → tu (n * (n + 1) / 2 + (j + 1)) = n
    | succ j ih => intro k; /-> k : j + 1 ≤ n -/ rw [tu, if_neg (by omega), ← add_assoc, Nat.add_sub_cancel, ih (by omega), tr_succ, if_neg (by omega)]
  induction n with
  --> ⊢ ∀ j ≤ 0, tu (0 * (0 + 1) / 2 + j) = 0
  | zero => exact s _ (by rw [tu]; /-> ⊢ (if 0 * (0 + 1) / 2 = 0 then 0 else if (tu (0 * (0 + 1) / 2 - 1) + 1) * (tu (0 * (0 + 1) / 2 - 1) + 2) / 2 ≤ 0 * (0 + 1) / 2 then tu (0 * (0 + 1) / 2 - 1) + 1 else tu (0 * (0 + 1) / 2 - 1)) = 0 -/ simp)
  --> ih : ∀ j ≤ n, tu (n * (n + 1) / 2 + j) = n  ⊢ ∀ j ≤ n + 1, tu ((n + 1) * (n + 1 + 1) / 2 + j) = n + 1
  | succ n ih => apply s; /-> ⊢ tu ((n + 1) * (n + 1 + 1) / 2) = n + 1 -/ rw [tu, tr_succ n, if_neg (by omega), ← add_assoc, Nat.add_sub_cancel, ih n le_rfl, tr_succ, if_pos (by omega)]
@[simp] lemma tu_tri (i j) : tu (tri i j) = max i j := tu_at _ _ (by omega)
@[simp] lemma tv_tri (i j) : tv (tri i j) = min i j := by rw [tv, tu_tri, tri]; /-> ⊢ max i j * (max i j + 1) / 2 + min i j - max i j * (max i j + 1) / 2 = min i j -/ omega
lemma mm_sym {α : Sort*} (f : ℕ → ℕ → α) (i j) (h : f j i = f i j) : f (max i j) (min i j) = f i j := by
  rcases le_total i j with k | k <;> simp [k, h]
lemma mm_lt {i j n : ℕ} (a : i < n) (b : j < n) : max i j < n ∧ min i j < n := by omega
lemma sum_low (n) (f : ℕ → ℕ → ℝ) : ∑ a ∈ range n, ∑ b ∈ range n, f a b = ∑ a ∈ range n, ∑ b ∈ range (a+1), (if a = b then 1/2 else 1) * (f a b + f b a) := by
  induction n with
  --> ⊢ ∑ a ∈ range 0, ∑ b ∈ range 0, f a b = ∑ a ∈ range 0, …
  | zero => simp
  | succ n ih =>
    --> ih : ∑ a ∈ range n, ∑ b ∈ range n, f a b = ∑ a ∈ range n, ∑ b ∈ range (a + 1), (if a = b then 1 / 2 else 1) * (f a b + f b a)
    --> ⊢ ∑ a ∈ range (n + 1), ∑ b ∈ range (n + 1), f a b = ∑ a ∈ range (n + 1), …
    have : ∑ b ∈ range n, (if n = b then 1/2 else 1) * (f n b + f b n) = ∑ b ∈ range n, (f n b + f b n) := sum_congr rfl fun b h => by rw [if_neg (mem_range.1 h).ne', one_mul]
    conv_rhs => rw [sum_range_succ, ← ih, sum_range_succ, this]
    --> ⊢ … = ∑ a ∈ range n, ∑ b ∈ range n, f a b + (∑ b ∈ range n, (f n b + f b n) + (if n = n then 1 / 2 else 1) * (f n n + f n n))
    simp [sum_range_succ, sum_add_distrib]; /-> ⊢ ∑ x ∈ range n, ∑ b ∈ range n, f x b + ∑ b ∈ range n, f n b + (∑ x ∈ range n, f x n + f n n) = ∑ x ∈ range n, ∑ b ∈ range n, f x b + (∑ b ∈ range n, f n b + ∑ x ∈ range n, f x n + 2⁻¹ * (f n n + f n n)) -/ ring
lemma sum_tri (n) (f : ℕ → ℕ → ℝ) : ∑ w ∈ range (tri n 0), f (tu w) (tv w) = ∑ a ∈ range n, ∑ b ∈ range (a+1), f a b := by
  induction n with
  --> ⊢ ∑ w ∈ range (tri 0 0), f (tu w) (tv w) = ∑ a ∈ range 0, ∑ b ∈ range (a + 1), f a b
  | zero => simp [tri]
  | succ n ih =>
    --> ih : ∑ w ∈ range (tri n 0), f (tu w) (tv w) = ∑ a ∈ range n, ∑ b ∈ range (a + 1), f a b
    --> ⊢ ∑ w ∈ range (tri (n + 1) 0), f (tu w) (tv w) = ∑ a ∈ range (n + 1), ∑ b ∈ range (a + 1), f a b
    rw [sum_range_succ _ n, ← ih]; simp only [tri, Nat.max_zero, Nat.min_zero, add_zero]; rw [tr_succ, sum_range_add]; congr 1
    --> ⊢ ∑ x ∈ range (n + 1), f (tu (n * (n + 1) / 2 + x)) (tv (n * (n + 1) / 2 + x)) = ∑ b ∈ range (n + 1), f n b
    exact sum_congr rfl fun j h => by simp [tv, tu_at n j (mem_range_succ_iff.1 h)]
lemma dv_eq (x y) : dv x y = x / y := by unfold dv; split_ifs <;> simp [*]
lemma gx_eq : gx = ga := rfl
lemma mo_eq (n u v) : mo n u v = mom u v n := by
  have (k i : ℕ) : mgo k i (mom u v (i-1)) (mom u v i) u v = mom u v (i+k) := by
    induction k generalizing i with
    --> ⊢ mgo 0 i (mom u v (i - 1)) (mom u v i) u v = mom u v (i + 0)
    | zero => rw [mgo]; /-> ⊢ (if 0 = 0 then mom u v i else mgo (0 - 1) (i + 1) (mom u v i) (u * mom u v i + ↑i * v * mom u v (i - 1)) u v) = mom u v (i + 0) -/ simp
    --> ih : ∀ (i : ℕ), mgo k i (mom u v (i - 1)) (mom u v i) u v = mom u v (i + k)
    --> ⊢ mgo (k + 1) i (mom u v (i - 1)) (mom u v i) u v = mom u v (i + (k + 1))
    | succ k ih => rw [mgo, show i + (k+1) = i + 1 + k by omega, ← ih]; /-> ⊢ (if k + 1 = 0 then mom u v i else mgo (k + 1 - 1) (i + 1) (mom u v i) (u * mom u v i + ↑i * v * mom u v (i - 1)) u v) = mgo k (i + 1) (mom u v (i + 1 - 1)) (mom u v (i + 1)) u v -/ simp [mom]
  rcases n with _ | n
  --> ⊢ mo 0 u v = mom u v 0
  · simp [mo, mom]
  --> ⊢ mo (n + 1) u v = mom u v (n + 1)
  rw [add_comm n, ← this]; /-> ⊢ mo (1 + n) u v = mgo n 1 (mom u v (1 - 1)) (mom u v 1) u v -/ simp [mo, mom]
lemma sn_sq (p) : sn p * sn p = 1 := by simp [sn, ← mul_pow]
@[simp] lemma sn0 : sn 0 = 1 := by simp [sn]
@[simp] lemma sn1 : sn 1 = -1 := by simp [sn]
lemma ga_neg (a c x) : ga a c (-x) = ga a (-c) x := by unfold ga; congr 1; ring
lemma ga_sym (a c x) : ga a c x = ga a x c := by unfold ga; congr 1; ring
lemma scr {n} {f g : ℕ → ℝ} (h : ∀ i < n, f i = g i) : ∑ i ∈ range n, f i = ∑ i ∈ range n, g i := sum_congr rfl fun i k => h i (mem_range.1 k)
lemma sz {n} {f : ℕ → ℝ} (h : ∀ i < n, f i = 0) : ∑ i ∈ range n, f i = 0 := sum_eq_zero fun i k => h i (mem_range.1 k)
lemma sle {n} {f g : ℕ → ℝ} (h : ∀ i < n, f i ≤ g i) : ∑ i ∈ range n, f i ≤ ∑ i ∈ range n, g i := sum_le_sum fun i k => h i (mem_range.1 k)
lemma s0 {n} {f : ℕ → ℝ} (h : ∀ i < n, 0 ≤ f i) : 0 ≤ ∑ i ∈ range n, f i := sum_nonneg fun i k => h i (mem_range.1 k)
lemma s1 {n i} {f : ℕ → ℝ} (l : i < n) (h : ∀ j < n, j ≠ i → f j = 0) : ∑ j ∈ range n, f j = f i := sum_eq_single_of_mem i (mem_range.2 l) fun j k => h j (mem_range.1 k)
section
variable {E : Type} [MeasurableSpace E] {μ : Measure E}
lemma HI.sr {n} {f : ℕ → E → ℝ} {a : ℕ → ℝ} (h : ∀ i < n, HI μ (f i) (a i)) : HI μ (fun x => ∑ i ∈ range n, f i x) (∑ i ∈ range n, a i) := .sum _ fun i k => h i (mem_range.1 k)
lemma HI.half {H F : E → ℝ} {a : ℝ} (h : HI μ H a) {ρ : E → E} (r : MeasurePreserving ρ μ μ) (m s : ℝ) (e : ∀ x, F x = m / 2 * (H x + s * H (ρ x))) : HI μ F ((1 + s) / 2 * (m * a)) :=
  ((h.add ((h.mp r).c s)).c (m / 2)).of e (by ring)
lemma odd_zero {F : E → ℝ} {ρ : E → E} (r : MeasurePreserving ρ μ μ) (e : ∀ x, F (ρ x) = -F x) : ∫ x, F x ∂μ = 0 := by
  by_cases h : Integrable F μ
  --> h : Integrable F μ
  · have := (h.hi.mp r).2; simp only [e, integral_neg] at this; /-> this : -∫ (a : E), F a ∂μ = ∫ (a : E), F a ∂μ -/ linarith
  --> h : ¬Integrable F μ
  · exact integral_undef h
end
def lc {E : Type} (n : ℕ) (c : ℕ → ℝ) (f : ℕ → E → ℝ) (y : E) : ℝ := ∑ i ∈ range n, c i * f i y
def Dd (d : ℕ) (f : ℝ → ℝ) : ℝ → ℝ := if d = 0 then f else deriv (deriv f)
lemma PG.dd {f} (h : PG f) (d) : PG (Dd d f) := by unfold Dd; split_ifs; /-> h✝ : d = 0  ⊢ PG f -/ exacts [h, h.d.d]
lemma eqn_lt (a b) : eqn a b < 2 := by unfold eqn; /-> ⊢ (if a = b then 1 else 0) < 2 -/ split_ifs <;> omega
lemma dd_lc {d} (h : d < 2) (L k n a) (c : ℕ → ℝ) (x) : Dd d (lc L k fun s => tm n a (c s)) x =
    ∑ s ∈ range L, k s * ga a (c s) x * ∑ p ∈ range (4 * d + 1), dco d n a (c s) p * x ^ (n + p - 2 * d) := by
  interval_cases d
  --> h : 0 < 2
  --> ⊢ Dd 0 (lc L k fun s => tm n a (c s)) x = ∑ s ∈ range L, k s * ga a (c s) x * ∑ p ∈ range (4 * 0 + 1), dco 0 n a (c s) p * x ^ (n + p - 2 * 0)
  · simp [Dd, lc, dco, tm]; sc; /-> a✝ : x✝ ∈ range L  ⊢ k x✝ * (x ^ n * ga a (c x✝) x) = k x✝ * ga a (c x✝) x * x ^ n -/ ring
  --> h : 1 < 2
  --> ⊢ Dd 1 (lc L k fun s => tm n a (c s)) x = ∑ s ∈ range L, k s * ga a (c s) x * ∑ p ∈ range (4 * 1 + 1), dco 1 n a (c s) p * x ^ (n + p - 2 * 1)
  unfold lc
  --> ⊢ Dd 1 (fun y => ∑ i ∈ range L, k i * (fun s => tm n a (c s)) i y) x = …
  rw [Dd, if_neg one_ne_zero, deriv_eq fun x => HasDerivAt.fun_sum fun s _ => (tm_d n a (c s) x).const_mul (k s)]
  --> ⊢ deriv (fun x => ∑ i ∈ range L, k i * (↑n * tm (n - 1) a (c i) x + 2 * a * c i * tm n a (c i) x + -2 * a * tm (n + 1) a (c i) x)) x = …
  refine (HasDerivAt.fun_sum fun s _ => ((((tm_d _ a (c s) x).const_mul _).fun_add ((tm_d _ a (c s) x).const_mul _)).fun_add ((tm_d _ a (c s) x).const_mul _)).const_mul (k s)).deriv.trans ?_
  --> ⊢ ∑ i ∈ range L, k i * (↑n * (↑(n - 1) * tm (n - 1 - 1) a (c i) x + 2 * a * c i * tm (n - 1) a (c i) x + -2 * a * tm (n - 1 + 1) a (c i) x) + 2 * a * c i * … + -2 * a * (↑(n + 1) * tm (n + 1 - 1) a (c i) x + 2 * a * c i * tm (n + 1) a (c i) x + -2 * a * tm (n + 1 + 1) a (c i) x)) = …
  sc; /-> a✝ : x✝ ∈ range L  ⊢ (long) -/ rcases n with _ | _ | n <;> simp [sum_range_succ, dco, tm] <;> ring
lemma dd_mir {F H : ℝ → ℝ} (h : PG H) {m s : ℝ} (e : ∀ x, F x = m * (H x + s * H (-x))) (d x) : Dd d F x = m * (Dd d H x + s * Dd d H (-x)) := by
  have k {F H : ℝ → ℝ} (h : PG H) {s : ℝ} (e : ∀ x, F x = m * (H x + s * H (-x))) (x) : deriv F x = m * (deriv H x + -s * deriv H (-x)) := by
    rw [funext e]; have := h.nice.d
    --> this : Differentiable ℝ H
    --> ⊢ deriv (fun x => m * (H x + s * H (-x))) x = m * (deriv H x + -s * deriv H (-x))
    rw [deriv_const_mul_field, deriv_fun_add (by fun_prop) (by fun_prop), deriv_const_mul_field, deriv_comp_neg]; /-> ⊢ m * (deriv H x + s * -deriv H (-x)) = m * (deriv H x + -s * deriv H (-x)) -/ ring
  unfold Dd; split_ifs; exact e x; /-> h✝ : ¬d = 0  ⊢ deriv (deriv F) x = m * (deriv (deriv H) x + s * deriv (deriv H) (-x)) -/ simpa using k h.d (k h e) x
def rf (d : Fin 3) (y : Space) : Space := WithLp.toLp 2 fun i => if i = d then -y i else y i
lemma rf_mp (d) : MeasurePreserving (rf d) :=
  (PiLp.volume_preserving_toLp _).comp ((measurePreserving_pi _ _ (f := fun i (t : ℝ) => if i = d then -t else t) fun i => by
    split_ifs; exacts [Measure.measurePreserving_neg _, .id _]).comp (PiLp.volume_preserving_ofLp _))
def Ev (h : ℕ) (f : Space → ℝ) : Prop := ∀ d y, f (rf d y) = sn (bt h d) * f y
lemma ev_prod {h} {f : Fin 3 → ℝ → ℝ} (e : ∀ d x, f d (-x) = sn (bt h d) * f d x) : Ev h fun y => ∏ d, f d (y d) := fun d y => by
  --> ⊢ (fun y => ∏ d, f d (y.ofLp d)) (rf d y) = sn (bt h ↑d) * (fun y => ∏ d, f d (y.ofLp d)) y
  fin_cases d <;> simp [Fin.prod_univ_three, rf, e] <;> ring
lemma Ev.lc {h n f} (e : ∀ i < n, Ev h (f i)) (c) : Ev h (lc n c f) := fun d y => by
  --> ⊢ _root_.lc n c f (rf d y) = sn (bt h ↑d) * _root_.lc n c f y
  simp only [_root_.lc, mul_sum]; /-> ⊢ ∑ i ∈ range n, c i * f i (rf d y) = ∑ i ∈ range n, sn (bt h ↑d) * (c i * f i y) -/ exact scr fun i k => by rw [e i k]; /-> i : ℕ;  k : i < n  ⊢ c i * (sn (bt h ↑d) * f i y) = sn (bt h ↑d) * (c i * f i y) -/ ring
lemma xr_lt (a b) : xr a b < 8 := by unfold xr; omega
lemma xr_comm (a b) : xr a b = xr b a := by simp [xr, add_comm]
lemma xr_iff : ∀ a < 8, ∀ b < 8, ∀ c < 8, ∀ d < 8, (xr a c = xr b d ↔ xr a b = xr c d) := by
  unfold xr; /-> ⊢ ∀ a < 8, ∀ b < 8, ∀ c < 8, ∀ d < 8, (a + c) % 2 + 2 * ((a / 2 + c / 2) % 2) + 4 * ((a / 4 + c / 4) % 2) = (b + d) % 2 + 2 * ((b / 2 + d / 2) % 2) + 4 * ((b / 4 + d / 4) % 2) ↔ (a + b) % 2 + 2 * ((a / 2 + b / 2) % 2) + 4 * ((a / 4 + b / 4) % 2) = (c + d) % 2 + 2 * ((c / 2 + d / 2) % 2) + 4 * ((c / 4 + d / 4) % 2) -/ decide +kernel
lemma xr_can : ∀ a < 8, ∀ b < 8, (xr a b = 0 ↔ a = b) ∧ ∀ c < 8, (xr c a = xr c b ↔ a = b) := by unfold xr; /-> ⊢ ∀ a < 8, ∀ b < 8, ((a + b) % 2 + 2 * ((a / 2 + b / 2) % 2) + 4 * ((a / 4 + b / 4) % 2) = 0 ↔ a = b) ∧ ∀ c < 8, (c + a) % 2 + 2 * ((c / 2 + a / 2) % 2) + 4 * ((c / 4 + a / 4) % 2) = (c + b) % 2 + 2 * ((c / 2 + b / 2) % 2) + 4 * ((c / 4 + b / 4) % 2) ↔ a = b -/ decide +kernel
lemma sn_xr (a b d) : sn (bt (xr a b) d) = sn (bt a d) * sn (bt b d) := by
  simp only [sn, ← pow_add]; rw [neg_one_pow_eq_pow_mod_two (_ + _)]; congr 1; unfold bt xr
  --> ⊢ (if d = 0 then ((a + b) % 2 + 2 * ((a / 2 + b / 2) % 2) + 4 * ((a / 4 + b / 4) % 2)) % 2 else if d = 1 then ((a + b) % 2 + 2 * ((a / 2 + b / 2) % 2) + 4 * ((a / 4 + b / 4) % 2)) / 2 % 2 else ((a + b) % 2 + 2 * ((a / 2 + b / 2) % 2) + 4 * ((a / 4 + b / 4) % 2)) / 4 % 2) = ((if d = 0 then a % 2 else if d = 1 then a / 2 % 2 else a / 4 % 2) + if d = 0 then b % 2 else if d = 1 then b / 2 % 2 else b / 4 % 2) % 2
  have p := Nat.mod_lt (a + b) two_pos; have q := Nat.mod_lt (a / 2 + b / 2) two_pos; have r := Nat.mod_lt (a / 4 + b / 4) two_pos
  --> p : (a + b) % 2 < 2;  q : (a / 2 + b / 2) % 2 < 2;  r : (a / 4 + b / 4) % 2 < 2
  split_ifs <;> rw [← Nat.add_mod] <;> generalize (a + b) % 2 = x, (a / 2 + b / 2) % 2 = y, (a / 4 + b / 4) % 2 = z at * <;> omega
lemma Ev.mul {a b f g} (e : Ev a f) (k : Ev b g) : Ev (xr a b) fun y => f y * g y := fun d y => by simp only [e d, k d, sn_xr]; /-> ⊢ sn (bt a ↑d) * f y * (sn (bt b ↑d) * g y) = sn (bt a ↑d) * sn (bt b ↑d) * (f y * g y) -/ ring
lemma bt_ne {a b} (ha : a < 8) (hb : b < 8) (h : a ≠ b) : ∃ d : Fin 3, sn (bt a d) * sn (bt b d) = -1 := by
  obtain ⟨d, e⟩ := (by unfold bt; decide +kernel : ∀ a < 8, ∀ b < 8, a ≠ b → ∃ d : Fin 3, bt a d + bt b d = 1) a ha b hb h
  --> d : Fin 3;  e : bt a ↑d + bt b ↑d = 1
  exact ⟨d, by simp [sn, ← pow_add, e]⟩
section
variable {E : Type} [TopologicalSpace E] [MeasureSpace E] [OpensMeasurableSpace E]
def ip (f g : E → ℝ) : ℝ := ∫ y, f y * g y
lemma ip_comm (f g : E → ℝ) : ip f g = ip g f := by simp [ip, mul_comm]
lemma BI.h {f g : E → ℝ} (a : BI f) (b : BI g) : HI volume (fun y => f y * g y) (ip f g) := (a.mul b).2.hi
lemma BI.lc {n} {f : ℕ → E → ℝ} (h : ∀ i < n, BI (f i)) (c) : BI (lc n c f) := .sum fun i k => (h i (mem_range.1 k)).c _
lemma ipl {n} {f : ℕ → E → ℝ} (h : ∀ i < n, BI (f i)) {g} (b : BI g) (c) : ip (lc n c f) g = ∑ i ∈ range n, c i * ip (f i) g :=
  (HI.sr fun i k => ((h i k).h b).c (c i)).eq fun y => by simp only [lc, sum_mul, mul_assoc]
lemma ipr {n} {f : ℕ → E → ℝ} (h : ∀ i < n, BI (f i)) {g} (b : BI g) (c) : ip g (lc n c f) = ∑ i ∈ range n, c i * ip g (f i) := by
  simp only [ip_comm g, ipl h b]
lemma ipb {n m} {f g : ℕ → E → ℝ} (h : ∀ i < n, BI (f i)) (k : ∀ i < m, BI (g i)) (c d) :
    ip (lc n c f) (lc m d g) = ∑ i ∈ range n, c i * ∑ j ∈ range m, d j * ip (f i) (g j) := by
  rw [ipl h (.lc k d)]; /-> ⊢ ∑ i ∈ range n, c i * ip (f i) (lc m d g) = ∑ i ∈ range n, c i * ∑ j ∈ range m, d j * ip (f i) (g j) -/ exact scr fun i l => by rw [ipr k (h i l)]
end
lemma ip_zero {a b f g} (e : Ev a f) (k : Ev b g) (ha : a < 8) (hb : b < 8) (h : a ≠ b) : ip f g = 0 := by
  obtain ⟨d, s⟩ := bt_ne ha hb h
  --> d : Fin 3;  s : sn (bt a ↑d) * sn (bt b ↑d) = -1
  exact odd_zero (rf_mp d) fun y => by rw [e, k]; /-> y : Space  ⊢ sn (bt a ↑d) * f y * (sn (bt b ↑d) * g y) = -(f y * g y) -/ linear_combination f y * g y * s
def Af (θ : ℝ) (V f g : Space → ℝ) : ℝ := θ / 2 * (∑ k, ∫ y, fderiv ℝ f y (ek k) * fderiv ℝ g y (ek k)) + ∫ y, V y * (f y * g y)
lemma af_hi (θ) {V f g} (v : BC V) (a : Nice f) (b : Nice g) : HI volume (fun y => θ / 2 * (∑ k, fderiv ℝ f y (ek k) * fderiv ℝ g y (ek k)) + V y * (f y * g y)) (Af θ V f g) :=
  ((HI.sum _ fun k _ => (a.p _).h (b.p _)).c _).add (v.bi (a.b.mul b.b)).2.hi
structure Op (θ : ℝ) (V X A : Space → ℝ) : Prop where
  v : BC V
  n : Nice X
  b : BI A
  w : ∀ g, Nice g → Af θ V X g = ip A g
lemma Op.lc {θ V n} {X A : ℕ → Space → ℝ} (v : BC V) (h : ∀ i < n, Op θ V (X i) (A i)) (c) : Op θ V (lc n c X) (lc n c A) := by
  have k := fun i (l : i ∈ range n) => (h i (mem_range.1 l)).n
  --> k : ∀ i ∈ range n, Nice (X i)
  refine ⟨v, .lin k c, .lc (fun i l => (h i l).b) c, fun g ng => ?_⟩
  --> g : Space → ℝ;  ng : Nice g  ⊢ Af θ V (_root_.lc n c X) g = ip (_root_.lc n c A) g
  rw [ipl (fun i l => (h i l).b) ng.b]
  --> ⊢ Af θ V (_root_.lc n c X) g = ∑ i ∈ range n, c i * ip (A i) g
  refine (af_hi θ v (.lin k c) ng).2.symm.trans ((HI.sr fun i l => ((h i l).w g ng ▸ af_hi θ v (h i l).n ng).c (c i)).eq fun y => ?_)
  --> y : Space
  --> ⊢ θ / 2 * ∑ k, (fderiv ℝ (fun x => ∑ i ∈ range n, c i * X i x) y) (ek k) * (fderiv ℝ g y) (ek k) + V y * ((∑ i ∈ range n, c i * X i y) * g y) = ∑ i ∈ range n, c i * (θ / 2 * ∑ k, (fderiv ℝ (X i) y) (ek k) * (fderiv ℝ g y) (ek k) + V y * (X i y * g y))
  simp only [fd_lin k, Fin.sum_univ_three, sum_mul, mul_sum, ← sum_add_distrib]; sc; ring
lemma op_prod (θ) {V} (v : BC V) {f : Fin 3 → ℝ → ℝ} (h : ∀ d, PG (f d)) :
    Op θ V (fun y => ∏ d, f d (y d)) fun y => -θ / 2 * ∑ u ∈ range 3, ∏ d : Fin 3, Dd (eqn d u) (f d) (y d) + V y * ∏ d, f d (y d) := by
  have B (u) := (nice_sp fun d => (h d).dd (eqn d u)).b
  --> B : ∀ (u : ℕ), BI fun x => ∏ i, Dd (eqn (↑i) u) (f i) (x.ofLp i)
  refine ⟨v, nice_sp h, ((BI.sum fun u _ => B u).c _).add (v.bi (nice_sp h).b), fun g n => ?_⟩
  --> g : Space → ℝ;  n : Nice g  ⊢ Af θ V (fun y => ∏ d, f d (y.ofLp d)) g = ip (fun y => …) g
  have e (k : Fin 3) : ∫ y, fderiv ℝ (fun y : Space => ∏ d, f d (y d)) y (ek k) * fderiv ℝ g y (ek k) = -ip (fun y : Space => ∏ d : Fin 3, Dd (eqn d k) (f d) (y d)) g := by
    have p (i) : PG (if i = k then deriv (f i) else f i) := by split_ifs; /-> h✝ : i = k  ⊢ PG (deriv (f i)) -/ exacts [(h i).d, h i]
    simp only [fd_sp h]; rw [ibp (nice_sp p) n]; simp only [fd_sp p, ip]; congr 3; ext y; congr 2; ext i
    --> y : Space;  i : Fin 3
    --> ⊢ (if i = k then deriv (if i = k then deriv (f i) else f i) else if i = k then deriv (f i) else f i) (y.ofLp i) = Dd (eqn ↑i ↑k) (f i) (y.ofLp i)
    by_cases e : i = k <;> simp [e, Dd, eqn, Fin.val_inj]
  refine ((((HI.sum univ fun (u : Fin 3) _ => (B u).h n.b).c (-θ / 2)).add (v.bi ((nice_sp h).b.mul n.b)).2.hi).of (fun y => ?_) ?_).2.symm
  --> y : Space
  --> ⊢ … y * g y = -θ / 2 * ∑ i, (∏ i_1, Dd (eqn ↑i_1 ↑i) (f i_1) (y.ofLp i_1)) * g y + V y * ((∏ i, f i (y.ofLp i)) * g y)
  · simp only [sum_range, ← sum_mul]; /-> ⊢ (-θ / 2 * ∑ i, ∏ x, Dd (eqn ↑x ↑i) (f x) (y.ofLp x) + V y * ∏ x, f x (y.ofLp x)) * g y = -θ / 2 * ((∑ i, ∏ x, Dd (eqn ↑x ↑i) (f x) (y.ofLp x)) * g y) + V y * ((∏ x, f x (y.ofLp x)) * g y) -/ ring
  --> ⊢ … = -θ / 2 * ∑ i, ip (fun x => ∏ i_1, Dd (eqn ↑i_1 ↑i) (f i_1) (x.ofLp i_1)) g + ∫ (x : Space), V x * ((∏ i, f i (x.ofLp i)) * g x)
  · simp only [Af, e, sum_neg_distrib]; /-> ⊢ θ / 2 * -∑ x, ip (fun y => ∏ x_1, Dd (eqn ↑x_1 ↑x) (f x_1) (y.ofLp x_1)) g + ∫ (y : Space), V y * ((∏ x, f x (y.ofLp x)) * g y) = -θ / 2 * ∑ x, ip (fun y => ∏ x_1, Dd (eqn ↑x_1 ↑x) (f x_1) (y.ofLp x_1)) g + ∫ (y : Space), V y * ((∏ x, f x (y.ofLp x)) * g y) -/ ring
def rp (R : Space × Space → ℝ) (f g h k : Space → ℝ) : ℝ := ∫ y : Space × Space, R y * (f y.1 * g y.1 * (h y.2 * k y.2))
lemma BI.two {f g : Space → ℝ} (a : BI f) (b : BI g) : BI fun y : Space × Space => f y.1 * g y.2 := ⟨(a.1.comp continuous_fst).mul (b.1.comp continuous_snd), a.2.mul_prod b.2⟩
lemma rp_hi {R f g h k} (r : BC R) (a : BI f) (b : BI g) (c : BI h) (d : BI k) : HI volume (fun y : Space × Space => R y * (f y.1 * g y.1 * (h y.2 * k y.2))) (rp R f g h k) :=
  (r.bi ((a.mul b).two (c.mul d))).2.hi
lemma rp_l (R f g h k) : rp R f g h k = rp R g f h k := by simp [rp, mul_comm]
lemma rp_r (R f g h k) : rp R f g h k = rp R f g k h := by simp [rp, mul_comm]
lemma rp_lc {R f g h n} {k : ℕ → Space → ℝ} (r : BC R) (a : BI f) (b : BI g) (c : BI h) (d : ∀ i < n, BI (k i)) (x) :
    rp R f g h (lc n x k) = ∑ i ∈ range n, x i * rp R f g h (k i) :=
  (HI.sr fun i l => (rp_hi r a b c (d i l)).c (x i)).eq fun y => by simp only [lc, mul_sum]; sc; /-> a✝ : x✝ ∈ range n  ⊢ R y * (f y.1 * g y.1 * (h y.2 * (x x✝ * k x✝ y.2))) = x x✝ * (R y * (f y.1 * g y.1 * (h y.2 * k x✝ y.2))) -/ ring
lemma srch (s : ℕ → ℝ) {x : ℝ} (h : s 0 ≤ x) (n) : s n ≤ x ∨ ∃ j < n, s j ≤ x ∧ x < s (j+1) := by
  induction n with
  | zero => exact .inl h
  | succ n ih => rcases ih with a | ⟨j, a, b⟩; exacts [(le_or_gt _ _).imp_right fun b => ⟨n, by omega, a, b⟩, .inr ⟨j, by omega, b⟩]
lemma grid0 (r h) : grid r h 0 = 0 := by simp [grid]
lemma gA_nn (j) : 0 ≤ gA j := mul_nonneg (by norm_num) (sub_nonneg.2 (one_le_exp (by positivity)))
lemma gB_nn (j) : 0 ≤ gB j := mul_nonneg (by norm_num) (sub_nonneg.2 (one_le_exp (by positivity)))
lemma exp_q {x : ℝ} (h : 0 ≤ x) : |exp (-x) - 1 + x| ≤ x ^ 2 := by
  rw [abs_of_nonneg (by linarith [add_one_le_exp (-x)]), exp_neg]
  grw [← add_one_le_exp]; field_simp; nlinarith [pow_nonneg h 3]
lemma hlf (x : ℝ) : 1 / x * 0.5 = 1 / (2 * x) := by ring
lemma of_ite {p : Prop} [Decidable p] {a b : ℕ} (h : (if p then a else b) = a) (n : b ≠ a := by decide) : p := by_contra fun k => n (by rwa [if_neg k] at h)
lemma tay1 (c : ℝ) {a r x s : ℝ} (ha : 0 ≤ a) (h : 0 ≤ r) (u : r ≤ x) (v : x ≤ s) :
    |c * exp (-a * x ^ 2) - c * exp (-a * r ^ 2) - -a * c * exp (-a * r ^ 2) * (x ^ 2 - r ^ 2)| ≤ a ^ 2 * |c| * exp (-a * r ^ 2) * (s ^ 2 - r ^ 2) ^ 2 := by
  have p : 0 ≤ x ^ 2 - r ^ 2 := by nlinarith
  have := h.trans u
  --> this : 0 ≤ x
  calc _ = |c * exp (-a * r ^ 2) * (exp (-(a * (x ^ 2 - r ^ 2))) - 1 + a * (x ^ 2 - r ^ 2))| := by
        rw [show -a * x ^ 2 = -a * r ^ 2 + -(a * (x ^ 2 - r ^ 2)) by ring, exp_add]; congr 1; /-> ⊢ c * (rexp (-a * r ^ 2) * rexp (-(a * (x ^ 2 - r ^ 2)))) - c * rexp (-a * r ^ 2) - … = … -/ ring
    _ ≤ |c| * exp (-a * r ^ 2) * (a * (s ^ 2 - r ^ 2)) ^ 2 := by rw [abs_mul, abs_mul, abs_exp]; grw [exp_q (mul_nonneg ha p)]; /-> ⊢ |c| * rexp (-a * r ^ 2) * (a * (x ^ 2 - r ^ 2)) ^ 2 ≤ |c| * rexp (-a * r ^ 2) * (a * (s ^ 2 - r ^ 2)) ^ 2 -/ gcongr
    _ = _ := by ring
lemma enc1 {r x s f a b m : ℝ} (h : 0 ≤ r) (u : r ≤ x) (v : x ≤ s) (t : |f - a - b * (x ^ 2 - r ^ 2)| ≤ m) :
    |x * f - r * a| ≤ (s - r) * |a + 2 * b * r ^ 2| + 2 * |b| * r * (s - r) ^ 2 + s * (|b| * (s - r) ^ 2 + m) := by
  have p := sub_nonneg.2 u; have q := h.trans u; have := q.trans v
  --> p : 0 ≤ x - r;  q : 0 ≤ x;  this : 0 ≤ s
  rw [show x * f - r * a = (x - r) * (a + 2 * b * r ^ 2) + 2 * b * r * (x - r) ^ 2 + x * (b * (x - r) ^ 2 + (f - a - b * (x ^ 2 - r ^ 2))) by ring]
  --> ⊢ |(x - r) * (a + 2 * b * r ^ 2) + 2 * b * r * (x - r) ^ 2 + x * (b * (x - r) ^ 2 + (f - a - b * (x ^ 2 - r ^ 2)))| ≤ …
  refine (abs_add_three _ _ _).trans ?_
  --> ⊢ |(x - r) * (a + 2 * b * r ^ 2)| + |2 * b * r * (x - r) ^ 2| + |…| ≤ …
  simp only [abs_mul, abs_pow, abs_of_nonneg p, abs_of_nonneg q, abs_of_nonneg h, abs_two]; gcongr
  --> ⊢ |b * (x - r) ^ 2 + (f - a - b * (x ^ 2 - r ^ 2))| ≤ |b| * (s - r) ^ 2 + m
  refine (abs_add_le _ _).trans ?_; rw [abs_mul, abs_sq]; /-> ⊢ |b| * (x - r) ^ 2 + |f - a - b * (x ^ 2 - r ^ 2)| ≤ |b| * (s - r) ^ 2 + m -/ gcongr
def RN : Fin 3 → Space := ![!₂[0, 0, 0], !₂[0, 0, 2.507], !₂[0, 0, -2.507]]
def sG (a : ℝ) (c : ℕ → ℝ) (h : ℕ) (y : Space) : ℝ := ∏ d : Fin 3, (ga a (c d * 2.507) (y d) + sn (bt h d) * ga a (-(c d * 2.507)) (y d))
@[simp] lemma bt0 (d) : bt 0 d = 0 := by simp [bt]
lemma sG_bc {a} (h : 0 ≤ a) (c k) : BC (sG a c k) := .prod fun d _ => ((ga_bc h _).add ((BC.const _).mul (ga_bc h _))).comp (by fun_prop)
def im (c : ℕ → ℝ) (e : ℕ) : Space := WithLp.toLp 2 fun d => sn (bt e d) * (c d * 2.507)
lemma sG_im (a c h y) : sG a c h y = ∑ e ∈ range 8, (∏ d : Fin 3, sn (bt h d) ^ bt e d) * g3 a (im c e) y := by
  simp only [sG, g3, Fin.prod_univ_three, im]
  generalize sn (bt h (0 : Fin 3)) = u, sn (bt h (1 : Fin 3)) = v, sn (bt h (2 : Fin 3)) = w
  --> u v w : ℝ  ⊢ (long)
  simp [sum_range_succ, bt]; ring
lemma sG0 (a c y) : sG a c 0 y = ∑ e ∈ range 8, g3 a (im c e) y := by simp [sG_im]
lemma sG_hardy {a} (h : 0 ≤ a) (c) {f} (n : Nice f) : a * ∫ y, sG a c 0 y * f y ^ 2 ≤ 16 * kin ek f := by
  rw [(HI.sr (n := 8) fun e _ => ((g3_bc h (im c e)).bi n.b.sq).2.hi).eq fun y => by rw [sG0, sum_mul], mul_sum]
  --> ⊢ ∑ i ∈ range 8, a * ∫ (x : Space), g3 a (im c i).ofLp x * f x ^ 2 ≤ 16 * kin ek f
  refine (sle (g := fun _ => 2 * kin ek f) fun e _ => ?_).trans_eq (by simp; /-> ⊢ 8 * (2 * kin ek f) = 16 * kin ek f -/ ring)
  --> e : ℕ;  x✝ : e < 8  ⊢ a * ∫ (x : Space), g3 a (im c e).ofLp x * f x ^ 2 ≤ 2 * kin ek f
  have co : Coord (fun y : Space => y - im c e) ek := ⟨by fun_prop, fun _ _ _ => by abel⟩
  obtain ⟨b, i, j⟩ := hardy n co
  --> b : ℝ;  i : HI volume (fun x => 1 / ‖x - im c e‖ ^ 2 * f x ^ 2) b;  j : b ≤ 4 * kin ek f
  refine ((((g3_bc h (im c e)).bi n.b.sq).2.hi.c a).ae (i.c (1/2)) (co.ae.mono fun y p => ?_)).trans (by linarith)
  --> y : Space;  p : 0 < ‖y - im c e‖
  --> ⊢ a * (g3 a (im c e).ofLp y * f y ^ 2) ≤ 1 / 2 * (1 / ‖y - im c e‖ ^ 2 * f y ^ 2)
  rw [g3_eq, ← mul_assoc, ← mul_assoc, neg_mul, exp_neg]; gcongr ?_ * _
  --> ⊢ a * (rexp (a * ‖y - im c e‖ ^ 2))⁻¹ ≤ 1 / 2 * (1 / ‖y - im c e‖ ^ 2)
  have := two_mul_le_exp (x := a * ‖y - im c e‖ ^ 2)
  --> this : 2 * (a * ‖y - im c e‖ ^ 2) ≤ rexp (a * ‖y - im c e‖ ^ 2)
  field_simp; /-> ⊢ a * ‖y - im c e‖ ^ 2 * 2 ≤ rexp (a * ‖y - im c e‖ ^ 2) -/ linarith
lemma sG_poin {a} (h : 0 < a) (c) {f} (n : Nice f) : 2 * a * (∫ y, sG a c 0 y * f y ^ 2) - a / 4 / √(π / a) ^ 3 * ∑ k ∈ range 8, ip (sG a c k) f ^ 2 ≤
    ∫ y, sG a c 0 y * ∑ k, fderiv ℝ f y (ek k) ^ 2 := by
  have I (k) {g : Space → ℝ} (b : BI g) : ∫ y, sG a c k y * g y = ∑ e ∈ range 8, (∏ d : Fin 3, sn (bt k d) ^ bt e d) * ∫ y, g3 a (im c e) y * g y :=
    (HI.sr fun e _ => ((g3_bc h.le (im c e)).bi b).2.hi.c _).eq fun y => by simp only [sG_im, sum_mul, mul_assoc]
  have p := sle (n := 8) fun e _ => poincare h (im c e) n
  --> p : ∑ i ∈ range 8, 2 * a * ((∫ (x : Space), g3 a (im c i).ofLp x * f x ^ 2) - (∫ (x : Space), g3 a (im c i).ofLp x * f x) ^ 2 / √(π / a) ^ 3) ≤ ∑ i ∈ range 8, ∫ (x : Space), g3 a (im c i).ofLp x * ∑ k, (fderiv ℝ f x) (ek k) ^ 2
  have W (u : ℕ → ℝ) : ∑ k ∈ range 8, (∑ e ∈ range 8, (∏ d : Fin 3, sn (bt k d) ^ bt e d) * u e) ^ 2 = 8 * ∑ e ∈ range 8, u e ^ 2 := by
    simp [sum_range_succ, Fin.prod_univ_three, bt]; ring
  rw [I 0 n.b.sq, I 0 (.sum fun k _ => (n.p (ek k)).sq)]
  --> ⊢ (2 * a * ∑ e ∈ range 8, (∏ d, sn (bt 0 ↑d) ^ bt e ↑d) * ∫ (y : Space), g3 a (im c e).ofLp y * f y ^ 2) - … ≤ ∑ e ∈ range 8, (∏ d, sn (bt 0 ↑d) ^ bt e ↑d) * ∫ (y : Space), g3 a (im c e).ofLp y * ∑ i, (fderiv ℝ f y) (ek i) ^ 2
  simp only [ip, I _ n.b, W, bt0, sn0, one_pow, prod_const_one, one_mul]
  --> ⊢ (2 * a * ∑ x ∈ range 8, ∫ (y : Space), g3 a (im c x).ofLp y * f y ^ 2) - a / 4 / √(π / a) ^ 3 * (8 * ∑ e ∈ range 8, (∫ (y : Space), g3 a (im c e).ofLp y * f y) ^ 2) ≤ ∑ x ∈ range 8, ∫ (y : Space), g3 a (im c x).ofLp y * ∑ i, (fderiv ℝ f y) (ek i) ^ 2
  rw [← mul_sum, sum_sub_distrib, ← sum_div] at p
  --> p : 2 * a * ((∑ x ∈ range 8, ∫ (x_1 : Space), g3 a (im c x).ofLp x_1 * f x_1 ^ 2) - (∑ i ∈ range 8, …) / √(π / a) ^ 3) ≤ …
  refine le_trans (le_of_eq ?_) p; /-> ⊢ … = 2 * a * ((∑ x ∈ range 8, ∫ (x_1 : Space), g3 a (im c x).ofLp x_1 * f x_1 ^ 2) - (∑ i ∈ range 8, (∫ (x : Space), g3 a (im c i).ofLp x * f x) ^ 2) / √(π / a) ^ 3) -/ ring
lemma onsager {a} (h : 0 < a) (c) (q : ℝ) {N} (x : Cf N) :
    q * ∑ i, sG a c 0 (x i) - N / 2 - 4 * q ^ 2 * ∏ d ∈ range 3, (1 + ga a (c d * 2.507) (-(c d * 2.507))) ≤ ps fun i j => exp (-a * ‖x i - x j‖ ^ 2) := by
  have p := g3_pk h (Sum.elim (fun i => (x i).ofLp) fun e : Fin 8 => (im c e).ofLp) (Sum.elim 1 fun _ => -q)
  --> p : 0 ≤ Qf (fun i j => ∏ k, ga a (Sum.elim (fun i => (x i).ofLp) (fun e => (im c ↑e).ofLp) i k) (Sum.elim (fun i => (x i).ofLp) (fun e => (im c ↑e).ofLp) j k)) (Sum.elim 1 fun x => -q)
  have e1 : ∑ e ∈ range 8, sG a c 0 (im c e) = 8 * ∏ d ∈ range 3, (1 + ga a (c d * 2.507) (-(c d * 2.507))) := by
    have z (t) : ga a t t = 1 := by simp [ga]
    simp [sum_range_succ, prod_range_succ, sG, im, Fin.prod_univ_three, bt, ga_neg, z]; ring
  have s (u v : Space) : ∏ k, ga a (u k) (v k) = exp (-a * ‖v - u‖ ^ 2) := g3_eq a u v
  simp only [Qf, Fintype.sum_sum_type, Sum.elim_inl, Sum.elim_inr, s, Pi.one_apply, one_mul, mul_one, sum_add_distrib, ← sum_mul, ← mul_sum] at p
  --> p : 0 ≤ ∑ a₁, ∑ i, rexp (-a * ‖x i - x a₁‖ ^ 2) + -q * ∑ i, ∑ i_1, rexp (-a * ‖x i_1 - im c ↑i‖ ^ 2) + (∑ a₁, ∑ i, rexp (-a * ‖im c ↑i - x a₁‖ ^ 2) + -q * ∑ i, ∑ i_1, rexp (-a * ‖im c ↑i_1 - im c ↑i‖ ^ 2)) * -q
  simp only [sG0, g3_eq, sum_range] at e1 ⊢
  --> e1 : ∑ i, ∑ i_1, rexp (-a * ‖im c ↑i - im c ↑i_1‖ ^ 2) = …
  --> ⊢ q * ∑ x_1, ∑ i, rexp (-a * ‖x x_1 - im c ↑i‖ ^ 2) - ↑N / 2 - … ≤ …
  rw [sum_comm (s := (univ : Finset (Fin 8))) (t := (univ : Finset (Fin N)))] at p
  --> p : 0 ≤ … + -q * ∑ y, ∑ x_1, rexp (-a * ‖x y - im c ↑x_1‖ ^ 2) + …
  rw [sum_comm] at e1; rw [e1] at p; rw [ps_eq]
  --> p : 0 ≤ … + (… + -q * (8 * ∏ d ∈ range 3, (1 + ga a (c d * 2.507) (-(c d * 2.507))))) * -q
  --> e1 : ∑ y, ∑ x, rexp (-a * ‖im c ↑x - im c ↑y‖ ^ 2) = 8 * ∏ d ∈ range 3, (1 + ga a (c d * 2.507) (-(c d * 2.507)))
  --> ⊢ … ≤ (∑ i, ∑ j, rexp (-a * ‖x i - x j‖ ^ 2) - ∑ i, rexp (-a * ‖x i - x i‖ ^ 2)) / 2
  simp [norm_sub_rev] at p ⊢; /-> p : (∑ x_1, ∑ x_2, rexp (-(a * ‖x x_1 - im c ↑x_2‖ ^ 2)) + -(q * …)) * q + q * ∑ x_1, ∑ x_2, rexp (-(a * ‖x x_1 - im c ↑x_2‖ ^ 2)) ≤ ∑ x_1, ∑ x_2, rexp (-(a * ‖x x_1 - x x_2‖ ^ 2))  ⊢ q * ∑ x_1, ∑ x_2, rexp (-(a * ‖x x_1 - im c ↑x_2‖ ^ 2)) ≤ (∑ x_1, ∑ x_2, rexp (-(a * ‖x x_1 - x x_2‖ ^ 2)) - ↑N) / 2 + … + ↑N / 2 -/ linarith
lemma nuc_a : Nuc beryllium ![4, 0, 0] RN := fun y => by simp [beryllium, Fin.sum_univ_three, RN]
lemma nuc_b : Nuc nuclei ![4, 1, 1] RN := fun y => by simp [nuclei, Fin.sum_univ_three, RN, add_assoc]
lemma nuc_e : Nuc hydrogen ![1, 0, 0] RN := fun y => by simp [hydrogen, Fin.sum_univ_three, RN]
end
end
section
open MeasureTheory Finset Real Numerics
noncomputable section
set_option maxHeartbeats 1600000
section
variable {ι : Type} [Fintype ι] [DecidableEq ι] {N ν : ℝ} {S g : ι → ι → ℝ} {G : ι → ι → ι → ι → ℝ}
def S4 (f : ι → ι → ι → ι → ℝ) : ℝ := ∑ a, ∑ b, ∑ c, ∑ d, f a b c d
lemma S4c {f k : ι → ι → ι → ι → ℝ} (h : ∀ a b c d, f a b c d = k a b c d) : S4 f = S4 k := by simp only [S4, h]
lemma S4a (f k : ι → ι → ι → ι → ℝ) : S4 (fun a b c d => f a b c d + k a b c d) = S4 f + S4 k := by simp only [S4, sum_add_distrib]
lemma S4s (f k : ι → ι → ι → ι → ℝ) : S4 (fun a b c d => f a b c d - k a b c d) = S4 f - S4 k := by simp only [S4, sum_sub_distrib]
lemma S4m (x) (f : ι → ι → ι → ι → ℝ) : S4 (fun a b c d => x * f a b c d) = x * S4 f := by simp only [S4, mul_sum]
lemma w12 (f : ι → ι → ι → ι → ℝ) : S4 f = S4 fun a b c d => f b a c d := sum_comm
lemma w23 (f : ι → ι → ι → ι → ℝ) : S4 f = S4 fun a b c d => f a c b d := sum_congr rfl fun _ _ => sum_comm
lemma w34 (f : ι → ι → ι → ι → ℝ) : S4 f = S4 fun a b c d => f a b d c := sum_congr rfl fun _ _ => sum_congr rfl fun _ _ => sum_comm
lemma S4p (K : ι × ι → ι × ι → ℝ) : ∑ p, ∑ q, K p q = S4 fun a b c d => K (a, b) (c, d) := by simp only [S4, Fintype.sum_prod_type]
lemma S4d (Y : ι → ι → ι → ι → ℝ) (g : ι → ι → ℝ) : S4 (fun a b c d => Y a b c d * (dl a c * g b d)) = ∑ a, ∑ b, (∑ c, Y c a c b) * g a b := by
  simp [S4, dl, sum_mul]; exact (sum3 _ _ _ _).symm
def Fac (Y : ι → ι → ι → ι → ℝ) (s : Finset (ℕ × ℕ)) (B : ℕ × ℕ → ι → ι → ℝ) : Prop := ∀ a b c d, Y a b c d = ∑ k ∈ s, B k a b * B k c d
variable {Y : ι → ι → ι → ι → ℝ} {s : Finset (ℕ × ℕ)} {B : ℕ × ℕ → ι → ι → ℝ}
lemma Fac.eq (f : Fac Y s B) (K) : ∑ k ∈ s, Qf K (fun p : ι × ι => B k p.1 p.2) = S4 fun a b c d => Y a b c d * K (a, b) (c, d) := by
  unfold Qf; rw [← sum3, S4p]; apply S4c; intros; rw [f, sum_mul]; sc; /-> a✝¹ b✝ c✝ d✝ : ι;  x✝ : ℕ × ℕ;  a✝ : x✝ ∈ s  ⊢ (fun p => B x✝ p.1 p.2) (a✝¹, b✝) * K (a✝¹, b✝) (c✝, d✝) * (fun p => B x✝ p.1 p.2) (c✝, d✝) = B x✝ a✝¹ b✝ * B x✝ c✝ d✝ * K (a✝¹, b✝) (c✝, d✝) -/ ring
lemma Fac.nn (f : Fac Y s B) {K} (h : PK K) : 0 ≤ S4 fun a b c d => Y a b c d * K (a, b) (c, d) := f.eq K ▸ sum_nonneg fun _ _ => h _
lemma Fac.kr (f : Fac Y s B) {T g : ι → ι → ℝ} (t : PK T) (h : PK g) (e : ∀ a b, g a b = g b a) : 0 ≤ S4 fun a b c d => Y a b c d * (T a c * g b d) :=
  by
  have a := (t.comp (@Prod.fst ι ι)).mul (h.comp (@Prod.snd ι ι)) fun _ _ => e _ _
  --> a : PK fun i j => T i.1 j.1 * g i.2 j.2
  have b := f.nn a
  --> b : 0 ≤ S4 fun a b c d => Y a b c d * (T (a, b).1 (c, d).1 * g (a, b).2 (c, d).2)
  exact b
lemma cG0 (r : RDM N ν S g G) (T : PK fun a b => dl a b - S a b) (f : Fac Y s B) (α : ℕ × ℕ → ℝ) :
    0 ≤ ∑ a, ∑ b, (∑ c, Y c a c b) * g a b + S4 (fun a b c d => Y c a b d * G a b c d) + 2 * ∑ a, ∑ b, (∑ k ∈ s, α k * B k a b) * g a b + (∑ k ∈ s, α k ^ 2) * ν := by
  have a := sum_nonneg (s := s) fun k _ => r.G0 (fun p => B k p.1 p.2) (α k)
  --> a : 0 ≤ ∑ i ∈ s, ((Qf (fun p q => S p.1 q.1 * g p.2 q.2 + G p.2 q.1 p.1 q.2) fun p => B i p.1 p.2) + 2 * α i * ∑ p, B i p.1 p.2 * g p.1 p.2 + α i ^ 2 * ν)
  have b := f.kr T r.gp r.gs
  --> b : 0 ≤ S4 fun a b c d => Y a b c d * ((dl a c - S a c) * g b d)
  have e : S4 (fun a b c d => Y a b c d * G b c a d) = S4 fun a b c d => Y c a b d * G a b c d := (w12 _).trans (w23 _)
  have l : ∑ k ∈ s, 2 * α k * ∑ p : ι × ι, B k p.1 p.2 * g p.1 p.2 = 2 * ∑ a, ∑ b, (∑ k ∈ s, α k * B k a b) * g a b := by
    simp only [Fintype.sum_prod_type, mul_sum, sum_mul]; rw [← sum3]; sc; /-> x✝² : ι;  a✝² : x✝² ∈ univ;  x✝¹ : ι;  a✝¹ : x✝¹ ∈ univ;  x✝ : ℕ × ℕ;  a✝ : x✝ ∈ s  ⊢ 2 * α x✝ * (B x✝ x✝² x✝¹ * g x✝² x✝¹) = 2 * (α x✝ * B x✝ x✝² x✝¹ * g x✝² x✝¹) -/ ring
  simp only [sum_add_distrib, f.eq, l, mul_add, sub_mul, mul_sub, S4a, S4s, S4d, ← sum_mul] at a b; /-> a : 0 ≤ ((S4 fun a b c d => Y a b c d * (S a c * g b d)) + S4 fun a b c d => Y a b c d * G b c a d) + 2 * ∑ a, ∑ b, (∑ k ∈ s, α k * B k a b) * g a b + (∑ i ∈ s, α i ^ 2) * ν;  b : 0 ≤ ∑ a, ∑ b, (∑ c, Y c a c b) * g a b - S4 fun a b c d => Y a b c d * (S a c * g b d) -/ linarith
lemma cG1 (r : RDM N ν S g G) (T : PK fun a b => dl a b - S a b) (f : Fac Y s B) :
    0 ≤ 3 * ∑ a, ∑ b, (∑ c, Y c a c b) * g a b - S4 (fun a b c d => Y c a b d * G a b c d) - 2 * S4 fun a b c d => Y d a b c * G a b c d := by
  have a := f.nn r.G1
  --> a : 0 ≤ S4 fun a b c d => Y a b c d * (3 * (S (a, b).1 (c, d).1 * g (a, b).2 (c, d).2) - G (a, b).2 (c, d).1 (a, b).1 (c, d).2 - 2 * G (a, b).2 (c, d).1 (c, d).2 (a, b).1)
  have b := f.kr T r.gp r.gs
  --> b : 0 ≤ S4 fun a b c d => Y a b c d * ((dl a c - S a c) * g b d)
  have e : S4 (fun a b c d => Y a b c d * G b c a d) = S4 fun a b c d => Y c a b d * G a b c d := (w12 _).trans (w23 _)
  have l : S4 (fun a b c d => Y a b c d * G b c d a) = S4 fun a b c d => Y d a b c * G a b c d := ((w12 _).trans (w23 _)).trans (w34 _)
  simp only [sub_mul, mul_sub, S4s, S4d, mul_left_comm _ (2:ℝ), mul_left_comm _ (3:ℝ), S4m] at a b; /-> a : 0 ≤ ((3 * S4 fun a b c d => Y a b c d * (S a c * g b d)) - S4 fun a b c d => Y a b c d * G b c a d) - 2 * S4 fun a b c d => Y a b c d * G b c d a;  b : 0 ≤ ∑ a, ∑ b, (∑ c, Y c a c b) * g a b - S4 fun a b c d => Y a b c d * (S a c * g b d) -/ linarith
lemma cQ (r : RDM N ν S g G) (sy : ∀ a b, S a b = S b a) (T : PK fun a b => dl a b - S a b) (f : Fac Y s B) {z : ℝ} (hz : z = 1 ∨ z = -1) (hB : ∀ k a b, B k b a = z * B k a b) :
    0 ≤ 2 * (2 - z) * (ν * ∑ a, ∑ b, Y a b a b - ∑ a, ∑ b, (∑ c, Y c a c b) * g a b) + S4 fun a b c d => Y a b c d * G a b c d := by
  have p (K : ι → ι → ι → ι → ℝ) : S4 (fun a b c d => Y a b c d * K a b c d) = z * S4 fun a b c d => Y a b c d * K b a c d := by
    rw [w12, ← S4m]; refine S4c fun a b c d => ?_; /-> a b c d : ι  ⊢ Y b a c d * K b a c d = z * (Y a b c d * K b a c d) -/ simp only [f _, hB _ a b, mul_assoc, ← mul_sum]
  have q (K : ι → ι → ι → ι → ℝ) : S4 (fun a b c d => Y a b c d * K a b c d) = z * S4 fun a b c d => Y a b c d * K a b d c := by
    rw [w34, ← S4m]; refine S4c fun a b c d => ?_; /-> a b c d : ι  ⊢ Y a b d c * K a b d c = z * (Y a b c d * K a b d c) -/ simp only [f _, hB _ c d, mul_left_comm _ z, ← mul_sum, mul_assoc]
  have a := f.nn r.Q
  --> a : 0 ≤ S4 fun a b c d => Y a b c d * (2 * (2 * ν * S (a, b).1 (c, d).1 * S (a, b).2 (c, d).2 - S (a, b).1 (c, d).1 * g (a, b).2 (c, d).2 - S (a, b).2 (c, d).2 * g (a, b).1 (c, d).1) - (2 * ν * S (a, b).1 (c, d).2 * S (a, b).2 (c, d).1 - S (a, b).1 (c, d).2 * g (a, b).2 (c, d).1 - S (a, b).2 (c, d).1 * g (a, b).1 (c, d).2) + G (a, b).1 (a, b).2 (c, d).1 (c, d).2)
  have b := f.kr T r.gq fun a b => by rw [sy, r.gs]
  --> b : 0 ≤ S4 fun a b c d => Y a b c d * ((dl a c - S a c) * (2 * ν * S b d - g b d))
  have c := mul_nonneg r.nu (f.kr T T fun a b => by simp [sy a b, dl, eq_comm])
  --> c : 0 ≤ ν * S4 fun a b c d => Y a b c d * ((dl a c - S a c) * (dl b d - S b d))
  have e1 := p fun a b c d => S b d * g a c
  --> e1 : (S4 fun a b c d => Y a b c d * (S b d * g a c)) = z * S4 fun a b c d => Y a b c d * (S a d * g b c)
  have e2 := q fun a b c d => S a d * g b c
  --> e2 : (S4 fun a b c d => Y a b c d * (S a d * g b c)) = z * S4 fun a b c d => Y a b c d * (S a c * g b d)
  have e3 := p fun a b c d => S b c * g a d
  --> e3 : (S4 fun a b c d => Y a b c d * (S b c * g a d)) = z * S4 fun a b c d => Y a b c d * (S a c * g b d)
  have e4 := q fun a b c d => S a d * S b c
  --> e4 : (S4 fun a b c d => Y a b c d * (S a d * S b c)) = z * S4 fun a b c d => Y a b c d * (S a c * S b d)
  have e5 := (p fun a b c d => S a c * dl b d).trans (congrArg _ ((q _).trans (congrArg _ (S4c fun a b c d => by rw [mul_comm (S _ _)]))))
  --> e5 : (S4 fun a b c d => Y a b c d * (S a c * dl b d)) = z * (z * S4 fun a b c d => Y a b c d * (dl a c * S b d))
  have e6 : S4 (fun a b c d => Y a b c d * (dl a c * dl b d)) = ∑ a, ∑ b, Y a b a b := by simp [S4, dl]
  simp only [sub_mul, mul_sub, mul_add, S4a, S4s, mul_assoc, mul_left_comm _ (2:ℝ), mul_left_comm (Y ..) ν, mul_left_comm (S ..) ν, mul_left_comm (dl ..) ν, S4m] at a b c
  --> a : 0 ≤ ((2 * (2 * (ν * S4 fun a b c d => Y a b c d * (S a c * S b d))) - 2 * S4 fun a b c d => Y a b c d * (S a c * g b d)) - 2 * S4 fun a b c d => Y a b c d * (S b d * g a c)) - ((2 * (ν * S4 fun a b c d => Y a b c d * (S a d * S b c)) - S4 fun a b c d => Y a b c d * (S a d * g b c)) - S4 fun a b c d => Y a b c d * (S b c * g a d)) + S4 fun a b c d => Y a b c d * G a b c d
  --> b : 0 ≤ 2 * (ν * S4 fun a b c d => Y a b c d * (dl a c * S b d)) - 2 * (ν * S4 fun a b c d => Y a b c d * (S a c * S b d)) - ((S4 fun a b c d => Y a b c d * (dl a c * g b d)) - S4 fun a b c d => Y a b c d * (S a c * g b d))
  --> c : 0 ≤ ((ν * S4 fun a b c d => Y a b c d * (dl a c * dl b d)) - ν * S4 fun a b c d => Y a b c d * (S a c * dl b d)) - ((ν * S4 fun a b c d => Y a b c d * (dl a c * S b d)) - ν * S4 fun a b c d => Y a b c d * (S a c * S b d))
  rw [e1, e2, e3, e4] at a; rw [e5] at c; rw [← e6, ← S4d]
  --> a : 0 ≤ … - 2 * (z * (z * S4 fun a b c d => Y a b c d * (S a c * g b d))) - ((2 * (ν * (z * S4 fun a b c d => Y a b c d * (S a c * S b d))) - z * S4 fun a b c d => Y a b c d * (S a c * g b d)) - z * S4 fun a b c d => Y a b c d * (S a c * g b d)) + …
  --> c : 0 ≤ … - ν * (z * (z * …)) - ((ν * S4 fun a b c d => Y a b c d * (dl a c * S b d)) - …)
  --> ⊢ 0 ≤ 2 * (2 - z) * ((ν * S4 fun a b c d => Y a b c d * (dl a c * dl b d)) - S4 fun a b c d => Y a b c d * (dl a c * g b d)) + …
  rcases hz with rfl | rfl <;> linarith
lemma cX (r : RDM N ν S g G) (T : PK fun a b => dl a b - S a b) {X : ι → ι → ℝ} (hX : PK X) {x : ℝ} (hx : 0 ≤ x) {y : ι → ℝ} (hy : ∀ a, 0 ≤ y a) :
    0 ≤ (N - 1) * ∑ a, ∑ b, X a b * g a b - ∑ a, ∑ b, (if a = b then 2 * (N - 1) * x + y a else 0) * g a b
      + S4 (fun a b c d => (if b = d then (if a = c then x else 0) - X a c else 0) * G a b c d) + (N * (N - 1) * x + 2 * ∑ a, y a) * ν := by
  have a := hX.tr r.C1 fun a b => by simp only [r.gs a b, r.Gs a _ b]
  --> a : 0 ≤ ∑ i, ∑ j, X i j * ((N - 1) * g i j - ∑ c, G i c j c)
  have b := mul_nonneg hx r.C0
  --> b : 0 ≤ x * (N * (N - 1) * ν - 2 * (N - 1) * ∑ a, g a a + ∑ a, ∑ b, G a b a b)
  have c : ∑ a, y a * g a a ≤ ∑ a, y a * (2 * ν) := sum_le_sum fun a _ => mul_le_mul_of_nonneg_left (by
    --> a : ι;  x✝ : a ∈ univ  ⊢ g a a ≤ 2 * ν
    have u := r.gq (dl a); have v := T (dl a); simp [Qf, dl] at u v; nlinarith [r.nu]) (hy a)
  generalize hM : N - 1 = M at *
  --> M : ℝ;  hM : N - 1 = M;  a : 0 ≤ ∑ i, ∑ j, X i j * (M * g i j - ∑ c, G i c j c)
  --> b : 0 ≤ x * (N * M * ν - 2 * M * ∑ a, g a a + ∑ a, ∑ b, G a b a b)
  --> ⊢ 0 ≤ (M * ∑ a, ∑ b, X a b * g a b - ∑ a, ∑ b, (if a = b then 2 * M * x + y a else 0) * g a b + …) + (N * M * x + 2 * ∑ a, y a) * ν
  simp only [mul_sub, sum_sub_distrib, mul_left_comm _ M, ← mul_sum] at a
  --> a : 0 ≤ M * ∑ i, ∑ i_1, X i i_1 * g i i_1 - ∑ x, ∑ x_1, X x x_1 * ∑ c, G x c x_1 c
  rw [← sum_mul] at c; rw [w23]
  --> c : ∑ a, y a * g a a ≤ (∑ i, y i) * (2 * ν)
  --> ⊢ 0 ≤ (… + S4 fun a b c d => (if c = d then (if a = b then x else 0) - X a b else 0) * G a c b d) + (N * M * x + 2 * ∑ a, y a) * ν
  simp [S4, add_mul, sub_mul, sum_add_distrib, ← mul_sum]; /-> ⊢ 0 ≤ M * ∑ a, ∑ b, X a b * g a b - (2 * M * x * ∑ i, g i i + ∑ x, y x * g x x) + (x * ∑ i, ∑ i_1, G i i_1 i i_1 - ∑ x, ∑ x_1, X x x_1 * ∑ i, G x i x_1 i) + (N * M * x * ν + (2 * ∑ a, y a) * ν) -/ linarith
end
def ext {m} (x : Fin m → ℝ) (a : ℕ) : ℝ := if h : a < m then x ⟨a, h⟩ else 0
lemma psd_pk {m K} : psd m K ↔ PK fun a b : Fin m => K a b :=
  ⟨fun h x => by simpa [Qf, sum_range, _root_.ext] using h (_root_.ext x), fun h x => by simpa [Qf, sum_range] using h fun a => x a⟩
lemma blocks {E : Type} [MeasurableSpace E] {μ : Measure E} {n} {f g : ℕ → E → ℝ} (I : ∀ h < n, ∀ k < n, Integrable (fun y => f h y * g k y) μ)
    (z : ∀ h < n, ∀ k < n, h ≠ k → ∫ y, f h y * g k y ∂μ = 0) : HI μ (fun y => (∑ h ∈ range n, f h y) * ∑ h ∈ range n, g h y) (∑ h ∈ range n, ∫ y, f h y * g h y ∂μ) :=
  (HI.sr fun h a => HI.sr fun k b => (I h a k b).hi).of (fun y => sum_mul_sum ..) (scr fun h a => (s1 a fun k b e => z h a k b e.symm).symm)
lemma blk8 {f g : ℕ → Space → ℝ} (a : ∀ h < 8, BI (f h) ∧ Ev h (f h)) (b : ∀ h < 8, BI (g h) ∧ Ev h (g h)) : ip (lc 8 1 f) (lc 8 1 g) = ∑ h ∈ range 8, ip (f h) (g h) :=
  (blocks (fun h p k q => ((a h p).1.mul (b k q).1).2) fun h p k q => ip_zero (a h p).2 (b k q).2 p q).eq (by simp [lc])
lemma goer {θ c : ℝ} {V X A e f} (o : Op θ V X A) (b : BI e) (n : Nice f) (hc : 0 < c) :
    Af θ V (fun y => f y - X y) (fun y => f y - X y) - c * (∫ y, (f y - X y) ^ 2) + 2 * ip e f + ((ip A X - ip A A / c) + (2 * ip A e / c - 2 * ip X e - ip e e / c)) ≤ Af θ V f f := by
  have d := n.sub o.n; have v := o.v; have x := o.n.b; have a := o.b
  --> d : Nice fun x => f x - X x;  v : BC V;  x : BI X;  a : BI A
  have := (((((((((af_hi θ v d d).add ((af_hi θ v o.n n).c 2)).sub (af_hi θ v o.n o.n)).sub (d.b.sq.2.hi.c c)).add ((b.h n.b).c 2)).add (((a.h x).sub (a.h n.b)).c 2)).sub ((x.h b).c 2))).add
    (((((a.h b).c 2).sub (a.h a)).sub (b.h b)).c c⁻¹)).le (af_hi θ v n n) fun y => by
      --> y : Space  ⊢ (long)
      have : 0 ≤ (c * (f y - X y) + A y - e y) ^ 2 / c := by positivity
      simp only [fderiv_fun_sub (n.d _) (o.n.d _), ContinuousLinearMap.sub_apply, Fin.sum_univ_three]
      refine sub_nonneg.1 (this.trans_eq ?_); field_simp; ring
  --> this : ((Af θ V (fun x => f x - X x) fun x => f x - X x) + 2 * Af θ V X f - Af θ V X X - c * ∫ (x : Space), (f x - X x) ^ 2) + 2 * ip e f + 2 * (ip A X - ip A f) - 2 * ip X e + c⁻¹ * (2 * ip A e - ip A A - ip e e) ≤ Af θ V f f
  rw [o.w _ n, o.w _ o.n] at this; /-> this : (… + 2 * ip A f - ip A X - c * ∫ (x : Space), (f x - X x) ^ 2) + 2 * ip e f + 2 * (ip A X - ip A f) - 2 * ip X e + … ≤ Af θ V f f -/ exact le_trans (le_of_eq (by ring)) this
lemma af_self (θ V f) : Af θ V f f = θ / 2 * kin ek f + ∫ y, V y * f y ^ 2 := by simp only [Af, kin, sq]
lemma schur {n} {G : ℕ → ℕ → ℝ} {w : ℕ → ℝ} (s : ∀ k l, G k l = G l k) (h : ∀ k < n, 0 < w k ∧ ∑ l ∈ range n, |G k l| * w l ≤ w k) (y : ℕ → ℝ) :
    ∑ k ∈ range n, y k * ∑ l ∈ range n, y l * G k l ≤ ∑ k ∈ range n, y k ^ 2 := by
  have a : ∑ k ∈ range n, ∑ l ∈ range n, y k ^ 2 / w k * (|G k l| * w l) ≤ ∑ k ∈ range n, y k ^ 2 := sle fun k p => by
    --> k : ℕ;  p : k < n  ⊢ ∑ l ∈ range n, y k ^ 2 / w k * (|G k l| * w l) ≤ y k ^ 2
    obtain ⟨u, v⟩ := h k p; rw [← mul_sum]; grw [v]; /-> u : 0 < w k;  v : ∑ l ∈ range n, |G k l| * w l ≤ w k  ⊢ y k ^ 2 / w k * w k ≤ y k ^ 2 -/ rw [div_mul_cancel₀ _ u.ne']
  have b := a; rw [sum_comm] at b
  --> b : ∑ y_1 ∈ range n, ∑ x ∈ range n, y x ^ 2 / w x * (|G x y_1| * w y_1) ≤ ∑ k ∈ range n, y k ^ 2
  have c : ∑ k ∈ range n, ∑ l ∈ range n, 2 * (y k * (y l * G k l)) ≤ ∑ k ∈ range n, ∑ l ∈ range n, (y k ^ 2 / w k * (|G k l| * w l) + y l ^ 2 / w l * (|G l k| * w k)) := sle fun k p => sle fun l q => by
    --> k : ℕ;  p : k < n;  l : ℕ;  q : l < n
    --> ⊢ 2 * (y k * (y l * G k l)) ≤ y k ^ 2 / w k * (|G k l| * w l) + y l ^ 2 / w l * (|G l k| * w k)
    have u := (h k p).1; have v := (h l q).1; rw [s l k]; field_simp
    --> u : 0 < w k;  v : 0 < w l
    --> ⊢ 2 * y k * y l * G k l * w k * w l ≤ |G k l| * (y k ^ 2 * w l ^ 2 + y l ^ 2 * w k ^ 2)
    nlinarith [mul_nonneg (sub_nonneg.2 (le_abs_self (G k l))) (sq_nonneg (y k * w l + y l * w k)), mul_nonneg (sub_nonneg.2 (neg_abs_le (G k l))) (sq_nonneg (y k * w l - y l * w k))]
  simp only [sum_add_distrib, ← mul_sum] at a c; /-> a : ∑ x ∈ range n, y x ^ 2 / w x * ∑ i ∈ range n, |G x i| * w i ≤ ∑ k ∈ range n, y k ^ 2;  c : 2 * ∑ i ∈ range n, y i * ∑ i_1 ∈ range n, y i_1 * G i i_1 ≤ ∑ x ∈ range n, y x ^ 2 / w x * ∑ i ∈ range n, |G x i| * w i + ∑ x ∈ range n, ∑ x_1 ∈ range n, y x_1 ^ 2 / w x_1 * (|G x_1 x| * w x) -/ linarith
lemma gL_le {a l x h : ℝ} (p : 0 ≤ a) (u : l ≤ x) (v : x ≤ h) (c) : gL a c l h ≤ ga a c x := by
  simp only [gL, gx, ga, exp_le_exp, neg_mul, neg_le_neg_iff, sub_zero]
  --> ⊢ a * (x - c) ^ 2 ≤ a * max (h - c) (c - l) ^ 2
  exact mul_le_mul_of_nonneg_left (sq_le_sq' (by linarith [le_max_right (h-c) (c-l)]) (by linarith [le_max_left (h-c) (c-l)])) p
lemma ga_le {a x c d : ℝ} (p : 0 ≤ a) (u : d ≤ |x - c|) : ga a c x ≤ gx a 0 (max 0 d) := by
  simp only [gx, ga, exp_le_exp, neg_mul, neg_le_neg_iff, sub_zero]; rw [← sq_abs (x - c)]; gcongr; /-> ⊢ max 0 d ≤ |x - c| -/ simpa
lemma gH_ge {a l x h : ℝ} (p : 0 ≤ a) (u : l ≤ x) (v : x ≤ h) (c) : ga a c x ≤ gH a c l h :=
  ga_le p (max_le (by linarith [le_abs_self (x-c)]) (by linarith [neg_abs_le (x-c)]))
lemma le_mix {t a b c : ℝ} (h : 0 ≤ t ∧ t ≤ 1) (u : c ≤ a) (v : c ≤ b) : c ≤ mix t a b := by unfold mix; /-> ⊢ c ≤ (1 - t) * a + t * b -/ nlinarith [h.1, h.2]
lemma sum_lt {n K} (h : n ≤ K) (f : ℕ → ℝ) : ∑ k ∈ range K, (if k < n then f k else 0) = ∑ k ∈ range n, f k := by
  rw [← sum_filter]; congr 1; ext; simp; omega
lemma tri_lt {w n} (h : w < tri n 0) : tu w < n ∧ tv w < n := by
  simp only [tri, Nat.max_zero, Nat.min_zero, add_zero] at h
  --> h : w < n * (n + 1) / 2
  induction n with
  --> h : w < 0 * (0 + 1) / 2  ⊢ tu w < 0 ∧ tv w < 0
  | zero => omega
  | succ n ih =>
    --> ih : w < n * (n + 1) / 2 → tu w < n ∧ tv w < n;  h : w < (n + 1) * (n + 1 + 1) / 2
    --> ⊢ tu w < n + 1 ∧ tv w < n + 1
    rw [tr_succ] at h; by_cases k : w < n * (n+1) / 2
    --> h : w < n * (n + 1) / 2 + (n + 1);  k : w < n * (n + 1) / 2
    · have := ih k; /-> this : tu w < n ∧ tv w < n -/ omega
    --> h : w < n * (n + 1) / 2 + (n + 1);  k : ¬w < n * (n + 1) / 2
    obtain ⟨j, rfl⟩ := Nat.exists_eq_add_of_le (not_lt.1 k)
    --> j : ℕ
    --> ih : n * (n + 1) / 2 + j < n * (n + 1) / 2 → tu (n * (n + 1) / 2 + j) < n ∧ tv (n * (n + 1) / 2 + j) < n
    --> h : n * (n + 1) / 2 + j < n * (n + 1) / 2 + (n + 1);  k : ¬n * (n + 1) / 2 + j < n * (n + 1) / 2
    --> ⊢ tu (n * (n + 1) / 2 + j) < n + 1 ∧ tv (n * (n + 1) / 2 + j) < n + 1
    rw [tv, tu_at n j (by omega)]; /-> ⊢ n < n + 1 ∧ n * (n + 1) / 2 + j - n * (n + 1) / 2 < n + 1 -/ omega
lemma zprod (a b : ℕ) : ((zpos a b : ℝ) - zneg a b) * zsc = ((a : ℝ) - zO) / 268435456 * (((b : ℝ) - zO) / 268435456) := by
  have e (a : ℕ) : (a : ℝ) - zO = (a - zO : ℕ) - (zO - a : ℕ) := by
    generalize zO = o; /-> o : ℕ  ⊢ ↑a - ↑o = ↑(a - o) - ↑(o - a) -/ rcases le_total a o with h | h <;> simp [h]
  rw [e a, e b]; unfold zpos zneg zsc; generalize zO = o; push_cast; /-> o : ℕ  ⊢ (↑(a - o) * ↑(b - o) + ↑(o - a) * ↑(o - b) - (↑(a - o) * ↑(o - b) + ↑(o - a) * ↑(b - o))) * (1 / 72057594037927936) = (↑(a - o) - ↑(o - a)) / 268435456 * ((↑(b - o) - ↑(o - b)) / 268435456) -/ ring
lemma s16 (f : ℕ → ℕ → ℝ) : ∑ x ∈ range 16, f (x / 2) (x % 2) = ∑ h ∈ range 8, (f h 0 + f h 1) := by simp [sum_range_succ]; /-> ⊢ f 0 0 + f 0 1 + f 1 0 + f 1 1 + f 2 0 + f 2 1 + f 3 0 + f 3 1 + f 4 0 + f 4 1 + f 5 0 + f 5 1 + f 6 0 + f 6 1 + f 7 0 + f 7 1 = f 0 0 + f 0 1 + (f 1 0 + f 1 1) + (f 2 0 + f 2 1) + (f 3 0 + f 3 1) + (f 4 0 + f 4 1) + (f 5 0 + f 5 1) + (f 6 0 + f 6 1) + (f 7 0 + f 7 1) -/ ring
lemma qf_sq {ι : Type} [Fintype ι] (s : Finset ℕ) (t : ℕ → Finset ℕ) (z : ℕ → ℕ → ι → ℝ) (x) :
    Qf (fun p q => ∑ h ∈ s, ∑ k ∈ t h, z h k p * z h k q) x = ∑ h ∈ s, ∑ k ∈ t h, (∑ p, z h k p * x p) ^ 2 := by
  simp only [Qf, sq, mul_sum, sum_mul]; rw [sum3]; sc; rw [sum3]; sc; /-> x✝³ : ℕ;  a✝³ : x✝³ ∈ s;  x✝² : ℕ;  a✝² : x✝² ∈ t x✝³;  x✝¹ : ι;  a✝¹ : x✝¹ ∈ univ;  x✝ : ι;  a✝ : x✝ ∈ univ  ⊢ x x✝¹ * (z x✝³ x✝² x✝¹ * z x✝³ x✝² x✝) * x x✝ = z x✝³ x✝² x✝ * x x✝ * (z x✝³ x✝² x✝¹ * x x✝¹) -/ ring

section
variable {N : ℕ}
def dt (f : Fin N → Space → ℝ) (x : Cf N) : ℝ := ∏ i, f i (x i)
lemma dt_nice {f : Fin N → Space → ℝ} (h : ∀ i, Nice (f i)) : Nice (dt f) :=
  nice_prod (E := Cf N) (fun i => .proj i) (fun _ h => (HI.pi fun i => (h i).hi).1) h
def edn (θ : ℝ) (V : Space → ℝ) (W : Space × Space → ℝ) (E : ℝ) (f g : Cf N → ℝ) (x : Cf N) : ℝ :=
  θ / 2 * ∑ i, ∑ k, fderiv ℝ f x (vv i k) * fderiv ℝ g x (vv i k) + (PB V W x - E) * (f x * g x)
lemma prod_at (i : Fin N) (a b : Fin N → ℝ) : ∏ j, (if j = i then a j else b j) = a i * ∏ j, if j = i then 1 else b j := by simp [prod_ite, filter_eq']
lemma hi_at {u : Space → ℝ} {a} (h : HI volume u a) {f : Fin N → Space → ℝ} {b : Fin N → ℝ} (k : ∀ j, HI volume (f j) (b j)) (i) :
    HI volume (fun x : Cf N => u (x i) * ∏ j, if j = i then 1 else f j (x j)) (a * ∏ j, if j = i then 1 else b j) :=
  (HI.pi (f := fun j y => if j = i then u y else f j y) (a := fun j => if j = i then a else b j) fun j => by split_ifs; exacts [h, k j]).of
    (fun x => (prod_at i (fun j => u (x j)) _).symm) (prod_at i (fun _ => a) _).symm
lemma hi_two {u : Space × Space → ℝ} {a} (h : HI volume u a) {f : Fin N → Space → ℝ} {b : Fin N → ℝ} (k : ∀ j, HI volume (f j) (b j)) {i j} (e : i ≠ j) :
    HI volume (fun x : Cf N => u (x i, x j) * ∏ l, if l = i ∨ l = j then 1 else f l (x l)) (a * ∏ l, if l = i ∨ l = j then 1 else b l) := by
  obtain ⟨n, rfl⟩ : ∃ n, N = n + 2 := ⟨N - 2, by omega⟩
  obtain ⟨σ, rfl, rfl⟩ : ∃ σ : Equiv.Perm _, σ 0 = i ∧ σ 1 = j := ⟨Equiv.swap 0 i * Equiv.swap 1 (Equiv.swap 0 i j), by
    --> ⊢ (Equiv.swap 0 i * Equiv.swap 1 ((Equiv.swap 0 i) j)) 0 = i
    rw [Equiv.Perm.mul_apply, Equiv.swap_apply_of_ne_of_ne (x := 0)] <;> simp [eq_comm (a := (0 : Fin _)), Equiv.swap_apply_eq_iff, e.symm], by simp⟩
  --> σ : Equiv.Perm (Fin (n + 2));  e : σ 0 ≠ σ 1
  --> ⊢ HI volume (fun x => u (x (σ 0), x (σ 1)) * ∏ l, if l = σ 0 ∨ l = σ 1 then 1 else f l (x l)) (a * ∏ l, if l = σ 0 ∨ l = σ 1 then 1 else b l)
  have p (b : Fin (n+2) → ℝ) : (∏ l, if l = σ 0 ∨ l = σ 1 then 1 else b l) = ∏ l : Fin n, b (σ l.succ.succ) := by
    rw [← Equiv.prod_comp σ]; /-> ⊢ (∏ i, if σ i = σ 0 ∨ σ i = σ 1 then 1 else b (σ i)) = ∏ l, b (σ l.succ.succ) -/ simp [Fin.prod_univ_succ, Fin.succ_succ_ne_one]
  have q := HI.pi fun l : Fin n => k (σ l.succ.succ)
  --> q : HI volume (fun x => ∏ i, f (σ i.succ.succ) (x i)) (∏ i, b (σ i.succ.succ))
  have r : HI volume (fun z : (Space × Space) × Cf n => u z.1 * ∏ l : Fin n, f (σ l.succ.succ) (z.2 l)) (a * ∏ l : Fin n, b (σ l.succ.succ)) :=
    ⟨h.1.mul_prod q.1, by rw [← h.2, ← q.2, ← integral_prod_mul]; /-> ⊢ ∫ (x : (Space × Space) × Cf n), (fun z => u z.1 * ∏ l, f (σ l.succ.succ) (z.2 l)) x = ∫ (z : (Space × Space) × (Fin n → Space)), u z.1 * ∏ i, f (σ i.succ.succ) (z.2 i) ∂volume.prod volume -/ rfl⟩
  simp only [p]
  --> ⊢ HI volume (fun x => u (x (σ 0), x (σ 1)) * ∏ l, f (σ l.succ.succ) (x (σ l.succ.succ))) (a * ∏ l, b (σ l.succ.succ))
  exact (((r.mp (volume_preserving_prodAssoc).symm).mp ((MeasurePreserving.id volume).prod (volume_preserving_piFinSuccAbove (fun _ : Fin (n+1) => Space) 0))).mp
    (volume_preserving_piFinSuccAbove (fun _ : Fin (n+2) => Space) 0)).mp (volume_measurePreserving_piCongrLeft (fun _ => Space) σ).symm
def ME (θ : ℝ) (V : Space → ℝ) (W : Space × Space → ℝ) (E : ℝ) (f g : Fin N → Space → ℝ) : ℝ :=
  ∑ i, Af θ V (f i) (g i) * (∏ j, if j = i then 1 else ip (f j) (g j))
  + ps (fun i j => rp W (f i) (g i) (f j) (g j) * ∏ l, if l = i ∨ l = j then 1 else ip (f l) (g l)) - E * ∏ j, ip (f j) (g j)
variable {θ E : ℝ} {V : Space → ℝ} {W : Space × Space → ℝ}
lemma me_perm (f g : Fin N → Space → ℝ) (σ : Equiv.Perm (Fin N)) : ME θ V W E (fun i => f (σ i)) (fun i => g (σ i)) = ME θ V W E f g := by
  unfold ME
  refine congrArg₂ _ (congrArg₂ _ (Fintype.sum_equiv σ _ _ fun i => congrArg _ ?_) (Eq.trans ?_ (ps_perm _ σ))) (congrArg _ ?_)
  rotate_left; refine congrArg ps (funext₂ fun i j => congrArg (rp W _ _ _ _ * ·) ?_)
  --> i j : Fin N
  --> ⊢ (∏ l, if l = i ∨ l = j then 1 else ip ((fun i => f (σ i)) l) ((fun i => g (σ i)) l)) = ∏ l, if l = σ i ∨ l = σ j then 1 else ip (f l) (g l)
  all_goals exact Fintype.prod_equiv σ _ _ (by simp)
lemma me_hi (v : BC V) (w : BC W) {f g : Fin N → Space → ℝ} (a : ∀ i, Nice (f i)) (b : ∀ i, Nice (g i)) : HI volume (edn θ V W E (dt f) (dt g)) (ME θ V W E f g) := by
  have k (j) := (a j).b.h (b j).b
  --> k : ∀ (j : Fin N), HI volume (fun y => f j y * g j y) (ip (f j) (g j))
  refine (((HI.sum univ fun i _ => hi_at (af_hi θ v (a i) (b i)) k i).add (HI.ps fun i j e => hi_two (rp_hi w (a i).b (b i).b (a j).b (b j).b) k e)).sub ((HI.pi k).c E)).of (fun x => ?_) rfl
  --> x : Cf N
  --> ⊢ edn θ V W E (dt f) (dt g) x = ((∑ i, (θ / 2 * ∑ k, (fderiv ℝ (f i) (x i)) (ek k) * (fderiv ℝ (g i) (x i)) (ek k) + V (x i) * (f i (x i) * g i (x i))) * ∏ j, if j = i then 1 else f j (x j) * g j (x j)) + ps fun i j => W (x i, x j) * (f i (x i, x j).1 * g i (x i, x j).1 * (f j (x i, x j).2 * g j (x i, x j).2)) * ∏ l, if l = i ∨ l = j then 1 else f l (x l) * g l (x l)) - E * ∏ i, f i (x i) * g i (x i)
  have D {f : Fin N → Space → ℝ} (a : ∀ i, Nice (f i)) (i k) : fderiv ℝ (dt f) x (vv i k) = fderiv ℝ (f i) (x i) (ek k) * ∏ j, if j = i then 1 else f j (x j) := by
    refine (fd_prod1 (E := Cf N) (fun i => .proj i) a x _ i (by simp +contextual [vv])).trans ?_
    --> ⊢ (∏ j, if j = i then (fderiv ℝ (f j) ((ContinuousLinearMap.proj j) x)) ((ContinuousLinearMap.proj j) (vv i k)) else f j ((ContinuousLinearMap.proj j) x)) = …
    rw [prod_at]; /-> ⊢ ((fderiv ℝ (f i) ((ContinuousLinearMap.proj i) x)) ((ContinuousLinearMap.proj i) (vv i k)) * ∏ j, if j = i then 1 else …) = … -/ simp [vv]
  have P (i) (u : Fin N → ℝ) : ∏ j, u j = u i * ∏ j, if j = i then 1 else u j := by rw [← prod_at]; /-> ⊢ ∏ j, u j = ∏ j, if j = i then u j else u j -/ simp
  simp only [edn, D a, D b, PB, sub_mul, add_mul _ _ (dt f x * _), ← ps_mul, sum_mul]
  --> ⊢ θ / 2 * ∑ x_1, ∑ x_2, ((fderiv ℝ (f x_1) (x x_1)) (ek x_2) * ∏ j, if j = x_1 then 1 else f j (x j)) * ((fderiv ℝ (g x_1) (x x_1)) (ek x_2) * ∏ j, if j = x_1 then 1 else g j (x j)) + ((∑ i, V (x i) * (dt f x * dt g x) + ps fun i j => W (x i, x j) * (dt f x * dt g x)) - E * (dt f x * dt g x)) = (… + ps fun i j => W (x i, x j) * (f i (x i) * g i (x i) * (f j (x j) * g j (x j))) * …) - E * ∏ i, f i (x i) * g i (x i)
  simp only [dt, ← prod_mul_distrib]
  --> ⊢ … + ((∑ x_1, V (x x_1) * ∏ x_2, f x_2 (x x_2) * g x_2 (x x_2) + ps fun i j => W (x i, x j) * ∏ x_1, f x_1 (x x_1) * g x_1 (x x_1)) - E * ∏ x_1, f x_1 (x x_1) * g x_1 (x x_1)) = …
  rw [← add_sub_assoc, ← add_assoc, mul_sum, ← sum_add_distrib]; congr 2
  --> ⊢ ∑ x_1, (θ / 2 * … + …) = ∑ i, …
  · refine sum_congr rfl fun i _ => ?_
    --> i : Fin N;  x✝ : i ∈ univ
    --> ⊢ θ / 2 * ∑ x_1, ((fderiv ℝ (f i) (x i)) (ek x_1) * ∏ j, if j = i then 1 else f j (x j)) * ((fderiv ℝ (g i) (x i)) (ek x_1) * ∏ j, if j = i then 1 else g j (x j)) + V (x i) * ∏ x_1, f x_1 (x x_1) * g x_1 (x x_1) = …
    have : (∏ j, if j = i then 1 else f j (x j) * g j (x j)) = (∏ j, if j = i then 1 else f j (x j)) * ∏ j, if j = i then 1 else g j (x j) := by
      rw [← prod_mul_distrib]; congr 1; ext; /-> ⊢ (if x✝ = i then 1 else f x✝ (x x✝) * g x✝ (x x✝)) = (if x✝ = i then 1 else f x✝ (x x✝)) * if x✝ = i then 1 else g x✝ (x x✝) -/ split_ifs <;> simp
    rw [P i fun j => f j (x j) * g j (x j), this]; simp only [Fin.sum_univ_three]; ring
  --> ⊢ (ps fun i j => W (x i, x j) * ∏ x_1, f x_1 (x x_1) * g x_1 (x x_1)) = ps fun i j => W (x i, x j) * (f i (x i) * g i (x i) * (f j (x j) * g j (x j))) * ∏ l, if l = i ∨ l = j then 1 else f l (x l) * g l (x l)
  · refine sum_congr rfl fun i _ => sum_congr rfl fun j _ => ?_
    --> i : Fin N;  x✝¹ : i ∈ univ;  j : Fin N;  x✝ : j ∈ univ
    --> ⊢ (if i = j then 0 else 1 / 2 * (fun i j => …) i j) = if i = j then 0 else 1 / 2 * (fun i j => …) i j
    split_ifs with e; /-> e : i = j  ⊢ 0 = 0 -/ rfl
    --> e : ¬i = j
    --> ⊢ 1 / 2 * (fun i j => W (x i, x j) * ∏ x_1, f x_1 (x x_1) * g x_1 (x x_1)) i j = 1 / 2 * (fun i j => W (x i, x j) * (f i (x i) * g i (x i) * (f j (x j) * g j (x j))) * ∏ l, if l = i ∨ l = j then 1 else f l (x l) * g l (x l)) i j
    dsimp only; rw [P j, P i, if_neg e]; simp only [ite_or]; /-> ⊢ 1 / 2 * (W (x i, x j) * (f j (x j) * g j (x j) * (f i (x i) * g i (x i) * ∏ j_1, if j_1 = i then 1 else if j_1 = j then 1 else f j_1 (x j_1) * g j_1 (x j_1)))) = 1 / 2 * (… * ∏ x_1, if x_1 = i then 1 else if x_1 = j then 1 else f x_1 (x x_1) * g x_1 (x x_1)) -/ ring
lemma ci_state {ι : Type} (s : Finset ι) (c : ι → ℝ) (f : ι → Fin N → Space → ℝ) (n : ∀ t ∈ s, ∀ i, Nice (f t i)) (v : BC V) (w : BC W) {up}
    (P : Pauli up fun x => ∑ t ∈ s, c t * dt (f t) x) (h : ∑ t ∈ s, ∑ u ∈ s, c t * c u * ME θ V W E (f t) (f u) < 0) (l) : ∃ g, (molecule N up l).IsState g ∧ EB θ V W g ≤ E := by
  have m := fun t k => dt_nice (n t k)
  --> m : ∀ t ∈ s, Nice (dt (f t))
  have F := Nice.lin m c
  --> F : Nice fun x => ∑ i ∈ s, c i * dt (f i) x
  have a : HI volume (edn θ V W E (fun x => ∑ t ∈ s, c t * dt (f t) x) fun x => ∑ t ∈ s, c t * dt (f t) x) _ :=
    (HI.sum s fun t p => HI.sum s fun u q => (me_hi (θ := θ) (E := E) v w (n t p) (n u q)).c (c t * c u)).of (fun x => by
      --> x : Cf N
      --> ⊢ edn θ V W E (fun x => ∑ t ∈ s, c t * dt (f t) x) (fun x => ∑ t ∈ s, c t * dt (f t) x) x = ∑ i ∈ s, ∑ i_1 ∈ s, c i * c i_1 * edn θ V W E (dt (f i)) (dt (f i_1)) x
      simp only [edn, fd_lin m, sum_mul_sum, mul_add, sum_add_distrib]; simp only [mul_sum]; congr 1
      --> ⊢ ∑ x_1, ∑ x_2, ∑ x_3 ∈ s, ∑ i ∈ s, θ / 2 * (c x_3 * (fderiv ℝ (dt (f x_3)) x) (vv x_1 x_2) * (c i * (fderiv ℝ (dt (f i)) x) (vv x_1 x_2))) = ∑ x_1 ∈ s, ∑ x_2 ∈ s, ∑ x_3, ∑ i, c x_1 * c x_2 * (θ / 2 * ((fderiv ℝ (dt (f x_1)) x) (vv x_3 i) * (fderiv ℝ (dt (f x_2)) x) (vv x_3 i)))
      · rw [sum3]; sc; rw [sum3]; sc; /-> x✝³ : ι;  a✝³ : x✝³ ∈ s;  x✝² : ι;  a✝² : x✝² ∈ s;  x✝¹ : Fin N;  a✝¹ : x✝¹ ∈ univ;  x✝ : Fin 3;  a✝ : x✝ ∈ univ  ⊢ θ / 2 * (c x✝³ * (fderiv ℝ (dt (f x✝³)) x) (vv x✝¹ x✝) * (c x✝² * (fderiv ℝ (dt (f x✝²)) x) (vv x✝¹ x✝))) = c x✝³ * c x✝² * (θ / 2 * ((fderiv ℝ (dt (f x✝³)) x) (vv x✝¹ x✝) * (fderiv ℝ (dt (f x✝²)) x) (vv x✝¹ x✝))) -/ ring
      --> ⊢ ∑ x_1 ∈ s, ∑ i ∈ s, (PB V W x - E) * (c x_1 * dt (f x_1) x * (c i * dt (f i) x)) = ∑ x_1 ∈ s, ∑ x_2 ∈ s, c x_1 * c x_2 * ((PB V W x - E) * (dt (f x_1) x * dt (f x_2) x))
      · sc; ring) rfl
  --> a : HI volume (edn θ V W E (fun x => ∑ t ∈ s, c t * dt (f t) x) fun x => ∑ t ∈ s, c t * dt (f t) x) (∑ i ∈ s, ∑ i_1 ∈ s, c i * c i_1 * ME θ V W E (f i) (f i_1))
  generalize (fun x => ∑ t ∈ s, c t * dt (f t) x) = g at *
  --> g : Cf N → ℝ;  P : Pauli up g;  F : Nice g
  --> a : HI volume (edn θ V W E g g) (∑ i ∈ s, ∑ i_1 ∈ s, c i * c i_1 * ME θ V W E (f i) (f i_1))
  rw [← a.2] at h
  --> h : ∫ (x : Cf N), edn θ V W E g g x < 0
  have p : 0 < ∫ x, g x ^ 2 := by
    obtain ⟨x, e⟩ : ∃ x, g x ≠ 0 := by by_contra! e; /-> e : ∀ (x : Cf N), g x = 0  ⊢ False -/ simp [funext e, edn] at h
    exact integral_pos_of_integrable_nonneg_nonzero F.b.sq.1.1 F.b.sq.2 (fun _ => sq_nonneg _) (pow_ne_zero 2 e)
  rw [((((HI.sum univ fun i _ => F.k (vv i)).c (θ / 2)).add (pb_hi θ v w F)).sub (F.b.sq.2.hi.c E)).eq fun x => by simp only [edn, sq]; ring] at h
  --> h : θ / 2 * ∑ i, kin (vv i) g + (EB θ V W g - θ / 2 * ∑ i, kin (vv i) g) - E * ∫ (x : Cf N), g x ^ 2 < 0
  exact ex_state F P v w p ((div_lt_iff₀ p).2 (by linarith)) l
lemma mism (n : Fin N → ℕ) (s : Finset (Fin N)) : (∏ j, if j ∈ s then (1:ℝ) else if n j = 0 then 1 else 0) = if ∑ j, n j = ∑ j ∈ s, n j then 1 else 0 := by
  simp only [← ite_or, Fintype.prod_boole]; rw [← sum_add_sum_compl s]; /-> ⊢ (if ∀ (i : Fin N), i ∈ s ∨ n i = 0 then 1 else 0) = if ∑ i ∈ s, n i + ∑ i ∈ sᶜ, n i = ∑ j ∈ s, n j then 1 else 0 -/ simp [or_iff_not_imp_left]
lemma single_le_prod_aux {s : Finset ℕ} {f : ℕ → ℕ} {g} (h : g ∈ s) (l : ∀ g, f g ≤ 1) : ∏ g ∈ s, f g ≤ f g := by
  rw [← mul_prod_erase _ _ h]; /-> ⊢ f g * ∏ x ∈ s.erase g, f x ≤ f g -/ exact mul_le_of_le_one_right' (prod_le_one' fun _ _ => l _)
lemma me_cnt (n : Fin N → ℕ) (l : ∀ i, n i ≤ 1) (s E : ℝ) (h : Fin N → ℝ) (w : Fin N → Fin N → ℝ) :
    (if 2 < ∑ i, n i then 0 else s * ((∑ i, if ∑ i, n i = n i then h i else 0) + (∑ i : Fin N, ∑ j : Fin N, if i.val = j.val then 0 else if ∑ i, n i = n i + n j then 0.5 * w i j else 0) - if ∑ i, n i = 0 then E else 0)) =
    s * (∑ i, h i * (∏ j, if j = i then 1 else if n j = 0 then 1 else 0) + ps (fun i j => w i j * ∏ l, if l = i ∨ l = j then 1 else if n l = 0 then 1 else 0) - E * ∏ j, if n j = 0 then 1 else 0) := by
  have a : (∏ j, if n j = 0 then (1:ℝ) else 0) = if ∑ j, n j = 0 then 1 else 0 := by simp [Fintype.prod_boole]
  have b (i) : (∏ j, if j = i then (1:ℝ) else if n j = 0 then 1 else 0) = if ∑ j, n j = n i then 1 else 0 := by convert mism n {i} <;> simp
  have c (i j) := mism n {i, j}
  --> c : ∀ (i j : Fin N), (∏ j_1, if j_1 ∈ {i, j} then 1 else if n j_1 = 0 then 1 else 0) = if ∑ j, n j = ∑ j ∈ {i, j}, n j then 1 else 0
  simp only [notMem_empty, if_false, mem_insert, mem_singleton, sum_empty, sum_singleton] at c
  --> c : ∀ (i j : Fin N), (∏ x, if x = i ∨ x = j then 1 else if n x = 0 then 1 else 0) = …
  simp only [a, b, c, ps, Fin.val_inj]; clear a b c; generalize ∑ i, n i = C
  --> C : ℕ
  --> ⊢ (if 2 < C then 0 else s * (((∑ i, if C = n i then h i else 0) + ∑ x, ∑ x_1, if x = x_1 then 0 else if C = n x + n x_1 then 0.5 * w x x_1 else 0) - if C = 0 then E else 0)) = s * (((∑ x, h x * if C = n x then 1 else 0) + ∑ x, ∑ x_1, if x = x_1 then 0 else 1 / 2 * (w x x_1 * if C = ∑ j ∈ {x, x_1}, n j then 1 else 0)) - E * if C = 0 then 1 else 0)
  rw [ite_eq_right_iff.2 fun k => by simp [show C ≠ 0 by omega, show ∀ i, C ≠ n i by grind, show ∀ i j, C ≠ n i + n j by intro i j; have := l i; have := l j; /-> k : 2 < C;  i j : Fin N;  this✝ : n i ≤ 1;  this : n j ≤ 1 -/ omega]]
  --> ⊢ s * (((∑ i, if C = n i then h i else 0) + ∑ x, ∑ x_1, if x = x_1 then 0 else if C = n x + n x_1 then 0.5 * w x x_1 else 0) - if C = 0 then E else 0) = s * (((∑ x, h x * if C = n x then 1 else 0) + ∑ x, ∑ x_1, if x = x_1 then 0 else 1 / 2 * (w x x_1 * if C = ∑ j ∈ {x, x_1}, n j then 1 else 0)) - E * if C = 0 then 1 else 0)
  refine congrArg _ (congrArg₂ _ (congrArg₂ _ (by simp) ?_) (by simp))
  --> ⊢ (∑ x, ∑ x_1, if x = x_1 then 0 else if C = n x + n x_1 then 0.5 * w x x_1 else 0) = ∑ x, ∑ x_1, if x = x_1 then 0 else 1 / 2 * (w x x_1 * if C = ∑ j ∈ {x, x_1}, n j then 1 else 0)
  · refine sum_congr rfl fun i _ => sum_congr rfl fun j _ => ?_
    --> i : Fin N;  x✝¹ : i ∈ univ;  j : Fin N;  x✝ : j ∈ univ
    --> ⊢ (if i = j then 0 else if C = n i + n j then 0.5 * w i j else 0) = if i = j then 0 else 1 / 2 * (w i j * if C = ∑ j ∈ {i, j}, n j then 1 else 0)
    by_cases e : i = j <;> norm_num [e]
end
end
end
open MeasureTheory Finset Real Numerics
noncomputable section
def a_H (i L : ℕ) : ℝ → ℝ := lc L (fun s => a_tk (a_fo i + s)) fun s => tm (a_fn i) (a_fa i) (a_tc (a_fo i + s))
def a_F (i : ℕ) := a_H i (a_len i)
def a_P (u p : ℕ) : Space → ℝ := lc (a_ql p) (a_qc p) fun t y => ∏ d : Fin 3, Dd (eqn d u) (a_F (a_qi p t d)) (y d)
def a_V : Space → ℝ := lc a_nV a_vc fun k => sG (a_oa k) (a_oz k) 0
def a_A (p : ℕ) (y : Space) : ℝ := -a_th / 2 * ∑ u ∈ range 3, a_P u p y + a_V y * a_P 3 p y
def a_R (y : Space × Space) : ℝ := a_f0 2 ‖y.1 - y.2‖
def a_w (k : ℕ) (d : Fin 3) : ℕ := ![a_vx k, a_vx k, a_vz k] d
def a_Wt (k : ℕ) : Prop := k < a_nF ∧ a_fp k = 0 ∧ a_fn k = 0
def a_ph (a : ℕ) : Space → ℝ := lc (a_sl a) (a_co a) fun k => a_P 3 (a_sp a k)
def a_I2 (g : ℝ) (i j k l : ℕ) (p : ℝ × ℝ) : ℝ := ga g p.1 p.2 * (a_F i p.1 * a_F j p.1 * (a_F k p.2 * a_F l p.2))
def a_SP : Prop := ∀ a < a_nM, ∀ k < a_sl a, a_sp a k < a_nQ ∧ a_pc (a_sp a k) = a_oc a
variable [FF] {i j k l p q d e : ℕ}
lemma a_pg (h : i < a_nB) (L) : PG (a_H i L) := by unfold a_H lc; /-> ⊢ PG fun y => ∑ i_1 ∈ range L, (fun s => a_tk (a_fo i + s)) i_1 * (fun s => tm (a_fn i) (a_fa i) (a_tc (a_fo i + s))) i_1 y -/ exact PG.sum fun _ _ => .c (.t _ (a_hb i h).2 _) _
lemma a_mir (h : i < a_nF) (x) : a_F i x = a_fm i / 2 * (a_H i (a_fl i) x + sn (a_fp i) * a_H i (a_fl i) (-x)) := by
  have S := sn_sq (a_fp i)
  --> S : sn (a_fp i) * sn (a_fp i) = 1
  obtain ⟨-, -, -, ⟨a, b, c⟩ | ⟨a, b, c⟩⟩ := a_hf i h
  --> a : a_fm i = 1;  b : a_fn i % 2 = a_fp i;  c : ∀ s < a_fl i, a_tcd (a_fo i + s) = 0
  · simp only [a_F, a_len, a, one_mul, a_H, lc, mul_sum, ← sum_add_distrib]
    --> ⊢ ∑ x_1 ∈ range (a_fl i), a_tk (a_fo i + x_1) * tm (a_fn i) (a_fa i) (a_tc (a_fo i + x_1)) x = ∑ i_1 ∈ range (a_fl i), ↑1 / 2 * (a_tk (a_fo i + i_1) * tm (a_fn i) (a_fa i) (a_tc (a_fo i + i_1)) x + sn (a_fp i) * (a_tk (a_fo i + i_1) * tm (a_fn i) (a_fa i) (a_tc (a_fo i + i_1)) (-x)))
    refine scr fun s k => ?_
    --> s : ℕ;  k : s < a_fl i
    --> ⊢ a_tk (a_fo i + s) * tm (a_fn i) (a_fa i) (a_tc (a_fo i + s)) x = ↑1 / 2 * (a_tk (a_fo i + s) * tm (a_fn i) (a_fa i) (a_tc (a_fo i + s)) x + sn (a_fp i) * (a_tk (a_fo i + s) * tm (a_fn i) (a_fa i) (a_tc (a_fo i + s)) (-x)))
    simp only [tm, a_tc, c s k, zero_mul, ga_neg, neg_zero]; rw [neg_pow, neg_one_pow_eq_pow_mod_two, b, ← sn]; /-> ⊢ a_tk (a_fo i + s) * (x ^ a_fn i * ga (a_fa i) 0 x) = ↑1 / 2 * (a_tk (a_fo i + s) * (x ^ a_fn i * ga (a_fa i) 0 x) + sn (a_fp i) * (a_tk (a_fo i + s) * (sn (a_fp i) * x ^ a_fn i * ga (a_fa i) 0 x))) -/ grind
  --> a : a_fm i = 2;  b : a_fn i = 0
  --> c : ∀ s < a_fl i, a_tcd (a_fo i + (a_fl i + s)) = -a_tcd (a_fo i + s) ∧ a_tk (a_fo i + (a_fl i + s)) = sn (a_fp i) * a_tk (a_fo i + s)
  · simp only [a_F, a_len, a, two_mul, a_H, lc, sum_range_add, mul_sum, ← sum_add_distrib]
    --> ⊢ ∑ x_1 ∈ range (a_fl i), (a_tk (a_fo i + x_1) * tm (a_fn i) (a_fa i) (a_tc (a_fo i + x_1)) x + a_tk (a_fo i + (a_fl i + x_1)) * tm (a_fn i) (a_fa i) (a_tc (a_fo i + (a_fl i + x_1))) x) = ∑ i_1 ∈ range (a_fl i), ↑2 / 2 * (a_tk (a_fo i + i_1) * tm (a_fn i) (a_fa i) (a_tc (a_fo i + i_1)) x + sn (a_fp i) * (a_tk (a_fo i + i_1) * tm (a_fn i) (a_fa i) (a_tc (a_fo i + i_1)) (-x)))
    refine scr fun s k => ?_
    --> s : ℕ;  k : s < a_fl i
    --> ⊢ a_tk (a_fo i + s) * tm (a_fn i) (a_fa i) (a_tc (a_fo i + s)) x + a_tk (a_fo i + (a_fl i + s)) * tm (a_fn i) (a_fa i) (a_tc (a_fo i + (a_fl i + s))) x = ↑2 / 2 * (a_tk (a_fo i + s) * tm (a_fn i) (a_fa i) (a_tc (a_fo i + s)) x + sn (a_fp i) * (a_tk (a_fo i + s) * tm (a_fn i) (a_fa i) (a_tc (a_fo i + s)) (-x)))
    simp [tm, a_tc, c s k, b, ga_neg]; /-> ⊢ sn (a_fp i) * a_tk (a_fo i + s) * ga (a_fa i) (-(a_tcd (a_fo i + s) * 2.507)) x = sn (a_fp i) * (a_tk (a_fo i + s) * ga (a_fa i) (-(a_tcd (a_fo i + s) * 2.507)) x) -/ ring
lemma a_par0 (h : i < a_nF) (x) : a_F i (-x) = sn (a_fp i) * a_F i x := by
  have S := sn_sq (a_fp i); rw [a_mir h, a_mir h, neg_neg]; /-> S : sn (a_fp i) * sn (a_fp i) = 1  ⊢ ↑(a_fm i) / 2 * (a_H i (a_fl i) (-x) + sn (a_fp i) * a_H i (a_fl i) x) = sn (a_fp i) * (↑(a_fm i) / 2 * (a_H i (a_fl i) x + sn (a_fp i) * a_H i (a_fl i) (-x))) -/ grind
lemma a_mird (h : i < a_nB) (d x) : Dd d (a_F i) x = a_fm i / 2 * (Dd d (a_H i (a_fl i)) x + sn (a_fp i) * Dd d (a_H i (a_fl i)) (-x)) :=
  dd_mir (a_pg h _) (a_mir (a_hb i h).1) d x
lemma a_par (h : i < a_nB) (d x) : Dd d (a_F i) (-x) = sn (a_fp i) * Dd d (a_F i) x := by
  have S := sn_sq (a_fp i); rw [a_mird h, a_mird h, neg_neg]; /-> S : sn (a_fp i) * sn (a_fp i) = 1  ⊢ ↑(a_fm i) / 2 * (Dd d (a_H i (a_fl i)) (-x) + sn (a_fp i) * Dd d (a_H i (a_fl i)) x) = sn (a_fp i) * (↑(a_fm i) / 2 * (Dd d (a_H i (a_fl i)) x + sn (a_fp i) * Dd d (a_H i (a_fl i)) (-x))) -/ grind
lemma a_fle (h : i < a_nF) : a_fl i ≤ a_len i := by obtain ⟨-, -, -, a | a⟩ := a_hf i h <;> rw [a_len, a.1] <;> omega
lemma a_pr (hi : i < a_nF) (hj : j < a_nF) {L} (hL : L ≤ a_len i) (u v : ℕ → ℝ) (x) :
    (∑ s ∈ range L, a_tk (a_fo i + s) * ga (a_fa i) (a_tc (a_fo i + s)) x * u s) * (∑ t ∈ range (a_len j), a_tk (a_fo j + t) * ga (a_fa j) (a_tc (a_fo j + t)) x * v t) =
    ∑ s ∈ range L, ∑ t ∈ range (a_len j), a_PK (a_fo i + s) (a_fo j + t) * (u s * v t * ga (a_fa i + a_fa j) (a_PC (a_fo i + s) (a_fo j + t)) x) := by
  rw [sum_mul_sum]; refine scr fun s a => scr fun t b => ?_
  --> s : ℕ;  a : s < L;  t : ℕ;  b : t < a_len j
  --> ⊢ a_tk (a_fo i + s) * ga (a_fa i) (a_tc (a_fo i + s)) x * u s * (a_tk (a_fo j + t) * ga (a_fa j) (a_tc (a_fo j + t)) x * v t) = a_PK (a_fo i + s) (a_fo j + t) * (u s * v t * ga (a_fa i + a_fa j) (a_PC (a_fo i + s) (a_fo j + t)) x)
  simp only [a_PK, a_PC, (a_hf i hi).2.2.1 s (by omega), (a_hf j hj).2.2.1 t b, dv_eq, gx_eq]
  --> ⊢ … = a_tk (a_fo i + s) * a_tk (a_fo j + t) * ga (a_fa i * a_fa j / (a_fa i + a_fa j)) (a_tc (a_fo j + t)) (a_tc (a_fo i + s)) * (u s * v t * ga (a_fa i + a_fa j) ((a_fa i * a_tc (a_fo i + s) + a_fa j * a_tc (a_fo j + t)) / (a_fa i + a_fa j)) x)
  linear_combination a_tk (a_fo i + s) * a_tk (a_fo j + t) * u s * v t * ga_mul (a_hf i hi).1 (a_hf j hj).1 (a_tc (a_fo i + s)) (a_tc (a_fo j + t)) x
lemma a_pr0 (hi : i < a_nF) (hj : j < a_nF) {L} (hL : L ≤ a_len i) (x) : a_H i L x * a_F j x =
    ∑ s ∈ range L, ∑ t ∈ range (a_len j), a_PK (a_fo i + s) (a_fo j + t) * tm (a_fn i + a_fn j) (a_fa i + a_fa j) (a_PC (a_fo i + s) (a_fo j + t)) x := by
  simp only [tm, pow_add]; rw [← a_pr hi hj hL]; simp only [a_F, a_H, lc, tm]; /-> ⊢ (∑ i_1 ∈ range L, a_tk (a_fo i + i_1) * (x ^ a_fn i * ga (a_fa i) (a_tc (a_fo i + i_1)) x)) * ∑ i ∈ range (a_len j), a_tk (a_fo j + i) * (x ^ a_fn j * ga (a_fa j) (a_tc (a_fo j + i)) x) = (∑ s ∈ range L, a_tk (a_fo i + s) * ga (a_fa i) (a_tc (a_fo i + s)) x * x ^ a_fn i) * ∑ t ∈ range (a_len j), a_tk (a_fo j + t) * ga (a_fa j) (a_tc (a_fo j + t)) x * x ^ a_fn j -/ congr 1 <;> sc <;> ring
lemma a_Jh (hd : d < 2) (he : e < 2) (hi : i < a_nB) (hj : j < a_nB) (hk : a_Wt k) (hl : a_Wt l) :
    HI volume (fun x => Dd d (a_F i) x * Dd e (a_F j) x * (a_F k x * a_F l x)) (a_J d e i j k l) := by
  obtain ⟨i1, i2⟩ := a_hb i hi; obtain ⟨j1, j2⟩ := a_hb j hj
  --> i1 : i < a_nF;  i2 : 0 < a_fa i;  j1 : j < a_nF;  j2 : 0 < a_fa j
  have T := HI.sr (n := a_fl i) fun s _ => HI.sr (n := a_len j) fun t _ => (HI.sr (n := a_len k) fun u _ => HI.sr (n := a_len l) fun v _ =>
    (HI.sr (n := 4 * d + 1) fun p _ => HI.sr (n := 4 * e + 1) fun q _ =>
    (tm_ga ((a_fn i + p - 2 * d) + (a_fn j + q - 2 * e)) (add_pos i2 j2) (add_nonneg (a_hf k hk.1).1 (a_hf l hl.1).1) (a_PC (a_fo i + s) (a_fo j + t)) (a_PC (a_fo k + u) (a_fo l + v))).c
      (dco d (a_fn i) (a_fa i) (a_tc (a_fo i + s)) p * dco e (a_fn j) (a_fa j) (a_tc (a_fo j + t)) q)).c (a_PK (a_fo k + u) (a_fo l + v))).c (a_PK (a_fo i + s) (a_fo j + t))
  have U := T.of (g := fun x => Dd d (a_H i (a_fl i)) x * Dd e (a_F j) x * (a_F k x * a_F l x)) (fun x => by
    --> x : ℝ  ⊢ (long)
    rw [a_F, a_H, a_H, dd_lc hd, dd_lc he, a_pr i1 j1 (a_fle i1), a_F, a_pr0 hk.1 hl.1 le_rfl, hk.2.2, hl.2.2, sum_mul]; sc; rw [sum_mul]; sc
    --> a✝¹ : x✝¹ ∈ range (a_fl i);  a✝ : x✝ ∈ range (a_len j)  ⊢ (long)
    rw [mul_assoc, mul_sum]; congr 1; sc; rw [mul_sum]; sc; rw [sum_mul_sum]; simp only [sum_mul, mul_sum, tm]; sc; ring) rfl
  have S := sn_sq (a_fp j)
  --> S : sn (a_fp j) * sn (a_fp j) = 1
  refine (U.half (Measure.measurePreserving_neg _) (a_fm i) (sn (a_fp i) * sn (a_fp j)) fun _ => rfl).of (fun x => ?_) ?_
  --> x : ℝ
  --> ⊢ … = ↑(a_fm i) / 2 * (Dd d (a_H i (a_fl i)) x * Dd e (a_F j) x * (a_F k x * a_F l x) + sn (a_fp i) * sn (a_fp j) * (Dd d (a_H i (a_fl i)) (-x) * Dd e (a_F j) (-x) * (a_F k (-x) * a_F l (-x))))
  · simp only [a_mird hi, a_par hj, a_par0 hk.1, a_par0 hl.1, hk.2.1, hl.2.1, sn0]; clear T U; /-> ⊢ ↑(a_fm i) / 2 * (Dd d (a_H i (a_fl i)) x + sn (a_fp i) * Dd d (a_H i (a_fl i)) (-x)) * Dd e (a_F j) x * (a_F k x * a_F l x) = ↑(a_fm i) / 2 * (… + sn (a_fp i) * sn (a_fp j) * (Dd d (a_H i (a_fl i)) (-x) * (sn (a_fp j) * Dd e (a_F j) x) * (1 * a_F k x * (1 * a_F l x)))) -/ grind
  clear T U
  unfold a_J; split_ifs with h
  swap
  --> h : ¬a_fp i = a_fp j  ⊢ (long)
  · have := (a_hf i i1).2.1; have := (a_hf j j1).2.1
    --> this✝ : a_fp i < 2;  this : a_fp j < 2  ⊢ (long)
    rw [show sn (a_fp i) * sn (a_fp j) = -1 by simp [sn, ← pow_add, show a_fp i + a_fp j = 1 by omega]]; simp
  --> h : a_fp i = a_fp j  ⊢ (long)
  rw [h, S, add_self_div_two, one_mul]; unfold a_J0; dsimp only; congr 1
  rw [mul_sum]; refine scr fun s a => ?_; rw [mul_sum]; refine scr fun t b => ?_
  --> s : ℕ;  a : s < a_fl i;  t : ℕ;  b : t < a_len j  ⊢ (long)
  have M (u v x : ℝ) : (if d + e + a_fn i + a_fn j = 0 then x else x * a_MM d e (a_fn i) (a_fn j) (a_fo i + s) (a_fo j + t) u v) = x * ∑ p ∈ range (4 * d + 1), ∑ q ∈ range (4 * e + 1),
      dco d (a_fn i) (a_fa i) (a_tc (a_fo i + s)) p * dco e (a_fn j) (a_fa j) (a_tc (a_fo j + t)) q * mom u v ((a_fn i + p - 2 * d) + (a_fn j + q - 2 * e)) := by
    simp only [a_MM, a_dc, (a_hf i i1).2.2.1 s (a.trans_le (a_fle i1)), (a_hf j j1).2.2.1 t b, mo_eq, Nat.add_eq_zero_iff]
    split_ifs with a b
    --> a : ((d = 0 ∧ e = 0) ∧ a_fn i = 0) ∧ a_fn j = 0
    --> ⊢ x = x * ∑ x ∈ range (4 * d + 1), ∑ x_1 ∈ range (4 * e + 1), dco d (a_fn i) (a_fa i) (a_tc (a_fo i + s)) x * dco e (a_fn j) (a_fa j) (a_tc (a_fo j + t)) x_1 * mom u v (a_fn i + x - 2 * d + (a_fn j + x_1 - 2 * e))
    · simp [a, dco, mom]
    --> a : ¬(((d = 0 ∧ e = 0) ∧ a_fn i = 0) ∧ a_fn j = 0);  b : d = 0 ∧ e = 0
    --> ⊢ x * mom u v (a_fn i + a_fn j) = x * ∑ x ∈ range (4 * d + 1), ∑ x_1 ∈ range (4 * e + 1), dco d (a_fn i) (a_fa i) (a_tc (a_fo i + s)) x * dco e (a_fn j) (a_fa j) (a_tc (a_fo j + t)) x_1 * mom u v (a_fn i + x - 2 * d + (a_fn j + x_1 - 2 * e))
    · simp [b, dco]
    --> a : ¬(((d = 0 ∧ e = 0) ∧ a_fn i = 0) ∧ a_fn j = 0);  b : ¬(d = 0 ∧ e = 0)
    --> ⊢ x * ∑ x ∈ range (4 * d + 1), ∑ x_1 ∈ range (4 * e + 1), dco d (a_fn i) (a_fa i) (a_tc (a_fo i + s)) x * dco e (a_fn j) (a_fa j) (a_tc (a_fo j + t)) x_1 * mom u v (a_fn i + x - 2 * d + (a_fn j + x_1 - 2 * e)) = x * ∑ x ∈ range (4 * d + 1), ∑ x_1 ∈ range (4 * e + 1), dco d (a_fn i) (a_fa i) (a_tc (a_fo i + s)) x * dco e (a_fn j) (a_fa j) (a_tc (a_fo j + t)) x_1 * mom u v (a_fn i + x - 2 * d + (a_fn j + x_1 - 2 * e))
    · rfl
  simp only [M, hlf, mul_one_div, ga, mul_sum]; sc; /-> a✝³ : x✝³ ∈ range (a_len k);  a✝² : x✝² ∈ range (a_len l);  a✝¹ : x✝¹ ∈ range (4 * d + 1);  a✝ : x✝ ∈ range (4 * e + 1)  ⊢ (long) -/ ring
lemma a_c2h {g} (hg : 0 ≤ g) (hi : i < a_nB) (hj : j < a_nB) (hk : k < a_nB) (hl : l < a_nB) : HI volume (a_I2 g i j k l) (a_c2 i j k l g) := by
  obtain ⟨i1, i2⟩ := a_hb i hi; obtain ⟨j1, j2⟩ := a_hb j hj; obtain ⟨k1, k2⟩ := a_hb k hk; obtain ⟨l1, l2⟩ := a_hb l hl
  --> i1 : i < a_nF;  i2 : 0 < a_fa i;  j1 : j < a_nF;  j2 : 0 < a_fa j;  k1 : k < a_nF;  k2 : 0 < a_fa k
  --> l1 : l < a_nF;  l2 : 0 < a_fa l
  have T := HI.sr (n := a_fl i) fun s _ => HI.sr (n := a_len j) fun t _ => (HI.sr (n := a_len k) fun u _ => HI.sr (n := a_len l) fun v _ =>
    (tm_two (a_fn i + a_fn j) (a_fn k + a_fn l) (add_pos i2 j2) (add_pos k2 l2) hg rfl (a_PC (a_fo i + s) (a_fo j + t)) (a_PC (a_fo k + u) (a_fo l + v))).c (a_PK (a_fo k + u) (a_fo l + v))).c (a_PK (a_fo i + s) (a_fo j + t))
  have U := T.of (g := fun p => a_H i (a_fl i) p.1 * a_F j p.1 * (a_F k p.2 * a_F l p.2 * ga g p.1 p.2)) (fun x => by
    --> x : ℝ × ℝ  ⊢ (long)
    rw [a_pr0 i1 j1 (a_fle i1), a_F, a_pr0 k1 l1 le_rfl]; simp only [sum_mul]; sc; simp only [mul_sum]; sc; ring) rfl
  refine (U.half ((Measure.measurePreserving_neg volume).prod (Measure.measurePreserving_neg volume)) (a_fm i) (sn (a_fp i + a_fp j + a_fp k + a_fp l)) fun _ => rfl).of (fun x => ?_) ?_ <;> clear T U
  --> x : ℝ × ℝ
  --> ⊢ a_I2 g i j k l x = ↑(a_fm i) / 2 * (a_H i (a_fl i) x.1 * a_F j x.1 * (a_F k x.2 * a_F l x.2 * ga g x.1 x.2) + sn (a_fp i + a_fp j + a_fp k + a_fp l) * (a_H i (a_fl i) (Prod.map Neg.neg Neg.neg x).1 * a_F j (Prod.map Neg.neg Neg.neg x).1 * (a_F k (Prod.map Neg.neg Neg.neg x).2 * a_F l (Prod.map Neg.neg Neg.neg x).2 * ga g (Prod.map Neg.neg Neg.neg x).1 (Prod.map Neg.neg Neg.neg x).2)))
  · simp only [a_I2, a_mir i1, Prod.map, a_par0 j1, a_par0 k1, a_par0 l1, ga_neg, neg_neg, sn, pow_add]
    --> ⊢ ga g x.1 x.2 * (↑(a_fm i) / 2 * (a_H i (a_fl i) x.1 + (-1) ^ a_fp i * a_H i (a_fl i) (-x.1)) * a_F j x.1 * (a_F k x.2 * a_F l x.2)) = ↑(a_fm i) / 2 * (… + (-1) ^ a_fp i * (-1) ^ a_fp j * (-1) ^ a_fp k * (-1) ^ a_fp l * (a_H i (a_fl i) (-x.1) * ((-1) ^ a_fp j * a_F j x.1) * ((-1) ^ a_fp k * a_F k x.2 * ((-1) ^ a_fp l * a_F l x.2) * ga g x.1 x.2)))
    rcases neg_one_pow_eq_or ℝ (a_fp j) with a | a <;> rcases neg_one_pow_eq_or ℝ (a_fp k) with b | b <;> rcases neg_one_pow_eq_or ℝ (a_fp l) with c | c <;> rw [a, b, c] <;> ring
  rw [a_c2, sn, neg_one_pow_eq_pow_mod_two]; split_ifs with h
  swap
  --> h : ¬(a_fp i + a_fp j + a_fp k + a_fp l) % 2 = 0  ⊢ (long)
  · rw [Nat.mod_two_ne_zero.1 h]; simp
  --> h : (a_fp i + a_fp j + a_fp k + a_fp l) % 2 = 0  ⊢ (long)
  rw [h, pow_zero, add_self_div_two, one_mul]; unfold a_cc2; dsimp only; congr 1
  generalize a_fn i + a_fn j = n, a_fn k + a_fn l = m
  --> n m : ℕ  ⊢ (long)
  have M (a b : ℝ) (h : n = 0 → m = 0 → a = 1) : (if n + m = 0 then b else b * a) = b * a := by split_ifs; rw [h (by omega) (by omega), mul_one]; /-> h✝ : ¬n + m = 0  ⊢ b * a = b * a -/ rfl
  simp only [hlf, mul_one_div, ga, mo_eq]
  rw [mul_sum]; sc; rw [mul_sum]; sc; rw [mul_left_comm]; congr 1; rw [mul_sum]; sc; rw [mul_sum]; sc
  --> a✝³ : x✝³ ∈ range (a_fl i);  a✝² : x✝² ∈ range (a_len j);  a✝¹ : x✝¹ ∈ range (a_len k)
  --> a✝ : x✝ ∈ range (a_len l)  ⊢ (long)
  rw [M _ _ (by rintro rfl rfl; simp [mom]), mul_left_comm]
lemma a_isgh {a c} (h : a_isg i a c p = 1) : i < a_nF ∧ a_fp i = p ∧ a_fn i = 0 ∧ ∀ x, a_F i x = ga a (c * 2.507) x + sn p * ga a (-(c * 2.507)) x := by
  obtain ⟨a1, a2, a3, a4, a5, a6, a7⟩ := of_ite h
  --> a1 : i < a_nF;  a2 : a_fp i = p;  a3 : a_fn i = 0;  a4 : a_fl i = 1;  a5 : a_fa i = a
  --> a6 : a_tcd (a_fo i) = c;  a7 : ↑(a_fm i) * a_tk (a_fo i) = 2
  refine ⟨a1, a2, a3, fun x => ?_⟩
  --> x : ℝ
  simp [a_mir a1, a_H, lc, tm, a_tc, a2, a3, a4, a5, a6, ga_neg]; /-> ⊢ ↑(a_fm i) / 2 * (a_tk (a_fo i) * ga a (c * 2.507) x + sn p * (a_tk (a_fo i) * ga a (-(c * 2.507)) x)) = … -/ grind
lemma a_w1 : a_Wt a_one := ⟨a_hone.1, a_hone.2.2.2.1, a_hone.2.2.1⟩
lemma a_F1 (x) : a_F a_one x = 1 := by simp [a_F, a_H, lc, tm, ga, a_hone]
lemma a_wk (h : k < a_nV) : (∀ d, a_Wt (a_w k d)) ∧ ∀ y : Space, ∏ d, a_F (a_w k d) (y d) = sG (a_oa k) (a_oz k) 0 y := by
  obtain ⟨-, e, a, b⟩ := a_hv k h
  --> e : a_oz k 1 = a_oz k 0;  a : a_isg (a_vx k) (a_oa k) (a_oz k 0) 0 = 1
  --> b : a_isg (a_vz k) (a_oa k) (a_oz k 2) 0 = 1
  have a := a_isgh a; have b := a_isgh b
  --> a : a_vx k < a_nF ∧ a_fp (a_vx k) = 0 ∧ a_fn (a_vx k) = 0 ∧ ∀ (x : ℝ), a_F (a_vx k) x = ga (a_oa k) (a_oz k 0 * 2.507) x + sn 0 * ga (a_oa k) (-(a_oz k 0 * 2.507)) x
  --> b : a_vz k < a_nF ∧ a_fp (a_vz k) = 0 ∧ a_fn (a_vz k) = 0 ∧ ∀ (x : ℝ), a_F (a_vz k) x = ga (a_oa k) (a_oz k 2 * 2.507) x + sn 0 * ga (a_oa k) (-(a_oz k 2 * 2.507)) x
  exact ⟨fun d => by fin_cases d <;> simp [a_Wt, a_w, a, b], by simp [sG, Fin.prod_univ_three, a_w, a, b, e]⟩
lemma a_Vb : BC a_V := .sum fun k h => (BC.const _).mul (sG_bc (a_hv k (mem_range.1 h)).1 _ _)
lemma a_Ve : Ev 0 a_V := .lc (fun k _ => ev_prod (f := fun d x => ga (a_oa k) (a_oz k d * 2.507) x + sn (bt 0 d) * ga (a_oa k) (-(a_oz k d * 2.507)) x) (by simp [ga_neg, add_comm])) _
lemma a_qB (h : p < a_nQ) (t : i < a_ql p) (d : Fin 3) : a_qi p i d < a_nB := (a_hq p h i t d d.2).1
lemma a_Pe (h : p < a_nQ) (u) : Ev (a_pc p) (a_P u p) := .lc (fun t a => ev_prod fun d x => by rw [a_par (a_qB h a d), (a_hq p h t a d d.2).2]) _
lemma a_Ae (h : p < a_nQ) : Ev (a_pc p) (a_A p) := fun d y => by simp [a_A, a_Pe h _ d, a_Ve d, ← mul_sum]; /-> ⊢ -a_th / 2 * (sn (bt (a_pc p) ↑d) * ∑ i ∈ range 3, a_P i p y) + a_V y * (sn (bt (a_pc p) ↑d) * a_P 3 p y) = sn (bt (a_pc p) ↑d) * (-a_th / 2 * ∑ i ∈ range 3, a_P i p y + a_V y * a_P 3 p y) -/ ring
lemma a_P3 (p) : a_P 3 p = lc (a_ql p) (a_qc p) fun t y => ∏ d : Fin 3, a_F (a_qi p t d) (y d) := by simp [a_P, Fin.prod_univ_three, eqn, Dd]
lemma a_Po (h : p < a_nQ) : Op a_th a_V (a_P 3 p) (a_A p) := by
  rw [a_P3]; convert Op.lc a_Vb (fun t a => op_prod a_th a_Vb (f := fun d => a_F (a_qi p t d)) fun d => a_pg (a_qB h a d) _) (a_qc p) using 1
  --> ⊢ a_A p = lc (a_ql p) (a_qc p) fun t y => -a_th / 2 * ∑ u ∈ range 3, ∏ d, Dd (eqn (↑d) u) (a_F (a_qi p t ↑d)) (y.ofLp d) + a_V y * ∏ d, a_F (a_qi p t ↑d) (y.ofLp d)
  ext y; rw [a_A, a_P3]; simp only [a_P, lc]; rw [sum_comm, mul_sum, mul_sum, ← sum_add_distrib]; sc; rw [← mul_sum]; /-> y : Space;  a✝ : x✝ ∈ range (a_ql p)  ⊢ -a_th / 2 * (a_qc p x✝ * ∑ i ∈ range 3, ∏ x, Dd (eqn (↑x) i) (a_F (a_qi p x✝ ↑x)) (y.ofLp x)) + a_V y * (a_qc p x✝ * ∏ x, a_F (a_qi p x✝ ↑x) (y.ofLp x)) = a_qc p x✝ * (-a_th / 2 * ∑ x ∈ range 3, ∏ x_1, Dd (eqn (↑x_1) x) (a_F (a_qi p x✝ ↑x_1)) (y.ofLp x_1) + a_V y * ∏ x, a_F (a_qi p x✝ ↑x) (y.ofLp x)) -/ ring
lemma a_Pb (h : p < a_nQ) : BI (a_P 3 p) := (a_Po h).n.b
lemma a_M3 (u v) (hp : p < a_nQ) (hq : q < a_nQ) {k l : Fin 3 → ℕ} (hk : ∀ d, a_Wt (k d)) (hl : ∀ d, a_Wt (l d)) :
    HI volume (fun y => a_P u p y * a_P v q y * ((∏ d, a_F (k d) (y d)) * ∏ d, a_F (l d) (y d)))
    (∑ s ∈ range (a_ql p), ∑ t ∈ range (a_ql q), a_qc p s * a_qc q t * ∏ d : Fin 3, a_J (eqn d u) (eqn d v) (a_qi p s d) (a_qi q t d) (k d) (l d)) :=
  (HI.sr fun s a => HI.sr fun t b => (HI.sp fun d => a_Jh (eqn_lt d u) (eqn_lt d v) (a_qB hp a d) (a_qB hq b d) (hk d) (hl d)).c (a_qc p s * a_qc q t)).of
    (fun y => by simp only [a_P, lc, prod_mul_distrib]; rw [sum_mul_sum]; simp only [sum_mul]; sc; ring) rfl
lemma a_Gh (u v) (hp : p < a_nQ) (hq : q < a_nQ) : HI volume (fun y => a_P u p y * a_P v q y) (a_G u v p q) :=
  (a_M3 u v hp hq (fun _ => a_w1) fun _ => a_w1).of (by simp [a_F1]) (by simp only [a_G, a_S1, prod_range])
lemma a_GVh (u) (hp : p < a_nQ) (hq : q < a_nQ) : HI volume (fun y => a_P u p y * a_P 3 q y * a_V y) (a_GV u p q) :=
  (HI.sr fun k h => (a_M3 u 3 hp hq (a_wk h).1 fun _ => a_w1).c (a_vc k)).of (fun y => by
    --> ⊢ a_P u p y * a_P 3 q y * a_V y = ∑ i ∈ range a_nV, a_vc i * (a_P u p y * a_P 3 q y * ((∏ d, a_F (a_w i d) (y.ofLp d)) * ∏ d, a_F a_one (y.ofLp d)))
    rw [a_V, lc, mul_sum]; exact scr fun k h => by simp [(a_wk h).2, a_F1]; ring) (by
    --> ⊢ a_GV u p q = ∑ i ∈ range a_nV, a_vc i * ∑ s ∈ range (a_ql p), ∑ t ∈ range (a_ql q), a_qc p s * a_qc q t * ∏ d, a_J (eqn (↑d) u) (eqn (↑d) 3) (a_qi p s ↑d) (a_qi q t ↑d) (a_w i d) a_one
    simp only [a_GV, mul_sum]; rw [sum3]; sc; simp [a_VX, a_VZ, a_w, Fin.prod_univ_three, eqn]; /-> a✝² : x✝² ∈ range a_nV;  a✝¹ : x✝¹ ∈ range (a_ql p);  a✝ : x✝ ∈ range (a_ql q)  ⊢ (long) -/ ring)
lemma a_Smh {h} (a : h < 8) (hi : i < a_nA h) (hj : j < a_nA h) : a_Sm h i j = ip (a_P 3 (a_id h i)) (a_P 3 (a_id h j)) := by
  rw [a_Sm, if_pos ⟨hi, hj⟩]; /-> ⊢ a_G 3 3 (a_id h i) (a_id h j) = ip (a_P 3 (a_id h i)) (a_P 3 (a_id h j)) -/ exact (a_Gh 3 3 (a_hid h a i hi).1 (a_hid h a j hj).1).2.symm
lemma a_Amh {h} (a : h < 8) (hi : i < a_nA h) (hj : j < a_nA h) : a_Am h i j = ip (a_A (a_id h i)) (a_P 3 (a_id h j)) := by
  have p := (a_hid h a i hi).1; have q := (a_hid h a j hj).1
  --> p : a_id h i < a_nQ;  q : a_id h j < a_nQ
  rw [a_Am, if_pos ⟨hi, hj⟩]
  --> ⊢ -a_th / 2 * ∑ u ∈ range 3, a_G u 3 (a_id h i) (a_id h j) + a_GV 3 (a_id h i) (a_id h j) = …
  exact ((((HI.sr fun u _ => a_Gh u 3 p q).c _).add (a_GVh 3 p q)).eq fun y => by rw [a_A, ← sum_mul]; ring).symm
lemma a_ra0 {z} (h : k < a_rn z) : 0 ≤ a_ra z k := by
  unfold a_rn at h; unfold a_ra; split_ifs at h ⊢
  --> h✝ : z = 0;  h : k < a_nK0  ⊢ 0 ≤ a_oa (2 + k)
  exacts [(a_hv _ (by rw [a_nV]; omega)).1, (a_hv _ (by rw [a_nV]; omega)).1, a_hka k h]
lemma a_tay (z) {r x s : ℝ} (h : 0 ≤ r) (a : r ≤ x) (b : x ≤ s) : |a_f0 z x - a_f0 z r - a_f1 z r * (x ^ 2 - r ^ 2)| ≤ a_f2 z r * (s ^ 2 - r ^ 2) ^ 2 := by
  simp only [a_f0, a_f1, a_f2, sum_mul, ← sum_sub_distrib]
  --> ⊢ |∑ x_1 ∈ range (a_rn z), (a_rc z x_1 * rexp (-a_ra z x_1 * x ^ 2) - a_rc z x_1 * rexp (-a_ra z x_1 * r ^ 2) - -a_ra z x_1 * a_rc z x_1 * rexp (-a_ra z x_1 * r ^ 2) * (x ^ 2 - r ^ 2))| ≤ ∑ i ∈ range (a_rn z), a_ra z i ^ 2 * |a_rc z i| * rexp (-a_ra z i * r ^ 2) * (s ^ 2 - r ^ 2) ^ 2
  refine (abs_sum_le_sum_abs _ _).trans (sle fun k l => tay1 _ (a_ra0 l) h a b)
lemma a_tail (z) {r x : ℝ} (h : 0 ≤ r) (a : r ≤ x) : |a_f0 z x - a_fc z| ≤ a_ft z r := by
  simp only [a_f0, a_fc, a_ft, ← sum_sub_distrib]
  --> ⊢ |∑ x_1 ∈ range (a_rn z), (a_rc z x_1 * rexp (-a_ra z x_1 * x ^ 2) - if a_ra z x_1 = 0 then a_rc z x_1 else 0)| ≤ ∑ k ∈ range (a_rn z), if a_ra z k = 0 then 0 else |a_rc z k| * rexp (-a_ra z k * r ^ 2)
  refine (abs_sum_le_sum_abs _ _).trans (sle fun k l => ?_)
  --> k : ℕ;  l : k < a_rn z
  --> ⊢ |a_rc z k * rexp (-a_ra z k * x ^ 2) - if a_ra z k = 0 then a_rc z k else 0| ≤ …
  have := a_ra0 l
  --> this : 0 ≤ a_ra z k
  split_ifs with e; simp [e]; simp only [sub_zero, abs_mul, abs_exp, neg_mul]; /-> e : ¬a_ra z k = 0  ⊢ |a_rc z k| * rexp (-(a_ra z k * x ^ 2)) ≤ |a_rc z k| * rexp (-(a_ra z k * r ^ 2)) -/ gcongr
lemma a_ench (z) {r x s : ℝ} (h : 0 ≤ r) (a : r ≤ x) (b : x ≤ s) : a_enc z (-1) r s ≤ x * a_f0 z x ∧ x * a_f0 z x ≤ a_enc z 1 r s := by
  have := abs_le.1 (enc1 h a b (a_tay z h a b)); simp only [a_enc]; constructor <;> linarith [this.1, this.2]
lemma a_Z0 (z) : 0 ≤ a_Z z := by unfold a_Z; /-> ⊢ 0 ≤ ↑(if z = 0 then 4 else if z = 1 then 0 else 1) -/ split_ifs <;> norm_num
lemma a_radU {z n} (h : 0 ≤ a_ep z ∧ a_Z z ≤ gA n * (a_fc z - a_ft z (gA n)) ∧ ∀ j < n, a_Z z ≤ a_enc z (-1) (gA j) (gA (j+1)) + a_ep z / gA (j+1)) (hn : 0 < n) {x : ℝ} (p : 0 < x) :
    a_Z z / x ≤ a_f0 z x + a_ep z / x ^ 2 := by
  obtain ⟨e, t, m⟩ := h
  --> e : 0 ≤ a_ep z;  t : a_Z z ≤ gA n * (a_fc z - a_ft z (gA n))
  --> m : ∀ j < n, a_Z z ≤ a_enc z (-1) (gA j) (gA (j + 1)) + a_ep z / gA (j + 1)
  suffices a_Z z ≤ x * a_f0 z x + a_ep z / x by grw [this]; apply le_of_eq; /-> this : a_Z z ≤ x * a_f0 z x + a_ep z / x  ⊢ (x * a_f0 z x + a_ep z / x) / x = a_f0 z x + a_ep z / x ^ 2 -/ field_simp
  rcases srch gA (x := x) (by rw [gA, grid0]; exact p.le) n with a | ⟨j, l, a, b⟩
  --> a : gA n ≤ x
  · have u := (abs_le.1 (a_tail z (gA_nn n) a)).1
    --> u : -a_ft z (gA n) ≤ a_f0 z x - a_fc z
    have g : 0 < gA n := mul_pos (by norm_num) (sub_pos.2 (one_lt_exp_iff.2 (by positivity)))
    have := nonneg_of_mul_nonneg_right ((a_Z0 z).trans t) g
    --> this : 0 ≤ a_fc z - a_ft z (gA n)
    nlinarith [div_nonneg e p.le]
  --> j : ℕ;  l : j < n;  a : gA j ≤ x;  b : x < gA (j + 1)
  · grw [m j l, (a_ench z (gA_nn j) a b.le).1]; /-> ⊢ x * a_f0 z x + a_ep z / gA (j + 1) ≤ x * a_f0 z x + a_ep z / x -/ gcongr
lemma a_Vs (y) : a_V y = a_vc 0 * sG (a_oa 0) (a_oz 0) 0 y + a_vc 1 * sG (a_oa 1) (a_oz 1) 0 y - a_f0 0 ‖y - RN 0‖ - (a_f0 1 ‖y - RN 1‖ + a_f0 1 ‖y - RN 2‖) := by
  rw [a_V, lc, a_nV, sum_range_add, sum_range_add, sum_range_succ, sum_range_one, sub_eq_add_neg, sub_eq_add_neg]
  --> ⊢ … + ∑ x ∈ range a_nK0, a_vc (2 + x) * sG (a_oa (2 + x)) (a_oz (2 + x)) 0 y + ∑ x ∈ range a_nK1, a_vc (2 + a_nK0 + x) * sG (a_oa (2 + a_nK0 + x)) (a_oz (2 + a_nK0 + x)) 0 y = a_vc 0 * sG (a_oa 0) (a_oz 0) 0 y + a_vc 1 * sG (a_oa 1) (a_oz 1) 0 y + -a_f0 0 ‖y - RN 0‖ + -…
  simp only [a_f0, ← sum_add_distrib, ← sum_neg_distrib, ← g3_eq]
  --> ⊢ … = … + ∑ x ∈ range (a_rn 0), -(a_rc 0 x * g3 (a_ra 0 x) (RN 0).ofLp y) + ∑ x ∈ range (a_rn 1), -(a_rc 1 x * g3 (a_ra 1 x) (RN 1).ofLp y + a_rc 1 x * g3 (a_ra 1 x) (RN 2).ofLp y)
  refine congrArg₂ _ (congrArg _ (scr fun k h => ?_)) (scr fun k h => ?_)
  --> k : ℕ;  h : k < a_nK0
  --> ⊢ a_vc (2 + k) * sG (a_oa (2 + k)) (a_oz (2 + k)) 0 y = -(a_rc 0 k * g3 (a_ra 0 k) (RN 0).ofLp y)
  · simp [a_rc, a_ra, a_rn, h, sG, g3, Fin.prod_univ_three, RN, (a_hv (2 + k) (by rw [a_nV]; omega)).2.1, a_hv2.1 k h]; /-> ⊢ a_vc (2 + k) * ((ga (a_oa (2 + k)) 0 (y.ofLp 0) + ga (a_oa (2 + k)) 0 (y.ofLp 0)) * (ga (a_oa (2 + k)) 0 (y.ofLp 1) + ga (a_oa (2 + k)) 0 (y.ofLp 1)) * (ga (a_oa (2 + k)) 0 (y.ofLp 2) + ga (a_oa (2 + k)) 0 (y.ofLp 2))) = 8 * a_vc (2 + k) * (ga (a_oa (2 + k)) 0 (y.ofLp 0) * ga (a_oa (2 + k)) 0 (y.ofLp 1) * ga (a_oa (2 + k)) 0 (y.ofLp 2)) -/ ring
  --> k : ℕ;  h : k < a_nK1
  --> ⊢ a_vc (2 + a_nK0 + k) * sG (a_oa (2 + a_nK0 + k)) (a_oz (2 + a_nK0 + k)) 0 y = -(a_rc 1 k * g3 (a_ra 1 k) (RN 1).ofLp y + a_rc 1 k * g3 (a_ra 1 k) (RN 2).ofLp y)
  · simp [a_rc, a_ra, a_rn, h, sG, g3, Fin.prod_univ_three, RN, (a_hv (2 + a_nK0 + k) (by rw [a_nV]; omega)).2.1, a_hv2.2 k h]; ring
lemma a_Rb : BC a_R := .sum fun k h => (BC.const _).mul (.gau (a_ra0 (mem_range.1 h)) (by fun_prop))
lemma a_Rs (f g h k) : rp a_R f g h k = rp a_R h k f g := by
  refine (integral_prod_swap _).symm.trans ?_; simp [rp, a_R, norm_sub_rev, mul_comm]; /-> ⊢ ∫ (z : Space × Space), f z.2 * g z.2 * (h z.1 * k z.1) * a_f0 2 ‖z.1 - z.2‖ ∂volume.prod volume = ∫ (y : Space × Space), f y.2 * g y.2 * (h y.1 * k y.1) * a_f0 2 ‖y.1 - y.2‖ -/ rfl
lemma a_Rg (y) : a_R y = ∑ k ∈ range a_nK2, a_kr k ^ 3 * ∏ d, ga (a_ka k) (y.1 d) (y.2 d) := by
  refine scr fun k h => ?_
  --> k : ℕ;  h : k < a_rn 2
  --> ⊢ a_rc 2 k * rexp (-a_ra 2 k * ‖y.1 - y.2‖ ^ 2) = a_kr k ^ 3 * ∏ d, ga (a_ka k) (y.1.ofLp d) (y.2.ofLp d)
  rw [a_rc, if_pos h, norm_sub_rev, ← g3_eq]; /-> ⊢ (if 2 = 0 then -8 * a_vc (2 + k) else if 2 = 1 then -4 * a_vc (2 + a_nK0 + k) else a_kr k ^ 3) * g3 (a_ra 2 k) y.1.ofLp y.2 = … -/ rfl
lemma a_Th {g} (hg : g < a_nK2) (hi : i < a_nB) (hj : j < a_nB) (hk : k < a_nB) (hl : l < a_nB) :
    HI volume (fun x => a_kr g * a_I2 (a_ka g) i j k l x) (a_T (tri (tri i j) (tri k l)) g) := by
  have A {i j k l} (hi : i < a_nB) (hj : j < a_nB) (hk : k < a_nB) (hl : l < a_nB) : HI volume (a_I2 (a_ka g) i j k l) (a_c2 (max i j) (min i j) (max k l) (min k l) (a_ka g)) :=
    (a_c2h (a_hka g hg) (mm_lt hi hj).1 (mm_lt hi hj).2 (mm_lt hk hl).1 (mm_lt hk hl).2).of (fun x => by
      --> hi✝ : i✝ < a_nB;  hj✝ : j✝ < a_nB;  hk✝ : k✝ < a_nB;  hl✝ : l✝ < a_nB;  x : ℝ × ℝ
      --> ⊢ a_I2 (a_ka g) i j k l x = a_I2 (a_ka g) (max i j) (min i j) (max k l) (min k l) x
      simp only [a_I2, fun x i j => mm_sym (fun i j => a_F i x * a_F j x) i j (mul_comm _ _)]) rfl
  rw [a_T, tu_tri, tv_tri]; apply HI.c
  --> ⊢ HI volume (a_I2 (a_ka g) i j k l) (a_c2 (tu (max (tri i j) (tri k l))) (tv (max (tri i j) (tri k l))) (tu (min (tri i j) (tri k l))) (tv (min (tri i j) (tri k l))) (a_ka g))
  rcases le_total (tri i j) (tri k l) with h | h <;> simp only [max_eq_left, max_eq_right, min_eq_left, min_eq_right, h, tu_tri, tv_tri]
  --> h : tri i j ≤ tri k l
  --> ⊢ HI volume (a_I2 (a_ka g) i j k l) (a_c2 (max k l) (min k l) (max i j) (min i j) (a_ka g))
  · exact ((A hk hl hi hj).mp Measure.measurePreserving_swap).of (fun x => by simp only [a_I2, Prod.swap, ga_sym _ x.1]; ring) rfl
  --> h : tri k l ≤ tri i j
  --> ⊢ HI volume (a_I2 (a_ka g) i j k l) (a_c2 (max i j) (min i j) (max k l) (min k l) (a_ka g))
  · exact A hi hj hk hl
lemma a_d0h {r s} (hp : p < a_nQ) (hq : q < a_nQ) (hr : r < a_nQ) (hs : s < a_nQ) : a_d0 p q r s = rp a_R (a_P 3 p) (a_P 3 q) (a_P 3 r) (a_P 3 s) := by
  refine ((HI.sr fun a ha => (HI.sr fun b hb => (HI.sr fun c hc => (HI.sr fun e he => (HI.sr fun k hk => HI.sp2 fun d =>
    a_Th hk (a_qB hp ha d) (a_qB hq hb d) (a_qB hr hc d) (a_qB hs he d)).c (a_qc s e)).c (a_qc r c)).c (a_qc q b)).c (a_qc p a)).of (fun y => ?_) ?_).2.symm
  --> y : Space × Space
  --> ⊢ a_R y * (a_P 3 p y.1 * a_P 3 q y.1 * (a_P 3 r y.2 * a_P 3 s y.2)) = ∑ i ∈ range (a_ql p), a_qc p i * ∑ i_1 ∈ range (a_ql q), a_qc q i_1 * ∑ i_2 ∈ range (a_ql r), a_qc r i_2 * ∑ i_3 ∈ range (a_ql s), a_qc s i_3 * ∑ i_4 ∈ range a_nK2, ∏ i_5, a_kr i_4 * a_I2 (a_ka i_4) (a_qi p i ↑i_5) (a_qi q i_1 ↑i_5) (a_qi r i_2 ↑i_5) (a_qi s i_3 ↑i_5) (y.1.ofLp i_5, y.2.ofLp i_5)
  · have m (a b c d e : ℝ) : e * (a * b * (c * d)) = a * (b * (c * (d * e))) := by ring
    rw [m]; simp only [a_P3, lc, sum_mul]; simp only [mul_sum, a_Rg]; sc; simp only [a_I2, Fin.prod_univ_three]; /-> a✝⁴ : x✝⁴ ∈ range (a_ql p);  a✝³ : x✝³ ∈ range (a_ql q);  a✝² : x✝² ∈ range (a_ql r);  a✝¹ : x✝¹ ∈ range (a_ql s);  a✝ : x✝ ∈ range a_nK2  ⊢ (long) -/ ring
  --> ⊢ a_d0 p q r s = ∑ i ∈ range (a_ql p), a_qc p i * ∑ i_1 ∈ range (a_ql q), a_qc q i_1 * ∑ i_2 ∈ range (a_ql r), a_qc r i_2 * ∑ i_3 ∈ range (a_ql s), a_qc s i_3 * ∑ i_4 ∈ range a_nK2, ∏ i_5, a_T (tri (tri (a_qi p i ↑i_5) (a_qi q i_1 ↑i_5)) (tri (a_qi r i_2 ↑i_5) (a_qi s i_3 ↑i_5))) i_4
  · simp only [a_d0, a_k3, Fin.prod_univ_three]; rfl
lemma a_e0h (h) {r s} (hp : p < a_nQ) (hq : q < a_nQ) (hr : r < a_nQ) (hs : s < a_nQ) : a_e0 h p q r s = rp a_R (a_P 3 p) (a_P 3 q) (a_P 3 r) (a_P 3 s) := by
  unfold a_e0; split_ifs with a
  --> a : (a_pp 0 p q < a_pn 0 h ∧ a_pu 0 h (a_pp 0 p q) = p ∧ a_pv 0 h (a_pp 0 p q) = q) ∧ a_pp 0 r s < a_pn 0 h ∧ a_pu 0 h (a_pp 0 r s) = r ∧ a_pv 0 h (a_pp 0 r s) = s
  --> ⊢ a_T0 h (tri (a_pp 0 p q) (a_pp 0 r s)) = rp a_R (a_P 3 p) (a_P 3 q) (a_P 3 r) (a_P 3 s)
  · rw [a_T0, tu_tri, tv_tri, if_pos (by omega)]
    --> ⊢ a_d0 (a_pu 0 h (max (a_pp 0 p q) (a_pp 0 r s))) (a_pv 0 h (max (a_pp 0 p q) (a_pp 0 r s))) (a_pu 0 h (min (a_pp 0 p q) (a_pp 0 r s))) (a_pv 0 h (min (a_pp 0 p q) (a_pp 0 r s))) = …
    rcases le_total (a_pp 0 p q) (a_pp 0 r s) with k | k <;> simp only [max_eq_left, max_eq_right, min_eq_left, min_eq_right, k, a]
    --> k : a_pp 0 p q ≤ a_pp 0 r s  ⊢ a_d0 r s p q = rp a_R (a_P 3 p) (a_P 3 q) (a_P 3 r) (a_P 3 s)
    exacts [(a_d0h hr hs hp hq).trans (a_Rs ..), a_d0h hp hq hr hs]
  --> a : ¬((a_pp 0 p q < a_pn 0 h ∧ a_pu 0 h (a_pp 0 p q) = p ∧ a_pv 0 h (a_pp 0 p q) = q) ∧ a_pp 0 r s < a_pn 0 h ∧ a_pu 0 h (a_pp 0 r s) = r ∧ a_pv 0 h (a_pp 0 r s) = s)
  --> ⊢ a_d0 p q r s = rp a_R (a_P 3 p) (a_P 3 q) (a_P 3 r) (a_P 3 s)
  · exact a_d0h hp hq hr hs
lemma a_pho (S : a_SP) (h : i < a_nM) : Op a_th a_V (a_ph i) (lc (a_sl i) (a_co i) fun k => a_A (a_sp i k)) := .lc a_Vb (fun k l => a_Po (S i h k l).1) _
lemma a_phb (S : a_SP) (h : i < a_nM) : BI (a_ph i) := (a_pho S h).n.b
lemma a_phe (S : a_SP) (h : i < a_nM) : Ev (a_oc i) (a_ph i) := .lc (fun k l => (S i h k l).2 ▸ a_Pe (S i h k l).1 3) _
lemma a_erh (S : a_SP) {a b c d} (ha : a < a_nM) (hb : b < a_nM) (hc : c < a_nM) (hd : d < a_nM) : a_er a b c d = rp a_R (a_ph a) (a_ph b) (a_ph c) (a_ph d) := by
  have L {f g h d} (a : BI f) (b : BI g) (c : BI h) (hd : d < a_nM) : rp a_R f g h (a_ph d) = _ := rp_lc a_Rb a b c (fun k l => a_Pb (S d hd k l).1) _
  --> L : ∀ {f g h : Space → ℝ} {d : ℕ}, BI f → BI g → BI h → d < a_nM → rp a_R f g h (a_ph d) = ∑ i ∈ range (a_sl d), a_co d i * rp a_R f g h (a_P 3 (a_sp d i))
  have ml (φ : ℕ → Space → ℝ) (f g i j) := mm_sym (fun i j => rp a_R (φ i) (φ j) f g) i j (rp_l ..)
  --> ml : ∀ (φ : ℕ → Space → ℝ) (f g : Space → ℝ) (i j : ℕ), rp a_R (φ (max i j)) (φ (min i j)) f g = rp a_R (φ i) (φ j) f g
  have mr (φ : ℕ → Space → ℝ) (f g i j) := mm_sym (fun i j => rp a_R f g (φ i) (φ j)) i j (rp_r ..)
  --> mr : ∀ (φ : ℕ → Space → ℝ) (f g : Space → ℝ) (i j : ℕ), rp a_R f g (φ (max i j)) (φ (min i j)) = rp a_R f g (φ i) (φ j)
  have m1 (P a b) : a_e1 (a_cP P) P a b = a_d1 (a_cP P) P a b := by unfold a_e1; split_ifs with h; simp only [a_T1, h, if_true]; /-> h : ¬(a_pp 1 a b < a_pn 1 (a_cP P) ∧ a_pu 1 (a_cP P) (a_pp 1 a b) = a ∧ a_pv 1 (a_cP P) (a_pp 1 a b) = b)  ⊢ a_d1 (a_cP P) P a b = a_d1 (a_cP P) P a b -/ rfl
  have m2 (P a b) : a_e2 (a_cP P) P a b = a_d2 (a_cP P) P a b := by unfold a_e2; split_ifs with h; simp only [a_T2, h, if_true]; /-> h : ¬(a_pp 2 a b < a_pn 2 (a_cP P) ∧ a_pu 2 (a_cP P) (a_pp 2 a b) = a ∧ a_pv 2 (a_cP P) (a_pp 2 a b) = b)  ⊢ a_d2 (a_cP P) P a b = a_d2 (a_cP P) P a b -/ rfl
  have m3 (P a b) : a_e3 (a_cM P) P a b = a_d3 (a_cM P) P a b := by unfold a_e3; split_ifs with h; simp only [a_T3, h, if_true]; /-> h : ¬(a_pp 1 a b < a_pn 1 (a_cM P) ∧ a_pu 1 (a_cM P) (a_pp 1 a b) = a ∧ a_pv 1 (a_cM P) (a_pp 1 a b) = b)  ⊢ a_d3 (a_cM P) P a b = a_d3 (a_cM P) P a b -/ rfl
  have m4 (P a b) : a_e4 (a_cM P) P a b = a_d4 (a_cM P) P a b := by unfold a_e4; split_ifs with h; simp only [a_T4, h, if_true]; /-> h : ¬(a_pp 2 a b < a_pn 2 (a_cM P) ∧ a_pu 2 (a_cM P) (a_pp 2 a b) = a ∧ a_pv 2 (a_cM P) (a_pp 2 a b) = b)  ⊢ a_d4 (a_cM P) P a b = a_d4 (a_cM P) P a b -/ rfl
  have A {p q c d} (h) (hp : p < a_nQ) (hq : q < a_nQ) (hc : c < a_nM) (hd : d < a_nM) : a_d2 h (tri p q) c d = rp a_R (a_ph c) (a_ph d) (a_P 3 p) (a_P 3 q) := by
    rw [a_Rs, rp_r, L (a_Pb hp) (a_Pb hq) (a_phb S hd) hc]; refine scr fun k l => ?_
    --> k : ℕ;  l : k < a_sl c
    --> ⊢ a_co c k * a_e1 (a_cP (tri p q)) (tri p q) (a_sp c k) d = a_co c k * rp a_R (a_P 3 p) (a_P 3 q) (a_ph d) (a_P 3 (a_sp c k))
    have r := (S c hc k l).1
    --> r : a_sp c k < a_nQ
    rw [rp_r, L (a_Pb hp) (a_Pb hq) (a_Pb r) hd, m1]; refine congrArg _ (scr fun k l => ?_)
    --> l✝ : k✝ < a_sl c;  r : a_sp c k✝ < a_nQ;  l : k < a_sl d
    --> ⊢ a_co d k * a_e0 (a_cP (tri p q)) (tu (tri p q)) (tv (tri p q)) (max (a_sp c k✝) (a_sp d k)) (min (a_sp c k✝) (a_sp d k)) = a_co d k * rp a_R (a_P 3 p) (a_P 3 q) (a_P 3 (a_sp c k✝)) (a_P 3 (a_sp d k))
    have s := mm_lt r (S d hd k l).1
    --> s : max (a_sp c k✝) (a_sp d k) < a_nQ ∧ min (a_sp c k✝) (a_sp d k) < a_nQ
    rw [tu_tri, tv_tri, a_e0h _ (mm_lt hp hq).1 (mm_lt hp hq).2 s.1 s.2, ml, mr]
  obtain ⟨u, v⟩ := mm_lt ha hb
  --> u : max a b < a_nM;  v : min a b < a_nM
  rw [a_er, m4, ← ml a_ph, a_Rs, rp_r, L (a_phb S hc) (a_phb S hd) (a_phb S v) u]; refine scr fun k l => ?_
  --> k : ℕ;  l : k < a_sl (max a b)
  --> ⊢ a_co (max a b) k * a_e3 (a_cM (tri c d)) (tri c d) (a_sp (max a b) k) (min a b) = a_co (max a b) k * rp a_R (a_ph c) (a_ph d) (a_ph (min a b)) (a_P 3 (a_sp (max a b) k))
  have r := (S _ u k l).1
  --> r : a_sp (max a b) k < a_nQ
  rw [rp_r, L (a_phb S hc) (a_phb S hd) (a_Pb r) v, m3]; refine congrArg _ (scr fun k l => ?_)
  --> l✝ : k✝ < a_sl (max a b);  r : a_sp (max a b) k✝ < a_nQ;  l : k < a_sl (min a b)
  --> ⊢ a_co (min a b) k * a_e2 (a_cP (tri (a_sp (max a b) k✝) (a_sp (min a b) k))) (tri (a_sp (max a b) k✝) (a_sp (min a b) k)) (tu (tri c d)) (tv (tri c d)) = a_co (min a b) k * rp a_R (a_ph c) (a_ph d) (a_P 3 (a_sp (max a b) k✝)) (a_P 3 (a_sp (min a b) k))
  rw [m2, tu_tri, tv_tri, A _ r (S _ v k l).1 (mm_lt hc hd).1 (mm_lt hc hd).2, ml]
lemma a_rtop : a_run 0 = a_top 0 := rfl
end
noncomputable section
def a_B (t : ℕ) (k : ℕ × ℕ) (a b : Fin a_nM) : ℝ := if a_X a b = k.1 then if k.2 < a_fz t a b then a_fd (a_fr t a b + k.2) else 0 else 0
variable [FF]
lemma a_jA {h j} (a : h < 8) (b : j < a_nJ h) : j < a_nA h := b.trans_le (a_hJ h a)
lemma a_S : a_SP := fun a h k l => a_hid _ (a_hoc a h) _ (a_jA (a_hoc a h) (a_hsj a h k l))
lemma a_fac {t} (h : t < 4) : Fac (fun a b c d : Fin a_nM => a_Y t a b c d) (range 8 ×ˢ range a_KM) (a_B t) := fun a b c d => by
  --> ⊢ (fun a b c d => a_Y t ↑a ↑b ↑c ↑d) a b c d = ∑ k ∈ range 8 ×ˢ range a_KM, a_B t k a b * a_B t k c d
  rw [sum_product, s1 (i := a_X a b) (xr_lt _ _) fun j _ e => by simp [a_B, e.symm]]
  --> ⊢ … = ∑ y ∈ range a_KM, a_B t (a_X ↑a ↑b, y) a b * a_B t (a_X ↑a ↑b, y) c d
  simp only [a_Y, a_B, if_true]; by_cases e : a_X a b = a_X c d
  --> e : a_X ↑a ↑b = a_X ↑c ↑d
  --> ⊢ (if a_X ↑a ↑b = a_X ↑c ↑d then ∑ k ∈ range (min (a_fz t ↑a ↑b) (a_fz t ↑c ↑d)), a_fd (a_fr t ↑a ↑b + k) * a_fd (a_fr t ↑c ↑d + k) else 0) = ∑ x ∈ range a_KM, (if x < a_fz t ↑a ↑b then a_fd (a_fr t ↑a ↑b + x) else 0) * if a_X ↑c ↑d = a_X ↑a ↑b then if x < a_fz t ↑c ↑d then a_fd (a_fr t ↑c ↑d + x) else 0 else 0
  · rw [if_pos e, ← sum_lt ((min_le_left _ _).trans (a_hfz t h a a.2 b b.2))]; sc; /-> a✝ : x✝ ∈ range a_KM  ⊢ (if x✝ < min (a_fz t ↑a ↑b) (a_fz t ↑c ↑d) then a_fd (a_fr t ↑a ↑b + x✝) * a_fd (a_fr t ↑c ↑d + x✝) else 0) = (if x✝ < a_fz t ↑a ↑b then a_fd (a_fr t ↑a ↑b + x✝) else 0) * if a_X ↑c ↑d = a_X ↑a ↑b then if x✝ < a_fz t ↑c ↑d then a_fd (a_fr t ↑c ↑d + x✝) else 0 else 0 -/ split_ifs <;> first | omega | simp
  --> e : ¬a_X ↑a ↑b = a_X ↑c ↑d
  --> ⊢ (if a_X ↑a ↑b = a_X ↑c ↑d then ∑ k ∈ range (min (a_fz t ↑a ↑b) (a_fz t ↑c ↑d)), a_fd (a_fr t ↑a ↑b + k) * a_fd (a_fr t ↑c ↑d + k) else 0) = ∑ x ∈ range a_KM, (if x < a_fz t ↑a ↑b then a_fd (a_fr t ↑a ↑b + x) else 0) * if a_X ↑c ↑d = a_X ↑a ↑b then if x < a_fz t ↑c ↑d then a_fd (a_fr t ↑c ↑d + x) else 0 else 0
  · simp [e, Ne.symm e]
lemma a_alg {ν S g} {G : Fin a_nM → Fin a_nM → Fin a_nM → Fin a_nM → ℝ} (sy : ∀ a b, S a b = S b a) (T : PK fun a b => dl a b - S a b) (r : RDM 4 ν S g G) :
    -a_ec * ν ≤ ∑ a : Fin a_nM, ∑ b : Fin a_nM, a_hh a b * g a b + S4 fun a b c d : Fin a_nM => a_TT a b c d * G a b c d := by
  have a := cG0 r T (a_fac (t := 0) (by omega)) fun k => if k.1 = 0 then a_al k.2 else 0
  --> a : 0 ≤ (∑ a, ∑ b, (∑ c, a_Y 0 ↑c ↑a ↑c ↑b) * g a b + S4 fun a b c d => a_Y 0 ↑c ↑a ↑b ↑d * G a b c d) + 2 * ∑ a, ∑ b, (∑ k ∈ range 8 ×ˢ range a_KM, (if k.1 = 0 then a_al k.2 else 0) * a_B 0 k a b) * g a b + (∑ k ∈ range 8 ×ˢ range a_KM, (if k.1 = 0 then a_al k.2 else 0) ^ 2) * ν
  have b := cG1 r T (a_fac (t := 1) (by omega))
  --> b : 0 ≤ (3 * ∑ a, ∑ b, (∑ c, a_Y 1 ↑c ↑a ↑c ↑b) * g a b - S4 fun a b c d => a_Y 1 ↑c ↑a ↑b ↑d * G a b c d) - 2 * S4 fun a b c d => a_Y 1 ↑d ↑a ↑b ↑c * G a b c d
  have Q {s} (h : s < 2) (k a b) : a_B (2 + s) k b a = sn s * a_B (2 + s) k a b := by
    obtain ⟨p, q⟩ := a_hQ s h a a.2 b b.2
    --> p : a_fz (2 + s) ↑b ↑a = a_fz (2 + s) ↑a ↑b
    --> q : ∀ k < a_fz (2 + s) ↑a ↑b, a_fd (a_fr (2 + s) ↑b ↑a + k) = sn s * a_fd (a_fr (2 + s) ↑a ↑b + k)
    simp only [a_B, p, show a_X b a = a_X a b from xr_comm ..]; split_ifs with u v; /-> u : a_X ↑a ↑b = k.1;  v : k.2 < a_fz (2 + s) ↑a ↑b  ⊢ a_fd (a_fr (2 + s) ↑b ↑a + k.2) = sn s * a_fd (a_fr (2 + s) ↑a ↑b + k.2) -/ exacts [q _ v, by simp, by simp]
  have c := cQ r sy T (a_fac (t := 2) (by omega)) (.inl sn0) (Q two_pos)
  --> c : 0 ≤ 2 * (2 - sn 0) * (ν * ∑ a, ∑ b, a_Y 2 ↑a ↑b ↑a ↑b - ∑ a, ∑ b, (∑ c, a_Y 2 ↑c ↑a ↑c ↑b) * g a b) + S4 fun a b c d => a_Y 2 ↑a ↑b ↑c ↑d * G a b c d
  have d := cQ r sy T (a_fac (t := 3) (by omega)) (.inr sn1) (Q one_lt_two)
  --> d : 0 ≤ 2 * (2 - sn 1) * (ν * ∑ a, ∑ b, a_Y 3 ↑a ↑b ↑a ↑b - ∑ a, ∑ b, (∑ c, a_Y 3 ↑c ↑a ↑c ↑b) * g a b) + S4 fun a b c d => a_Y 3 ↑a ↑b ↑c ↑d * G a b c d
  have e := cX r T (psd_pk.1 a_hx.1) a_hx.2.1 (y := fun a => a_x2 a) fun a => a_hx.2.2 a a.2
  --> e : 0 ≤ ((4 - 1) * ∑ a, ∑ b, a_x1 ↑a ↑b * g a b - ∑ a, ∑ b, (if a = b then 2 * (4 - 1) * a_x0 + a_x2 ↑a else 0) * g a b + S4 fun a b c d => (if b = d then (if a = c then a_x0 else 0) - a_x1 ↑a ↑c else 0) * G a b c d) + (4 * (4 - 1) * a_x0 + 2 * ∑ a, a_x2 ↑a) * ν
  have l (a b : Fin a_nM) : (if a_X a b = 0 then ∑ k ∈ range (a_fz 0 a b), a_al k * a_fd (a_fr 0 a b + k) else 0) = ∑ k ∈ range 8 ×ˢ range a_KM, (if k.1 = 0 then a_al k.2 else 0) * a_B 0 k a b := by
    rw [sum_product, s1 (n := 8) (i := 0) (by omega) fun j _ e => by simp [e], ← sum_lt (a_hfz 0 (by omega) a a.2 b b.2)]; /-> ⊢ (if a_X ↑a ↑b = 0 then ∑ k ∈ range a_KM, if k < a_fz 0 ↑a ↑b then a_al k * a_fd (a_fr 0 ↑a ↑b + k) else 0 else 0) = ∑ y ∈ range a_KM, (if (0, y).1 = 0 then a_al (0, y).2 else 0) * a_B 0 (0, y) a b -/ simp [a_B]
  have m : ∑ k ∈ range 8 ×ˢ range a_KM, (if k.1 = 0 then a_al k.2 else 0) ^ 2 = ∑ k ∈ range a_KM, a_al k ^ 2 := by simp [sum_product]
  rw [m] at a; rw [sn0] at c; rw [sn1] at d
  --> a : 0 ≤ … + (∑ k ∈ range a_KM, a_al k ^ 2) * ν;  c : 0 ≤ 2 * (2 - 1) * … + …
  --> d : 0 ≤ 2 * (2 - -1) * … + …
  simp only [a_ec, a_hh, a_TT, l, sum_range (n := a_nM), Fin.val_inj]
  simp only [add_mul, sub_mul, sum_add_distrib, sum_sub_distrib, S4a, S4s, ← mul_sum, mul_assoc, S4m] at a b c d e ⊢
  --> c : 0 ≤ 2 * (2 * … - 1 * (ν * ∑ a, ∑ b, a_Y 2 ↑a ↑b ↑a ↑b - ∑ a, ∑ b, (∑ c, a_Y 2 ↑c ↑a ↑c ↑b) * g a b)) + …
  --> d : 0 ≤ 2 * (2 * … - -1 * (ν * ∑ a, ∑ b, a_Y 3 ↑a ↑b ↑a ↑b - ∑ a, ∑ b, (∑ c, a_Y 3 ↑c ↑a ↑c ↑b) * g a b)) + …
  --> e : 0 ≤ (4 * ∑ a, ∑ b, a_x1 ↑a ↑b * g a b - 1 * ∑ a, ∑ b, a_x1 ↑a ↑b * g a b - ∑ x, ∑ x_1, (if x = x_1 then 2 * (4 * a_x0 - 1 * a_x0) + a_x2 ↑x else 0) * g x x_1 + …) + (4 * (4 * (a_x0 * ν) - 1 * (a_x0 * ν)) + 2 * ((∑ a, a_x2 ↑a) * ν))
  --> ⊢ (long)
  linarith
def a_fi (a : ℕ) : Fin a_nM := ⟨a % a_nM, Nat.mod_lt _ a_hm⟩
lemma a_fiv (a : Fin a_nM) : a_fi a = a := Fin.ext (Nat.mod_eq_of_lt a.2)
lemma a_slist (f : ℕ → ℕ → ℝ) : ∑ a ∈ range a_nM, ∑ b ∈ range a_nM, f a b =
    ∑ h ∈ range 8, ∑ i ∈ range (a_pn 2 h), a_wt (a_pu 2 h i) (a_pv 2 h i) * (f (a_pu 2 h i) (a_pv 2 h i) + f (a_pv 2 h i) (a_pu 2 h i)) := by
  rw [sum_low, sum_sigma', sum_sigma']; symm
  --> ⊢ ∑ x ∈ (range 8).sigma fun h => range (a_pn 2 h), a_wt (a_pu 2 x.fst x.snd) (a_pv 2 x.fst x.snd) * (f (a_pu 2 x.fst x.snd) (a_pv 2 x.fst x.snd) + f (a_pv 2 x.fst x.snd) (a_pu 2 x.fst x.snd)) = ∑ x ∈ (range a_nM).sigma fun a => range (a + 1), (if x.fst = x.snd then 1 / 2 else 1) * (f x.fst x.snd + f x.snd x.fst)
  refine sum_nbij' (fun p => ⟨a_pu 2 p.1 p.2, a_pv 2 p.1 p.2⟩) (fun p => ⟨a_X p.1 p.2, a_pp 2 p.1 p.2⟩) ?_ ?_ ?_ ?_ ?_ <;> rintro ⟨a, b⟩ h <;> simp only [mem_sigma, mem_range] at h ⊢
  --> a b : ℕ;  h : a < 8 ∧ b < a_pn 2 a  ⊢ a_pu 2 a b < a_nM ∧ a_pv 2 a b < a_pu 2 a b + 1
  · have := a_hp1 a h.1 b h.2; /-> this : a_pv 2 a b ≤ a_pu 2 a b ∧ a_pu 2 a b < a_nM ∧ xr (a_oc (a_pu 2 a b)) (a_oc (a_pv 2 a b)) = a ∧ a_pp 2 (a_pu 2 a b) (a_pv 2 a b) = b -/ omega
  --> a b : ℕ;  h : a < a_nM ∧ b < a + 1  ⊢ a_X a b < 8 ∧ a_pp 2 a b < a_pn 2 (a_X a b)
  · exact ⟨xr_lt .., (a_hp2 a h.1 b h.2).1⟩
  --> a b : ℕ;  h : a < 8 ∧ b < a_pn 2 a
  --> ⊢ ⟨a_X (a_pu 2 a b) (a_pv 2 a b), a_pp 2 (a_pu 2 a b) (a_pv 2 a b)⟩ = ⟨a, b⟩
  · simp [a_X, a_hp1 a h.1 b h.2]
  --> a b : ℕ;  h : a < a_nM ∧ b < a + 1
  --> ⊢ ⟨a_pu 2 (a_X a b) (a_pp 2 a b), a_pv 2 (a_X a b) (a_pp 2 a b)⟩ = ⟨a, b⟩
  · simp [a_hp2 a h.1 b h.2]
  --> a b : ℕ;  h : a < 8 ∧ b < a_pn 2 a
  --> ⊢ a_wt (a_pu 2 a b) (a_pv 2 a b) * (f (a_pu 2 a b) (a_pv 2 a b) + f (a_pv 2 a b) (a_pu 2 a b)) = (if a_pu 2 a b = a_pv 2 a b then 1 / 2 else 1) * (f (a_pu 2 a b) (a_pv 2 a b) + f (a_pv 2 a b) (a_pu 2 a b))
  · norm_num [a_wt]
lemma a_uv {h i} (a : h < 8) (b : i < a_pn 2 h) : a_pu 2 h i < a_nM ∧ a_pv 2 h i < a_nM ∧ a_X (a_pu 2 h i) (a_pv 2 h i) = h ∧ a_X (a_pv 2 h i) (a_pu 2 h i) = h := by
  obtain ⟨p, q, r, -⟩ := a_hp1 h a i b; /-> p : a_pv 2 h i ≤ a_pu 2 h i;  q : a_pu 2 h i < a_nM;  r : xr (a_oc (a_pu 2 h i)) (a_oc (a_pv 2 h i)) = h -/ exact ⟨q, by omega, r, (xr_comm ..).trans r⟩
lemma a_TT0 {a b c d} (ha : a < a_nM) (hb : b < a_nM) (hc : c < a_nM) (hd : d < a_nM) (e : a_X a b ≠ a_X c d) : a_TT a b c d = 0 := by
  have p : a_X c a ≠ a_X b d := fun h => e ((xr_iff _ (a_hoc a ha) _ (a_hoc b hb) _ (a_hoc c hc) _ (a_hoc d hd)).1 ((xr_comm ..).trans h))
  have q : a_X d a ≠ a_X b c := fun h => e (((xr_iff _ (a_hoc a ha) _ (a_hoc b hb) _ (a_hoc d hd) _ (a_hoc c hc)).1 ((xr_comm ..).trans h)).trans (xr_comm ..))
  simp [a_TT, a_Y, p, q, e]; rintro rfl
  --> hd : b < a_nM;  e : a_X a b ≠ a_X c b;  p : a_X c a ≠ a_X b b;  q : a_X b a ≠ a_X b c
  --> ⊢ (if a = c then a_x0 else 0) - a_x1 a c = 0
  have : a_oc a ≠ a_oc c := fun h => e (by rw [a_X, h]; /-> h : a_oc a = a_oc c  ⊢ xr (a_oc c) (a_oc b) = a_X c b -/ rfl)
  simp [a_x1, this, ne_of_apply_ne _ this]
def a_pv2 (h s : ℕ) (c : ℕ → ℝ) (p : Fin a_nM × Fin a_nM) : ℝ :=
  ∑ i ∈ range (a_pn 2 h), c i * (dl p (a_fi (a_pu 2 h i), a_fi (a_pv 2 h i)) + sn s * dl p (a_fi (a_pv 2 h i), a_fi (a_pu 2 h i)))
lemma a_pvs (h s c) (x : _ → ℝ) : ∑ p, a_pv2 h s c p * x p = ∑ i ∈ range (a_pn 2 h), c i * (x (a_fi (a_pu 2 h i), a_fi (a_pv 2 h i)) + sn s * x (a_fi (a_pv 2 h i), a_fi (a_pu 2 h i))) := by
  simp only [a_pv2, sum_mul]; rw [sum_comm]; /-> ⊢ ∑ y ∈ range (a_pn 2 h), ∑ x_1, c y * (dl x_1 (a_fi (a_pu 2 h y), a_fi (a_pv 2 h y)) + sn s * dl x_1 (a_fi (a_pv 2 h y), a_fi (a_pu 2 h y))) * x x_1 = … -/ simp [mul_assoc, ← mul_sum, add_mul, sum_add_distrib, dl]
def a_L (p q : Fin a_nM × Fin a_nM) : ℝ := ∑ x ∈ range 16, ∑ k ∈ range (a_zr (x/2) (x%2)), a_pv2 (x/2) (x%2) (a_zz (x/2) (x%2) k) p * a_pv2 (x/2) (x%2) (a_zz (x/2) (x%2) k) q
lemma a_alg2 {ν S g} {G : Fin a_nM → Fin a_nM → Fin a_nM → Fin a_nM → ℝ} (r : RDM 4 ν S g G) :
    S4 (fun a b c d : Fin a_nM => a_TT a b c d * G a b c d) ≤ (∑ p, ∑ q, a_L p q * G p.1 p.2 q.1 q.2) / 2 := by
  let H (a b c d) := G (a_fi a) (a_fi b) (a_fi c) (a_fi d)
  let Γ (h s i j) := H (a_pu 2 h i) (a_pv 2 h i) (a_pu 2 h j) (a_pv 2 h j) + sn s * H (a_pu 2 h i) (a_pv 2 h i) (a_pv 2 h j) (a_pu 2 h j)
  have sw (a b c d) : G b a c d = G a b d c := r.Gw ..
  have sy (h s i j) : Γ h s i j = Γ h s j i := by simp only [Γ, H]; /-> ⊢ G (a_fi (a_pu 2 h i)) (a_fi (a_pv 2 h i)) (a_fi (a_pu 2 h j)) (a_fi (a_pv 2 h j)) + sn s * G (a_fi (a_pu 2 h i)) (a_fi (a_pv 2 h i)) (a_fi (a_pv 2 h j)) (a_fi (a_pu 2 h j)) = G (a_fi (a_pu 2 h j)) (a_fi (a_pv 2 h j)) (a_fi (a_pu 2 h i)) (a_fi (a_pv 2 h i)) + sn s * G (a_fi (a_pu 2 h j)) (a_fi (a_pv 2 h j)) (a_fi (a_pv 2 h i)) (a_fi (a_pu 2 h i)) -/ exact congrArg₂ _ (r.Gs ..) (congrArg _ ((r.Gs ..).trans (r.Gw ..)))
  have q (h s c) : Qf (fun p q : Fin a_nM × Fin a_nM => G p.1 p.2 q.1 q.2) (a_pv2 h s c) = 2 * ∑ i ∈ range (a_pn 2 h), ∑ j ∈ range (a_pn 2 h), c i * Γ h s i j * c j := by
    simp only [Qf, mul_assoc, ← mul_sum, mul_comm (G ..), a_pvs]
    simp only [mul_sum, ← sum_add_distrib]; sc
    --> a✝¹ : x✝¹ ∈ range (a_pn 2 h);  a✝ : x✝ ∈ range (a_pn 2 h)  ⊢ (long)
    simp only [Γ, H, sw (a_fi (a_pu 2 h _)) (a_fi (a_pv 2 h _))]; rcases neg_one_pow_eq_or ℝ s with e | e <;> rw [sn, e] <;> ring
  have A : S4 (fun a b c d : Fin a_nM => a_TT a b c d * G a b c d) = ∑ x ∈ range 16, ∑ i ∈ range (a_pn 2 (x/2)), ∑ j ∈ range (a_pn 2 (x/2)),
      a_Tb (x%2) (a_pu 2 (x/2) i) (a_pv 2 (x/2) i) (a_pu 2 (x/2) j) (a_pv 2 (x/2) j) * Γ (x/2) (x%2) i j := by
    trans ∑ a ∈ range a_nM, ∑ b ∈ range a_nM, ∑ c ∈ range a_nM, ∑ d ∈ range a_nM, a_TT a b c d * H a b c d
    --> ⊢ … = ∑ a ∈ range a_nM, ∑ b ∈ range a_nM, ∑ c ∈ range a_nM, ∑ d ∈ range a_nM, a_TT a b c d * H a b c d
    · simp only [S4, sum_range, H, a_fiv]
    --> ⊢ ∑ a ∈ range a_nM, ∑ b ∈ range a_nM, ∑ c ∈ range a_nM, ∑ d ∈ range a_nM, a_TT a b c d * H a b c d = …
    rw [s16 fun h s => ∑ i ∈ range (a_pn 2 h), ∑ j ∈ range (a_pn 2 h), a_Tb s (a_pu 2 h i) (a_pv 2 h i) (a_pu 2 h j) (a_pv 2 h j) * Γ h s i j, a_slist]
    simp only [← sum_add_distrib]; refine scr fun h a => scr fun i b => ?_
    --> h : ℕ;  a : h < 8;  i : ℕ;  b : i < a_pn 2 h
    --> ⊢ a_wt (a_pu 2 h i) (a_pv 2 h i) * ∑ x ∈ range a_nM, ∑ x_1 ∈ range a_nM, (a_TT (a_pu 2 h i) (a_pv 2 h i) x x_1 * H (a_pu 2 h i) (a_pv 2 h i) x x_1 + a_TT (a_pv 2 h i) (a_pu 2 h i) x x_1 * H (a_pv 2 h i) (a_pu 2 h i) x x_1) = ∑ x ∈ range (a_pn 2 h), (a_Tb 0 (a_pu 2 h i) (a_pv 2 h i) (a_pu 2 h x) (a_pv 2 h x) * Γ h 0 i x + a_Tb 1 (a_pu 2 h i) (a_pv 2 h i) (a_pu 2 h x) (a_pv 2 h x) * Γ h 1 i x)
    rw [a_slist, s1 a fun k c e => sz fun j d => ?_, mul_sum]
    · sc; simp only [a_Tb, Γ, H, sw (a_fi (a_pu 2 h i)), sn0, sn1]; /-> a✝ : x✝ ∈ range (a_pn 2 h)  ⊢ (long) -/ ring
    --> k : ℕ;  c : k < 8;  e : k ≠ h;  j : ℕ;  d : j < a_pn 2 k  ⊢ (long)
    obtain ⟨u1, u2, u3, u4⟩ := a_uv a b; obtain ⟨v1, v2, v3, v4⟩ := a_uv c d
    --> u1 : a_pu 2 h i < a_nM;  u2 : a_pv 2 h i < a_nM;  u3 : a_X (a_pu 2 h i) (a_pv 2 h i) = h
    --> u4 : a_X (a_pv 2 h i) (a_pu 2 h i) = h;  v1 : a_pu 2 k j < a_nM;  v2 : a_pv 2 k j < a_nM
    --> v3 : a_X (a_pu 2 k j) (a_pv 2 k j) = k;  v4 : a_X (a_pv 2 k j) (a_pu 2 k j) = k  ⊢ (long)
    rw [a_TT0, a_TT0, a_TT0, a_TT0]; simp; /-> ⊢ a_pv 2 h i < a_nM -/ all_goals omega
  rw [A]; simp only [a_L, sum_mul]; rw [sum3 univ univ, sum_div]; refine sle fun x hx => ?_
  --> x : ℕ;  hx : x < 16
  --> ⊢ ∑ i ∈ range (a_pn 2 (x / 2)), ∑ j ∈ range (a_pn 2 (x / 2)), a_Tb (x % 2) (a_pu 2 (x / 2) i) (a_pv 2 (x / 2) i) (a_pu 2 (x / 2) j) (a_pv 2 (x / 2) j) * Γ (x / 2) (x % 2) i j ≤ (∑ a, ∑ b, ∑ i ∈ range (a_zr (x / 2) (x % 2)), a_pv2 (x / 2) (x % 2) (a_zz (x / 2) (x % 2) i) a * a_pv2 (x / 2) (x % 2) (a_zz (x / 2) (x % 2) i) b * G a.1 a.2 b.1 b.2) / 2
  have K := a_hK x hx; generalize x / 2 = h, x % 2 = s at K ⊢
  --> h s : ℕ;  K : psd (a_pn 2 h) fun i j => a_KK h s i j
  --> ⊢ ∑ i ∈ range (a_pn 2 h), ∑ j ∈ range (a_pn 2 h), a_Tb s (a_pu 2 h i) (a_pv 2 h i) (a_pu 2 h j) (a_pv 2 h j) * Γ h s i j ≤ (∑ a, ∑ b, ∑ i ∈ range (a_zr h s), a_pv2 h s (a_zz h s i) a * a_pv2 h s (a_zz h s i) b * G a.1 a.2 b.1 b.2) / 2
  have P : psd (a_pn 2 h) (Γ h s) := fun c => by linarith [q h s c, r.D (a_pv2 h s c)]
  have t : 0 ≤ ∑ i ∈ range (a_pn 2 h), ∑ j ∈ range (a_pn 2 h), a_KK h s i j * Γ h s i j := by
    simpa only [sum_range] using (psd_pk.1 K).tr (psd_pk.1 P) fun _ _ => sy ..
  let Z (i j) := ∑ k ∈ range (a_zr h s), a_zz h s k i * a_zz h s k j
  have z (i j) : (if i = j ∧ s = 1 ∧ a_pu 2 h i = a_pv 2 h i then 1 else 0) * Γ h s i j = 0 := by
    split_ifs with e; obtain ⟨rfl, rfl, e⟩ := e; simp [Γ, e]; /-> e : ¬(i = j ∧ s = 1 ∧ a_pu 2 h i = a_pv 2 h i)  ⊢ 0 * Γ h s i j = 0 -/ simp
  have w (i j) : a_ZZ (a_zo h s + i * a_zr h s) (a_zo h s + j * a_zr h s) (a_zr h s) = Z i j := by
    simp only [a_ZZ, Nat.cast_sum, ← sum_sub_distrib, sum_mul, zprod]; /-> ⊢ ∑ x ∈ range (a_zr h s), (↑(a_zn (a_zo h s + i * a_zr h s + x)) - ↑zO) / 268435456 * ((↑(a_zn (a_zo h s + j * a_zr h s + x)) - ↑zO) / 268435456) = Z i j -/ rfl
  simp only [a_KK, Nat.cast_ite, Nat.cast_one, Nat.cast_zero, w, add_mul, z, add_zero, sub_mul, sum_sub_distrib, sub_nonneg] at t
  --> t : ∑ x ∈ range (a_pn 2 h), ∑ x_1 ∈ range (a_pn 2 h), a_Tb s (a_pu 2 h x) (a_pv 2 h x) (a_pu 2 h x_1) (a_pv 2 h x_1) * Γ h s x x_1 ≤ ∑ x ∈ range (a_pn 2 h), ∑ x_1 ∈ range (a_pn 2 h), (if x_1 < x then 2 * Z x x_1 else if x_1 = x then Z x x_1 else 0) * Γ h s x x_1
  refine t.trans_eq (Eq.trans (b := ∑ i ∈ range (a_pn 2 h), ∑ j ∈ range (a_pn 2 h), Z i j * Γ h s i j) ?_ ?_)
  --> ⊢ ∑ x ∈ range (a_pn 2 h), ∑ x_1 ∈ range (a_pn 2 h), (if x_1 < x then 2 * Z x x_1 else if x_1 = x then Z x x_1 else 0) * Γ h s x x_1 = ∑ i ∈ range (a_pn 2 h), ∑ j ∈ range (a_pn 2 h), Z i j * Γ h s i j
  · rw [sum_low, sum_low]; refine scr fun i _ => scr fun j l => congrArg _ ?_
    --> i : ℕ;  x✝ : i < a_pn 2 h;  j : ℕ;  l : j < i + 1
    --> ⊢ (if j < i then 2 * Z i j else if j = i then Z i j else 0) * Γ h s i j + (if i < j then 2 * Z j i else if i = j then Z j i else 0) * Γ h s j i = Z i j * Γ h s i j + Z j i * Γ h s j i
    rw [sy h s j i, show Z j i = Z i j by simp [Z, mul_comm]]; /-> ⊢ … + (if i < j then 2 * Z i j else if i = j then Z i j else 0) * Γ h s i j = Z i j * Γ h s i j + Z i j * Γ h s i j -/ split_ifs <;> first | omega | ring
  --> ⊢ ∑ i ∈ range (a_pn 2 h), ∑ j ∈ range (a_pn 2 h), Z i j * Γ h s i j = …
  simp only [Z, sum_mul]; rw [sum3, sum3 univ univ, sum_div]; refine scr fun k _ => ?_
  --> k : ℕ;  x✝ : k < a_zr h s
  --> ⊢ ∑ a ∈ range (a_pn 2 h), ∑ b ∈ range (a_pn 2 h), a_zz h s k a * a_zz h s k b * Γ h s a b = (∑ a, ∑ b, a_pv2 h s (a_zz h s k) a * a_pv2 h s (a_zz h s k) b * G a.1 a.2 b.1 b.2) / 2
  have := q h s (a_zz h s k); simp only [Qf, mul_right_comm _ (G ..), mul_right_comm _ (Γ ..)] at this; /-> this : ∑ x, ∑ x_1, a_pv2 h s (a_zz h s k) x * a_pv2 h s (a_zz h s k) x_1 * G x.1 x.2 x_1.1 x_1.2 = 2 * ∑ x ∈ range (a_pn 2 h), ∑ x_1 ∈ range (a_pn 2 h), a_zz h s k x * a_zz h s k x_1 * Γ h s x x_1 -/ linarith
lemma a_Rr {x : ℝ} (p : 0 ≤ x) : 0.000001 ≤ a_f0 2 x ∧ (0 < x → 1 / a_f0 2 x + a_sc * exp (-a_oa 0 * x ^ 2) ≤ 1 / x + a_e0c) := by
  suffices ∃ f r y, a_rok f r y = 1 ∧ f ≤ a_f0 2 x ∧ 0 ≤ r ∧ r ≤ x ∧ (0 < x → y ≤ 1 / x) by
    --> this : ∃ f r y, a_rok f r y = 1 ∧ f ≤ a_f0 2 x ∧ 0 ≤ r ∧ r ≤ x ∧ (0 < x → y ≤ 1 / x)
    obtain ⟨f, r, y, a, b, c, d, e⟩ := this
    --> f r y : ℝ;  a : a_rok f r y = 1;  b : f ≤ a_f0 2 x;  c : 0 ≤ r;  d : r ≤ x;  e : 0 < x → y ≤ 1 / x
    obtain ⟨u, v⟩ := of_ite a
    --> u : 1e-6 ≤ f;  v : 1 / f + a_sc * rexp (-a_oa 0 * r ^ 2) ≤ y + a_e0c
    refine ⟨u.trans b, fun q => ?_⟩
    --> q : 0 < x  ⊢ 1 / a_f0 2 x + a_sc * rexp (-a_oa 0 * x ^ 2) ≤ 1 / x + a_e0c
    have := a_hsc.1; have := a_hsc.2.1; have : 0 < f := by linarith
    grw [← e q, ← v]; simp only [neg_mul]; /-> ⊢ 1 / a_f0 2 x + a_sc * rexp (-(a_oa 0 * x ^ 2)) ≤ 1 / f + a_sc * rexp (-(a_oa 0 * r ^ 2)) -/ gcongr
  rcases srch gB (x := x) (by rwa [gB, grid0]) 400000 with a | ⟨j, l, a, b⟩
  --> a : gB 400000 ≤ x
  · exact ⟨_, _, _, a_hR.1, by linarith [(abs_le.1 (a_tail 2 (gB_nn _) a)).1], gB_nn _, a, fun _ => by positivity⟩
  --> j : ℕ;  l : j < 400000;  a : gB j ≤ x;  b : x < gB (j + 1)
  have n := gB_nn j
  --> n : 0 ≤ gB j
  refine ⟨_, _, _, a_hR.2 j l, ?_, n, a, fun _ => by gcongr⟩
  --> ⊢ a_rlo (gB j) (gB (j + 1)) ≤ a_f0 2 x
  have : |a_f1 2 (gB j) * (x ^ 2 - gB j ^ 2)| ≤ |a_f1 2 (gB j)| * (gB (j+1) ^ 2 - gB j ^ 2) := by
    rw [abs_mul, abs_of_nonneg (a := _ - _) (by nlinarith)]; /-> ⊢ |a_f1 2 (gB j)| * (x ^ 2 - gB j ^ 2) ≤ |a_f1 2 (gB j)| * (gB (j + 1) ^ 2 - gB j ^ 2) -/ gcongr
  rw [a_rlo]; /-> ⊢ a_f0 2 (gB j) - |a_f1 2 (gB j)| * (gB (j + 1) ^ 2 - gB j ^ 2) - a_f2 2 (gB j) * (gB (j + 1) ^ 2 - gB j ^ 2) ^ 2 ≤ a_f0 2 x -/ linarith [(abs_le.1 (a_tay 2 n a b.le)).1, (abs_le.1 this).1]
lemma a_Rp (y) : 0 < a_R y := lt_of_lt_of_le (by norm_num) (a_Rr (norm_nonneg _)).1
lemma a_Wb : BC fun y => 1 / a_R y := ⟨continuous_const.div a_Rb.1 fun y => (a_Rp y).ne', 1 / 0.000001, fun y => by
  --> ⊢ |(fun y => 1 / a_R y) y| ≤ 1 / 1e-6
  rw [abs_of_pos (one_div_pos.2 (a_Rp y))]; /-> ⊢ 1 / a_R y ≤ 1 / 1e-6 -/ exact one_div_le_one_div_of_le (by norm_num) (a_Rr (norm_nonneg _)).1⟩
def a_pb (h s i : ℕ) (y : Space × Space) : ℝ := a_ph (a_pu 2 h i) y.1 * a_ph (a_pv 2 h i) y.2 + sn s * (a_ph (a_pv 2 h i) y.1 * a_ph (a_pu 2 h i) y.2)
def a_U (h s k : ℕ) := lc (a_pn 2 h) (a_zz h s k) (a_pb h s)
lemma a_pbb {h} (a : h < 8) (s i) (b : i < a_pn 2 h) : BI (a_pb h s i) :=
  have u := a_phb a_S (a_uv a b).1; have v := a_phb a_S (a_uv a b).2.1; (u.two v).add ((v.two u).c _)
lemma a_Ub {h} (a : h < 8) (s k) : BI (a_U h s k) := .lc (a_pbb a s) _
lemma a_rpb {h k i j} (a : h < 8) (c : k < 8) (b : i < a_pn 2 h) (d : j < a_pn 2 k) (s t) : ip (fun y => a_R y * a_pb h s i y) (a_pb k t j) =
    (1 + sn s * sn t) * a_er (a_pu 2 k j) (a_pu 2 h i) (a_pv 2 k j) (a_pv 2 h i) + (sn s + sn t) * a_er (a_pu 2 k j) (a_pv 2 h i) (a_pv 2 k j) (a_pu 2 h i) := by
  obtain ⟨u, v, -⟩ := a_uv a b; obtain ⟨p, q, -⟩ := a_uv c d
  --> u : a_pu 2 h i < a_nM;  v : a_pv 2 h i < a_nM;  p : a_pu 2 k j < a_nM;  q : a_pv 2 k j < a_nM
  rw [a_erh a_S p u q v, a_erh a_S p v q u]
  --> ⊢ … = (1 + sn s * sn t) * rp a_R (a_ph (a_pu 2 k j)) (a_ph (a_pu 2 h i)) (a_ph (a_pv 2 k j)) (a_ph (a_pv 2 h i)) + (sn s + sn t) * rp a_R (a_ph (a_pu 2 k j)) (a_ph (a_pv 2 h i)) (a_ph (a_pv 2 k j)) (a_ph (a_pu 2 h i))
  have u := a_phb a_S u; have v := a_phb a_S v; have p := a_phb a_S p; have q := a_phb a_S q
  --> u : BI (a_ph (a_pu 2 h i));  v : BI (a_ph (a_pv 2 h i));  p : BI (a_ph (a_pu 2 k j))
  --> q : BI (a_ph (a_pv 2 k j))
  refine ((((rp_hi a_Rb p u q v).add ((rp_hi a_Rb q v p u).c (sn s * sn t))).add (((rp_hi a_Rb p v q u).c (sn s)).add ((rp_hi a_Rb q u p v).c (sn t)))).eq fun y => by simp only [a_pb]; ring).trans ?_
  rw [a_Rs (a_ph (a_pv 2 k j)), a_Rs (a_ph (a_pv 2 k j))]; ring
lemma a_er0 {a b c d} (ha : a < a_nM) (hb : b < a_nM) (hc : c < a_nM) (hd : d < a_nM) (e : a_X a c ≠ a_X b d) : a_er a b c d = 0 := by
  obtain ⟨k, s⟩ := bt_ne (xr_lt ..) (xr_lt ..) e
  --> k : Fin 3;  s : sn (bt (xr (a_oc a) (a_oc c)) ↑k) * sn (bt (xr (a_oc b) (a_oc d)) ↑k) = -1
  rw [a_erh a_S ha hb hc hd]; refine odd_zero ((rf_mp k).prod (rf_mp k)) fun y => ?_
  --> y : Space × Space
  --> ⊢ a_R (Prod.map (rf k) (rf k) y) * (a_ph a (Prod.map (rf k) (rf k) y).1 * a_ph b (Prod.map (rf k) (rf k) y).1 * (a_ph c (Prod.map (rf k) (rf k) y).2 * a_ph d (Prod.map (rf k) (rf k) y).2)) = -(a_R y * (a_ph a y.1 * a_ph b y.1 * (a_ph c y.2 * a_ph d y.2)))
  have : a_R (Prod.map (rf k) (rf k) y) = a_R y := by
    simp only [a_Rg]; sc; congr 2; ext i; /-> a✝ : x✝ ∈ range a_nK2;  i : Fin 3  ⊢ ga (a_ka x✝) ((Prod.map (rf k) (rf k) y).1.ofLp i) ((Prod.map (rf k) (rf k) y).2.ofLp i) = ga (a_ka x✝) (y.1.ofLp i) (y.2.ofLp i) -/ by_cases e : i = k <;> simp [rf, e, ga_neg]
  rw [this]; simp only [Prod.map, a_phe a_S ha k, a_phe a_S hb k, a_phe a_S hc k, a_phe a_S hd k, sn_xr] at s ⊢
  --> s : sn (bt (a_oc a) ↑k) * sn (bt (a_oc c) ↑k) * (sn (bt (a_oc b) ↑k) * sn (bt (a_oc d) ↑k)) = -1
  --> ⊢ a_R y * (sn (bt (a_oc a) ↑k) * a_ph a y.1 * (sn (bt (a_oc b) ↑k) * a_ph b y.1) * (sn (bt (a_oc c) ↑k) * a_ph c y.2 * (sn (bt (a_oc d) ↑k) * a_ph d y.2))) = …
  linear_combination a_R y * a_ph a y.1 * a_ph b y.1 * a_ph c y.2 * a_ph d y.2 * s
lemma a_pair (f : Space × Space → ℝ) (F : BI f) : Qf a_L (fun p => ∫ y : Space × Space, a_ph p.1 y.1 * a_ph p.2 y.2 * f y) ≤ ∫ y, 1 / a_R y * f y ^ 2 := by
  have X {x} (h : x < 16) : x / 2 < 8 := by omega
  have ex {n m} {u v : ℕ → Space × Space → ℝ} (a : ∀ i < n, BI (u i)) (b : ∀ i < m, BI (v i)) (c d) :
      ip (fun y => a_R y * lc n c u y) (lc m d v) = ∑ i ∈ range n, c i * ∑ j ∈ range m, d j * ip (fun y => a_R y * u i y) (v j) := by
    rw [← ipb (fun i l => a_Rb.bi (a i l)) b]; simp only [lc, mul_sum, mul_left_comm (a_R _)]; /-> ⊢ ip (fun y => ∑ x ∈ range n, c x * (a_R y * u x y)) (lc m d v) = ip (lc n c fun i x => a_R x * u i x) (lc m d v) -/ rfl
  let y (h s k) := ip (a_U h s k) f
  let w (h s) := lc (a_zr h s) (y h s) (a_U h s)
  have W {x} (h : x < 16) : BI (w (x/2) (x%2)) := .lc (fun k _ => a_Ub (X h) _ _) _
  have A := blocks (μ := volume) (n := 16) (f := fun x z => a_R z * w (x/2) (x%2) z) (g := fun x => w (x/2) (x%2)) (fun x p z q => ((a_Rb.bi (W p)).mul (W q)).2) fun x p z q e => by
    --> x : ℕ;  p : x < 16;  z : ℕ;  q : z < 16;  e : x ≠ z
    --> ⊢ ∫ (y : Space × Space), a_R y * w (x / 2) (x % 2) y * w (z / 2) (z % 2) y = 0
    refine (ex (fun k _ => a_Ub (X p) _ _) (fun k _ => a_Ub (X q) _ _) _ _).trans (sz fun k _ => mul_eq_zero_of_right _ (sz fun l _ => mul_eq_zero_of_right _ ?_))
    --> k : ℕ;  x✝¹ : k < a_zr (x / 2) (x % 2);  l : ℕ;  x✝ : l < a_zr (z / 2) (z % 2)
    --> ⊢ ip (fun y => a_R y * a_U (x / 2) (x % 2) k y) (a_U (z / 2) (z % 2) l) = 0
    refine (ex (a_pbb (X p) _) (a_pbb (X q) _) _ _).trans (sz fun i a => mul_eq_zero_of_right _ (sz fun j b => mul_eq_zero_of_right _ ?_))
    --> i : ℕ;  a : i < a_pn 2 (x / 2);  j : ℕ;  b : j < a_pn 2 (z / 2)
    --> ⊢ ip (fun y => a_R y * a_pb (x / 2) (x % 2) i y) (a_pb (z / 2) (z % 2) j) = 0
    rw [a_rpb (X p) (X q) a b]
    --> ⊢ (1 + sn (x % 2) * sn (z % 2)) * a_er (a_pu 2 (z / 2) j) (a_pu 2 (x / 2) i) (a_pv 2 (z / 2) j) (a_pv 2 (x / 2) i) + (sn (x % 2) + sn (z % 2)) * a_er (a_pu 2 (z / 2) j) (a_pv 2 (x / 2) i) (a_pv 2 (z / 2) j) (a_pu 2 (x / 2) i) = 0
    obtain ⟨u1, u2, u3, u4⟩ := a_uv (X p) a; obtain ⟨v1, v2, v3, v4⟩ := a_uv (X q) b
    --> u1 : a_pu 2 (x / 2) i < a_nM;  u2 : a_pv 2 (x / 2) i < a_nM
    --> u3 : a_X (a_pu 2 (x / 2) i) (a_pv 2 (x / 2) i) = x / 2
    --> u4 : a_X (a_pv 2 (x / 2) i) (a_pu 2 (x / 2) i) = x / 2;  v1 : a_pu 2 (z / 2) j < a_nM
    --> v2 : a_pv 2 (z / 2) j < a_nM;  v3 : a_X (a_pu 2 (z / 2) j) (a_pv 2 (z / 2) j) = z / 2
    --> v4 : a_X (a_pv 2 (z / 2) j) (a_pu 2 (z / 2) j) = z / 2
    obtain h | h | h : x / 2 ≠ z / 2 ∨ (x % 2 = 0 ∧ z % 2 = 1) ∨ x % 2 = 1 ∧ z % 2 = 0 := by omega
    · rw [a_er0, a_er0]; simp; /-> ⊢ a_pu 2 (z / 2) j < a_nM -/ all_goals omega
    all_goals simp [h]
  --> A : HI volume (fun y => (∑ h ∈ range 16, a_R y * w (h / 2) (h % 2) y) * ∑ h ∈ range 16, w (h / 2) (h % 2) y) (∑ h ∈ range 16, ∫ (y : Space × Space), a_R y * w (h / 2) (h % 2) y * w (h / 2) (h % 2) y)
  have B := (((HI.sr fun x p => (W p).h F).c 2).sub A).le (a_Wb.bi F.sq).2.hi fun z => by
    --> z : Space × Space
    --> ⊢ 2 * ∑ i ∈ range 16, w (i / 2) (i % 2) z * f z - (∑ h ∈ range 16, a_R z * w (h / 2) (h % 2) z) * ∑ h ∈ range 16, w (h / 2) (h % 2) z ≤ 1 / a_R z * f z ^ 2
    rw [← sum_mul, ← mul_sum]; generalize ∑ x ∈ range 16, w (x/2) (x%2) z = u
    --> u : ℝ  ⊢ 2 * (u * f z) - a_R z * u * u ≤ 1 / a_R z * f z ^ 2
    have := a_Rp z; field_simp; /-> this : 0 < a_R z  ⊢ u * a_R z * (2 * f z - u * a_R z) ≤ f z ^ 2 -/ nlinarith [sq_nonneg (f z - a_R z * u)]
  --> B : 2 * ∑ i ∈ range 16, ip (w (i / 2) (i % 2)) f - ∑ h ∈ range 16, ∫ (y : Space × Space), a_R y * w (h / 2) (h % 2) y * w (h / 2) (h % 2) y ≤ ∫ (x : Space × Space), 1 / a_R x * f x ^ 2
  refine le_trans ?_ B
  --> ⊢ … ≤ 2 * ∑ i ∈ range 16, ip (w (i / 2) (i % 2)) f - ∑ h ∈ range 16, ∫ (y : Space × Space), a_R y * w (h / 2) (h % 2) y * w (h / 2) (h % 2) y
  unfold a_L; rw [qf_sq, mul_sum, ← sum_sub_distrib]; refine sle fun x p => ?_
  --> x : ℕ;  p : x < 16
  --> ⊢ ∑ k ∈ range (a_zr (x / 2) (x % 2)), (∑ p, a_pv2 (x / 2) (x % 2) (a_zz (x / 2) (x % 2) k) p * …) ^ 2 ≤ 2 * ip (w (x / 2) (x % 2)) f - ∫ (y : Space × Space), a_R y * w (x / 2) (x % 2) y * w (x / 2) (x % 2) y
  have K := sum_eq_zero_iff.1 (a_rtop.symm.trans a_hrun) x (mem_range.2 p)
  --> K : a_blk (x / 2) (x % 2) = 0
  have a := X p; generalize x / 2 = h, x % 2 = s at K a ⊢
  --> h s : ℕ;  K : a_blk h s = 0;  a : h < 8
  --> ⊢ ∑ k ∈ range (a_zr h s), (∑ p, a_pv2 h s (a_zz h s k) p * …) ^ 2 ≤ 2 * ip (w h s) f - ∫ (y : Space × Space), a_R y * w h s y * w h s y
  have C := schur (n := a_zr h s) (G := fun k l => ip (fun z => a_R z * a_U h s k z) (a_U h s l)) (w := a_zw h s) (by simp [ip, mul_right_comm]) (fun k l => by
    --> k : ℕ;  l : k < a_zr h s
    --> ⊢ 0 < a_zw h s k ∧ ∑ l ∈ range (a_zr h s), |ip (fun z => a_R z * a_U h s k z) (a_U h s l)| * a_zw h s l ≤ a_zw h s k
    have := of_ite (sum_eq_zero_iff.1 K k (mem_range.2 l))
    refine ⟨this.1, le_trans (le_of_eq (scr fun l _ => ?_)) this.2⟩
    --> l : ℕ;  x✝ : l < a_zr h s  ⊢ (long)
    congr 2; rw [show ip (fun z => a_R z * a_U h s k z) (a_U h s l) = ip (fun z => a_R z * a_U h s l z) (a_U h s k) by simp [ip, mul_right_comm]]
    refine (ex (a_pbb a _) (a_pbb a _) _ _).trans ?_
    simp only [mul_sum]; rw [sum_low]; simp only [← sum_add_distrib]; refine scr fun i u => scr fun j v => ?_
    --> i : ℕ;  u : i < a_pn 2 h;  j : ℕ;  v : j < i + 1  ⊢ (long)
    rw [show ip (fun z => a_R z * a_pb h s j z) (a_pb h s i) = ip (fun z => a_R z * a_pb h s i z) (a_pb h s j) by simp [ip, mul_right_comm], a_rpb a a u (by omega), sn_sq, if_pos v]
    have z (x y : ℝ) : (if (if x = 0 then 0 else 1 : ℕ) = 0 then 0 else x * y) = x * y := by by_cases e : x = 0 <;> simp [e]
    rw [z, z]; split_ifs <;> push_cast <;> ring) (y h s)
  --> C : ∑ k ∈ range (a_zr h s), y h s k * ∑ l ∈ range (a_zr h s), y h s l * ip (fun z => a_R z * a_U h s k z) (a_U h s l) ≤ ∑ k ∈ range (a_zr h s), y h s k ^ 2
  rw [← ex (fun k _ => a_Ub a _ _) (fun k _ => a_Ub a _ _)] at C
  --> C : ip (fun y_1 => a_R y_1 * lc (a_zr h s) (y h s) (fun k => a_U h s k) y_1) (lc (a_zr h s) (y h s) fun k => a_U h s k) ≤ ∑ k ∈ range (a_zr h s), y h s k ^ 2
  have D : ip (w h s) f = ∑ k ∈ range (a_zr h s), y h s k ^ 2 := by simp only [sq]; /-> ⊢ ip (w h s) f = ∑ x ∈ range (a_zr h s), y h s x * y h s x -/ exact ipl (fun k _ => a_Ub a _ _) F _
  rw [D, two_mul, add_sub_assoc]; refine le_add_of_le_of_nonneg (le_of_eq (scr fun k _ => ?_)) (sub_nonneg.2 C)
  --> k : ℕ;  x✝ : k < a_zr h s  ⊢ … = y h s k ^ 2
  congr 1; rw [a_pvs]; refine Eq.trans (scr fun i l => congrArg _ ?_) (ipl (a_pbb a s) F _).symm
  --> i : ℕ;  l : i < a_pn 2 h
  --> ⊢ (∫ (y : Space × Space), a_ph (↑(a_fi (a_pu 2 h i), a_fi (a_pv 2 h i)).1) y.1 * a_ph (↑(a_fi (a_pu 2 h i), a_fi (a_pv 2 h i)).2) y.2 * f y) + sn s * ∫ (y : Space × Space), a_ph (↑(a_fi (a_pv 2 h i), a_fi (a_pu 2 h i)).1) y.1 * a_ph (↑(a_fi (a_pv 2 h i), a_fi (a_pu 2 h i)).2) y.2 * f y = ip (a_pb h s i) f
  obtain ⟨u, v, -⟩ := a_uv a l
  --> u : a_pu 2 h i < a_nM;  v : a_pv 2 h i < a_nM
  simp only [a_fi, Nat.mod_eq_of_lt u, Nat.mod_eq_of_lt v]
  --> ⊢ (∫ (y : Space × Space), a_ph (a_pu 2 h i) y.1 * a_ph (a_pv 2 h i) y.2 * f y) + sn s * ∫ (y : Space × Space), a_ph (a_pv 2 h i) y.1 * a_ph (a_pu 2 h i) y.2 * f y = ip (a_pb h s i) f
  have u := a_phb a_S u; have v := a_phb a_S v
  --> u : BI (a_ph (a_pu 2 h i));  v : BI (a_ph (a_pv 2 h i))
  exact ((((u.two v).h F).add (((v.two u).h F).c _)).eq fun z => by rw [a_pb]; ring).symm
lemma a_itp {d} (hd : d < 3) (x) : ∃ t i j, (0 ≤ t ∧ t ≤ 1) ∧ i < a_ng d + 1 ∧ j < a_ng d + 1 ∧ ∀ k < a_nO,
    mix t (a_gl k d i) (a_gl k d j) ≤ ga (a_oa k) (a_oq k d) x + ga (a_oa k) (-a_oq k d) x ∧ ga (a_oa k) (a_oq k d) x + ga (a_oa k) (-a_oq k d) x ≤ mix t (a_gh k d i) (a_gh k d j) := by
  wlog p : 0 ≤ x generalizing x
  --> this : ∀ (x : ℝ), 0 ≤ x → ∃ t i j, (0 ≤ t ∧ t ≤ 1) ∧ i < a_ng d + 1 ∧ j < a_ng d + 1 ∧ ∀ k < a_nO, mix t (a_gl k d i) (a_gl k d j) ≤ ga (a_oa k) (a_oq k d) x + ga (a_oa k) (-a_oq k d) x ∧ ga (a_oa k) (a_oq k d) x + ga (a_oa k) (-a_oq k d) x ≤ mix t (a_gh k d i) (a_gh k d j)
  --> p : ¬0 ≤ x
  · simpa only [ga_neg, neg_neg, add_comm (ga _ (-_) x) (ga _ (a_oq _ _) x)] using this (-x) (by linarith)
  --> p : 0 ≤ x
  rcases srch (a_gn d) (x := x) (by rwa [a_hg0.1 d hd]) (a_ng d) with a | ⟨i, l, a, b⟩
  --> a : a_gn d (a_ng d) ≤ x
  · refine ⟨0, a_ng d, 0, by simp, by omega, by omega, fun k h => ?_⟩
    --> k : ℕ;  h : k < a_nO
    --> ⊢ mix 0 (a_gl k d (a_ng d)) (a_gl k d 0) ≤ … ∧ … ≤ mix 0 (a_gh k d (a_ng d)) (a_gh k d 0)
    obtain ⟨-, u, v, -⟩ := a_hg1 k h d hd
    --> u : a_gl k d (a_ng d) ≤ ↑(if a_oa k = 0 then 2 else 0)
    --> v : gx (a_oa k) 0 (max 0 (a_gn d (a_ng d) - a_oq k d)) + gx (a_oa k) 0 (max 0 (a_gn d (a_ng d) - -a_oq k d)) ≤ a_gh k d (a_ng d)
    simp only [mix, sub_zero, one_mul, zero_mul, add_zero]
    --> ⊢ a_gl k d (a_ng d) ≤ … ∧ … ≤ a_gh k d (a_ng d)
    refine ⟨u.trans ?_, le_trans (add_le_add ?_ ?_) v⟩
    --> ⊢ ↑(if a_oa k = 0 then 2 else 0) ≤ ga (a_oa k) (a_oq k d) x + ga (a_oa k) (-a_oq k d) x
    · unfold ga; split_ifs with e; /-> e : a_oa k = 0  ⊢ ↑2 ≤ rexp (-a_oa k * (x - a_oq k d) ^ 2) + rexp (-a_oa k * (x - -a_oq k d) ^ 2) -/ exacts [by norm_num [e], by push_cast; /-> e : ¬a_oa k = 0  ⊢ 0 ≤ rexp (-a_oa k * (x - a_oq k d) ^ 2) + rexp (-a_oa k * (x - -a_oq k d) ^ 2) -/ positivity]
    --> ⊢ ga (a_oa k) (a_oq k d) x ≤ gx (a_oa k) 0 (max 0 (a_gn d (a_ng d) - a_oq k d))
    all_goals exact ga_le (a_ho k h).1 (le_trans (by linarith) (le_abs_self _))
  --> i : ℕ;  l : i < a_ng d;  a : a_gn d i ≤ x;  b : x < a_gn d (i + 1)
  obtain ⟨t, m, u, v⟩ := (srch (a_xs d i) (x := x) (by simpa [a_xs, mix]) 64).resolve_left (by simpa [a_xs, mix])
  --> t : ℕ;  m : t < 64;  u : a_xs d i t ≤ x;  v : x < a_xs d i (t + 1)
  refine ⟨t / 64, i, i + 1, ⟨by positivity, div_le_one_of_le₀ (by exact_mod_cast m.le) (by norm_num)⟩, by omega, by omega, fun k h => ?_⟩
  --> k : ℕ;  h : k < a_nO
  --> ⊢ mix (↑t / 64) (a_gl k d i) (a_gl k d (i + 1)) ≤ … ∧ … ≤ mix (↑t / 64) (a_gh k d i) (a_gh k d (i + 1))
  obtain ⟨r, s⟩ := (a_hg1 k h d hd).2.2.2 i l t m
  --> r : mix (↑t / 64) (a_gl k d i) (a_gl k d (i + 1)) ≤ gL (a_oa k) (a_oq k d) (a_xs d i t) (a_xs d i (t + 1)) + gL (a_oa k) (-a_oq k d) (a_xs d i t) (a_xs d i (t + 1))
  --> s : gH (a_oa k) (a_oq k d) (a_xs d i t) (a_xs d i (t + 1)) + gH (a_oa k) (-a_oq k d) (a_xs d i t) (a_xs d i (t + 1)) ≤ mix (↑t / 64) (a_gh k d i) (a_gh k d (i + 1))
  have A := (a_ho k h).1
  --> A : 0 ≤ a_oa k
  exact ⟨r.trans (add_le_add (gL_le A u v.le _) (gL_le A u v.le _)), (add_le_add (gH_ge A u v.le _) (gH_ge A u v.le _)).trans s⟩
lemma a_grd {z} (hz : z < 2) (y) : a_rh z ≤ ∑ k ∈ range a_nO, a_cf z k * sG (a_oa k) (a_oz k) 0 y := by
  choose t i j T I J H using fun d : Fin 3 => a_itp d.2 (y d)
  --> t : Fin 3 → ℝ;  i j : Fin 3 → ℕ;  T : ∀ (d : Fin 3), 0 ≤ t d ∧ t d ≤ 1
  --> I : ∀ (d : Fin 3), i d < a_ng ↑d + 1;  J : ∀ (d : Fin 3), j d < a_ng ↑d + 1
  --> H : ∀ (d : Fin 3), ∀ k < a_nO, mix (t d) (a_gl k (↑d) (i d)) (a_gl k (↑d) (j d)) ≤ ga (a_oa k) (a_oq k ↑d) (y.ofLp d) + ga (a_oa k) (-a_oq k ↑d) (y.ofLp d) ∧ ga (a_oa k) (a_oq k ↑d) (y.ofLp d) + ga (a_oa k) (-a_oq k ↑d) (y.ofLp d) ≤ mix (t d) (a_gh k (↑d) (i d)) (a_gh k (↑d) (j d))
  trans ∑ k ∈ range a_nO, a_cf z k * ∏ d : Fin 3, mix (t d) (a_gb z d (i d) k) (a_gb z d (j d) k)
  --> ⊢ a_rh z ≤ ∑ k ∈ range a_nO, a_cf z k * ∏ d, mix (t d) (a_gb z (↑d) (i d) k) (a_gb z (↑d) (j d) k)
  · have A {i j l} (a : i < a_ng 0 + 1) (b : j < a_ng 1 + 1) (c : l < a_ng 2 + 1) : a_rh z ≤ ∑ k ∈ range a_nO, a_cf z k * a_gb z 0 i k * a_gb z 1 j k * a_gb z 2 l k :=
      of_ite (sum_eq_zero_iff.1 (a_hg2 z hz i a j b) l (mem_range.2 c))
    have B := fun {i j} a b => le_mix (T 2) (@A i j _ a b (I 2)) (A a b (J 2))
    --> B : ∀ {i_1 j_1 : ℕ}, i_1 < a_ng 0 + 1 → j_1 < a_ng 1 + 1 → a_rh z ≤ mix (t 2) (∑ k ∈ range a_nO, a_cf z k * a_gb z 0 i_1 k * a_gb z 1 j_1 k * a_gb z 2 (i 2) k) (∑ k ∈ range a_nO, a_cf z k * a_gb z 0 i_1 k * a_gb z 1 j_1 k * a_gb z 2 (j 2) k)
    have C := fun {i} a => le_mix (T 1) (@B i _ a (I 1)) (B a (J 1))
    --> C : ∀ {i_1 : ℕ}, i_1 < a_ng 0 + 1 → a_rh z ≤ mix (t 1) (mix (t 2) (∑ k ∈ range a_nO, a_cf z k * a_gb z 0 i_1 k * a_gb z 1 (i 1) k * a_gb z 2 (i 2) k) (∑ k ∈ range a_nO, a_cf z k * a_gb z 0 i_1 k * a_gb z 1 (i 1) k * a_gb z 2 (j 2) k)) (mix (t 2) (∑ k ∈ range a_nO, a_cf z k * a_gb z 0 i_1 k * a_gb z 1 (j 1) k * a_gb z 2 (i 2) k) (∑ k ∈ range a_nO, a_cf z k * a_gb z 0 i_1 k * a_gb z 1 (j 1) k * a_gb z 2 (j 2) k))
    refine (le_mix (T 0) (C (I 0)) (C (J 0))).trans_eq ?_
    simp only [mix, mul_sum, ← sum_add_distrib, Fin.prod_univ_three, Fin.val_zero, Fin.val_one, Fin.val_two]; sc; /-> a✝ : x✝ ∈ range a_nO  ⊢ (long) -/ ring
  --> ⊢ ∑ k ∈ range a_nO, a_cf z k * ∏ d, mix (t d) (a_gb z (↑d) (i d) k) (a_gb z (↑d) (j d) k) ≤ …
  refine sle fun k h => ?_
  --> k : ℕ;  h : k < a_nO
  --> ⊢ a_cf z k * ∏ d, mix (t d) (a_gb z (↑d) (i d) k) (a_gb z (↑d) (j d) k) ≤ a_cf z k * sG (a_oa k) (a_oz k) 0 y
  simp only [a_gb, sG, bt0, sn0, one_mul]; split_ifs with e
  --> e : 0 ≤ a_cf z k
  --> ⊢ a_cf z k * ∏ x, mix (t x) (a_gl k (↑x) (i x)) (a_gl k (↑x) (j x)) ≤ a_cf z k * ∏ x, (ga (a_oa k) (a_oz k ↑x * 2.507) (y.ofLp x) + ga (a_oa k) (-(a_oz k ↑x * 2.507)) (y.ofLp x))
  · exact mul_le_mul_of_nonneg_left (prod_le_prod (fun d _ => le_mix (T d) ((a_hg1 k h d d.2).1 _ (I d)) ((a_hg1 k h d d.2).1 _ (J d))) fun d _ => (H d k h).1) e
  --> e : ¬0 ≤ a_cf z k
  --> ⊢ a_cf z k * ∏ x, mix (t x) (a_gh k (↑x) (i x)) (a_gh k (↑x) (j x)) ≤ a_cf z k * ∏ x, (ga (a_oa k) (a_oz k ↑x * 2.507) (y.ofLp x) + ga (a_oa k) (-(a_oz k ↑x * 2.507)) (y.ofLp x))
  · exact mul_le_mul_of_nonpos_left (prod_le_prod (fun d _ => (add_pos (ga_pos ..) (ga_pos ..)).le) fun d _ => (H d k h).2) (not_le.1 e).le
def a_p (h i : ℕ) := a_P 3 (a_id h i)
def a_a (h i : ℕ) := a_A (a_id h i)
lemma a_rough {f} (n : Nice f) : a_cc * (∫ y, f y ^ 2) ≤ Af a_th a_V f f + ∑ h ∈ range 8, ∑ j ∈ range (a_nJ h), a_fw h j * ip (a_p h j) f ^ 2 := by
  have G {z} (hz : z < 2) {g : Space → ℝ} (b : Integrable g) (p : ∀ y, 0 ≤ g y) := (b.hi.c (a_rh z)).le (HI.sr fun k h => ((sG_bc (a_ho k h).1 (a_oz k) 0).imul b).hi.c (a_cf z k)) fun y => by
    --> z : ℕ;  hz : z < 2;  g : Space → ℝ;  b : Integrable g volume;  p : ∀ (y : Space), 0 ≤ g y;  y : Space
    --> ⊢ a_rh z * g y ≤ ∑ i ∈ range a_nO, a_cf z i * (sG (a_oa i) (a_oz i) 0 y * g y)
    simp only [← mul_assoc, ← sum_mul]; /-> ⊢ a_rh z * g y ≤ (∑ i ∈ range a_nO, a_cf z i * sG (a_oa i) (a_oz i) 0 y) * g y -/ exact mul_le_mul_of_nonneg_right (a_grd hz y) (p y)
  --> G : ∀ {z : ℕ}, z < 2 → ∀ {g : Space → ℝ}, Integrable g volume → (∀ (y : Space), 0 ≤ g y) → a_rh z * ∫ (x : Space), g x ∂volume ≤ ∑ i ∈ range a_nO, a_cf z i * ∫ (x : Space), sG (a_oa i) (a_oz i) 0 x * g x ∂volume
  have a := G two_pos (n.k ek).1 fun _ => by positivity
  --> a : a_rh 0 * ∫ (x : Space), ∑ k, (fderiv ℝ f x) (ek k) ^ 2 ∂volume ≤ ∑ i ∈ range a_nO, a_cf 0 i * ∫ (x : Space), sG (a_oa i) (a_oz i) 0 x * ∑ k, (fderiv ℝ f x) (ek k) ^ 2 ∂volume
  have b := G one_lt_two n.b.sq.2 fun _ => by positivity
  --> b : a_rh 1 * ∫ (x : Space), f x ^ 2 ∂volume ≤ ∑ i ∈ range a_nO, a_cf 1 i * ∫ (x : Space), sG (a_oa i) (a_oz i) 0 x * f x ^ 2 ∂volume
  have v : ∫ y, a_V y * f y ^ 2 = ∑ k ∈ range a_nO, (if k < a_nV then a_vc k else 0) * ∫ y, sG (a_oa k) (a_oz k) 0 y * f y ^ 2 :=
    (HI.sr fun k h => ((sG_bc (a_ho k h).1 _ 0).bi n.b.sq).2.hi.c _).eq fun y => by simp only [ite_mul, zero_mul, sum_lt a_hg0.2.1, a_V, lc, sum_mul, mul_assoc]
  have w : ∑ h ∈ range 8, ∑ j ∈ range (a_nJ h), a_fw h j * ip (a_p h j) f ^ 2 = ∑ k ∈ range a_nO, a_ow k * (a_oa k / 4 / √(π / a_oa k) ^ 3 * ∑ h ∈ range 8, ip (sG (a_oa k) (a_oz k) h) f ^ 2) := by
    simp only [a_fw, sum_mul, mul_sum]; rw [sum_comm (s := range a_nO)]; refine scr fun h p => ?_; rw [sum_comm]; refine scr fun k q => ?_
    --> h : ℕ;  p : h < 8;  k : ℕ;  q : k < a_nO
    --> ⊢ ∑ x ∈ range (a_nJ h), (if a_ow k ≠ 0 ∧ a_zf k h = 0 ∧ a_oj k h = x then a_ow k * (a_oa k / 4 / √(π / a_oa k) ^ 3) else 0) * ip (a_p h x) f ^ 2 = a_ow k * (a_oa k / 4 / √(π / a_oa k) ^ 3 * ip (sG (a_oa k) (a_oz k) h) f ^ 2)
    obtain e | ⟨e, -, m⟩ := (a_ho k q).2.2
    --> e : a_ow k = 0
    · simp [e]
    --> e : 0 < a_ow k
    --> m : ∀ h < 8, a_zf k h ≠ 0 ∨ a_oj k h < a_nJ h ∧ a_ql (a_id h (a_oj k h)) = 1 ∧ a_qc (a_id h (a_oj k h)) 0 = 1 ∧ ∀ d < 3, a_isg (a_qi (a_id h (a_oj k h)) 0 d) (a_oa k) (a_oz k d) (bt h d) = 1
    by_cases z : a_zf k h = 0
    --> z : a_zf k h = 0
    · obtain ⟨a, b, c, d⟩ := (m h p).neg_resolve_left z
      --> a : a_oj k h < a_nJ h;  b : a_ql (a_id h (a_oj k h)) = 1;  c : a_qc (a_id h (a_oj k h)) 0 = 1
      --> d : ∀ d < 3, a_isg (a_qi (a_id h (a_oj k h)) 0 d) (a_oa k) (a_oz k d) (bt h d) = 1
      have : a_p h (a_oj k h) = sG (a_oa k) (a_oz k) h := by
        ext y; simp only [a_p, a_P3, lc, b, sum_range_one, c, one_mul]; /-> y : Space  ⊢ ∏ x, a_F (a_qi (a_id h (a_oj k h)) 0 ↑x) (y.ofLp x) = sG (a_oa k) (a_oz k) h y -/ exact prod_congr rfl fun i _ => (a_isgh (d i i.2)).2.2.2 _
      simp [e.ne', z, a, this, mul_assoc]
    --> z : ¬a_zf k h = 0
    obtain ⟨d, l, e⟩ := exists_ne_zero_of_sum_ne_zero z
    --> d : ℕ;  l : d ∈ range 3;  e : (if a_oz k d = 0 ∧ bt h d = 1 then 1 else 0) ≠ 0
    have e := (ite_ne_right_iff.1 e).1
    --> e : a_oz k d = 0 ∧ bt h d = 1
    have (y : Space) : sG (a_oa k) (a_oz k) h y = 0 := prod_eq_zero (mem_univ ⟨d, mem_range.1 l⟩) (by simp [e])
    simp [z, ip, this]
  have c := sle (n := a_nO) fun k h => mul_le_mul_of_nonneg_left (sG_hardy (a_ho k h).1 (a_oz k) n) (a_ho k h).2.1
  --> c : ∑ i ∈ range a_nO, a_ou i * (a_oa i * ∫ (y : Space), sG (a_oa i) (a_oz i) 0 y * f y ^ 2) ≤ ∑ i ∈ range a_nO, a_ou i * (16 * kin ek f)
  have d : ∑ k ∈ range a_nO, a_ow k * (2 * a_oa k * (∫ y, sG (a_oa k) (a_oz k) 0 y * f y ^ 2) - a_oa k / 4 / √(π / a_oa k) ^ 3 * ∑ h ∈ range 8, ip (sG (a_oa k) (a_oz k) h) f ^ 2) ≤
      ∑ k ∈ range a_nO, a_ow k * ∫ y, sG (a_oa k) (a_oz k) 0 y * ∑ k, fderiv ℝ f y (ek k) ^ 2 := sle fun k h => by
    --> k : ℕ;  h : k < a_nO
    --> ⊢ a_ow k * ((2 * a_oa k * ∫ (y : Space), sG (a_oa k) (a_oz k) 0 y * f y ^ 2) - a_oa k / 4 / √(π / a_oa k) ^ 3 * ∑ h ∈ range 8, ip (sG (a_oa k) (a_oz k) h) f ^ 2) ≤ a_ow k * ∫ (y : Space), sG (a_oa k) (a_oz k) 0 y * ∑ k, (fderiv ℝ f y) (ek k) ^ 2
    obtain e | ⟨e, p, -⟩ := (a_ho k h).2.2; simp [e]; /-> e : 0 < a_ow k;  p : 0 < a_oa k -/ exact mul_le_mul_of_nonneg_left (sG_poin p _ n) e.le
  rw [af_self, v, w]; rw [(n.k ek).2] at a; rw [← sum_mul] at c
  --> a : a_rh 0 * kin ek f ≤ …;  c : … ≤ (∑ i ∈ range a_nO, a_ou i) * (16 * kin ek f)
  --> ⊢ a_cc * ∫ (y : Space), f y ^ 2 ≤ (a_th / 2 * kin ek f + ∑ k ∈ range a_nO, (if k < a_nV then a_vc k else 0) * ∫ (y : Space), sG (a_oa k) (a_oz k) 0 y * f y ^ 2) + ∑ k ∈ range a_nO, a_ow k * (a_oa k / 4 / √(π / a_oa k) ^ 3 * ∑ h ∈ range 8, ip (sG (a_oa k) (a_oz k) h) f ^ 2)
  have e (k) (x y : ℝ) : (y + a_ou k * a_oa k / 16 + 2 * a_oa k * a_ow k) * x = y * x + a_ou k * (a_oa k * x) / 16 + a_ow k * (2 * a_oa k * x) := by ring
  simp only [a_rh, a_cf, if_true, one_ne_zero, if_false, e, neg_mul, sum_neg_distrib, sum_add_distrib, mul_sub, sum_sub_distrib, ← sum_div] at a b d
  --> a : (∑ k ∈ range a_nO, a_ou k - a_th / 2) * kin ek f ≤ -∑ x ∈ range a_nO, a_ow x * ∫ (x_1 : Space), sG (a_oa x) (a_oz x) 0 x_1 * ∑ k, (fderiv ℝ f x_1) (ek k) ^ 2 ∂volume
  --> b : a_cc * ∫ (x : Space), f x ^ 2 ∂volume ≤ ∑ x ∈ range a_nO, (if x < a_nV then a_vc x else 0) * ∫ (x_1 : Space), sG (a_oa x) (a_oz x) 0 x_1 * f x_1 ^ 2 ∂volume + (∑ i ∈ range a_nO, a_ou i * (a_oa i * …)) / 16 + ∑ x ∈ range a_nO, a_ow x * (2 * a_oa x * ∫ (x_1 : Space), sG (a_oa x) (a_oz x) 0 x_1 * f x_1 ^ 2 ∂volume)
  --> d : ∑ x ∈ range a_nO, a_ow x * (2 * a_oa x * ∫ (y : Space), sG (a_oa x) (a_oz x) 0 y * f y ^ 2) - ∑ x ∈ range a_nO, a_ow x * (a_oa x / 4 / √(π / a_oa x) ^ 3 * ∑ h ∈ range 8, ip (sG (a_oa x) (a_oz x) h) f ^ 2) ≤ …
  linarith
lemma a_Hph {p q} (hp : p < a_nQ) (hq : q < a_nQ) (e : a_pc p = a_pc q) : a_Hp p q = ip (a_A p) (a_A q) := by
  have V (y) : a_V y * a_V y = ∑ w ∈ range a_nVV, a_wc w * (sG (a_oa (tu w)) (a_oz (tu w)) 0 y * sG (a_oa (tv w)) (a_oz (tv w)) 0 y) := by
    refine Eq.trans ?_ (sum_tri a_nV fun k l => ((if k = l then 1 else 2) * a_vc k * a_vc l) * (sG (a_oa k) (a_oz k) 0 y * sG (a_oa l) (a_oz l) 0 y)).symm |>.trans (by simp [a_wc, a_nVV])
    --> ⊢ a_V y * a_V y = ∑ a ∈ range a_nV, ∑ b ∈ range (a + 1), (if a = b then 1 else 2) * a_vc a * a_vc b * (sG (a_oa a) (a_oz a) 0 y * sG (a_oa b) (a_oz b) 0 y)
    rw [a_V, lc, sum_mul_sum, sum_low]; sc; /-> a✝¹ : x✝¹ ∈ range a_nV;  a✝ : x✝ ∈ range (x✝¹ + 1)  ⊢ (if x✝¹ = x✝ then 1 / 2 else 1) * (a_vc x✝¹ * sG (a_oa x✝¹) (a_oz x✝¹) 0 y * (a_vc x✝ * sG (a_oa x✝) (a_oz x✝) 0 y) + a_vc x✝ * sG (a_oa x✝) (a_oz x✝) 0 y * (a_vc x✝¹ * sG (a_oa x✝¹) (a_oz x✝¹) 0 y)) = (if x✝¹ = x✝ then 1 else 2) * a_vc x✝¹ * a_vc x✝ * (sG (a_oa x✝¹) (a_oz x✝¹) 0 y * sG (a_oa x✝) (a_oz x✝) 0 y) -/ split_ifs <;> ring
  have W : HI volume (fun y => a_P 3 p y * a_P 3 q y * (a_V y * a_V y)) (a_GW p q) := by
    refine (HI.sr (n := a_nVV) fun w l => (a_M3 3 3 hp hq (a_wk (tri_lt l).1).1 (a_wk (tri_lt l).2).1).c (a_wc w)).of (fun y => ?_) ?_
    --> y : Space
    --> ⊢ … = ∑ i ∈ range a_nVV, a_wc i * (a_P 3 p y * a_P 3 q y * ((∏ d, a_F (a_w (tu i) d) (y.ofLp d)) * ∏ d, a_F (a_w (tv i) d) (y.ofLp d)))
    · rw [V, mul_sum]; /-> ⊢ ∑ i ∈ range a_nVV, a_P 3 p y * a_P 3 q y * (a_wc i * (sG (a_oa (tu i)) (a_oz (tu i)) 0 y * sG (a_oa (tv i)) (a_oz (tv i)) 0 y)) = … -/ exact scr fun w l => by rw [(a_wk (tri_lt l).1).2, (a_wk (tri_lt l).2).2]; /-> w : ℕ;  l : w < a_nVV  ⊢ a_P 3 p y * a_P 3 q y * (a_wc w * (sG (a_oa (tu w)) (a_oz (tu w)) 0 y * sG (a_oa (tv w)) (a_oz (tv w)) 0 y)) = a_wc w * (a_P 3 p y * a_P 3 q y * (sG (a_oa (tu w)) (a_oz (tu w)) 0 y * sG (a_oa (tv w)) (a_oz (tv w)) 0 y)) -/ ring
    --> ⊢ a_GW p q = ∑ i ∈ range a_nVV, a_wc i * ∑ s ∈ range (a_ql p), ∑ t ∈ range (a_ql q), a_qc p s * a_qc q t * ∏ d, a_J (eqn (↑d) 3) (eqn (↑d) 3) (a_qi p s ↑d) (a_qi q t ↑d) (a_w (tu i) d) (a_w (tv i) d)
    simp only [a_GW, a_w3, mul_sum]; rw [sum3]; refine scr fun w l => scr fun s a => scr fun t b => ?_
    --> w : ℕ;  l : w < a_nVV;  s : ℕ;  a : s < a_ql p;  t : ℕ;  b : t < a_ql q
    --> ⊢ a_qc p s * a_qc q t * (a_WX (a_wi (a_qi p s 0) (a_qi q t 0)) w * a_WX (a_wi (a_qi p s 1) (a_qi q t 1)) w * a_WZ (a_wi (a_qi p s 2) (a_qi q t 2)) w) = a_wc w * (a_qc p s * a_qc q t * ∏ d, a_J (eqn (↑d) 3) (eqn (↑d) 3) (a_qi p s ↑d) (a_qi q t ↑d) (a_w (tu w) d) (a_w (tv w) d))
    have Z (P) : a_WZ P w = a_wc w * a_J 0 0 (a_wu P) (a_wv P) (a_vz (tu w)) (a_vz (tv w)) := by
      unfold a_WZ; split_ifs with h; rw [h.2.1, h.2.2]; rfl; /-> h : ¬(P < a_nWX ∧ a_vz (tu w) = a_vx (tu w) ∧ a_vz (tv w) = a_vx (tv w))  ⊢ … = a_wc w * a_J 0 0 (a_wu P) (a_wv P) (a_vz (tu w)) (a_vz (tv w)) -/ rfl
    have J (d : Fin 3) : a_J (eqn d 3) (eqn d 3) (a_qi p s d) (a_qi q t d) (a_w (tu w) d) (a_w (tv w) d) = a_J 0 0 (a_wu (a_wi (a_qi p s d) (a_qi q t d))) (a_wv (a_wi (a_qi p s d) (a_qi q t d))) (a_w (tu w) d) (a_w (tv w) d) := by
      obtain ⟨i, u⟩ := a_hq p hp s a d d.2; obtain ⟨j, v⟩ := a_hq q hq t b d d.2
      --> i : a_qi p s ↑d < a_nB;  u : a_fp (a_qi p s ↑d) = bt (a_pc p) ↑d;  j : a_qi q t ↑d < a_nB
      --> v : a_fp (a_qi q t ↑d) = bt (a_pc q) ↑d
      obtain ⟨x, y⟩ := (a_hw _ i _ j).neg_resolve_left (by rw [u, v, e])
      --> x : a_wu (a_wi (a_qi p s ↑d) (a_qi q t ↑d)) = max (a_qi p s ↑d) (a_qi q t ↑d)
      --> y : a_wv (a_wi (a_qi p s ↑d) (a_qi q t ↑d)) = min (a_qi p s ↑d) (a_qi q t ↑d)
      have k := (a_wk (tri_lt l).1).1 d; have m := (a_wk (tri_lt l).2).1 d
      --> k : a_Wt (a_w (tu w) d);  m : a_Wt (a_w (tv w) d)
      rw [x, y, show eqn d 3 = 0 from if_neg d.2.ne]; symm
      --> ⊢ a_J 0 0 (max (a_qi p s ↑d) (a_qi q t ↑d)) (min (a_qi p s ↑d) (a_qi q t ↑d)) (a_w (tu w) d) (a_w (tv w) d) = a_J 0 0 (a_qi p s ↑d) (a_qi q t ↑d) (a_w (tu w) d) (a_w (tv w) d)
      exact mm_sym (fun i j => a_J 0 0 i j _ _) _ _ ((a_Jh two_pos two_pos j i k m).2.symm.trans ((a_Jh two_pos two_pos i j k m).eq fun x => by ring))
    simp only [J]; simp [Fin.prod_univ_three, Z, a_WX, a_w]; ring
  refine (((((HI.sr fun u _ => HI.sr fun v _ => a_Gh u v hp hq).c _).add ((HI.sr fun u _ => (a_GVh u hp hq).add (a_GVh u hq hp)).c _)).add W).eq fun y => ?_).symm
  --> y : Space
  --> ⊢ a_A p y * a_A q y = (a_th / 2) ^ 2 * ∑ i ∈ range 3, ∑ i_1 ∈ range 3, a_P i p y * a_P i_1 q y + -a_th / 2 * ∑ i ∈ range 3, (a_P i p y * a_P 3 q y * a_V y + a_P i q y * a_P 3 p y * a_V y) + a_P 3 p y * a_P 3 q y * (a_V y * a_V y)
  simp only [a_A, sum_range_succ, sum_range_zero]; ring
lemma a_po {h} (a : h < 8) (i) (b : i < a_nA h) : Op a_th a_V (a_p h i) (a_a h i) := a_Po (a_hid h a i b).1
lemma a_pe {h} (a : h < 8) (i) (b : i < a_nA h) : Ev h (a_p h i) ∧ Ev h (a_a h i) := by
  obtain ⟨u, v⟩ := a_hid h a i b; have x := a_Pe u 3; have y := a_Ae u; rw [v] at x y; /-> u : a_id h i < a_nQ;  v : a_pc (a_id h i) = h;  x : Ev h (a_P 3 (a_id h i));  y : Ev h (a_A (a_id h i)) -/ exact ⟨x, y⟩
lemma a_blk1 {h} (a : h < 8) {f} (F : BI f) : ∃ X A e, Op a_th a_V X A ∧ BI e ∧ Ev h X ∧ Ev h A ∧ Ev h e ∧
    ∑ b ∈ range a_nM, ∑ c ∈ range a_nM, (if a_oc b = h then ip (a_ph b) f else 0) * a_hh b c * (if a_oc c = h then ip (a_ph c) f else 0)
    + ∑ j ∈ range (a_nJ h), a_fw h j * (ip (a_p h j) f - ip X (a_p h j)) ^ 2 ≤ 2 * ip e f + ((ip A X - ip A A / a_cc) + (2 * ip A e / a_cc - 2 * ip X e - ip e e / a_cc)) := by
  let X (j) := lc (a_nA h) (a_cx h j) (a_p h); let A (j) := lc (a_nA h) (a_cx h j) (a_a h); let E (j) := lc (a_nJ h) (a_ce h j) (a_p h)
  let y (j) := ip (a_p h j) f
  have P (i l) := (a_po a i l).n.b; have Q (i l) := (a_po a i l).b
  --> P : ∀ i < a_nA h, BI (a_p h i);  Q : ∀ i < a_nA h, BI (a_a h i)
  have D (i l) := P i (a_jA a l)
  --> D : ∀ i < a_nJ h, BI (a_p h i)
  have O (j) : Op a_th a_V (X j) (A j) := .lc a_Vb (a_po a) _
  have bX (j) (_ : j < a_nJ h) := (O j).n.b; have bA (j) (_ : j < a_nJ h) := (O j).b
  --> bX : ∀ j < a_nJ h, BI (X j);  bA : ∀ j < a_nJ h, BI (A j)
  have bE (j) (_ : j < a_nJ h) : BI (E j) := .lc D _
  refine ⟨lc (a_nJ h) y X, lc (a_nJ h) y A, lc (a_nJ h) y E, .lc a_Vb (fun j _ => O j) _, .lc bE _, .lc (fun _ _ => .lc (fun i l => (a_pe a i l).1) _) _,
    .lc (fun _ _ => .lc (fun i l => (a_pe a i l).2) _) _, .lc (fun _ _ => .lc (fun i l => (a_pe a i (a_jA a l)).1) _) _, ?_⟩
  --> ⊢ … + ∑ j ∈ range (a_nJ h), a_fw h j * (ip (a_p h j) f - ip (lc (a_nJ h) y X) (a_p h j)) ^ 2 ≤ 2 * ip (lc (a_nJ h) y E) f + (ip (lc (a_nJ h) y A) (lc (a_nJ h) y X) - ip (lc (a_nJ h) y A) (lc (a_nJ h) y A) / a_cc + (2 * ip (lc (a_nJ h) y A) (lc (a_nJ h) y E) / a_cc - 2 * ip (lc (a_nJ h) y X) (lc (a_nJ h) y E) - ip (lc (a_nJ h) y E) (lc (a_nJ h) y E) / a_cc))
  have xs {j l} (u : j < a_nJ h) (v : l < a_nJ h) : a_XS h j l = ip (X j) (a_p h l) := by
    rw [a_XS, if_pos u, ipl P (D l v)]; /-> ⊢ ∑ i ∈ range (a_nA h), a_cx h j i * a_Sm h i l = ∑ i ∈ range (a_nA h), a_cx h j i * ip (a_p h i) (a_p h l) -/ exact scr fun i w => by rw [a_Smh a w (a_jA a v)]; /-> i : ℕ;  w : i < a_nA h  ⊢ a_cx h j i * ip (a_P 3 (a_id h i)) (a_P 3 (a_id h l)) = a_cx h j i * ip (a_p h i) (a_p h l) -/ rfl
  have m1 {j l} (u : j < a_nJ h) : a_M1 h j l = (ip (A j) (X l) - ip (A j) (A l) / a_cc) + (2 * ip (A j) (E l) / a_cc - 2 * ip (X j) (E l) - ip (E j) (E l) / a_cc) := by
    rw [a_M1]; congr 1
    --> ⊢ ∑ i ∈ range (a_nA h), a_cx h l i * a_XB h j i = ip (A j) (X l) - ip (A j) (A l) / a_cc
    · rw [ipr P (bA j u), ipr Q (bA j u), sum_div, ← sum_sub_distrib]; refine scr fun k v => ?_
      --> k : ℕ;  v : k < a_nA h
      --> ⊢ a_cx h l k * a_XB h j k = a_cx h l k * ip (A j) (a_p h k) - a_cx h l k * ip (A j) (a_a h k) / a_cc
      rw [a_XB, if_pos ⟨u, v⟩, ipl Q (P k v), ipl Q (Q k v)]; simp only [mul_sum, sum_div, ← sum_sub_distrib]; refine scr fun i w => ?_
      --> i : ℕ;  w : i < a_nA h
      --> ⊢ a_cx h l k * (a_cx h j i * a_Bm h k i) = a_cx h l k * (a_cx h j i * ip (a_a h i) (a_p h k)) - a_cx h l k * (a_cx h j i * ip (a_a h i) (a_a h k)) / a_cc
      obtain ⟨r, s⟩ := mm_lt w v
      --> r : max i k < a_nA h;  s : min i k < a_nA h
      rw [a_Bm, a_Amh a w v, a_Hm, if_pos ⟨r, min_le_max⟩, a_Hph (a_hid h a _ r).1 (a_hid h a _ s).1 (by rw [(a_hid h a _ r).2, (a_hid h a _ s).2]),
        mm_sym (fun i j => ip (a_A (a_id h i)) (a_A (a_id h j))) i k (ip_comm ..)]; simp only [a_a, a_p]; /-> ⊢ a_cx h l k * (a_cx h j i * (ip (a_A (a_id h i)) (a_P 3 (a_id h k)) - ip (a_A (a_id h i)) (a_A (a_id h k)) / a_cc)) = a_cx h l k * (a_cx h j i * ip (a_A (a_id h i)) (a_P 3 (a_id h k))) - a_cx h l k * (a_cx h j i * ip (a_A (a_id h i)) (a_A (a_id h k))) / a_cc -/ ring
    --> ⊢ ∑ i ∈ range (a_nJ h), a_ce h l i * a_XE h j i = … - ip (E j) (E l) / a_cc
    · rw [ipr D (bA j u), ipr D (bX j u), ipr D (bE j u)]; simp only [mul_sum, sum_div, ← sum_sub_distrib]; refine scr fun k v => ?_
      --> k : ℕ;  v : k < a_nJ h
      --> ⊢ a_ce h l k * a_XE h j k = 2 * (a_ce h l k * ip (A j) (a_p h k)) / a_cc - 2 * (a_ce h l k * ip (X j) (a_p h k)) - a_ce h l k * ip (E j) (a_p h k) / a_cc
      rw [a_XE, if_pos u, xs u v, ipl Q (D k v), ipl D (D k v), scr (n := a_nA h) fun i w => congrArg (a_cx h j i * ·) (a_Amh a w (a_jA a v)),
        scr (n := a_nJ h) fun i w => congrArg (a_ce h j i * ·) (a_Smh a (a_jA a w) (a_jA a v))]; simp only [a_a, a_p]; ring
  have cb {b} (l : b < a_nM) : (if a_oc b = h then ip (a_ph b) f else 0) = ∑ j ∈ range (a_nJ h), a_Cb h b j * y j := by
    unfold a_Cb; split_ifs with e; swap; /-> e : ¬a_oc b = h  ⊢ 0 = ∑ x ∈ range (a_nJ h), 0 * y x -/ simp
    --> e : a_oc b = h
    --> ⊢ ip (a_ph b) f = ∑ x ∈ range (a_nJ h), (∑ k ∈ range (a_sl b), if a_sj b k = x then a_co b k else 0) * y x
    rw [a_ph, ipl (fun k m => a_Pb (a_S b l k m).1) F]; simp only [sum_mul]; rw [sum_comm]
    --> ⊢ ∑ i ∈ range (a_sl b), a_co b i * ip (a_P 3 (a_sp b i)) f = ∑ y_1 ∈ range (a_sl b), ∑ x ∈ range (a_nJ h), (if a_sj b y_1 = x then a_co b y_1 else 0) * y x
    exact scr fun k m => by simp [e ▸ a_hsj b l k m, y, a_p, a_sp, e]
  have M := a_hM h a y
  simp only [mul_sub, sub_mul, mul_add, add_mul, sum_add_distrib, sum_sub_distrib] at M
  refine le_of_eq_of_le ?_ (le_of_le_of_eq (le_sub_iff_add_le.1 (sub_nonneg.1 M)) ?_)
  --> ⊢ … = ∑ x ∈ range (a_nJ h), ∑ x_1 ∈ range (a_nJ h), (y x * ∑ b ∈ range a_nM, a_CK h x b * a_Cb h b x_1) * y x_1 + ∑ x ∈ range (a_nJ h), ∑ x_1 ∈ range (a_nJ h), y x * a_M2 h x x_1 * y x_1
  · congr 1
    --> ⊢ (∑ b ∈ range a_nM, ∑ c ∈ range a_nM, (if a_oc b = h then ip (a_ph b) f else 0) * a_hh b c * if a_oc c = h then ip (a_ph c) f else 0) = ∑ x ∈ range (a_nJ h), ∑ x_1 ∈ range (a_nJ h), (y x * ∑ b ∈ range a_nM, a_CK h x b * a_Cb h b x_1) * y x_1
    · rw [scr fun b u => scr fun c v => by rw [cb u, cb v]]
      --> ⊢ ∑ i ∈ range a_nM, ∑ i_1 ∈ range a_nM, (∑ j ∈ range (a_nJ h), a_Cb h i j * y j) * a_hh i i_1 * ∑ j ∈ range (a_nJ h), a_Cb h i_1 j * y j = …
      simp only [a_CK, sum_mul, mul_sum]; rw [sum_comm]; simp only [sum3 (range a_nM) (range (a_nJ h)) (range (a_nJ h))]
      --> ⊢ ∑ x ∈ range a_nM, ∑ c ∈ range (a_nJ h), ∑ a ∈ range a_nM, ∑ b ∈ range (a_nJ h), a_Cb h a c * y c * a_hh a x * (a_Cb h x b * y b) = ∑ x ∈ range (a_nJ h), ∑ x_1 ∈ range (a_nJ h), ∑ x_2 ∈ range a_nM, ∑ i ∈ range a_nM, y x * (a_Cb h i x * a_hh i x_2 * a_Cb h x_2 x_1) * y x_1
      conv_rhs => rw [sum3]
      --> ⊢ … = ∑ c ∈ range a_nM, ∑ a ∈ range (a_nJ h), ∑ b ∈ range (a_nJ h), ∑ i ∈ range a_nM, y a * (a_Cb h i a * a_hh i c * a_Cb h c b) * y b
      sc; rw [sum_comm]; sc; /-> a✝³ : x✝³ ∈ range a_nM;  a✝² : x✝² ∈ range (a_nJ h);  a✝¹ : x✝¹ ∈ range (a_nJ h);  a✝ : x✝ ∈ range a_nM  ⊢ a_Cb h x✝ x✝² * y x✝² * a_hh x✝ x✝³ * (a_Cb h x✝³ x✝¹ * y x✝¹) = y x✝² * (a_Cb h x✝ x✝² * a_hh x✝ x✝³ * a_Cb h x✝³ x✝¹) * y x✝¹ -/ ring
    --> ⊢ ∑ j ∈ range (a_nJ h), a_fw h j * (ip (a_p h j) f - ip (lc (a_nJ h) y X) (a_p h j)) ^ 2 = ∑ x ∈ range (a_nJ h), ∑ x_1 ∈ range (a_nJ h), y x * a_M2 h x x_1 * y x_1
    · simp only [a_M2, mul_sum, sum_mul]; rw [sum3]; refine scr fun k v => ?_
      --> k : ℕ;  v : k < a_nJ h
      --> ⊢ a_fw h k * (ip (a_p h k) f - ip (lc (a_nJ h) y X) (a_p h k)) ^ 2 = ∑ a ∈ range (a_nJ h), ∑ b ∈ range (a_nJ h), y a * (a_fw h k * ((↑(eqn a k) - a_XS h a k) * (↑(eqn b k) - a_XS h b k))) * y b
      have : ip (a_p h k) f - ip (lc (a_nJ h) y X) (a_p h k) = ∑ j ∈ range (a_nJ h), y j * (eqn j k - a_XS h j k) := by
        rw [ipl bX (D k v)]; simp only [mul_sub, sum_sub_distrib]; congr 1; simp [eqn, v, y]; /-> ⊢ ∑ i ∈ range (a_nJ h), y i * ip (X i) (a_p h k) = ∑ x ∈ range (a_nJ h), y x * a_XS h x k -/ exact scr fun j u => by rw [xs u v]
      rw [this, sq, sum_mul_sum]; simp only [mul_sum]; sc; /-> a✝¹ : x✝¹ ∈ range (a_nJ h);  a✝ : x✝ ∈ range (a_nJ h)  ⊢ a_fw h k * (y x✝¹ * (↑(eqn x✝¹ k) - a_XS h x✝¹ k) * (y x✝ * (↑(eqn x✝ k) - a_XS h x✝ k))) = y x✝¹ * (a_fw h k * ((↑(eqn x✝¹ k) - a_XS h x✝¹ k) * (↑(eqn x✝ k) - a_XS h x✝ k))) * y x✝ -/ ring
  --> ⊢ ∑ x ∈ range (a_nJ h), ∑ x_1 ∈ range (a_nJ h), y x * a_M1 h x x_1 * y x_1 + ∑ x ∈ range (a_nJ h), ∑ x_1 ∈ range (a_nJ h), y x * (2 * a_ce h x x_1) * y x_1 = …
  rw [ipb bA bX, ipb bA bA, ipb bA bE, ipb bX bE, ipb bE bE, ipl bE F]
  have (j : ℕ) : ip (E j) f = ∑ l ∈ range (a_nJ h), a_ce h j l * y l := ipl D F _
  simp only [this, mul_sum, sum_div, ← sum_sub_distrib, ← sum_add_distrib]
  --> ⊢ ∑ x ∈ range (a_nJ h), ∑ x_1 ∈ range (a_nJ h), (y x * a_M1 h x x_1 * y x_1 + y x * (2 * a_ce h x x_1) * y x_1) = ∑ x ∈ range (a_nJ h), ∑ x_1 ∈ range (a_nJ h), (2 * (y x * (a_ce h x x_1 * y x_1)) + (y x * (y x_1 * ip (A x) (X x_1)) - y x * (y x_1 * ip (A x) (A x_1)) / a_cc + (2 * (y x * (y x_1 * ip (A x) (E x_1))) / a_cc - 2 * (y x * (y x_1 * ip (X x) (E x_1))) - y x * (y x_1 * ip (E x) (E x_1)) / a_cc)))
  exact scr fun j u => scr fun l _ => by rw [m1 u]; ring
lemma a_oneb (f) (n : Nice f) : Qf (fun a b : Fin a_nM => a_hh a b) (fun a => ip (a_ph a) f) ≤ a_th / 2 * kin ek f + ∫ y, a_V y * f y ^ 2 := by
  choose! X A e O B x a b M using fun h (a : h < 8) => a_blk1 a n.b
  --> X A e : ℕ → Space → ℝ;  O : ∀ h < 8, Op a_th a_V (X h) (A h);  B : ∀ h < 8, BI (e h)
  --> x : ∀ h < 8, Ev h (X h);  a : ∀ h < 8, Ev h (A h);  b : ∀ h < 8, Ev h (e h)
  --> M : ∀ h < 8, (∑ b ∈ range a_nM, ∑ c ∈ range a_nM, (if a_oc b = h then ip (a_ph b) f else 0) * a_hh b c * if a_oc c = h then ip (a_ph c) f else 0) + ∑ j ∈ range (a_nJ h), a_fw h j * (ip (a_p h j) f - ip (X h) (a_p h j)) ^ 2 ≤ 2 * ip (e h) f + (ip (A h) (X h) - ip (A h) (A h) / a_cc + (2 * ip (A h) (e h) / a_cc - 2 * ip (X h) (e h) - ip (e h) (e h) / a_cc))
  have o := Op.lc a_Vb O 1
  --> o : Op a_th a_V (lc 8 1 X) (lc 8 1 A)
  have G := goer o (.lc B 1) n a_hg0.2.2
  --> G : ((Af a_th a_V (fun y => f y - lc 8 1 X y) fun y => f y - lc 8 1 X y) - a_cc * ∫ (y : Space), (f y - lc 8 1 X y) ^ 2) + 2 * ip (lc 8 1 e) f + (ip (lc 8 1 A) (lc 8 1 X) - ip (lc 8 1 A) (lc 8 1 A) / a_cc + (2 * ip (lc 8 1 A) (lc 8 1 e) / a_cc - 2 * ip (lc 8 1 X) (lc 8 1 e) - ip (lc 8 1 e) (lc 8 1 e) / a_cc)) ≤ Af a_th a_V f f
  have R := a_rough (n.sub o.n)
  --> R : a_cc * ∫ (y : Space), (f y - lc 8 1 X y) ^ 2 ≤ (Af a_th a_V (fun x => f x - lc 8 1 X x) fun x => f x - lc 8 1 X x) + ∑ h ∈ range 8, ∑ j ∈ range (a_nJ h), a_fw h j * (ip (a_p h j) fun x => f x - lc 8 1 X x) ^ 2
  have u (h l) := And.intro (O h l).n.b (x h l); have v (h l) := And.intro (O h l).b (a h l); have w (h l) := And.intro (B h l) (b h l)
  --> u : ∀ h < 8, BI (X h) ∧ Ev h (X h);  v : ∀ h < 8, BI (A h) ∧ Ev h (A h)
  --> w : ∀ h < 8, BI (e h) ∧ Ev h (e h)
  rw [blk8 v u, blk8 v v, blk8 v w, blk8 u w, blk8 w w, ipl B n.b] at G
  --> G : … + 2 * ∑ i ∈ range 8, 1 i * ip (e i) f + (∑ h ∈ range 8, ip (A h) (X h) - (∑ h ∈ range 8, ip (A h) (A h)) / a_cc + ((2 * ∑ h ∈ range 8, ip (A h) (e h)) / a_cc - 2 * ∑ h ∈ range 8, ip (X h) (e h) - (∑ h ∈ range 8, ip (e h) (e h)) / a_cc)) ≤ Af a_th a_V f f
  have D {h j} (p : h < 8) (q : j < a_nJ h) : ip (a_p h j) (fun y => f y - lc 8 1 X y) = ip (a_p h j) f - ip (X h) (a_p h j) := by
    have P := (a_po p j (a_jA p q)).n.b
    --> P : BI (a_p h j)
    refine (((P.h n.b).sub (o.n.b.h P)).eq fun y => by ring).trans ?_
    --> ⊢ ip (a_p h j) f - ip (lc 8 1 X) (a_p h j) = ip (a_p h j) f - ip (X h) (a_p h j)
    rw [ipl (fun h l => (u h l).1) P, s1 p fun k l e => by rw [ip_zero (x k l) (a_pe p j (a_jA p q)).1 l p e, mul_zero]]; /-> ⊢ ip (a_p h j) f - 1 h * ip (X h) (a_p h j) = ip (a_p h j) f - ip (X h) (a_p h j) -/ simp
  rw [scr fun h p => scr fun j q => by rw [D p q]] at R
  --> R : … ≤ … + ∑ i ∈ range 8, ∑ i_1 ∈ range (a_nJ i), a_fw i i_1 * (ip (a_p i i_1) f - ip (X i) (a_p i i_1)) ^ 2
  have S := sle M
  --> S : ∑ i ∈ range 8, ((∑ b ∈ range a_nM, ∑ c ∈ range a_nM, (if a_oc b = i then ip (a_ph b) f else 0) * a_hh b c * if a_oc c = i then ip (a_ph c) f else 0) + ∑ j ∈ range (a_nJ i), a_fw i j * (ip (a_p i j) f - ip (X i) (a_p i j)) ^ 2) ≤ ∑ i ∈ range 8, (2 * ip (e i) f + (ip (A i) (X i) - ip (A i) (A i) / a_cc + (2 * ip (A i) (e i) / a_cc - 2 * ip (X i) (e i) - ip (e i) (e i) / a_cc)))
  have T : Qf (fun a b : Fin a_nM => a_hh a b) (fun a => ip (a_ph a) f) = ∑ h ∈ range 8, ∑ b ∈ range a_nM, ∑ c ∈ range a_nM, (if a_oc b = h then ip (a_ph b) f else 0) * a_hh b c * (if a_oc c = h then ip (a_ph c) f else 0) := by
    rw [← sum3]; simp only [Qf, sum_range (n := a_nM)]; refine sum_congr rfl fun a _ => sum_congr rfl fun b _ => ?_
    --> a : Fin a_nM;  x✝¹ : a ∈ univ;  b : Fin a_nM;  x✝ : b ∈ univ
    --> ⊢ ip (a_ph ↑a) f * a_hh ↑a ↑b * ip (a_ph ↑b) f = ∑ c ∈ range 8, (if a_oc ↑a = c then ip (a_ph ↑a) f else 0) * a_hh ↑a ↑b * if a_oc ↑b = c then ip (a_ph ↑b) f else 0
    rw [s1 (a_hoc a a.2) fun h _ e => by simp [e.symm]]
    --> ⊢ … = (if a_oc ↑a = a_oc ↑a then ip (a_ph ↑a) f else 0) * a_hh ↑a ↑b * if a_oc ↑b = a_oc ↑a then ip (a_ph ↑b) f else 0
    by_cases e : a_oc a = a_oc b
    --> B : ∀ h < 8, BI (e✝ h);  b✝ : ∀ h < 8, Ev h (e✝ h)
    --> M : ∀ h < 8, … ≤ 2 * ip (e✝ h) f + (… + (2 * ip (A h) (e✝ h) / a_cc - 2 * ip (X h) (e✝ h) - ip (e✝ h) (e✝ h) / a_cc))
    --> G : … + 2 * ∑ i ∈ range 8, 1 i * ip (e✝ i) f + (… + ((2 * ∑ h ∈ range 8, ip (A h) (e✝ h)) / a_cc - 2 * ∑ h ∈ range 8, ip (X h) (e✝ h) - (∑ h ∈ range 8, ip (e✝ h) (e✝ h)) / a_cc)) ≤ Af a_th a_V f f
    --> w : ∀ h < 8, BI (e✝ h) ∧ Ev h (e✝ h)
    --> S : … ≤ ∑ i ∈ range 8, (2 * ip (e✝ i) f + (… + (2 * ip (A i) (e✝ i) / a_cc - 2 * ip (X i) (e✝ i) - ip (e✝ i) (e✝ i) / a_cc)))
    --> e : a_oc ↑a = a_oc ↑b
    · simp [e]
    --> B : ∀ h < 8, BI (e✝ h);  b✝ : ∀ h < 8, Ev h (e✝ h)
    --> M : ∀ h < 8, … ≤ 2 * ip (e✝ h) f + (… + (2 * ip (A h) (e✝ h) / a_cc - 2 * ip (X h) (e✝ h) - ip (e✝ h) (e✝ h) / a_cc))
    --> G : … + 2 * ∑ i ∈ range 8, 1 i * ip (e✝ i) f + (… + ((2 * ∑ h ∈ range 8, ip (A h) (e✝ h)) / a_cc - 2 * ∑ h ∈ range 8, ip (X h) (e✝ h) - (∑ h ∈ range 8, ip (e✝ h) (e✝ h)) / a_cc)) ≤ Af a_th a_V f f
    --> w : ∀ h < 8, BI (e✝ h) ∧ Ev h (e✝ h)
    --> S : … ≤ ∑ i ∈ range 8, (2 * ip (e✝ i) f + (… + (2 * ip (A i) (e✝ i) / a_cc - 2 * ip (X i) (e✝ i) - ip (e✝ i) (e✝ i) / a_cc)))
    --> e : ¬a_oc ↑a = a_oc ↑b
    obtain ⟨p, q⟩ := xr_can _ (a_hoc a a.2) _ (a_hoc b b.2)
    --> p : xr (a_oc ↑a) (a_oc ↑b) = 0 ↔ a_oc ↑a = a_oc ↑b
    --> q : ∀ c < 8, xr c (a_oc ↑a) = xr c (a_oc ↑b) ↔ a_oc ↑a = a_oc ↑b
    rw [a_hh, sz fun c l => by simp [a_Y, a_X, q _ (a_hoc c l), e]]; /-> ⊢ ip (a_ph ↑a) f * ((0 + 2 * if a_X ↑a ↑b = 0 then ∑ k ∈ range (a_fz 0 ↑a ↑b), a_al k * a_fd (a_fr 0 ↑a ↑b + k) else 0) + (4 - 1) * a_x1 ↑a ↑b - if ↑a = ↑b then 2 * (4 - 1) * a_x0 + a_x2 ↑a else 0) * ip (a_ph ↑b) f = … * ((0 + 2 * if a_X ↑a ↑b = 0 then ∑ k ∈ range (a_fz 0 ↑a ↑b), a_al k * a_fd (a_fr 0 ↑a ↑b + k) else 0) + (4 - 1) * a_x1 ↑a ↑b - if ↑a = ↑b then 2 * (4 - 1) * a_x0 + a_x2 ↑a else 0) * … -/ simp [a_X, p, e, a_x1, ne_of_apply_ne _ e]
  simp only [sum_add_distrib, sum_sub_distrib, ← sum_div, ← mul_sum, Pi.one_apply, one_mul] at S G
  --> G : … + 2 * ∑ x ∈ range 8, ip (e x) f + … ≤ Af a_th a_V f f
  rw [T, ← af_self]; /-> ⊢ (∑ h ∈ range 8, ∑ b ∈ range a_nM, ∑ c ∈ range a_nM, (if a_oc b = h then ip (a_ph b) f else 0) * a_hh b c * if a_oc c = h then ip (a_ph c) f else 0) ≤ Af a_th a_V f f -/ linarith
theorem a_lower {l f} (H : Nuc l ![4, 0, 0] RN) (s : (molecule 4 2 l).IsState f) : a_En + nuclearRepulsion l ≤ (molecule 4 2 l).energy f := by
  have A : -a_ec ≤ EB a_th a_V (fun y => 1 / a_R y) f := lower (n := 4 - 2) s a_Vb a_Wb (φ := fun a : Fin a_nM => a_ph a) (fun a => a_phb a_S a.2)
    ((psd_pk.1 a_hS).of fun a b => by
      --> a b : Fin a_nM
      --> ⊢ dl a b - ∫ (y : Space), a_ph (↑a) y * a_ph (↑b) y = ↑(eqn ↑a ↑b) - ∑ k ∈ range (a_sl ↑a), a_co (↑a) k * ∑ l ∈ range (a_sl ↑b), a_co (↑b) l * a_G 3 3 (a_sp (↑a) k) (a_sp (↑b) l)
      congr 1; /-> ⊢ dl a b = ↑(eqn ↑a ↑b) -/ simp [dl, eqn, Fin.val_inj]
      --> ⊢ ∫ (y : Space), a_ph (↑a) y * a_ph (↑b) y = ∑ k ∈ range (a_sl ↑a), a_co (↑a) k * ∑ l ∈ range (a_sl ↑b), a_co (↑b) l * a_G 3 3 (a_sp (↑a) k) (a_sp (↑b) l)
      exact (ipb (fun k l => a_Pb (a_S a a.2 k l).1) (fun k l => a_Pb (a_S b b.2 k l).1) _ _).trans (scr fun k u => congrArg _ (scr fun l v => congrArg _ (a_Gh 3 3 (a_S a a.2 k u).1 (a_S b b.2 l v).1).2)))
    a_oneb a_pair fun ν S g G sy T r => by
      --> ν : ℝ;  S g : Fin a_nM → Fin a_nM → ℝ;  G : Fin a_nM → Fin a_nM → Fin a_nM → Fin a_nM → ℝ
      --> sy : ∀ (a b : Fin a_nM), S a b = S b a;  T : PK fun a b => dl a b - S a b
      --> r : RDM (↑(4 - 2) + 2) ν S g G
      --> ⊢ -a_ec * ν ≤ ∑ a, ∑ b, a_hh ↑a ↑b * g a b + (∑ p, ∑ q, a_L p q * G p.1 p.2 q.1 q.2) / 2
      have r : RDM 4 ν S g G := by convert r; /-> ⊢ 4 = ↑(4 - 2) + 2 -/ norm_num
      linarith [a_alg sy T r, a_alg2 r]
  have h0 := a_hrad 0 two_pos; have h1 := a_hrad 1 one_lt_two
  --> h0 : 0 ≤ a_ep 0 ∧ a_Z 0 ≤ gA 35000 * (a_fc 0 - a_ft 0 (gA 35000)) ∧ ∀ j < 35000, a_Z 0 ≤ a_enc 0 (-1) (gA j) (gA (j + 1)) + a_ep 0 / gA (j + 1)
  --> h1 : 0 ≤ a_ep 1 ∧ a_Z 1 ≤ gA 35000 * (a_fc 1 - a_ft 1 (gA 35000)) ∧ ∀ j < 35000, a_Z 1 ≤ a_enc 1 (-1) (gA j) (gA (j + 1)) + a_ep 1 / gA (j + 1)
  obtain ⟨c1, c2, c3, c4⟩ := a_hsc
  --> c1 : 0 < a_sc;  c2 : 0 < a_oa 0;  c3 : a_oa 1 = 0;  c4 : a_th ≤ 1 - 8 * (a_ep 0 + 2 * a_ep 1)
  have B := en_lo (up := 2) (θ := a_th) H (.cs s.1 s.2.1) s.2.2.2 a_Vb a_Wb ![a_ep 0, a_ep 1, a_ep 1] (fun n => by fin_cases n; exacts [h0.1, h1.1, h1.1]) (by simp [Fin.sum_univ_three]; linarith) a_c0 fun x g => by
    --> x : Cf 4;  g : Gen RN x
    --> ⊢ PB a_V (fun y => 1 / a_R y) x + a_c0 ≤ (ps fun i j => 1 / ‖x i - x j‖) - ∑ i, ∑ n, ![4, 0, 0] n / ‖x i - RN n‖ + ∑ i, ∑ n, ![a_ep 0, a_ep 1, a_ep 1] n / ‖x i - RN n‖ ^ 2
    have a := ps_le fun i j e => (a_Rr (norm_nonneg _)).2 (g.2 i j e)
    --> a : (ps fun i j => 1 / a_f0 2 ‖x i - x j‖ + a_sc * rexp (-a_oa 0 * ‖x i - x j‖ ^ 2)) ≤ ps fun i j => 1 / ‖x i - x j‖ + a_e0c
    have b := mul_le_mul_of_nonneg_left (onsager c2 (a_oz 0) (4 / 8) x) c1.le
    --> b : a_sc * (4 / 8 * ∑ i, sG (a_oa 0) (a_oz 0) 0 (x i) - ↑4 / 2 - 4 * (4 / 8) ^ 2 * ∏ d ∈ range 3, (1 + ga (a_oa 0) (a_oz 0 d * 2.507) (-(a_oz 0 d * 2.507)))) ≤ a_sc * ps fun i j => rexp (-a_oa 0 * ‖x i - x j‖ ^ 2)
    have c (i) : a_V (x i) ≤ a_sc * (4 / 8) * sG (a_oa 0) (a_oz 0) 0 (x i) + 8 * a_vc 1 - ∑ n, (![4, 0, 0] n : ℝ) / ‖x i - RN n‖ + ∑ n, ![a_ep 0, a_ep 1, a_ep 1] n / ‖x i - RN n‖ ^ 2 := by
      have u := a_radU h0 (by norm_num) (g.1 i 0); have v := a_radU h1 (by norm_num) (g.1 i 1); have w := a_radU h1 (by norm_num) (g.1 i 2)
      --> u : a_Z 0 / ‖x i - RN 0‖ ≤ a_f0 0 ‖x i - RN 0‖ + a_ep 0 / ‖x i - RN 0‖ ^ 2
      --> v : a_Z 1 / ‖x i - RN 1‖ ≤ a_f0 1 ‖x i - RN 1‖ + a_ep 1 / ‖x i - RN 1‖ ^ 2
      --> w : a_Z 1 / ‖x i - RN 2‖ ≤ a_f0 1 ‖x i - RN 2‖ + a_ep 1 / ‖x i - RN 2‖ ^ 2
      rw [a_Vs, show sG (a_oa 1) (a_oz 1) 0 (x i) = 8 by norm_num [sG, c3, ga], a_sc]
      --> ⊢ a_vc 0 * sG (a_oa 0) (a_oz 0) 0 (x i) + a_vc 1 * 8 - a_f0 0 ‖x i - RN 0‖ - (a_f0 1 ‖x i - RN 1‖ + a_f0 1 ‖x i - RN 2‖) ≤ 8 * a_vc 0 / 4 * (4 / 8) * sG (a_oa 0) (a_oz 0) 0 (x i) + 8 * a_vc 1 - ∑ n, ![4, 0, 0] n / ‖x i - RN n‖ + …
      simp [a_Z, Fin.sum_univ_three] at u v w ⊢; /-> u : 4 / ‖x i - RN 0‖ ≤ a_f0 0 ‖x i - RN 0‖ + a_ep 0 / ‖x i - RN 0‖ ^ 2;  v : 0 ≤ a_f0 1 ‖x i - RN 1‖ + a_ep 1 / ‖x i - RN 1‖ ^ 2;  w : 0 ≤ a_f0 1 ‖x i - RN 2‖ + a_ep 1 / ‖x i - RN 2‖ ^ 2  ⊢ … ≤ … - 4 / ‖x i - RN 0‖ + (a_ep 0 / ‖x i - RN 0‖ ^ 2 + a_ep 1 / ‖x i - RN 1‖ ^ 2 + a_ep 1 / ‖x i - RN 2‖ ^ 2) + (a_f0 1 ‖x i - RN 1‖ + a_f0 1 ‖x i - RN 2‖) + a_f0 0 ‖x i - RN 0‖ -/ linarith
    have d := sum_le_sum (s := univ) fun i _ => c i
    --> d : ∑ i, a_V (x i) ≤ ∑ i, (a_sc * (4 / 8) * sG (a_oa 0) (a_oz 0) 0 (x i) + 8 * a_vc 1 - ∑ n, ![4, 0, 0] n / ‖x i - RN n‖ + ∑ n, ![a_ep 0, a_ep 1, a_ep 1] n / ‖x i - RN n‖ ^ 2)
    simp only [ps_add, mul_comm a_sc, ps_mul, ps_const] at a
    --> a : (ps fun i j => 1 / a_f0 2 ‖x i - x j‖) + (ps fun i j => rexp (-a_oa 0 * ‖x i - x j‖ ^ 2)) * a_sc ≤ (ps fun i j => 1 / ‖x i - x j‖) + ↑4 * (↑4 - 1) / 2 * a_e0c
    simp only [sum_add_distrib, sum_sub_distrib, ← mul_sum, sum_const, card_univ, Fintype.card_fin, nsmul_eq_mul] at d
    --> d : ∑ i, a_V (x i) ≤ a_sc * (4 / 8) * ∑ i, sG (a_oa 0) (a_oz 0) 0 (x i) + 8 * (↑4 * a_vc 1) - ∑ x_1, ∑ n, ![4, 0, 0] n / ‖x x_1 - RN n‖ + ∑ x_1, ∑ n, ![a_ep 0, a_ep 1, a_ep 1] n / ‖x x_1 - RN n‖ ^ 2
    simp only [PB, a_R, a_c0, gx_eq]; push_cast at a b d ⊢; linarith
  --> B : EB a_th a_V (fun y => 1 / a_R y) f + a_c0 + nuclearRepulsion l ≤ (molecule 4 2 l).energy f
  linarith [a_hE]
end
noncomputable section
def b_H (i L : ℕ) : ℝ → ℝ := lc L (fun s => b_tk (b_fo i + s)) fun s => tm (b_fn i) (b_fa i) (b_tc (b_fo i + s))
def b_F (i : ℕ) := b_H i (b_len i)
def b_P (u p : ℕ) : Space → ℝ := lc (b_ql p) (b_qc p) fun t y => ∏ d : Fin 3, Dd (eqn d u) (b_F (b_qi p t d)) (y d)
def b_V : Space → ℝ := lc b_nV b_vc fun k => sG (b_oa k) (b_oz k) 0
def b_A (p : ℕ) (y : Space) : ℝ := -b_th / 2 * ∑ u ∈ range 3, b_P u p y + b_V y * b_P 3 p y
def b_R (y : Space × Space) : ℝ := b_f0 2 ‖y.1 - y.2‖
def b_w (k : ℕ) (d : Fin 3) : ℕ := ![b_vx k, b_vx k, b_vz k] d
def b_Wt (k : ℕ) : Prop := k < b_nF ∧ b_fp k = 0 ∧ b_fn k = 0
def b_ph (a : ℕ) : Space → ℝ := lc (b_sl a) (b_co a) fun k => b_P 3 (b_sp a k)
def b_I2 (g : ℝ) (i j k l : ℕ) (p : ℝ × ℝ) : ℝ := ga g p.1 p.2 * (b_F i p.1 * b_F j p.1 * (b_F k p.2 * b_F l p.2))
def b_SP : Prop := ∀ a < b_nM, ∀ k < b_sl a, b_sp a k < b_nQ ∧ b_pc (b_sp a k) = b_oc a
variable [FF] {i j k l p q d e : ℕ}
lemma b_pg (h : i < b_nB) (L) : PG (b_H i L) := by unfold b_H lc; /-> ⊢ PG fun y => ∑ i_1 ∈ range L, (fun s => b_tk (b_fo i + s)) i_1 * (fun s => tm (b_fn i) (b_fa i) (b_tc (b_fo i + s))) i_1 y -/ exact PG.sum fun _ _ => .c (.t _ (b_hb i h).2 _) _
lemma b_mir (h : i < b_nF) (x) : b_F i x = b_fm i / 2 * (b_H i (b_fl i) x + sn (b_fp i) * b_H i (b_fl i) (-x)) := by
  have S := sn_sq (b_fp i)
  --> S : sn (b_fp i) * sn (b_fp i) = 1
  obtain ⟨-, -, -, ⟨a, b, c⟩ | ⟨a, b, c⟩⟩ := b_hf i h
  --> a : b_fm i = 1;  b : b_fn i % 2 = b_fp i;  c : ∀ s < b_fl i, b_tcd (b_fo i + s) = 0
  · simp only [b_F, b_len, a, one_mul, b_H, lc, mul_sum, ← sum_add_distrib]
    --> ⊢ ∑ x_1 ∈ range (b_fl i), b_tk (b_fo i + x_1) * tm (b_fn i) (b_fa i) (b_tc (b_fo i + x_1)) x = ∑ i_1 ∈ range (b_fl i), ↑1 / 2 * (b_tk (b_fo i + i_1) * tm (b_fn i) (b_fa i) (b_tc (b_fo i + i_1)) x + sn (b_fp i) * (b_tk (b_fo i + i_1) * tm (b_fn i) (b_fa i) (b_tc (b_fo i + i_1)) (-x)))
    refine scr fun s k => ?_
    --> s : ℕ;  k : s < b_fl i
    --> ⊢ b_tk (b_fo i + s) * tm (b_fn i) (b_fa i) (b_tc (b_fo i + s)) x = ↑1 / 2 * (b_tk (b_fo i + s) * tm (b_fn i) (b_fa i) (b_tc (b_fo i + s)) x + sn (b_fp i) * (b_tk (b_fo i + s) * tm (b_fn i) (b_fa i) (b_tc (b_fo i + s)) (-x)))
    simp only [tm, b_tc, c s k, zero_mul, ga_neg, neg_zero]; rw [neg_pow, neg_one_pow_eq_pow_mod_two, b, ← sn]; /-> ⊢ b_tk (b_fo i + s) * (x ^ b_fn i * ga (b_fa i) 0 x) = ↑1 / 2 * (b_tk (b_fo i + s) * (x ^ b_fn i * ga (b_fa i) 0 x) + sn (b_fp i) * (b_tk (b_fo i + s) * (sn (b_fp i) * x ^ b_fn i * ga (b_fa i) 0 x))) -/ grind
  --> a : b_fm i = 2;  b : b_fn i = 0
  --> c : ∀ s < b_fl i, b_tcd (b_fo i + (b_fl i + s)) = -b_tcd (b_fo i + s) ∧ b_tk (b_fo i + (b_fl i + s)) = sn (b_fp i) * b_tk (b_fo i + s)
  · simp only [b_F, b_len, a, two_mul, b_H, lc, sum_range_add, mul_sum, ← sum_add_distrib]
    --> ⊢ ∑ x_1 ∈ range (b_fl i), (b_tk (b_fo i + x_1) * tm (b_fn i) (b_fa i) (b_tc (b_fo i + x_1)) x + b_tk (b_fo i + (b_fl i + x_1)) * tm (b_fn i) (b_fa i) (b_tc (b_fo i + (b_fl i + x_1))) x) = ∑ i_1 ∈ range (b_fl i), ↑2 / 2 * (b_tk (b_fo i + i_1) * tm (b_fn i) (b_fa i) (b_tc (b_fo i + i_1)) x + sn (b_fp i) * (b_tk (b_fo i + i_1) * tm (b_fn i) (b_fa i) (b_tc (b_fo i + i_1)) (-x)))
    refine scr fun s k => ?_
    --> s : ℕ;  k : s < b_fl i
    --> ⊢ b_tk (b_fo i + s) * tm (b_fn i) (b_fa i) (b_tc (b_fo i + s)) x + b_tk (b_fo i + (b_fl i + s)) * tm (b_fn i) (b_fa i) (b_tc (b_fo i + (b_fl i + s))) x = ↑2 / 2 * (b_tk (b_fo i + s) * tm (b_fn i) (b_fa i) (b_tc (b_fo i + s)) x + sn (b_fp i) * (b_tk (b_fo i + s) * tm (b_fn i) (b_fa i) (b_tc (b_fo i + s)) (-x)))
    simp [tm, b_tc, c s k, b, ga_neg]; /-> ⊢ sn (b_fp i) * b_tk (b_fo i + s) * ga (b_fa i) (-(b_tcd (b_fo i + s) * 2.507)) x = sn (b_fp i) * (b_tk (b_fo i + s) * ga (b_fa i) (-(b_tcd (b_fo i + s) * 2.507)) x) -/ ring
lemma b_par0 (h : i < b_nF) (x) : b_F i (-x) = sn (b_fp i) * b_F i x := by
  have S := sn_sq (b_fp i); rw [b_mir h, b_mir h, neg_neg]; /-> S : sn (b_fp i) * sn (b_fp i) = 1  ⊢ ↑(b_fm i) / 2 * (b_H i (b_fl i) (-x) + sn (b_fp i) * b_H i (b_fl i) x) = sn (b_fp i) * (↑(b_fm i) / 2 * (b_H i (b_fl i) x + sn (b_fp i) * b_H i (b_fl i) (-x))) -/ grind
lemma b_mird (h : i < b_nB) (d x) : Dd d (b_F i) x = b_fm i / 2 * (Dd d (b_H i (b_fl i)) x + sn (b_fp i) * Dd d (b_H i (b_fl i)) (-x)) :=
  dd_mir (b_pg h _) (b_mir (b_hb i h).1) d x
lemma b_par (h : i < b_nB) (d x) : Dd d (b_F i) (-x) = sn (b_fp i) * Dd d (b_F i) x := by
  have S := sn_sq (b_fp i); rw [b_mird h, b_mird h, neg_neg]; /-> S : sn (b_fp i) * sn (b_fp i) = 1  ⊢ ↑(b_fm i) / 2 * (Dd d (b_H i (b_fl i)) (-x) + sn (b_fp i) * Dd d (b_H i (b_fl i)) x) = sn (b_fp i) * (↑(b_fm i) / 2 * (Dd d (b_H i (b_fl i)) x + sn (b_fp i) * Dd d (b_H i (b_fl i)) (-x))) -/ grind
lemma b_fle (h : i < b_nF) : b_fl i ≤ b_len i := by obtain ⟨-, -, -, a | a⟩ := b_hf i h <;> rw [b_len, a.1] <;> omega
lemma b_pr (hi : i < b_nF) (hj : j < b_nF) {L} (hL : L ≤ b_len i) (u v : ℕ → ℝ) (x) :
    (∑ s ∈ range L, b_tk (b_fo i + s) * ga (b_fa i) (b_tc (b_fo i + s)) x * u s) * (∑ t ∈ range (b_len j), b_tk (b_fo j + t) * ga (b_fa j) (b_tc (b_fo j + t)) x * v t) =
    ∑ s ∈ range L, ∑ t ∈ range (b_len j), b_PK (b_fo i + s) (b_fo j + t) * (u s * v t * ga (b_fa i + b_fa j) (b_PC (b_fo i + s) (b_fo j + t)) x) := by
  rw [sum_mul_sum]; refine scr fun s a => scr fun t b => ?_
  --> s : ℕ;  a : s < L;  t : ℕ;  b : t < b_len j
  --> ⊢ b_tk (b_fo i + s) * ga (b_fa i) (b_tc (b_fo i + s)) x * u s * (b_tk (b_fo j + t) * ga (b_fa j) (b_tc (b_fo j + t)) x * v t) = b_PK (b_fo i + s) (b_fo j + t) * (u s * v t * ga (b_fa i + b_fa j) (b_PC (b_fo i + s) (b_fo j + t)) x)
  simp only [b_PK, b_PC, (b_hf i hi).2.2.1 s (by omega), (b_hf j hj).2.2.1 t b, dv_eq, gx_eq]
  --> ⊢ … = b_tk (b_fo i + s) * b_tk (b_fo j + t) * ga (b_fa i * b_fa j / (b_fa i + b_fa j)) (b_tc (b_fo j + t)) (b_tc (b_fo i + s)) * (u s * v t * ga (b_fa i + b_fa j) ((b_fa i * b_tc (b_fo i + s) + b_fa j * b_tc (b_fo j + t)) / (b_fa i + b_fa j)) x)
  linear_combination b_tk (b_fo i + s) * b_tk (b_fo j + t) * u s * v t * ga_mul (b_hf i hi).1 (b_hf j hj).1 (b_tc (b_fo i + s)) (b_tc (b_fo j + t)) x
lemma b_pr0 (hi : i < b_nF) (hj : j < b_nF) {L} (hL : L ≤ b_len i) (x) : b_H i L x * b_F j x =
    ∑ s ∈ range L, ∑ t ∈ range (b_len j), b_PK (b_fo i + s) (b_fo j + t) * tm (b_fn i + b_fn j) (b_fa i + b_fa j) (b_PC (b_fo i + s) (b_fo j + t)) x := by
  simp only [tm, pow_add]; rw [← b_pr hi hj hL]; simp only [b_F, b_H, lc, tm]; /-> ⊢ (∑ i_1 ∈ range L, b_tk (b_fo i + i_1) * (x ^ b_fn i * ga (b_fa i) (b_tc (b_fo i + i_1)) x)) * ∑ i ∈ range (b_len j), b_tk (b_fo j + i) * (x ^ b_fn j * ga (b_fa j) (b_tc (b_fo j + i)) x) = (∑ s ∈ range L, b_tk (b_fo i + s) * ga (b_fa i) (b_tc (b_fo i + s)) x * x ^ b_fn i) * ∑ t ∈ range (b_len j), b_tk (b_fo j + t) * ga (b_fa j) (b_tc (b_fo j + t)) x * x ^ b_fn j -/ congr 1 <;> sc <;> ring
lemma b_Jh (hd : d < 2) (he : e < 2) (hi : i < b_nB) (hj : j < b_nB) (hk : b_Wt k) (hl : b_Wt l) :
    HI volume (fun x => Dd d (b_F i) x * Dd e (b_F j) x * (b_F k x * b_F l x)) (b_J d e i j k l) := by
  obtain ⟨i1, i2⟩ := b_hb i hi; obtain ⟨j1, j2⟩ := b_hb j hj
  --> i1 : i < b_nF;  i2 : 0 < b_fa i;  j1 : j < b_nF;  j2 : 0 < b_fa j
  have T := HI.sr (n := b_fl i) fun s _ => HI.sr (n := b_len j) fun t _ => (HI.sr (n := b_len k) fun u _ => HI.sr (n := b_len l) fun v _ =>
    (HI.sr (n := 4 * d + 1) fun p _ => HI.sr (n := 4 * e + 1) fun q _ =>
    (tm_ga ((b_fn i + p - 2 * d) + (b_fn j + q - 2 * e)) (add_pos i2 j2) (add_nonneg (b_hf k hk.1).1 (b_hf l hl.1).1) (b_PC (b_fo i + s) (b_fo j + t)) (b_PC (b_fo k + u) (b_fo l + v))).c
      (dco d (b_fn i) (b_fa i) (b_tc (b_fo i + s)) p * dco e (b_fn j) (b_fa j) (b_tc (b_fo j + t)) q)).c (b_PK (b_fo k + u) (b_fo l + v))).c (b_PK (b_fo i + s) (b_fo j + t))
  have U := T.of (g := fun x => Dd d (b_H i (b_fl i)) x * Dd e (b_F j) x * (b_F k x * b_F l x)) (fun x => by
    --> x : ℝ  ⊢ (long)
    rw [b_F, b_H, b_H, dd_lc hd, dd_lc he, b_pr i1 j1 (b_fle i1), b_F, b_pr0 hk.1 hl.1 le_rfl, hk.2.2, hl.2.2, sum_mul]; sc; rw [sum_mul]; sc
    --> a✝¹ : x✝¹ ∈ range (b_fl i);  a✝ : x✝ ∈ range (b_len j)  ⊢ (long)
    rw [mul_assoc, mul_sum]; congr 1; sc; rw [mul_sum]; sc; rw [sum_mul_sum]; simp only [sum_mul, mul_sum, tm]; sc; ring) rfl
  have S := sn_sq (b_fp j)
  --> S : sn (b_fp j) * sn (b_fp j) = 1
  refine (U.half (Measure.measurePreserving_neg _) (b_fm i) (sn (b_fp i) * sn (b_fp j)) fun _ => rfl).of (fun x => ?_) ?_
  --> x : ℝ
  --> ⊢ … = ↑(b_fm i) / 2 * (Dd d (b_H i (b_fl i)) x * Dd e (b_F j) x * (b_F k x * b_F l x) + sn (b_fp i) * sn (b_fp j) * (Dd d (b_H i (b_fl i)) (-x) * Dd e (b_F j) (-x) * (b_F k (-x) * b_F l (-x))))
  · simp only [b_mird hi, b_par hj, b_par0 hk.1, b_par0 hl.1, hk.2.1, hl.2.1, sn0]; clear T U; /-> ⊢ ↑(b_fm i) / 2 * (Dd d (b_H i (b_fl i)) x + sn (b_fp i) * Dd d (b_H i (b_fl i)) (-x)) * Dd e (b_F j) x * (b_F k x * b_F l x) = ↑(b_fm i) / 2 * (… + sn (b_fp i) * sn (b_fp j) * (Dd d (b_H i (b_fl i)) (-x) * (sn (b_fp j) * Dd e (b_F j) x) * (1 * b_F k x * (1 * b_F l x)))) -/ grind
  clear T U
  unfold b_J; split_ifs with h
  swap
  --> h : ¬b_fp i = b_fp j  ⊢ (long)
  · have := (b_hf i i1).2.1; have := (b_hf j j1).2.1
    --> this✝ : b_fp i < 2;  this : b_fp j < 2  ⊢ (long)
    rw [show sn (b_fp i) * sn (b_fp j) = -1 by simp [sn, ← pow_add, show b_fp i + b_fp j = 1 by omega]]; simp
  --> h : b_fp i = b_fp j  ⊢ (long)
  rw [h, S, add_self_div_two, one_mul]; unfold b_J0; dsimp only; congr 1
  rw [mul_sum]; refine scr fun s a => ?_; rw [mul_sum]; refine scr fun t b => ?_
  --> s : ℕ;  a : s < b_fl i;  t : ℕ;  b : t < b_len j  ⊢ (long)
  have M (u v x : ℝ) : (if d + e + b_fn i + b_fn j = 0 then x else x * b_MM d e (b_fn i) (b_fn j) (b_fo i + s) (b_fo j + t) u v) = x * ∑ p ∈ range (4 * d + 1), ∑ q ∈ range (4 * e + 1),
      dco d (b_fn i) (b_fa i) (b_tc (b_fo i + s)) p * dco e (b_fn j) (b_fa j) (b_tc (b_fo j + t)) q * mom u v ((b_fn i + p - 2 * d) + (b_fn j + q - 2 * e)) := by
    simp only [b_MM, b_dc, (b_hf i i1).2.2.1 s (a.trans_le (b_fle i1)), (b_hf j j1).2.2.1 t b, mo_eq, Nat.add_eq_zero_iff]
    split_ifs with a b
    --> a : ((d = 0 ∧ e = 0) ∧ b_fn i = 0) ∧ b_fn j = 0
    --> ⊢ x = x * ∑ x ∈ range (4 * d + 1), ∑ x_1 ∈ range (4 * e + 1), dco d (b_fn i) (b_fa i) (b_tc (b_fo i + s)) x * dco e (b_fn j) (b_fa j) (b_tc (b_fo j + t)) x_1 * mom u v (b_fn i + x - 2 * d + (b_fn j + x_1 - 2 * e))
    · simp [a, dco, mom]
    --> a : ¬(((d = 0 ∧ e = 0) ∧ b_fn i = 0) ∧ b_fn j = 0);  b : d = 0 ∧ e = 0
    --> ⊢ x * mom u v (b_fn i + b_fn j) = x * ∑ x ∈ range (4 * d + 1), ∑ x_1 ∈ range (4 * e + 1), dco d (b_fn i) (b_fa i) (b_tc (b_fo i + s)) x * dco e (b_fn j) (b_fa j) (b_tc (b_fo j + t)) x_1 * mom u v (b_fn i + x - 2 * d + (b_fn j + x_1 - 2 * e))
    · simp [b, dco]
    --> a : ¬(((d = 0 ∧ e = 0) ∧ b_fn i = 0) ∧ b_fn j = 0);  b : ¬(d = 0 ∧ e = 0)
    --> ⊢ x * ∑ x ∈ range (4 * d + 1), ∑ x_1 ∈ range (4 * e + 1), dco d (b_fn i) (b_fa i) (b_tc (b_fo i + s)) x * dco e (b_fn j) (b_fa j) (b_tc (b_fo j + t)) x_1 * mom u v (b_fn i + x - 2 * d + (b_fn j + x_1 - 2 * e)) = x * ∑ x ∈ range (4 * d + 1), ∑ x_1 ∈ range (4 * e + 1), dco d (b_fn i) (b_fa i) (b_tc (b_fo i + s)) x * dco e (b_fn j) (b_fa j) (b_tc (b_fo j + t)) x_1 * mom u v (b_fn i + x - 2 * d + (b_fn j + x_1 - 2 * e))
    · rfl
  simp only [M, hlf, mul_one_div, ga, mul_sum]; sc; /-> a✝³ : x✝³ ∈ range (b_len k);  a✝² : x✝² ∈ range (b_len l);  a✝¹ : x✝¹ ∈ range (4 * d + 1);  a✝ : x✝ ∈ range (4 * e + 1)  ⊢ (long) -/ ring
lemma b_c2h {g} (hg : 0 ≤ g) (hi : i < b_nB) (hj : j < b_nB) (hk : k < b_nB) (hl : l < b_nB) : HI volume (b_I2 g i j k l) (b_c2 i j k l g) := by
  obtain ⟨i1, i2⟩ := b_hb i hi; obtain ⟨j1, j2⟩ := b_hb j hj; obtain ⟨k1, k2⟩ := b_hb k hk; obtain ⟨l1, l2⟩ := b_hb l hl
  --> i1 : i < b_nF;  i2 : 0 < b_fa i;  j1 : j < b_nF;  j2 : 0 < b_fa j;  k1 : k < b_nF;  k2 : 0 < b_fa k
  --> l1 : l < b_nF;  l2 : 0 < b_fa l
  have T := HI.sr (n := b_fl i) fun s _ => HI.sr (n := b_len j) fun t _ => (HI.sr (n := b_len k) fun u _ => HI.sr (n := b_len l) fun v _ =>
    (tm_two (b_fn i + b_fn j) (b_fn k + b_fn l) (add_pos i2 j2) (add_pos k2 l2) hg rfl (b_PC (b_fo i + s) (b_fo j + t)) (b_PC (b_fo k + u) (b_fo l + v))).c (b_PK (b_fo k + u) (b_fo l + v))).c (b_PK (b_fo i + s) (b_fo j + t))
  have U := T.of (g := fun p => b_H i (b_fl i) p.1 * b_F j p.1 * (b_F k p.2 * b_F l p.2 * ga g p.1 p.2)) (fun x => by
    --> x : ℝ × ℝ  ⊢ (long)
    rw [b_pr0 i1 j1 (b_fle i1), b_F, b_pr0 k1 l1 le_rfl]; simp only [sum_mul]; sc; simp only [mul_sum]; sc; ring) rfl
  refine (U.half ((Measure.measurePreserving_neg volume).prod (Measure.measurePreserving_neg volume)) (b_fm i) (sn (b_fp i + b_fp j + b_fp k + b_fp l)) fun _ => rfl).of (fun x => ?_) ?_ <;> clear T U
  --> x : ℝ × ℝ
  --> ⊢ b_I2 g i j k l x = ↑(b_fm i) / 2 * (b_H i (b_fl i) x.1 * b_F j x.1 * (b_F k x.2 * b_F l x.2 * ga g x.1 x.2) + sn (b_fp i + b_fp j + b_fp k + b_fp l) * (b_H i (b_fl i) (Prod.map Neg.neg Neg.neg x).1 * b_F j (Prod.map Neg.neg Neg.neg x).1 * (b_F k (Prod.map Neg.neg Neg.neg x).2 * b_F l (Prod.map Neg.neg Neg.neg x).2 * ga g (Prod.map Neg.neg Neg.neg x).1 (Prod.map Neg.neg Neg.neg x).2)))
  · simp only [b_I2, b_mir i1, Prod.map, b_par0 j1, b_par0 k1, b_par0 l1, ga_neg, neg_neg, sn, pow_add]
    --> ⊢ ga g x.1 x.2 * (↑(b_fm i) / 2 * (b_H i (b_fl i) x.1 + (-1) ^ b_fp i * b_H i (b_fl i) (-x.1)) * b_F j x.1 * (b_F k x.2 * b_F l x.2)) = ↑(b_fm i) / 2 * (… + (-1) ^ b_fp i * (-1) ^ b_fp j * (-1) ^ b_fp k * (-1) ^ b_fp l * (b_H i (b_fl i) (-x.1) * ((-1) ^ b_fp j * b_F j x.1) * ((-1) ^ b_fp k * b_F k x.2 * ((-1) ^ b_fp l * b_F l x.2) * ga g x.1 x.2)))
    rcases neg_one_pow_eq_or ℝ (b_fp j) with a | a <;> rcases neg_one_pow_eq_or ℝ (b_fp k) with b | b <;> rcases neg_one_pow_eq_or ℝ (b_fp l) with c | c <;> rw [a, b, c] <;> ring
  rw [b_c2, sn, neg_one_pow_eq_pow_mod_two]; split_ifs with h
  swap
  --> h : ¬(b_fp i + b_fp j + b_fp k + b_fp l) % 2 = 0  ⊢ (long)
  · rw [Nat.mod_two_ne_zero.1 h]; simp
  --> h : (b_fp i + b_fp j + b_fp k + b_fp l) % 2 = 0  ⊢ (long)
  rw [h, pow_zero, add_self_div_two, one_mul]; unfold b_cc2; dsimp only; congr 1
  generalize b_fn i + b_fn j = n, b_fn k + b_fn l = m
  --> n m : ℕ  ⊢ (long)
  have M (a b : ℝ) (h : n = 0 → m = 0 → a = 1) : (if n + m = 0 then b else b * a) = b * a := by split_ifs; rw [h (by omega) (by omega), mul_one]; rfl
  simp only [hlf, mul_one_div, ga, mo_eq]
  rw [mul_sum]; sc; rw [mul_sum]; sc; rw [mul_left_comm]; congr 1; rw [mul_sum]; sc; rw [mul_sum]; sc
  --> a✝³ : x✝³ ∈ range (b_fl i);  a✝² : x✝² ∈ range (b_len j);  a✝¹ : x✝¹ ∈ range (b_len k)
  --> a✝ : x✝ ∈ range (b_len l)  ⊢ (long)
  rw [M _ _ (by rintro rfl rfl; simp [mom]), mul_left_comm]
lemma b_isgh {a c} (h : b_isg i a c p = 1) : i < b_nF ∧ b_fp i = p ∧ b_fn i = 0 ∧ ∀ x, b_F i x = ga a (c * 2.507) x + sn p * ga a (-(c * 2.507)) x := by
  obtain ⟨a1, a2, a3, a4, a5, a6, a7⟩ := of_ite h
  --> a1 : i < b_nF;  a2 : b_fp i = p;  a3 : b_fn i = 0;  a4 : b_fl i = 1;  a5 : b_fa i = a
  --> a6 : b_tcd (b_fo i) = c;  a7 : ↑(b_fm i) * b_tk (b_fo i) = 2
  refine ⟨a1, a2, a3, fun x => ?_⟩
  --> x : ℝ
  simp [b_mir a1, b_H, lc, tm, b_tc, a2, a3, a4, a5, a6, ga_neg]; /-> ⊢ ↑(b_fm i) / 2 * (b_tk (b_fo i) * ga a (c * 2.507) x + sn p * (b_tk (b_fo i) * ga a (-(c * 2.507)) x)) = … -/ grind
lemma b_w1 : b_Wt b_one := ⟨b_hone.1, b_hone.2.2.2.1, b_hone.2.2.1⟩
lemma b_F1 (x) : b_F b_one x = 1 := by simp [b_F, b_H, lc, tm, ga, b_hone]
lemma b_wk (h : k < b_nV) : (∀ d, b_Wt (b_w k d)) ∧ ∀ y : Space, ∏ d, b_F (b_w k d) (y d) = sG (b_oa k) (b_oz k) 0 y := by
  obtain ⟨-, e, a, b⟩ := b_hv k h
  --> e : b_oz k 1 = b_oz k 0;  a : b_isg (b_vx k) (b_oa k) (b_oz k 0) 0 = 1
  --> b : b_isg (b_vz k) (b_oa k) (b_oz k 2) 0 = 1
  have a := b_isgh a; have b := b_isgh b
  --> a : b_vx k < b_nF ∧ b_fp (b_vx k) = 0 ∧ b_fn (b_vx k) = 0 ∧ ∀ (x : ℝ), b_F (b_vx k) x = ga (b_oa k) (b_oz k 0 * 2.507) x + sn 0 * ga (b_oa k) (-(b_oz k 0 * 2.507)) x
  --> b : b_vz k < b_nF ∧ b_fp (b_vz k) = 0 ∧ b_fn (b_vz k) = 0 ∧ ∀ (x : ℝ), b_F (b_vz k) x = ga (b_oa k) (b_oz k 2 * 2.507) x + sn 0 * ga (b_oa k) (-(b_oz k 2 * 2.507)) x
  exact ⟨fun d => by fin_cases d <;> simp [b_Wt, b_w, a, b], by simp [sG, Fin.prod_univ_three, b_w, a, b, e]⟩
lemma b_Vb : BC b_V := .sum fun k h => (BC.const _).mul (sG_bc (b_hv k (mem_range.1 h)).1 _ _)
lemma b_Ve : Ev 0 b_V := .lc (fun k _ => ev_prod (f := fun d x => ga (b_oa k) (b_oz k d * 2.507) x + sn (bt 0 d) * ga (b_oa k) (-(b_oz k d * 2.507)) x) (by simp [ga_neg, add_comm])) _
lemma b_qB (h : p < b_nQ) (t : i < b_ql p) (d : Fin 3) : b_qi p i d < b_nB := (b_hq p h i t d d.2).1
lemma b_Pe (h : p < b_nQ) (u) : Ev (b_pc p) (b_P u p) := .lc (fun t a => ev_prod fun d x => by rw [b_par (b_qB h a d), (b_hq p h t a d d.2).2]) _
lemma b_Ae (h : p < b_nQ) : Ev (b_pc p) (b_A p) := fun d y => by simp [b_A, b_Pe h _ d, b_Ve d, ← mul_sum]; /-> ⊢ -b_th / 2 * (sn (bt (b_pc p) ↑d) * ∑ i ∈ range 3, b_P i p y) + b_V y * (sn (bt (b_pc p) ↑d) * b_P 3 p y) = sn (bt (b_pc p) ↑d) * (-b_th / 2 * ∑ i ∈ range 3, b_P i p y + b_V y * b_P 3 p y) -/ ring
lemma b_P3 (p) : b_P 3 p = lc (b_ql p) (b_qc p) fun t y => ∏ d : Fin 3, b_F (b_qi p t d) (y d) := by simp [b_P, Fin.prod_univ_three, eqn, Dd]
lemma b_Po (h : p < b_nQ) : Op b_th b_V (b_P 3 p) (b_A p) := by
  rw [b_P3]; convert Op.lc b_Vb (fun t a => op_prod b_th b_Vb (f := fun d => b_F (b_qi p t d)) fun d => b_pg (b_qB h a d) _) (b_qc p) using 1
  --> ⊢ b_A p = lc (b_ql p) (b_qc p) fun t y => -b_th / 2 * ∑ u ∈ range 3, ∏ d, Dd (eqn (↑d) u) (b_F (b_qi p t ↑d)) (y.ofLp d) + b_V y * ∏ d, b_F (b_qi p t ↑d) (y.ofLp d)
  ext y; rw [b_A, b_P3]; simp only [b_P, lc]; rw [sum_comm, mul_sum, mul_sum, ← sum_add_distrib]; sc; rw [← mul_sum]; /-> y : Space;  a✝ : x✝ ∈ range (b_ql p)  ⊢ -b_th / 2 * (b_qc p x✝ * ∑ i ∈ range 3, ∏ x, Dd (eqn (↑x) i) (b_F (b_qi p x✝ ↑x)) (y.ofLp x)) + b_V y * (b_qc p x✝ * ∏ x, b_F (b_qi p x✝ ↑x) (y.ofLp x)) = b_qc p x✝ * (-b_th / 2 * ∑ x ∈ range 3, ∏ x_1, Dd (eqn (↑x_1) x) (b_F (b_qi p x✝ ↑x_1)) (y.ofLp x_1) + b_V y * ∏ x, b_F (b_qi p x✝ ↑x) (y.ofLp x)) -/ ring
lemma b_Pb (h : p < b_nQ) : BI (b_P 3 p) := (b_Po h).n.b
lemma b_M3 (u v) (hp : p < b_nQ) (hq : q < b_nQ) {k l : Fin 3 → ℕ} (hk : ∀ d, b_Wt (k d)) (hl : ∀ d, b_Wt (l d)) :
    HI volume (fun y => b_P u p y * b_P v q y * ((∏ d, b_F (k d) (y d)) * ∏ d, b_F (l d) (y d)))
    (∑ s ∈ range (b_ql p), ∑ t ∈ range (b_ql q), b_qc p s * b_qc q t * ∏ d : Fin 3, b_J (eqn d u) (eqn d v) (b_qi p s d) (b_qi q t d) (k d) (l d)) :=
  (HI.sr fun s a => HI.sr fun t b => (HI.sp fun d => b_Jh (eqn_lt d u) (eqn_lt d v) (b_qB hp a d) (b_qB hq b d) (hk d) (hl d)).c (b_qc p s * b_qc q t)).of
    (fun y => by simp only [b_P, lc, prod_mul_distrib]; rw [sum_mul_sum]; simp only [sum_mul]; sc; ring) rfl
lemma b_Gh (u v) (hp : p < b_nQ) (hq : q < b_nQ) : HI volume (fun y => b_P u p y * b_P v q y) (b_G u v p q) :=
  (b_M3 u v hp hq (fun _ => b_w1) fun _ => b_w1).of (by simp [b_F1]) (by simp only [b_G, b_S1, prod_range])
lemma b_GVh (u) (hp : p < b_nQ) (hq : q < b_nQ) : HI volume (fun y => b_P u p y * b_P 3 q y * b_V y) (b_GV u p q) :=
  (HI.sr fun k h => (b_M3 u 3 hp hq (b_wk h).1 fun _ => b_w1).c (b_vc k)).of (fun y => by
    --> ⊢ b_P u p y * b_P 3 q y * b_V y = ∑ i ∈ range b_nV, b_vc i * (b_P u p y * b_P 3 q y * ((∏ d, b_F (b_w i d) (y.ofLp d)) * ∏ d, b_F b_one (y.ofLp d)))
    rw [b_V, lc, mul_sum]; exact scr fun k h => by simp [(b_wk h).2, b_F1]; ring) (by
    --> ⊢ b_GV u p q = ∑ i ∈ range b_nV, b_vc i * ∑ s ∈ range (b_ql p), ∑ t ∈ range (b_ql q), b_qc p s * b_qc q t * ∏ d, b_J (eqn (↑d) u) (eqn (↑d) 3) (b_qi p s ↑d) (b_qi q t ↑d) (b_w i d) b_one
    simp only [b_GV, mul_sum]; rw [sum3]; sc; simp [b_VX, b_VZ, b_w, Fin.prod_univ_three, eqn]; /-> a✝² : x✝² ∈ range b_nV;  a✝¹ : x✝¹ ∈ range (b_ql p);  a✝ : x✝ ∈ range (b_ql q)  ⊢ (long) -/ ring)
lemma b_Smh {h} (a : h < 8) (hi : i < b_nA h) (hj : j < b_nA h) : b_Sm h i j = ip (b_P 3 (b_id h i)) (b_P 3 (b_id h j)) := by
  rw [b_Sm, if_pos ⟨hi, hj⟩]; /-> ⊢ b_G 3 3 (b_id h i) (b_id h j) = ip (b_P 3 (b_id h i)) (b_P 3 (b_id h j)) -/ exact (b_Gh 3 3 (b_hid h a i hi).1 (b_hid h a j hj).1).2.symm
lemma b_Amh {h} (a : h < 8) (hi : i < b_nA h) (hj : j < b_nA h) : b_Am h i j = ip (b_A (b_id h i)) (b_P 3 (b_id h j)) := by
  have p := (b_hid h a i hi).1; have q := (b_hid h a j hj).1
  --> p : b_id h i < b_nQ;  q : b_id h j < b_nQ
  rw [b_Am, if_pos ⟨hi, hj⟩]
  --> ⊢ -b_th / 2 * ∑ u ∈ range 3, b_G u 3 (b_id h i) (b_id h j) + b_GV 3 (b_id h i) (b_id h j) = …
  exact ((((HI.sr fun u _ => b_Gh u 3 p q).c _).add (b_GVh 3 p q)).eq fun y => by rw [b_A, ← sum_mul]; ring).symm
lemma b_ra0 {z} (h : k < b_rn z) : 0 ≤ b_ra z k := by
  unfold b_rn at h; unfold b_ra; split_ifs at h ⊢
  --> h✝ : z = 0;  h : k < b_nK0  ⊢ 0 ≤ b_oa (2 + k)
  exacts [(b_hv _ (by rw [b_nV]; omega)).1, (b_hv _ (by rw [b_nV]; omega)).1, b_hka k h]
lemma b_tay (z) {r x s : ℝ} (h : 0 ≤ r) (a : r ≤ x) (b : x ≤ s) : |b_f0 z x - b_f0 z r - b_f1 z r * (x ^ 2 - r ^ 2)| ≤ b_f2 z r * (s ^ 2 - r ^ 2) ^ 2 := by
  simp only [b_f0, b_f1, b_f2, sum_mul, ← sum_sub_distrib]
  --> ⊢ |∑ x_1 ∈ range (b_rn z), (b_rc z x_1 * rexp (-b_ra z x_1 * x ^ 2) - b_rc z x_1 * rexp (-b_ra z x_1 * r ^ 2) - -b_ra z x_1 * b_rc z x_1 * rexp (-b_ra z x_1 * r ^ 2) * (x ^ 2 - r ^ 2))| ≤ ∑ i ∈ range (b_rn z), b_ra z i ^ 2 * |b_rc z i| * rexp (-b_ra z i * r ^ 2) * (s ^ 2 - r ^ 2) ^ 2
  refine (abs_sum_le_sum_abs _ _).trans (sle fun k l => tay1 _ (b_ra0 l) h a b)
lemma b_tail (z) {r x : ℝ} (h : 0 ≤ r) (a : r ≤ x) : |b_f0 z x - b_fc z| ≤ b_ft z r := by
  simp only [b_f0, b_fc, b_ft, ← sum_sub_distrib]
  --> ⊢ |∑ x_1 ∈ range (b_rn z), (b_rc z x_1 * rexp (-b_ra z x_1 * x ^ 2) - if b_ra z x_1 = 0 then b_rc z x_1 else 0)| ≤ ∑ k ∈ range (b_rn z), if b_ra z k = 0 then 0 else |b_rc z k| * rexp (-b_ra z k * r ^ 2)
  refine (abs_sum_le_sum_abs _ _).trans (sle fun k l => ?_)
  --> k : ℕ;  l : k < b_rn z
  --> ⊢ |b_rc z k * rexp (-b_ra z k * x ^ 2) - if b_ra z k = 0 then b_rc z k else 0| ≤ …
  have := b_ra0 l
  --> this : 0 ≤ b_ra z k
  split_ifs with e; simp [e]; simp only [sub_zero, abs_mul, abs_exp, neg_mul]; /-> e : ¬b_ra z k = 0  ⊢ |b_rc z k| * rexp (-(b_ra z k * x ^ 2)) ≤ |b_rc z k| * rexp (-(b_ra z k * r ^ 2)) -/ gcongr
lemma b_ench (z) {r x s : ℝ} (h : 0 ≤ r) (a : r ≤ x) (b : x ≤ s) : b_enc z (-1) r s ≤ x * b_f0 z x ∧ x * b_f0 z x ≤ b_enc z 1 r s := by
  have := abs_le.1 (enc1 h a b (b_tay z h a b)); simp only [b_enc]; constructor <;> linarith [this.1, this.2]
lemma b_Z0 (z) : 0 ≤ b_Z z := by unfold b_Z; /-> ⊢ 0 ≤ ↑(if z = 0 then 4 else if z = 1 then 1 else 1) -/ split_ifs <;> norm_num
lemma b_radU {z n} (h : 0 ≤ b_ep z ∧ b_Z z ≤ gA n * (b_fc z - b_ft z (gA n)) ∧ ∀ j < n, b_Z z ≤ b_enc z (-1) (gA j) (gA (j+1)) + b_ep z / gA (j+1)) (hn : 0 < n) {x : ℝ} (p : 0 < x) :
    b_Z z / x ≤ b_f0 z x + b_ep z / x ^ 2 := by
  obtain ⟨e, t, m⟩ := h
  --> e : 0 ≤ b_ep z;  t : b_Z z ≤ gA n * (b_fc z - b_ft z (gA n))
  --> m : ∀ j < n, b_Z z ≤ b_enc z (-1) (gA j) (gA (j + 1)) + b_ep z / gA (j + 1)
  suffices b_Z z ≤ x * b_f0 z x + b_ep z / x by grw [this]; apply le_of_eq; /-> this : b_Z z ≤ x * b_f0 z x + b_ep z / x  ⊢ (x * b_f0 z x + b_ep z / x) / x = b_f0 z x + b_ep z / x ^ 2 -/ field_simp
  rcases srch gA (x := x) (by rw [gA, grid0]; exact p.le) n with a | ⟨j, l, a, b⟩
  --> a : gA n ≤ x
  · have u := (abs_le.1 (b_tail z (gA_nn n) a)).1
    --> u : -b_ft z (gA n) ≤ b_f0 z x - b_fc z
    have g : 0 < gA n := mul_pos (by norm_num) (sub_pos.2 (one_lt_exp_iff.2 (by positivity)))
    have := nonneg_of_mul_nonneg_right ((b_Z0 z).trans t) g
    --> this : 0 ≤ b_fc z - b_ft z (gA n)
    nlinarith [div_nonneg e p.le]
  --> j : ℕ;  l : j < n;  a : gA j ≤ x;  b : x < gA (j + 1)
  · grw [m j l, (b_ench z (gA_nn j) a b.le).1]; /-> ⊢ x * b_f0 z x + b_ep z / gA (j + 1) ≤ x * b_f0 z x + b_ep z / x -/ gcongr
lemma b_Vs (y) : b_V y = b_vc 0 * sG (b_oa 0) (b_oz 0) 0 y + b_vc 1 * sG (b_oa 1) (b_oz 1) 0 y - b_f0 0 ‖y - RN 0‖ - (b_f0 1 ‖y - RN 1‖ + b_f0 1 ‖y - RN 2‖) := by
  rw [b_V, lc, b_nV, sum_range_add, sum_range_add, sum_range_succ, sum_range_one, sub_eq_add_neg, sub_eq_add_neg]
  --> ⊢ … + ∑ x ∈ range b_nK0, b_vc (2 + x) * sG (b_oa (2 + x)) (b_oz (2 + x)) 0 y + ∑ x ∈ range b_nK1, b_vc (2 + b_nK0 + x) * sG (b_oa (2 + b_nK0 + x)) (b_oz (2 + b_nK0 + x)) 0 y = b_vc 0 * sG (b_oa 0) (b_oz 0) 0 y + b_vc 1 * sG (b_oa 1) (b_oz 1) 0 y + -b_f0 0 ‖y - RN 0‖ + -…
  simp only [b_f0, ← sum_add_distrib, ← sum_neg_distrib, ← g3_eq]
  --> ⊢ … = … + ∑ x ∈ range (b_rn 0), -(b_rc 0 x * g3 (b_ra 0 x) (RN 0).ofLp y) + ∑ x ∈ range (b_rn 1), -(b_rc 1 x * g3 (b_ra 1 x) (RN 1).ofLp y + b_rc 1 x * g3 (b_ra 1 x) (RN 2).ofLp y)
  refine congrArg₂ _ (congrArg _ (scr fun k h => ?_)) (scr fun k h => ?_)
  --> k : ℕ;  h : k < b_nK0
  --> ⊢ b_vc (2 + k) * sG (b_oa (2 + k)) (b_oz (2 + k)) 0 y = -(b_rc 0 k * g3 (b_ra 0 k) (RN 0).ofLp y)
  · simp [b_rc, b_ra, b_rn, h, sG, g3, Fin.prod_univ_three, RN, (b_hv (2 + k) (by rw [b_nV]; omega)).2.1, b_hv2.1 k h]; /-> ⊢ b_vc (2 + k) * ((ga (b_oa (2 + k)) 0 (y.ofLp 0) + ga (b_oa (2 + k)) 0 (y.ofLp 0)) * (ga (b_oa (2 + k)) 0 (y.ofLp 1) + ga (b_oa (2 + k)) 0 (y.ofLp 1)) * (ga (b_oa (2 + k)) 0 (y.ofLp 2) + ga (b_oa (2 + k)) 0 (y.ofLp 2))) = 8 * b_vc (2 + k) * (ga (b_oa (2 + k)) 0 (y.ofLp 0) * ga (b_oa (2 + k)) 0 (y.ofLp 1) * ga (b_oa (2 + k)) 0 (y.ofLp 2)) -/ ring
  --> k : ℕ;  h : k < b_nK1
  --> ⊢ b_vc (2 + b_nK0 + k) * sG (b_oa (2 + b_nK0 + k)) (b_oz (2 + b_nK0 + k)) 0 y = -(b_rc 1 k * g3 (b_ra 1 k) (RN 1).ofLp y + b_rc 1 k * g3 (b_ra 1 k) (RN 2).ofLp y)
  · simp [b_rc, b_ra, b_rn, h, sG, g3, Fin.prod_univ_three, RN, (b_hv (2 + b_nK0 + k) (by rw [b_nV]; omega)).2.1, b_hv2.2 k h]; ring
lemma b_Rb : BC b_R := .sum fun k h => (BC.const _).mul (.gau (b_ra0 (mem_range.1 h)) (by fun_prop))
lemma b_Rs (f g h k) : rp b_R f g h k = rp b_R h k f g := by
  refine (integral_prod_swap _).symm.trans ?_; simp [rp, b_R, norm_sub_rev, mul_comm]; /-> ⊢ ∫ (z : Space × Space), f z.2 * g z.2 * (h z.1 * k z.1) * b_f0 2 ‖z.1 - z.2‖ ∂volume.prod volume = ∫ (y : Space × Space), f y.2 * g y.2 * (h y.1 * k y.1) * b_f0 2 ‖y.1 - y.2‖ -/ rfl
lemma b_Rg (y) : b_R y = ∑ k ∈ range b_nK2, b_kr k ^ 3 * ∏ d, ga (b_ka k) (y.1 d) (y.2 d) := by
  refine scr fun k h => ?_
  --> k : ℕ;  h : k < b_rn 2
  --> ⊢ b_rc 2 k * rexp (-b_ra 2 k * ‖y.1 - y.2‖ ^ 2) = b_kr k ^ 3 * ∏ d, ga (b_ka k) (y.1.ofLp d) (y.2.ofLp d)
  rw [b_rc, if_pos h, norm_sub_rev, ← g3_eq]; /-> ⊢ (if 2 = 0 then -8 * b_vc (2 + k) else if 2 = 1 then -4 * b_vc (2 + b_nK0 + k) else b_kr k ^ 3) * g3 (b_ra 2 k) y.1.ofLp y.2 = … -/ rfl
lemma b_Th {g} (hg : g < b_nK2) (hi : i < b_nB) (hj : j < b_nB) (hk : k < b_nB) (hl : l < b_nB) :
    HI volume (fun x => b_kr g * b_I2 (b_ka g) i j k l x) (b_T (tri (tri i j) (tri k l)) g) := by
  have A {i j k l} (hi : i < b_nB) (hj : j < b_nB) (hk : k < b_nB) (hl : l < b_nB) : HI volume (b_I2 (b_ka g) i j k l) (b_c2 (max i j) (min i j) (max k l) (min k l) (b_ka g)) :=
    (b_c2h (b_hka g hg) (mm_lt hi hj).1 (mm_lt hi hj).2 (mm_lt hk hl).1 (mm_lt hk hl).2).of (fun x => by
      --> hi✝ : i✝ < b_nB;  hj✝ : j✝ < b_nB;  hk✝ : k✝ < b_nB;  hl✝ : l✝ < b_nB;  x : ℝ × ℝ
      --> ⊢ b_I2 (b_ka g) i j k l x = b_I2 (b_ka g) (max i j) (min i j) (max k l) (min k l) x
      simp only [b_I2, fun x i j => mm_sym (fun i j => b_F i x * b_F j x) i j (mul_comm _ _)]) rfl
  rw [b_T, tu_tri, tv_tri]; apply HI.c
  --> ⊢ HI volume (b_I2 (b_ka g) i j k l) (b_c2 (tu (max (tri i j) (tri k l))) (tv (max (tri i j) (tri k l))) (tu (min (tri i j) (tri k l))) (tv (min (tri i j) (tri k l))) (b_ka g))
  rcases le_total (tri i j) (tri k l) with h | h <;> simp only [max_eq_left, max_eq_right, min_eq_left, min_eq_right, h, tu_tri, tv_tri]
  --> h : tri i j ≤ tri k l
  --> ⊢ HI volume (b_I2 (b_ka g) i j k l) (b_c2 (max k l) (min k l) (max i j) (min i j) (b_ka g))
  · exact ((A hk hl hi hj).mp Measure.measurePreserving_swap).of (fun x => by simp only [b_I2, Prod.swap, ga_sym _ x.1]; ring) rfl
  --> h : tri k l ≤ tri i j
  --> ⊢ HI volume (b_I2 (b_ka g) i j k l) (b_c2 (max i j) (min i j) (max k l) (min k l) (b_ka g))
  · exact A hi hj hk hl
lemma b_d0h {r s} (hp : p < b_nQ) (hq : q < b_nQ) (hr : r < b_nQ) (hs : s < b_nQ) : b_d0 p q r s = rp b_R (b_P 3 p) (b_P 3 q) (b_P 3 r) (b_P 3 s) := by
  refine ((HI.sr fun a ha => (HI.sr fun b hb => (HI.sr fun c hc => (HI.sr fun e he => (HI.sr fun k hk => HI.sp2 fun d =>
    b_Th hk (b_qB hp ha d) (b_qB hq hb d) (b_qB hr hc d) (b_qB hs he d)).c (b_qc s e)).c (b_qc r c)).c (b_qc q b)).c (b_qc p a)).of (fun y => ?_) ?_).2.symm
  --> y : Space × Space
  --> ⊢ b_R y * (b_P 3 p y.1 * b_P 3 q y.1 * (b_P 3 r y.2 * b_P 3 s y.2)) = ∑ i ∈ range (b_ql p), b_qc p i * ∑ i_1 ∈ range (b_ql q), b_qc q i_1 * ∑ i_2 ∈ range (b_ql r), b_qc r i_2 * ∑ i_3 ∈ range (b_ql s), b_qc s i_3 * ∑ i_4 ∈ range b_nK2, ∏ i_5, b_kr i_4 * b_I2 (b_ka i_4) (b_qi p i ↑i_5) (b_qi q i_1 ↑i_5) (b_qi r i_2 ↑i_5) (b_qi s i_3 ↑i_5) (y.1.ofLp i_5, y.2.ofLp i_5)
  · have m (a b c d e : ℝ) : e * (a * b * (c * d)) = a * (b * (c * (d * e))) := by ring
    rw [m]; simp only [b_P3, lc, sum_mul]; simp only [mul_sum, b_Rg]; sc; simp only [b_I2, Fin.prod_univ_three]; /-> a✝⁴ : x✝⁴ ∈ range (b_ql p);  a✝³ : x✝³ ∈ range (b_ql q);  a✝² : x✝² ∈ range (b_ql r);  a✝¹ : x✝¹ ∈ range (b_ql s);  a✝ : x✝ ∈ range b_nK2  ⊢ (long) -/ ring
  --> ⊢ b_d0 p q r s = ∑ i ∈ range (b_ql p), b_qc p i * ∑ i_1 ∈ range (b_ql q), b_qc q i_1 * ∑ i_2 ∈ range (b_ql r), b_qc r i_2 * ∑ i_3 ∈ range (b_ql s), b_qc s i_3 * ∑ i_4 ∈ range b_nK2, ∏ i_5, b_T (tri (tri (b_qi p i ↑i_5) (b_qi q i_1 ↑i_5)) (tri (b_qi r i_2 ↑i_5) (b_qi s i_3 ↑i_5))) i_4
  · simp only [b_d0, b_k3, Fin.prod_univ_three]; rfl
lemma b_e0h (h) {r s} (hp : p < b_nQ) (hq : q < b_nQ) (hr : r < b_nQ) (hs : s < b_nQ) : b_e0 h p q r s = rp b_R (b_P 3 p) (b_P 3 q) (b_P 3 r) (b_P 3 s) := by
  unfold b_e0; split_ifs with a
  --> a : (b_pp 0 p q < b_pn 0 h ∧ b_pu 0 h (b_pp 0 p q) = p ∧ b_pv 0 h (b_pp 0 p q) = q) ∧ b_pp 0 r s < b_pn 0 h ∧ b_pu 0 h (b_pp 0 r s) = r ∧ b_pv 0 h (b_pp 0 r s) = s
  --> ⊢ b_T0 h (tri (b_pp 0 p q) (b_pp 0 r s)) = rp b_R (b_P 3 p) (b_P 3 q) (b_P 3 r) (b_P 3 s)
  · rw [b_T0, tu_tri, tv_tri, if_pos (by omega)]
    --> ⊢ b_d0 (b_pu 0 h (max (b_pp 0 p q) (b_pp 0 r s))) (b_pv 0 h (max (b_pp 0 p q) (b_pp 0 r s))) (b_pu 0 h (min (b_pp 0 p q) (b_pp 0 r s))) (b_pv 0 h (min (b_pp 0 p q) (b_pp 0 r s))) = …
    rcases le_total (b_pp 0 p q) (b_pp 0 r s) with k | k <;> simp only [max_eq_left, max_eq_right, min_eq_left, min_eq_right, k, a]
    --> k : b_pp 0 p q ≤ b_pp 0 r s  ⊢ b_d0 r s p q = rp b_R (b_P 3 p) (b_P 3 q) (b_P 3 r) (b_P 3 s)
    exacts [(b_d0h hr hs hp hq).trans (b_Rs ..), b_d0h hp hq hr hs]
  --> a : ¬((b_pp 0 p q < b_pn 0 h ∧ b_pu 0 h (b_pp 0 p q) = p ∧ b_pv 0 h (b_pp 0 p q) = q) ∧ b_pp 0 r s < b_pn 0 h ∧ b_pu 0 h (b_pp 0 r s) = r ∧ b_pv 0 h (b_pp 0 r s) = s)
  --> ⊢ b_d0 p q r s = rp b_R (b_P 3 p) (b_P 3 q) (b_P 3 r) (b_P 3 s)
  · exact b_d0h hp hq hr hs
lemma b_pho (S : b_SP) (h : i < b_nM) : Op b_th b_V (b_ph i) (lc (b_sl i) (b_co i) fun k => b_A (b_sp i k)) := .lc b_Vb (fun k l => b_Po (S i h k l).1) _
lemma b_phb (S : b_SP) (h : i < b_nM) : BI (b_ph i) := (b_pho S h).n.b
lemma b_phe (S : b_SP) (h : i < b_nM) : Ev (b_oc i) (b_ph i) := .lc (fun k l => (S i h k l).2 ▸ b_Pe (S i h k l).1 3) _
lemma b_erh (S : b_SP) {a b c d} (ha : a < b_nM) (hb : b < b_nM) (hc : c < b_nM) (hd : d < b_nM) : b_er a b c d = rp b_R (b_ph a) (b_ph b) (b_ph c) (b_ph d) := by
  have L {f g h d} (a : BI f) (b : BI g) (c : BI h) (hd : d < b_nM) : rp b_R f g h (b_ph d) = _ := rp_lc b_Rb a b c (fun k l => b_Pb (S d hd k l).1) _
  --> L : ∀ {f g h : Space → ℝ} {d : ℕ}, BI f → BI g → BI h → d < b_nM → rp b_R f g h (b_ph d) = ∑ i ∈ range (b_sl d), b_co d i * rp b_R f g h (b_P 3 (b_sp d i))
  have ml (φ : ℕ → Space → ℝ) (f g i j) := mm_sym (fun i j => rp b_R (φ i) (φ j) f g) i j (rp_l ..)
  --> ml : ∀ (φ : ℕ → Space → ℝ) (f g : Space → ℝ) (i j : ℕ), rp b_R (φ (max i j)) (φ (min i j)) f g = rp b_R (φ i) (φ j) f g
  have mr (φ : ℕ → Space → ℝ) (f g i j) := mm_sym (fun i j => rp b_R f g (φ i) (φ j)) i j (rp_r ..)
  --> mr : ∀ (φ : ℕ → Space → ℝ) (f g : Space → ℝ) (i j : ℕ), rp b_R f g (φ (max i j)) (φ (min i j)) = rp b_R f g (φ i) (φ j)
  have m1 (P a b) : b_e1 (b_cP P) P a b = b_d1 (b_cP P) P a b := by unfold b_e1; split_ifs with h; simp only [b_T1, h, if_true]; /-> h : ¬(b_pp 1 a b < b_pn 1 (b_cP P) ∧ b_pu 1 (b_cP P) (b_pp 1 a b) = a ∧ b_pv 1 (b_cP P) (b_pp 1 a b) = b)  ⊢ b_d1 (b_cP P) P a b = b_d1 (b_cP P) P a b -/ rfl
  have m2 (P a b) : b_e2 (b_cP P) P a b = b_d2 (b_cP P) P a b := by unfold b_e2; split_ifs with h; simp only [b_T2, h, if_true]; /-> h : ¬(b_pp 2 a b < b_pn 2 (b_cP P) ∧ b_pu 2 (b_cP P) (b_pp 2 a b) = a ∧ b_pv 2 (b_cP P) (b_pp 2 a b) = b)  ⊢ b_d2 (b_cP P) P a b = b_d2 (b_cP P) P a b -/ rfl
  have m3 (P a b) : b_e3 (b_cM P) P a b = b_d3 (b_cM P) P a b := by unfold b_e3; split_ifs with h; simp only [b_T3, h, if_true]; /-> h : ¬(b_pp 1 a b < b_pn 1 (b_cM P) ∧ b_pu 1 (b_cM P) (b_pp 1 a b) = a ∧ b_pv 1 (b_cM P) (b_pp 1 a b) = b)  ⊢ b_d3 (b_cM P) P a b = b_d3 (b_cM P) P a b -/ rfl
  have m4 (P a b) : b_e4 (b_cM P) P a b = b_d4 (b_cM P) P a b := by unfold b_e4; split_ifs with h; simp only [b_T4, h, if_true]; /-> h : ¬(b_pp 2 a b < b_pn 2 (b_cM P) ∧ b_pu 2 (b_cM P) (b_pp 2 a b) = a ∧ b_pv 2 (b_cM P) (b_pp 2 a b) = b)  ⊢ b_d4 (b_cM P) P a b = b_d4 (b_cM P) P a b -/ rfl
  have A {p q c d} (h) (hp : p < b_nQ) (hq : q < b_nQ) (hc : c < b_nM) (hd : d < b_nM) : b_d2 h (tri p q) c d = rp b_R (b_ph c) (b_ph d) (b_P 3 p) (b_P 3 q) := by
    rw [b_Rs, rp_r, L (b_Pb hp) (b_Pb hq) (b_phb S hd) hc]; refine scr fun k l => ?_
    --> k : ℕ;  l : k < b_sl c
    --> ⊢ b_co c k * b_e1 (b_cP (tri p q)) (tri p q) (b_sp c k) d = b_co c k * rp b_R (b_P 3 p) (b_P 3 q) (b_ph d) (b_P 3 (b_sp c k))
    have r := (S c hc k l).1
    --> r : b_sp c k < b_nQ
    rw [rp_r, L (b_Pb hp) (b_Pb hq) (b_Pb r) hd, m1]; refine congrArg _ (scr fun k l => ?_)
    --> l✝ : k✝ < b_sl c;  r : b_sp c k✝ < b_nQ;  l : k < b_sl d
    --> ⊢ b_co d k * b_e0 (b_cP (tri p q)) (tu (tri p q)) (tv (tri p q)) (max (b_sp c k✝) (b_sp d k)) (min (b_sp c k✝) (b_sp d k)) = b_co d k * rp b_R (b_P 3 p) (b_P 3 q) (b_P 3 (b_sp c k✝)) (b_P 3 (b_sp d k))
    have s := mm_lt r (S d hd k l).1
    --> s : max (b_sp c k✝) (b_sp d k) < b_nQ ∧ min (b_sp c k✝) (b_sp d k) < b_nQ
    rw [tu_tri, tv_tri, b_e0h _ (mm_lt hp hq).1 (mm_lt hp hq).2 s.1 s.2, ml, mr]
  obtain ⟨u, v⟩ := mm_lt ha hb
  --> u : max a b < b_nM;  v : min a b < b_nM
  rw [b_er, m4, ← ml b_ph, b_Rs, rp_r, L (b_phb S hc) (b_phb S hd) (b_phb S v) u]; refine scr fun k l => ?_
  --> k : ℕ;  l : k < b_sl (max a b)
  --> ⊢ b_co (max a b) k * b_e3 (b_cM (tri c d)) (tri c d) (b_sp (max a b) k) (min a b) = b_co (max a b) k * rp b_R (b_ph c) (b_ph d) (b_ph (min a b)) (b_P 3 (b_sp (max a b) k))
  have r := (S _ u k l).1
  --> r : b_sp (max a b) k < b_nQ
  rw [rp_r, L (b_phb S hc) (b_phb S hd) (b_Pb r) v, m3]; refine congrArg _ (scr fun k l => ?_)
  --> l✝ : k✝ < b_sl (max a b);  r : b_sp (max a b) k✝ < b_nQ;  l : k < b_sl (min a b)
  --> ⊢ b_co (min a b) k * b_e2 (b_cP (tri (b_sp (max a b) k✝) (b_sp (min a b) k))) (tri (b_sp (max a b) k✝) (b_sp (min a b) k)) (tu (tri c d)) (tv (tri c d)) = b_co (min a b) k * rp b_R (b_ph c) (b_ph d) (b_P 3 (b_sp (max a b) k✝)) (b_P 3 (b_sp (min a b) k))
  rw [m2, tu_tri, tv_tri, A _ r (S _ v k l).1 (mm_lt hc hd).1 (mm_lt hc hd).2, ml]
lemma b_rtop : b_run 0 = b_top 0 := rfl
end
noncomputable section
def b_B (t : ℕ) (k : ℕ × ℕ) (a b : Fin b_nM) : ℝ := if b_X a b = k.1 then if k.2 < b_fz t a b then b_fd (b_fr t a b + k.2) else 0 else 0
variable [FF]
lemma b_jA {h j} (a : h < 8) (b : j < b_nJ h) : j < b_nA h := b.trans_le (b_hJ h a)
lemma b_S : b_SP := fun a h k l => b_hid _ (b_hoc a h) _ (b_jA (b_hoc a h) (b_hsj a h k l))
lemma b_fac {t} (h : t < 4) : Fac (fun a b c d : Fin b_nM => b_Y t a b c d) (range 8 ×ˢ range b_KM) (b_B t) := fun a b c d => by
  --> ⊢ (fun a b c d => b_Y t ↑a ↑b ↑c ↑d) a b c d = ∑ k ∈ range 8 ×ˢ range b_KM, b_B t k a b * b_B t k c d
  rw [sum_product, s1 (i := b_X a b) (xr_lt _ _) fun j _ e => by simp [b_B, e.symm]]
  --> ⊢ … = ∑ y ∈ range b_KM, b_B t (b_X ↑a ↑b, y) a b * b_B t (b_X ↑a ↑b, y) c d
  simp only [b_Y, b_B, if_true]; by_cases e : b_X a b = b_X c d
  --> e : b_X ↑a ↑b = b_X ↑c ↑d
  --> ⊢ (if b_X ↑a ↑b = b_X ↑c ↑d then ∑ k ∈ range (min (b_fz t ↑a ↑b) (b_fz t ↑c ↑d)), b_fd (b_fr t ↑a ↑b + k) * b_fd (b_fr t ↑c ↑d + k) else 0) = ∑ x ∈ range b_KM, (if x < b_fz t ↑a ↑b then b_fd (b_fr t ↑a ↑b + x) else 0) * if b_X ↑c ↑d = b_X ↑a ↑b then if x < b_fz t ↑c ↑d then b_fd (b_fr t ↑c ↑d + x) else 0 else 0
  · rw [if_pos e, ← sum_lt ((min_le_left _ _).trans (b_hfz t h a a.2 b b.2))]; sc; /-> a✝ : x✝ ∈ range b_KM  ⊢ (if x✝ < min (b_fz t ↑a ↑b) (b_fz t ↑c ↑d) then b_fd (b_fr t ↑a ↑b + x✝) * b_fd (b_fr t ↑c ↑d + x✝) else 0) = (if x✝ < b_fz t ↑a ↑b then b_fd (b_fr t ↑a ↑b + x✝) else 0) * if b_X ↑c ↑d = b_X ↑a ↑b then if x✝ < b_fz t ↑c ↑d then b_fd (b_fr t ↑c ↑d + x✝) else 0 else 0 -/ split_ifs <;> first | omega | simp
  --> e : ¬b_X ↑a ↑b = b_X ↑c ↑d
  --> ⊢ (if b_X ↑a ↑b = b_X ↑c ↑d then ∑ k ∈ range (min (b_fz t ↑a ↑b) (b_fz t ↑c ↑d)), b_fd (b_fr t ↑a ↑b + k) * b_fd (b_fr t ↑c ↑d + k) else 0) = ∑ x ∈ range b_KM, (if x < b_fz t ↑a ↑b then b_fd (b_fr t ↑a ↑b + x) else 0) * if b_X ↑c ↑d = b_X ↑a ↑b then if x < b_fz t ↑c ↑d then b_fd (b_fr t ↑c ↑d + x) else 0 else 0
  · simp [e, Ne.symm e]
lemma b_alg {ν S g} {G : Fin b_nM → Fin b_nM → Fin b_nM → Fin b_nM → ℝ} (sy : ∀ a b, S a b = S b a) (T : PK fun a b => dl a b - S a b) (r : RDM 6 ν S g G) :
    -b_ec * ν ≤ ∑ a : Fin b_nM, ∑ b : Fin b_nM, b_hh a b * g a b + S4 fun a b c d : Fin b_nM => b_TT a b c d * G a b c d := by
  have a := cG0 r T (b_fac (t := 0) (by omega)) fun k => if k.1 = 0 then b_al k.2 else 0
  --> a : 0 ≤ (∑ a, ∑ b, (∑ c, b_Y 0 ↑c ↑a ↑c ↑b) * g a b + S4 fun a b c d => b_Y 0 ↑c ↑a ↑b ↑d * G a b c d) + 2 * ∑ a, ∑ b, (∑ k ∈ range 8 ×ˢ range b_KM, (if k.1 = 0 then b_al k.2 else 0) * b_B 0 k a b) * g a b + (∑ k ∈ range 8 ×ˢ range b_KM, (if k.1 = 0 then b_al k.2 else 0) ^ 2) * ν
  have b := cG1 r T (b_fac (t := 1) (by omega))
  --> b : 0 ≤ (3 * ∑ a, ∑ b, (∑ c, b_Y 1 ↑c ↑a ↑c ↑b) * g a b - S4 fun a b c d => b_Y 1 ↑c ↑a ↑b ↑d * G a b c d) - 2 * S4 fun a b c d => b_Y 1 ↑d ↑a ↑b ↑c * G a b c d
  have Q {s} (h : s < 2) (k a b) : b_B (2 + s) k b a = sn s * b_B (2 + s) k a b := by
    obtain ⟨p, q⟩ := b_hQ s h a a.2 b b.2
    --> p : b_fz (2 + s) ↑b ↑a = b_fz (2 + s) ↑a ↑b
    --> q : ∀ k < b_fz (2 + s) ↑a ↑b, b_fd (b_fr (2 + s) ↑b ↑a + k) = sn s * b_fd (b_fr (2 + s) ↑a ↑b + k)
    simp only [b_B, p, show b_X b a = b_X a b from xr_comm ..]; split_ifs with u v; /-> u : b_X ↑a ↑b = k.1;  v : k.2 < b_fz (2 + s) ↑a ↑b  ⊢ b_fd (b_fr (2 + s) ↑b ↑a + k.2) = sn s * b_fd (b_fr (2 + s) ↑a ↑b + k.2) -/ exacts [q _ v, by simp, by simp]
  have c := cQ r sy T (b_fac (t := 2) (by omega)) (.inl sn0) (Q two_pos)
  --> c : 0 ≤ 2 * (2 - sn 0) * (ν * ∑ a, ∑ b, b_Y 2 ↑a ↑b ↑a ↑b - ∑ a, ∑ b, (∑ c, b_Y 2 ↑c ↑a ↑c ↑b) * g a b) + S4 fun a b c d => b_Y 2 ↑a ↑b ↑c ↑d * G a b c d
  have d := cQ r sy T (b_fac (t := 3) (by omega)) (.inr sn1) (Q one_lt_two)
  --> d : 0 ≤ 2 * (2 - sn 1) * (ν * ∑ a, ∑ b, b_Y 3 ↑a ↑b ↑a ↑b - ∑ a, ∑ b, (∑ c, b_Y 3 ↑c ↑a ↑c ↑b) * g a b) + S4 fun a b c d => b_Y 3 ↑a ↑b ↑c ↑d * G a b c d
  have e := cX r T (psd_pk.1 b_hx.1) b_hx.2.1 (y := fun a => b_x2 a) fun a => b_hx.2.2 a a.2
  --> e : 0 ≤ ((6 - 1) * ∑ a, ∑ b, b_x1 ↑a ↑b * g a b - ∑ a, ∑ b, (if a = b then 2 * (6 - 1) * b_x0 + b_x2 ↑a else 0) * g a b + S4 fun a b c d => (if b = d then (if a = c then b_x0 else 0) - b_x1 ↑a ↑c else 0) * G a b c d) + (6 * (6 - 1) * b_x0 + 2 * ∑ a, b_x2 ↑a) * ν
  have l (a b : Fin b_nM) : (if b_X a b = 0 then ∑ k ∈ range (b_fz 0 a b), b_al k * b_fd (b_fr 0 a b + k) else 0) = ∑ k ∈ range 8 ×ˢ range b_KM, (if k.1 = 0 then b_al k.2 else 0) * b_B 0 k a b := by
    rw [sum_product, s1 (n := 8) (i := 0) (by omega) fun j _ e => by simp [e], ← sum_lt (b_hfz 0 (by omega) a a.2 b b.2)]; /-> ⊢ (if b_X ↑a ↑b = 0 then ∑ k ∈ range b_KM, if k < b_fz 0 ↑a ↑b then b_al k * b_fd (b_fr 0 ↑a ↑b + k) else 0 else 0) = ∑ y ∈ range b_KM, (if (0, y).1 = 0 then b_al (0, y).2 else 0) * b_B 0 (0, y) a b -/ simp [b_B]
  have m : ∑ k ∈ range 8 ×ˢ range b_KM, (if k.1 = 0 then b_al k.2 else 0) ^ 2 = ∑ k ∈ range b_KM, b_al k ^ 2 := by simp [sum_product]
  rw [m] at a; rw [sn0] at c; rw [sn1] at d
  --> a : 0 ≤ … + (∑ k ∈ range b_KM, b_al k ^ 2) * ν;  c : 0 ≤ 2 * (2 - 1) * … + …
  --> d : 0 ≤ 2 * (2 - -1) * … + …
  simp only [b_ec, b_hh, b_TT, l, sum_range (n := b_nM), Fin.val_inj]
  simp only [add_mul, sub_mul, sum_add_distrib, sum_sub_distrib, S4a, S4s, ← mul_sum, mul_assoc, S4m] at a b c d e ⊢
  --> c : 0 ≤ 2 * (2 * … - 1 * (ν * ∑ a, ∑ b, b_Y 2 ↑a ↑b ↑a ↑b - ∑ a, ∑ b, (∑ c, b_Y 2 ↑c ↑a ↑c ↑b) * g a b)) + …
  --> d : 0 ≤ 2 * (2 * … - -1 * (ν * ∑ a, ∑ b, b_Y 3 ↑a ↑b ↑a ↑b - ∑ a, ∑ b, (∑ c, b_Y 3 ↑c ↑a ↑c ↑b) * g a b)) + …
  --> e : 0 ≤ (6 * ∑ a, ∑ b, b_x1 ↑a ↑b * g a b - 1 * ∑ a, ∑ b, b_x1 ↑a ↑b * g a b - ∑ x, ∑ x_1, (if x = x_1 then 2 * (6 * b_x0 - 1 * b_x0) + b_x2 ↑x else 0) * g x x_1 + …) + (6 * (6 * (b_x0 * ν) - 1 * (b_x0 * ν)) + 2 * ((∑ a, b_x2 ↑a) * ν))
  --> ⊢ (long)
  linarith
def b_fi (a : ℕ) : Fin b_nM := ⟨a % b_nM, Nat.mod_lt _ b_hm⟩
lemma b_fiv (a : Fin b_nM) : b_fi a = a := Fin.ext (Nat.mod_eq_of_lt a.2)
lemma b_slist (f : ℕ → ℕ → ℝ) : ∑ a ∈ range b_nM, ∑ b ∈ range b_nM, f a b =
    ∑ h ∈ range 8, ∑ i ∈ range (b_pn 2 h), b_wt (b_pu 2 h i) (b_pv 2 h i) * (f (b_pu 2 h i) (b_pv 2 h i) + f (b_pv 2 h i) (b_pu 2 h i)) := by
  rw [sum_low, sum_sigma', sum_sigma']; symm
  --> ⊢ ∑ x ∈ (range 8).sigma fun h => range (b_pn 2 h), b_wt (b_pu 2 x.fst x.snd) (b_pv 2 x.fst x.snd) * (f (b_pu 2 x.fst x.snd) (b_pv 2 x.fst x.snd) + f (b_pv 2 x.fst x.snd) (b_pu 2 x.fst x.snd)) = ∑ x ∈ (range b_nM).sigma fun a => range (a + 1), (if x.fst = x.snd then 1 / 2 else 1) * (f x.fst x.snd + f x.snd x.fst)
  refine sum_nbij' (fun p => ⟨b_pu 2 p.1 p.2, b_pv 2 p.1 p.2⟩) (fun p => ⟨b_X p.1 p.2, b_pp 2 p.1 p.2⟩) ?_ ?_ ?_ ?_ ?_ <;> rintro ⟨a, b⟩ h <;> simp only [mem_sigma, mem_range] at h ⊢
  --> a b : ℕ;  h : a < 8 ∧ b < b_pn 2 a  ⊢ b_pu 2 a b < b_nM ∧ b_pv 2 a b < b_pu 2 a b + 1
  · have := b_hp1 a h.1 b h.2; /-> this : b_pv 2 a b ≤ b_pu 2 a b ∧ b_pu 2 a b < b_nM ∧ xr (b_oc (b_pu 2 a b)) (b_oc (b_pv 2 a b)) = a ∧ b_pp 2 (b_pu 2 a b) (b_pv 2 a b) = b -/ omega
  --> a b : ℕ;  h : a < b_nM ∧ b < a + 1  ⊢ b_X a b < 8 ∧ b_pp 2 a b < b_pn 2 (b_X a b)
  · exact ⟨xr_lt .., (b_hp2 a h.1 b h.2).1⟩
  --> a b : ℕ;  h : a < 8 ∧ b < b_pn 2 a
  --> ⊢ ⟨b_X (b_pu 2 a b) (b_pv 2 a b), b_pp 2 (b_pu 2 a b) (b_pv 2 a b)⟩ = ⟨a, b⟩
  · simp [b_X, b_hp1 a h.1 b h.2]
  --> a b : ℕ;  h : a < b_nM ∧ b < a + 1
  --> ⊢ ⟨b_pu 2 (b_X a b) (b_pp 2 a b), b_pv 2 (b_X a b) (b_pp 2 a b)⟩ = ⟨a, b⟩
  · simp [b_hp2 a h.1 b h.2]
  --> a b : ℕ;  h : a < 8 ∧ b < b_pn 2 a
  --> ⊢ b_wt (b_pu 2 a b) (b_pv 2 a b) * (f (b_pu 2 a b) (b_pv 2 a b) + f (b_pv 2 a b) (b_pu 2 a b)) = (if b_pu 2 a b = b_pv 2 a b then 1 / 2 else 1) * (f (b_pu 2 a b) (b_pv 2 a b) + f (b_pv 2 a b) (b_pu 2 a b))
  · norm_num [b_wt]
lemma b_uv {h i} (a : h < 8) (b : i < b_pn 2 h) : b_pu 2 h i < b_nM ∧ b_pv 2 h i < b_nM ∧ b_X (b_pu 2 h i) (b_pv 2 h i) = h ∧ b_X (b_pv 2 h i) (b_pu 2 h i) = h := by
  obtain ⟨p, q, r, -⟩ := b_hp1 h a i b; /-> p : b_pv 2 h i ≤ b_pu 2 h i;  q : b_pu 2 h i < b_nM;  r : xr (b_oc (b_pu 2 h i)) (b_oc (b_pv 2 h i)) = h -/ exact ⟨q, by omega, r, (xr_comm ..).trans r⟩
lemma b_TT0 {a b c d} (ha : a < b_nM) (hb : b < b_nM) (hc : c < b_nM) (hd : d < b_nM) (e : b_X a b ≠ b_X c d) : b_TT a b c d = 0 := by
  have p : b_X c a ≠ b_X b d := fun h => e ((xr_iff _ (b_hoc a ha) _ (b_hoc b hb) _ (b_hoc c hc) _ (b_hoc d hd)).1 ((xr_comm ..).trans h))
  have q : b_X d a ≠ b_X b c := fun h => e (((xr_iff _ (b_hoc a ha) _ (b_hoc b hb) _ (b_hoc d hd) _ (b_hoc c hc)).1 ((xr_comm ..).trans h)).trans (xr_comm ..))
  simp [b_TT, b_Y, p, q, e]; rintro rfl
  --> hd : b < b_nM;  e : b_X a b ≠ b_X c b;  p : b_X c a ≠ b_X b b;  q : b_X b a ≠ b_X b c
  --> ⊢ (if a = c then b_x0 else 0) - b_x1 a c = 0
  have : b_oc a ≠ b_oc c := fun h => e (by rw [b_X, h]; /-> h : b_oc a = b_oc c  ⊢ xr (b_oc c) (b_oc b) = b_X c b -/ rfl)
  simp [b_x1, this, ne_of_apply_ne _ this]
def b_pv2 (h s : ℕ) (c : ℕ → ℝ) (p : Fin b_nM × Fin b_nM) : ℝ :=
  ∑ i ∈ range (b_pn 2 h), c i * (dl p (b_fi (b_pu 2 h i), b_fi (b_pv 2 h i)) + sn s * dl p (b_fi (b_pv 2 h i), b_fi (b_pu 2 h i)))
lemma b_pvs (h s c) (x : _ → ℝ) : ∑ p, b_pv2 h s c p * x p = ∑ i ∈ range (b_pn 2 h), c i * (x (b_fi (b_pu 2 h i), b_fi (b_pv 2 h i)) + sn s * x (b_fi (b_pv 2 h i), b_fi (b_pu 2 h i))) := by
  simp only [b_pv2, sum_mul]; rw [sum_comm]; /-> ⊢ ∑ y ∈ range (b_pn 2 h), ∑ x_1, c y * (dl x_1 (b_fi (b_pu 2 h y), b_fi (b_pv 2 h y)) + sn s * dl x_1 (b_fi (b_pv 2 h y), b_fi (b_pu 2 h y))) * x x_1 = … -/ simp [mul_assoc, ← mul_sum, add_mul, sum_add_distrib, dl]
def b_L (p q : Fin b_nM × Fin b_nM) : ℝ := ∑ x ∈ range 16, ∑ k ∈ range (b_zr (x/2) (x%2)), b_pv2 (x/2) (x%2) (b_zz (x/2) (x%2) k) p * b_pv2 (x/2) (x%2) (b_zz (x/2) (x%2) k) q
lemma b_alg2 {ν S g} {G : Fin b_nM → Fin b_nM → Fin b_nM → Fin b_nM → ℝ} (r : RDM 6 ν S g G) :
    S4 (fun a b c d : Fin b_nM => b_TT a b c d * G a b c d) ≤ (∑ p, ∑ q, b_L p q * G p.1 p.2 q.1 q.2) / 2 := by
  let H (a b c d) := G (b_fi a) (b_fi b) (b_fi c) (b_fi d)
  let Γ (h s i j) := H (b_pu 2 h i) (b_pv 2 h i) (b_pu 2 h j) (b_pv 2 h j) + sn s * H (b_pu 2 h i) (b_pv 2 h i) (b_pv 2 h j) (b_pu 2 h j)
  have sw (a b c d) : G b a c d = G a b d c := r.Gw ..
  have sy (h s i j) : Γ h s i j = Γ h s j i := by simp only [Γ, H]; /-> ⊢ G (b_fi (b_pu 2 h i)) (b_fi (b_pv 2 h i)) (b_fi (b_pu 2 h j)) (b_fi (b_pv 2 h j)) + sn s * G (b_fi (b_pu 2 h i)) (b_fi (b_pv 2 h i)) (b_fi (b_pv 2 h j)) (b_fi (b_pu 2 h j)) = G (b_fi (b_pu 2 h j)) (b_fi (b_pv 2 h j)) (b_fi (b_pu 2 h i)) (b_fi (b_pv 2 h i)) + sn s * G (b_fi (b_pu 2 h j)) (b_fi (b_pv 2 h j)) (b_fi (b_pv 2 h i)) (b_fi (b_pu 2 h i)) -/ exact congrArg₂ _ (r.Gs ..) (congrArg _ ((r.Gs ..).trans (r.Gw ..)))
  have q (h s c) : Qf (fun p q : Fin b_nM × Fin b_nM => G p.1 p.2 q.1 q.2) (b_pv2 h s c) = 2 * ∑ i ∈ range (b_pn 2 h), ∑ j ∈ range (b_pn 2 h), c i * Γ h s i j * c j := by
    simp only [Qf, mul_assoc, ← mul_sum, mul_comm (G ..), b_pvs]
    simp only [mul_sum, ← sum_add_distrib]; sc
    --> a✝¹ : x✝¹ ∈ range (b_pn 2 h);  a✝ : x✝ ∈ range (b_pn 2 h)  ⊢ (long)
    simp only [Γ, H, sw (b_fi (b_pu 2 h _)) (b_fi (b_pv 2 h _))]; rcases neg_one_pow_eq_or ℝ s with e | e <;> rw [sn, e] <;> ring
  have A : S4 (fun a b c d : Fin b_nM => b_TT a b c d * G a b c d) = ∑ x ∈ range 16, ∑ i ∈ range (b_pn 2 (x/2)), ∑ j ∈ range (b_pn 2 (x/2)),
      b_Tb (x%2) (b_pu 2 (x/2) i) (b_pv 2 (x/2) i) (b_pu 2 (x/2) j) (b_pv 2 (x/2) j) * Γ (x/2) (x%2) i j := by
    trans ∑ a ∈ range b_nM, ∑ b ∈ range b_nM, ∑ c ∈ range b_nM, ∑ d ∈ range b_nM, b_TT a b c d * H a b c d
    --> ⊢ … = ∑ a ∈ range b_nM, ∑ b ∈ range b_nM, ∑ c ∈ range b_nM, ∑ d ∈ range b_nM, b_TT a b c d * H a b c d
    · simp only [S4, sum_range, H, b_fiv]
    --> ⊢ ∑ a ∈ range b_nM, ∑ b ∈ range b_nM, ∑ c ∈ range b_nM, ∑ d ∈ range b_nM, b_TT a b c d * H a b c d = …
    rw [s16 fun h s => ∑ i ∈ range (b_pn 2 h), ∑ j ∈ range (b_pn 2 h), b_Tb s (b_pu 2 h i) (b_pv 2 h i) (b_pu 2 h j) (b_pv 2 h j) * Γ h s i j, b_slist]
    simp only [← sum_add_distrib]; refine scr fun h a => scr fun i b => ?_
    --> h : ℕ;  a : h < 8;  i : ℕ;  b : i < b_pn 2 h
    --> ⊢ b_wt (b_pu 2 h i) (b_pv 2 h i) * ∑ x ∈ range b_nM, ∑ x_1 ∈ range b_nM, (b_TT (b_pu 2 h i) (b_pv 2 h i) x x_1 * H (b_pu 2 h i) (b_pv 2 h i) x x_1 + b_TT (b_pv 2 h i) (b_pu 2 h i) x x_1 * H (b_pv 2 h i) (b_pu 2 h i) x x_1) = ∑ x ∈ range (b_pn 2 h), (b_Tb 0 (b_pu 2 h i) (b_pv 2 h i) (b_pu 2 h x) (b_pv 2 h x) * Γ h 0 i x + b_Tb 1 (b_pu 2 h i) (b_pv 2 h i) (b_pu 2 h x) (b_pv 2 h x) * Γ h 1 i x)
    rw [b_slist, s1 a fun k c e => sz fun j d => ?_, mul_sum]
    · sc; simp only [b_Tb, Γ, H, sw (b_fi (b_pu 2 h i)), sn0, sn1]; /-> a✝ : x✝ ∈ range (b_pn 2 h)  ⊢ (long) -/ ring
    --> k : ℕ;  c : k < 8;  e : k ≠ h;  j : ℕ;  d : j < b_pn 2 k  ⊢ (long)
    obtain ⟨u1, u2, u3, u4⟩ := b_uv a b; obtain ⟨v1, v2, v3, v4⟩ := b_uv c d
    --> u1 : b_pu 2 h i < b_nM;  u2 : b_pv 2 h i < b_nM;  u3 : b_X (b_pu 2 h i) (b_pv 2 h i) = h
    --> u4 : b_X (b_pv 2 h i) (b_pu 2 h i) = h;  v1 : b_pu 2 k j < b_nM;  v2 : b_pv 2 k j < b_nM
    --> v3 : b_X (b_pu 2 k j) (b_pv 2 k j) = k;  v4 : b_X (b_pv 2 k j) (b_pu 2 k j) = k  ⊢ (long)
    rw [b_TT0, b_TT0, b_TT0, b_TT0]; simp; /-> ⊢ b_pv 2 h i < b_nM -/ all_goals omega
  rw [A]; simp only [b_L, sum_mul]; rw [sum3 univ univ, sum_div]; refine sle fun x hx => ?_
  --> x : ℕ;  hx : x < 16
  --> ⊢ ∑ i ∈ range (b_pn 2 (x / 2)), ∑ j ∈ range (b_pn 2 (x / 2)), b_Tb (x % 2) (b_pu 2 (x / 2) i) (b_pv 2 (x / 2) i) (b_pu 2 (x / 2) j) (b_pv 2 (x / 2) j) * Γ (x / 2) (x % 2) i j ≤ (∑ a, ∑ b, ∑ i ∈ range (b_zr (x / 2) (x % 2)), b_pv2 (x / 2) (x % 2) (b_zz (x / 2) (x % 2) i) a * b_pv2 (x / 2) (x % 2) (b_zz (x / 2) (x % 2) i) b * G a.1 a.2 b.1 b.2) / 2
  have K := b_hK x hx; generalize x / 2 = h, x % 2 = s at K ⊢
  --> h s : ℕ;  K : psd (b_pn 2 h) fun i j => b_KK h s i j
  --> ⊢ ∑ i ∈ range (b_pn 2 h), ∑ j ∈ range (b_pn 2 h), b_Tb s (b_pu 2 h i) (b_pv 2 h i) (b_pu 2 h j) (b_pv 2 h j) * Γ h s i j ≤ (∑ a, ∑ b, ∑ i ∈ range (b_zr h s), b_pv2 h s (b_zz h s i) a * b_pv2 h s (b_zz h s i) b * G a.1 a.2 b.1 b.2) / 2
  have P : psd (b_pn 2 h) (Γ h s) := fun c => by linarith [q h s c, r.D (b_pv2 h s c)]
  have t : 0 ≤ ∑ i ∈ range (b_pn 2 h), ∑ j ∈ range (b_pn 2 h), b_KK h s i j * Γ h s i j := by
    simpa only [sum_range] using (psd_pk.1 K).tr (psd_pk.1 P) fun _ _ => sy ..
  let Z (i j) := ∑ k ∈ range (b_zr h s), b_zz h s k i * b_zz h s k j
  have z (i j) : (if i = j ∧ s = 1 ∧ b_pu 2 h i = b_pv 2 h i then 1 else 0) * Γ h s i j = 0 := by
    split_ifs with e; obtain ⟨rfl, rfl, e⟩ := e; simp [Γ, e]; /-> e : ¬(i = j ∧ s = 1 ∧ b_pu 2 h i = b_pv 2 h i)  ⊢ 0 * Γ h s i j = 0 -/ simp
  have w (i j) : b_ZZ (b_zo h s + i * b_zr h s) (b_zo h s + j * b_zr h s) (b_zr h s) = Z i j := by
    simp only [b_ZZ, Nat.cast_sum, ← sum_sub_distrib, sum_mul, zprod]; /-> ⊢ ∑ x ∈ range (b_zr h s), (↑(b_zn (b_zo h s + i * b_zr h s + x)) - ↑zO) / 268435456 * ((↑(b_zn (b_zo h s + j * b_zr h s + x)) - ↑zO) / 268435456) = Z i j -/ rfl
  simp only [b_KK, Nat.cast_ite, Nat.cast_one, Nat.cast_zero, w, add_mul, z, add_zero, sub_mul, sum_sub_distrib, sub_nonneg] at t
  --> t : ∑ x ∈ range (b_pn 2 h), ∑ x_1 ∈ range (b_pn 2 h), b_Tb s (b_pu 2 h x) (b_pv 2 h x) (b_pu 2 h x_1) (b_pv 2 h x_1) * Γ h s x x_1 ≤ ∑ x ∈ range (b_pn 2 h), ∑ x_1 ∈ range (b_pn 2 h), (if x_1 < x then 2 * Z x x_1 else if x_1 = x then Z x x_1 else 0) * Γ h s x x_1
  refine t.trans_eq (Eq.trans (b := ∑ i ∈ range (b_pn 2 h), ∑ j ∈ range (b_pn 2 h), Z i j * Γ h s i j) ?_ ?_)
  --> ⊢ ∑ x ∈ range (b_pn 2 h), ∑ x_1 ∈ range (b_pn 2 h), (if x_1 < x then 2 * Z x x_1 else if x_1 = x then Z x x_1 else 0) * Γ h s x x_1 = ∑ i ∈ range (b_pn 2 h), ∑ j ∈ range (b_pn 2 h), Z i j * Γ h s i j
  · rw [sum_low, sum_low]; refine scr fun i _ => scr fun j l => congrArg _ ?_
    --> i : ℕ;  x✝ : i < b_pn 2 h;  j : ℕ;  l : j < i + 1
    --> ⊢ (if j < i then 2 * Z i j else if j = i then Z i j else 0) * Γ h s i j + (if i < j then 2 * Z j i else if i = j then Z j i else 0) * Γ h s j i = Z i j * Γ h s i j + Z j i * Γ h s j i
    rw [sy h s j i, show Z j i = Z i j by simp [Z, mul_comm]]; split_ifs <;> first | omega | ring
  --> ⊢ ∑ i ∈ range (b_pn 2 h), ∑ j ∈ range (b_pn 2 h), Z i j * Γ h s i j = …
  simp only [Z, sum_mul]; rw [sum3, sum3 univ univ, sum_div]; refine scr fun k _ => ?_
  --> k : ℕ;  x✝ : k < b_zr h s
  --> ⊢ ∑ a ∈ range (b_pn 2 h), ∑ b ∈ range (b_pn 2 h), b_zz h s k a * b_zz h s k b * Γ h s a b = (∑ a, ∑ b, b_pv2 h s (b_zz h s k) a * b_pv2 h s (b_zz h s k) b * G a.1 a.2 b.1 b.2) / 2
  have := q h s (b_zz h s k); simp only [Qf, mul_right_comm _ (G ..), mul_right_comm _ (Γ ..)] at this; /-> this : ∑ x, ∑ x_1, b_pv2 h s (b_zz h s k) x * b_pv2 h s (b_zz h s k) x_1 * G x.1 x.2 x_1.1 x_1.2 = 2 * ∑ x ∈ range (b_pn 2 h), ∑ x_1 ∈ range (b_pn 2 h), b_zz h s k x * b_zz h s k x_1 * Γ h s x x_1 -/ linarith
lemma b_Rr {x : ℝ} (p : 0 ≤ x) : 0.000001 ≤ b_f0 2 x ∧ (0 < x → 1 / b_f0 2 x + b_sc * exp (-b_oa 0 * x ^ 2) ≤ 1 / x + b_e0c) := by
  suffices ∃ f r y, b_rok f r y = 1 ∧ f ≤ b_f0 2 x ∧ 0 ≤ r ∧ r ≤ x ∧ (0 < x → y ≤ 1 / x) by
    --> this : ∃ f r y, b_rok f r y = 1 ∧ f ≤ b_f0 2 x ∧ 0 ≤ r ∧ r ≤ x ∧ (0 < x → y ≤ 1 / x)
    obtain ⟨f, r, y, a, b, c, d, e⟩ := this
    --> f r y : ℝ;  a : b_rok f r y = 1;  b : f ≤ b_f0 2 x;  c : 0 ≤ r;  d : r ≤ x;  e : 0 < x → y ≤ 1 / x
    obtain ⟨u, v⟩ := of_ite a
    --> u : 1e-6 ≤ f;  v : 1 / f + b_sc * rexp (-b_oa 0 * r ^ 2) ≤ y + b_e0c
    refine ⟨u.trans b, fun q => ?_⟩
    --> q : 0 < x  ⊢ 1 / b_f0 2 x + b_sc * rexp (-b_oa 0 * x ^ 2) ≤ 1 / x + b_e0c
    have := b_hsc.1; have := b_hsc.2.1; have : 0 < f := by linarith
    grw [← e q, ← v]; simp only [neg_mul]; /-> ⊢ 1 / b_f0 2 x + b_sc * rexp (-(b_oa 0 * x ^ 2)) ≤ 1 / f + b_sc * rexp (-(b_oa 0 * r ^ 2)) -/ gcongr
  rcases srch gB (x := x) (by rwa [gB, grid0]) 400000 with a | ⟨j, l, a, b⟩
  --> a : gB 400000 ≤ x
  · exact ⟨_, _, _, b_hR.1, by linarith [(abs_le.1 (b_tail 2 (gB_nn _) a)).1], gB_nn _, a, fun _ => by positivity⟩
  --> j : ℕ;  l : j < 400000;  a : gB j ≤ x;  b : x < gB (j + 1)
  have n := gB_nn j
  --> n : 0 ≤ gB j
  refine ⟨_, _, _, b_hR.2 j l, ?_, n, a, fun _ => by gcongr⟩
  --> ⊢ b_rlo (gB j) (gB (j + 1)) ≤ b_f0 2 x
  have : |b_f1 2 (gB j) * (x ^ 2 - gB j ^ 2)| ≤ |b_f1 2 (gB j)| * (gB (j+1) ^ 2 - gB j ^ 2) := by
    rw [abs_mul, abs_of_nonneg (a := _ - _) (by nlinarith)]; /-> ⊢ |b_f1 2 (gB j)| * (x ^ 2 - gB j ^ 2) ≤ |b_f1 2 (gB j)| * (gB (j + 1) ^ 2 - gB j ^ 2) -/ gcongr
  rw [b_rlo]; /-> ⊢ b_f0 2 (gB j) - |b_f1 2 (gB j)| * (gB (j + 1) ^ 2 - gB j ^ 2) - b_f2 2 (gB j) * (gB (j + 1) ^ 2 - gB j ^ 2) ^ 2 ≤ b_f0 2 x -/ linarith [(abs_le.1 (b_tay 2 n a b.le)).1, (abs_le.1 this).1]
lemma b_Rp (y) : 0 < b_R y := lt_of_lt_of_le (by norm_num) (b_Rr (norm_nonneg _)).1
lemma b_Wb : BC fun y => 1 / b_R y := ⟨continuous_const.div b_Rb.1 fun y => (b_Rp y).ne', 1 / 0.000001, fun y => by
  --> ⊢ |(fun y => 1 / b_R y) y| ≤ 1 / 1e-6
  rw [abs_of_pos (one_div_pos.2 (b_Rp y))]; /-> ⊢ 1 / b_R y ≤ 1 / 1e-6 -/ exact one_div_le_one_div_of_le (by norm_num) (b_Rr (norm_nonneg _)).1⟩
def b_pb (h s i : ℕ) (y : Space × Space) : ℝ := b_ph (b_pu 2 h i) y.1 * b_ph (b_pv 2 h i) y.2 + sn s * (b_ph (b_pv 2 h i) y.1 * b_ph (b_pu 2 h i) y.2)
def b_U (h s k : ℕ) := lc (b_pn 2 h) (b_zz h s k) (b_pb h s)
lemma b_pbb {h} (a : h < 8) (s i) (b : i < b_pn 2 h) : BI (b_pb h s i) :=
  have u := b_phb b_S (b_uv a b).1; have v := b_phb b_S (b_uv a b).2.1; (u.two v).add ((v.two u).c _)
lemma b_Ub {h} (a : h < 8) (s k) : BI (b_U h s k) := .lc (b_pbb a s) _
lemma b_rpb {h k i j} (a : h < 8) (c : k < 8) (b : i < b_pn 2 h) (d : j < b_pn 2 k) (s t) : ip (fun y => b_R y * b_pb h s i y) (b_pb k t j) =
    (1 + sn s * sn t) * b_er (b_pu 2 k j) (b_pu 2 h i) (b_pv 2 k j) (b_pv 2 h i) + (sn s + sn t) * b_er (b_pu 2 k j) (b_pv 2 h i) (b_pv 2 k j) (b_pu 2 h i) := by
  obtain ⟨u, v, -⟩ := b_uv a b; obtain ⟨p, q, -⟩ := b_uv c d
  --> u : b_pu 2 h i < b_nM;  v : b_pv 2 h i < b_nM;  p : b_pu 2 k j < b_nM;  q : b_pv 2 k j < b_nM
  rw [b_erh b_S p u q v, b_erh b_S p v q u]
  --> ⊢ … = (1 + sn s * sn t) * rp b_R (b_ph (b_pu 2 k j)) (b_ph (b_pu 2 h i)) (b_ph (b_pv 2 k j)) (b_ph (b_pv 2 h i)) + (sn s + sn t) * rp b_R (b_ph (b_pu 2 k j)) (b_ph (b_pv 2 h i)) (b_ph (b_pv 2 k j)) (b_ph (b_pu 2 h i))
  have u := b_phb b_S u; have v := b_phb b_S v; have p := b_phb b_S p; have q := b_phb b_S q
  --> u : BI (b_ph (b_pu 2 h i));  v : BI (b_ph (b_pv 2 h i));  p : BI (b_ph (b_pu 2 k j))
  --> q : BI (b_ph (b_pv 2 k j))
  refine ((((rp_hi b_Rb p u q v).add ((rp_hi b_Rb q v p u).c (sn s * sn t))).add (((rp_hi b_Rb p v q u).c (sn s)).add ((rp_hi b_Rb q u p v).c (sn t)))).eq fun y => by simp only [b_pb]; ring).trans ?_
  rw [b_Rs (b_ph (b_pv 2 k j)), b_Rs (b_ph (b_pv 2 k j))]; ring
lemma b_er0 {a b c d} (ha : a < b_nM) (hb : b < b_nM) (hc : c < b_nM) (hd : d < b_nM) (e : b_X a c ≠ b_X b d) : b_er a b c d = 0 := by
  obtain ⟨k, s⟩ := bt_ne (xr_lt ..) (xr_lt ..) e
  --> k : Fin 3;  s : sn (bt (xr (b_oc a) (b_oc c)) ↑k) * sn (bt (xr (b_oc b) (b_oc d)) ↑k) = -1
  rw [b_erh b_S ha hb hc hd]; refine odd_zero ((rf_mp k).prod (rf_mp k)) fun y => ?_
  --> y : Space × Space
  --> ⊢ b_R (Prod.map (rf k) (rf k) y) * (b_ph a (Prod.map (rf k) (rf k) y).1 * b_ph b (Prod.map (rf k) (rf k) y).1 * (b_ph c (Prod.map (rf k) (rf k) y).2 * b_ph d (Prod.map (rf k) (rf k) y).2)) = -(b_R y * (b_ph a y.1 * b_ph b y.1 * (b_ph c y.2 * b_ph d y.2)))
  have : b_R (Prod.map (rf k) (rf k) y) = b_R y := by
    simp only [b_Rg]; sc; congr 2; ext i; /-> a✝ : x✝ ∈ range b_nK2;  i : Fin 3  ⊢ ga (b_ka x✝) ((Prod.map (rf k) (rf k) y).1.ofLp i) ((Prod.map (rf k) (rf k) y).2.ofLp i) = ga (b_ka x✝) (y.1.ofLp i) (y.2.ofLp i) -/ by_cases e : i = k <;> simp [rf, e, ga_neg]
  rw [this]; simp only [Prod.map, b_phe b_S ha k, b_phe b_S hb k, b_phe b_S hc k, b_phe b_S hd k, sn_xr] at s ⊢
  --> s : sn (bt (b_oc a) ↑k) * sn (bt (b_oc c) ↑k) * (sn (bt (b_oc b) ↑k) * sn (bt (b_oc d) ↑k)) = -1
  --> ⊢ b_R y * (sn (bt (b_oc a) ↑k) * b_ph a y.1 * (sn (bt (b_oc b) ↑k) * b_ph b y.1) * (sn (bt (b_oc c) ↑k) * b_ph c y.2 * (sn (bt (b_oc d) ↑k) * b_ph d y.2))) = …
  linear_combination b_R y * b_ph a y.1 * b_ph b y.1 * b_ph c y.2 * b_ph d y.2 * s
lemma b_pair (f : Space × Space → ℝ) (F : BI f) : Qf b_L (fun p => ∫ y : Space × Space, b_ph p.1 y.1 * b_ph p.2 y.2 * f y) ≤ ∫ y, 1 / b_R y * f y ^ 2 := by
  have X {x} (h : x < 16) : x / 2 < 8 := by omega
  have ex {n m} {u v : ℕ → Space × Space → ℝ} (a : ∀ i < n, BI (u i)) (b : ∀ i < m, BI (v i)) (c d) :
      ip (fun y => b_R y * lc n c u y) (lc m d v) = ∑ i ∈ range n, c i * ∑ j ∈ range m, d j * ip (fun y => b_R y * u i y) (v j) := by
    rw [← ipb (fun i l => b_Rb.bi (a i l)) b]; simp only [lc, mul_sum, mul_left_comm (b_R _)]; /-> ⊢ ip (fun y => ∑ x ∈ range n, c x * (b_R y * u x y)) (lc m d v) = ip (lc n c fun i x => b_R x * u i x) (lc m d v) -/ rfl
  let y (h s k) := ip (b_U h s k) f
  let w (h s) := lc (b_zr h s) (y h s) (b_U h s)
  have W {x} (h : x < 16) : BI (w (x/2) (x%2)) := .lc (fun k _ => b_Ub (X h) _ _) _
  have A := blocks (μ := volume) (n := 16) (f := fun x z => b_R z * w (x/2) (x%2) z) (g := fun x => w (x/2) (x%2)) (fun x p z q => ((b_Rb.bi (W p)).mul (W q)).2) fun x p z q e => by
    --> x : ℕ;  p : x < 16;  z : ℕ;  q : z < 16;  e : x ≠ z
    --> ⊢ ∫ (y : Space × Space), b_R y * w (x / 2) (x % 2) y * w (z / 2) (z % 2) y = 0
    refine (ex (fun k _ => b_Ub (X p) _ _) (fun k _ => b_Ub (X q) _ _) _ _).trans (sz fun k _ => mul_eq_zero_of_right _ (sz fun l _ => mul_eq_zero_of_right _ ?_))
    --> k : ℕ;  x✝¹ : k < b_zr (x / 2) (x % 2);  l : ℕ;  x✝ : l < b_zr (z / 2) (z % 2)
    --> ⊢ ip (fun y => b_R y * b_U (x / 2) (x % 2) k y) (b_U (z / 2) (z % 2) l) = 0
    refine (ex (b_pbb (X p) _) (b_pbb (X q) _) _ _).trans (sz fun i a => mul_eq_zero_of_right _ (sz fun j b => mul_eq_zero_of_right _ ?_))
    --> i : ℕ;  a : i < b_pn 2 (x / 2);  j : ℕ;  b : j < b_pn 2 (z / 2)
    --> ⊢ ip (fun y => b_R y * b_pb (x / 2) (x % 2) i y) (b_pb (z / 2) (z % 2) j) = 0
    rw [b_rpb (X p) (X q) a b]
    --> ⊢ (1 + sn (x % 2) * sn (z % 2)) * b_er (b_pu 2 (z / 2) j) (b_pu 2 (x / 2) i) (b_pv 2 (z / 2) j) (b_pv 2 (x / 2) i) + (sn (x % 2) + sn (z % 2)) * b_er (b_pu 2 (z / 2) j) (b_pv 2 (x / 2) i) (b_pv 2 (z / 2) j) (b_pu 2 (x / 2) i) = 0
    obtain ⟨u1, u2, u3, u4⟩ := b_uv (X p) a; obtain ⟨v1, v2, v3, v4⟩ := b_uv (X q) b
    --> u1 : b_pu 2 (x / 2) i < b_nM;  u2 : b_pv 2 (x / 2) i < b_nM
    --> u3 : b_X (b_pu 2 (x / 2) i) (b_pv 2 (x / 2) i) = x / 2
    --> u4 : b_X (b_pv 2 (x / 2) i) (b_pu 2 (x / 2) i) = x / 2;  v1 : b_pu 2 (z / 2) j < b_nM
    --> v2 : b_pv 2 (z / 2) j < b_nM;  v3 : b_X (b_pu 2 (z / 2) j) (b_pv 2 (z / 2) j) = z / 2
    --> v4 : b_X (b_pv 2 (z / 2) j) (b_pu 2 (z / 2) j) = z / 2
    obtain h | h | h : x / 2 ≠ z / 2 ∨ (x % 2 = 0 ∧ z % 2 = 1) ∨ x % 2 = 1 ∧ z % 2 = 0 := by omega
    · rw [b_er0, b_er0]; simp; /-> ⊢ b_pu 2 (z / 2) j < b_nM -/ all_goals omega
    all_goals simp [h]
  --> A : HI volume (fun y => (∑ h ∈ range 16, b_R y * w (h / 2) (h % 2) y) * ∑ h ∈ range 16, w (h / 2) (h % 2) y) (∑ h ∈ range 16, ∫ (y : Space × Space), b_R y * w (h / 2) (h % 2) y * w (h / 2) (h % 2) y)
  have B := (((HI.sr fun x p => (W p).h F).c 2).sub A).le (b_Wb.bi F.sq).2.hi fun z => by
    --> z : Space × Space
    --> ⊢ 2 * ∑ i ∈ range 16, w (i / 2) (i % 2) z * f z - (∑ h ∈ range 16, b_R z * w (h / 2) (h % 2) z) * ∑ h ∈ range 16, w (h / 2) (h % 2) z ≤ 1 / b_R z * f z ^ 2
    rw [← sum_mul, ← mul_sum]; generalize ∑ x ∈ range 16, w (x/2) (x%2) z = u
    --> u : ℝ  ⊢ 2 * (u * f z) - b_R z * u * u ≤ 1 / b_R z * f z ^ 2
    have := b_Rp z; field_simp; /-> this : 0 < b_R z  ⊢ u * b_R z * (2 * f z - u * b_R z) ≤ f z ^ 2 -/ nlinarith [sq_nonneg (f z - b_R z * u)]
  --> B : 2 * ∑ i ∈ range 16, ip (w (i / 2) (i % 2)) f - ∑ h ∈ range 16, ∫ (y : Space × Space), b_R y * w (h / 2) (h % 2) y * w (h / 2) (h % 2) y ≤ ∫ (x : Space × Space), 1 / b_R x * f x ^ 2
  refine le_trans ?_ B
  --> ⊢ … ≤ 2 * ∑ i ∈ range 16, ip (w (i / 2) (i % 2)) f - ∑ h ∈ range 16, ∫ (y : Space × Space), b_R y * w (h / 2) (h % 2) y * w (h / 2) (h % 2) y
  unfold b_L; rw [qf_sq, mul_sum, ← sum_sub_distrib]; refine sle fun x p => ?_
  --> x : ℕ;  p : x < 16
  --> ⊢ ∑ k ∈ range (b_zr (x / 2) (x % 2)), (∑ p, b_pv2 (x / 2) (x % 2) (b_zz (x / 2) (x % 2) k) p * …) ^ 2 ≤ 2 * ip (w (x / 2) (x % 2)) f - ∫ (y : Space × Space), b_R y * w (x / 2) (x % 2) y * w (x / 2) (x % 2) y
  have K := sum_eq_zero_iff.1 (b_rtop.symm.trans b_hrun) x (mem_range.2 p)
  --> K : b_blk (x / 2) (x % 2) = 0
  have a := X p; generalize x / 2 = h, x % 2 = s at K a ⊢
  --> h s : ℕ;  K : b_blk h s = 0;  a : h < 8
  --> ⊢ ∑ k ∈ range (b_zr h s), (∑ p, b_pv2 h s (b_zz h s k) p * …) ^ 2 ≤ 2 * ip (w h s) f - ∫ (y : Space × Space), b_R y * w h s y * w h s y
  have C := schur (n := b_zr h s) (G := fun k l => ip (fun z => b_R z * b_U h s k z) (b_U h s l)) (w := b_zw h s) (by simp [ip, mul_right_comm]) (fun k l => by
    --> k : ℕ;  l : k < b_zr h s
    --> ⊢ 0 < b_zw h s k ∧ ∑ l ∈ range (b_zr h s), |ip (fun z => b_R z * b_U h s k z) (b_U h s l)| * b_zw h s l ≤ b_zw h s k
    have := of_ite (sum_eq_zero_iff.1 K k (mem_range.2 l))
    refine ⟨this.1, le_trans (le_of_eq (scr fun l _ => ?_)) this.2⟩
    --> l : ℕ;  x✝ : l < b_zr h s  ⊢ (long)
    congr 2; rw [show ip (fun z => b_R z * b_U h s k z) (b_U h s l) = ip (fun z => b_R z * b_U h s l z) (b_U h s k) by simp [ip, mul_right_comm]]
    refine (ex (b_pbb a _) (b_pbb a _) _ _).trans ?_
    simp only [mul_sum]; rw [sum_low]; simp only [← sum_add_distrib]; refine scr fun i u => scr fun j v => ?_
    --> i : ℕ;  u : i < b_pn 2 h;  j : ℕ;  v : j < i + 1  ⊢ (long)
    rw [show ip (fun z => b_R z * b_pb h s j z) (b_pb h s i) = ip (fun z => b_R z * b_pb h s i z) (b_pb h s j) by simp [ip, mul_right_comm], b_rpb a a u (by omega), sn_sq, if_pos v]
    have z (x y : ℝ) : (if (if x = 0 then 0 else 1 : ℕ) = 0 then 0 else x * y) = x * y := by by_cases e : x = 0 <;> simp [e]
    rw [z, z]; split_ifs <;> push_cast <;> ring) (y h s)
  --> C : ∑ k ∈ range (b_zr h s), y h s k * ∑ l ∈ range (b_zr h s), y h s l * ip (fun z => b_R z * b_U h s k z) (b_U h s l) ≤ ∑ k ∈ range (b_zr h s), y h s k ^ 2
  rw [← ex (fun k _ => b_Ub a _ _) (fun k _ => b_Ub a _ _)] at C
  --> C : ip (fun y_1 => b_R y_1 * lc (b_zr h s) (y h s) (fun k => b_U h s k) y_1) (lc (b_zr h s) (y h s) fun k => b_U h s k) ≤ ∑ k ∈ range (b_zr h s), y h s k ^ 2
  have D : ip (w h s) f = ∑ k ∈ range (b_zr h s), y h s k ^ 2 := by simp only [sq]; /-> ⊢ ip (w h s) f = ∑ x ∈ range (b_zr h s), y h s x * y h s x -/ exact ipl (fun k _ => b_Ub a _ _) F _
  rw [D, two_mul, add_sub_assoc]; refine le_add_of_le_of_nonneg (le_of_eq (scr fun k _ => ?_)) (sub_nonneg.2 C)
  --> k : ℕ;  x✝ : k < b_zr h s  ⊢ … = y h s k ^ 2
  congr 1; rw [b_pvs]; refine Eq.trans (scr fun i l => congrArg _ ?_) (ipl (b_pbb a s) F _).symm
  --> i : ℕ;  l : i < b_pn 2 h
  --> ⊢ (∫ (y : Space × Space), b_ph (↑(b_fi (b_pu 2 h i), b_fi (b_pv 2 h i)).1) y.1 * b_ph (↑(b_fi (b_pu 2 h i), b_fi (b_pv 2 h i)).2) y.2 * f y) + sn s * ∫ (y : Space × Space), b_ph (↑(b_fi (b_pv 2 h i), b_fi (b_pu 2 h i)).1) y.1 * b_ph (↑(b_fi (b_pv 2 h i), b_fi (b_pu 2 h i)).2) y.2 * f y = ip (b_pb h s i) f
  obtain ⟨u, v, -⟩ := b_uv a l
  --> u : b_pu 2 h i < b_nM;  v : b_pv 2 h i < b_nM
  simp only [b_fi, Nat.mod_eq_of_lt u, Nat.mod_eq_of_lt v]
  --> ⊢ (∫ (y : Space × Space), b_ph (b_pu 2 h i) y.1 * b_ph (b_pv 2 h i) y.2 * f y) + sn s * ∫ (y : Space × Space), b_ph (b_pv 2 h i) y.1 * b_ph (b_pu 2 h i) y.2 * f y = ip (b_pb h s i) f
  have u := b_phb b_S u; have v := b_phb b_S v
  --> u : BI (b_ph (b_pu 2 h i));  v : BI (b_ph (b_pv 2 h i))
  exact ((((u.two v).h F).add (((v.two u).h F).c _)).eq fun z => by rw [b_pb]; ring).symm
lemma b_itp {d} (hd : d < 3) (x) : ∃ t i j, (0 ≤ t ∧ t ≤ 1) ∧ i < b_ng d + 1 ∧ j < b_ng d + 1 ∧ ∀ k < b_nO,
    mix t (b_gl k d i) (b_gl k d j) ≤ ga (b_oa k) (b_oq k d) x + ga (b_oa k) (-b_oq k d) x ∧ ga (b_oa k) (b_oq k d) x + ga (b_oa k) (-b_oq k d) x ≤ mix t (b_gh k d i) (b_gh k d j) := by
  wlog p : 0 ≤ x generalizing x
  --> this : ∀ (x : ℝ), 0 ≤ x → ∃ t i j, (0 ≤ t ∧ t ≤ 1) ∧ i < b_ng d + 1 ∧ j < b_ng d + 1 ∧ ∀ k < b_nO, mix t (b_gl k d i) (b_gl k d j) ≤ ga (b_oa k) (b_oq k d) x + ga (b_oa k) (-b_oq k d) x ∧ ga (b_oa k) (b_oq k d) x + ga (b_oa k) (-b_oq k d) x ≤ mix t (b_gh k d i) (b_gh k d j)
  --> p : ¬0 ≤ x
  · simpa only [ga_neg, neg_neg, add_comm (ga _ (-_) x) (ga _ (b_oq _ _) x)] using this (-x) (by linarith)
  --> p : 0 ≤ x
  rcases srch (b_gn d) (x := x) (by rwa [b_hg0.1 d hd]) (b_ng d) with a | ⟨i, l, a, b⟩
  --> a : b_gn d (b_ng d) ≤ x
  · refine ⟨0, b_ng d, 0, by simp, by omega, by omega, fun k h => ?_⟩
    --> k : ℕ;  h : k < b_nO
    --> ⊢ mix 0 (b_gl k d (b_ng d)) (b_gl k d 0) ≤ … ∧ … ≤ mix 0 (b_gh k d (b_ng d)) (b_gh k d 0)
    obtain ⟨-, u, v, -⟩ := b_hg1 k h d hd
    --> u : b_gl k d (b_ng d) ≤ ↑(if b_oa k = 0 then 2 else 0)
    --> v : gx (b_oa k) 0 (max 0 (b_gn d (b_ng d) - b_oq k d)) + gx (b_oa k) 0 (max 0 (b_gn d (b_ng d) - -b_oq k d)) ≤ b_gh k d (b_ng d)
    simp only [mix, sub_zero, one_mul, zero_mul, add_zero]
    --> ⊢ b_gl k d (b_ng d) ≤ … ∧ … ≤ b_gh k d (b_ng d)
    refine ⟨u.trans ?_, le_trans (add_le_add ?_ ?_) v⟩
    --> ⊢ ↑(if b_oa k = 0 then 2 else 0) ≤ ga (b_oa k) (b_oq k d) x + ga (b_oa k) (-b_oq k d) x
    · unfold ga; split_ifs with e; /-> e : b_oa k = 0  ⊢ ↑2 ≤ rexp (-b_oa k * (x - b_oq k d) ^ 2) + rexp (-b_oa k * (x - -b_oq k d) ^ 2) -/ exacts [by norm_num [e], by push_cast; /-> e : ¬b_oa k = 0  ⊢ 0 ≤ rexp (-b_oa k * (x - b_oq k d) ^ 2) + rexp (-b_oa k * (x - -b_oq k d) ^ 2) -/ positivity]
    --> ⊢ ga (b_oa k) (b_oq k d) x ≤ gx (b_oa k) 0 (max 0 (b_gn d (b_ng d) - b_oq k d))
    all_goals exact ga_le (b_ho k h).1 (le_trans (by linarith) (le_abs_self _))
  --> i : ℕ;  l : i < b_ng d;  a : b_gn d i ≤ x;  b : x < b_gn d (i + 1)
  obtain ⟨t, m, u, v⟩ := (srch (b_xs d i) (x := x) (by simpa [b_xs, mix]) 64).resolve_left (by simpa [b_xs, mix])
  --> t : ℕ;  m : t < 64;  u : b_xs d i t ≤ x;  v : x < b_xs d i (t + 1)
  refine ⟨t / 64, i, i + 1, ⟨by positivity, div_le_one_of_le₀ (by exact_mod_cast m.le) (by norm_num)⟩, by omega, by omega, fun k h => ?_⟩
  --> k : ℕ;  h : k < b_nO
  --> ⊢ mix (↑t / 64) (b_gl k d i) (b_gl k d (i + 1)) ≤ … ∧ … ≤ mix (↑t / 64) (b_gh k d i) (b_gh k d (i + 1))
  obtain ⟨r, s⟩ := (b_hg1 k h d hd).2.2.2 i l t m
  --> r : mix (↑t / 64) (b_gl k d i) (b_gl k d (i + 1)) ≤ gL (b_oa k) (b_oq k d) (b_xs d i t) (b_xs d i (t + 1)) + gL (b_oa k) (-b_oq k d) (b_xs d i t) (b_xs d i (t + 1))
  --> s : gH (b_oa k) (b_oq k d) (b_xs d i t) (b_xs d i (t + 1)) + gH (b_oa k) (-b_oq k d) (b_xs d i t) (b_xs d i (t + 1)) ≤ mix (↑t / 64) (b_gh k d i) (b_gh k d (i + 1))
  have A := (b_ho k h).1
  --> A : 0 ≤ b_oa k
  exact ⟨r.trans (add_le_add (gL_le A u v.le _) (gL_le A u v.le _)), (add_le_add (gH_ge A u v.le _) (gH_ge A u v.le _)).trans s⟩
lemma b_grd {z} (hz : z < 2) (y) : b_rh z ≤ ∑ k ∈ range b_nO, b_cf z k * sG (b_oa k) (b_oz k) 0 y := by
  choose t i j T I J H using fun d : Fin 3 => b_itp d.2 (y d)
  --> t : Fin 3 → ℝ;  i j : Fin 3 → ℕ;  T : ∀ (d : Fin 3), 0 ≤ t d ∧ t d ≤ 1
  --> I : ∀ (d : Fin 3), i d < b_ng ↑d + 1;  J : ∀ (d : Fin 3), j d < b_ng ↑d + 1
  --> H : ∀ (d : Fin 3), ∀ k < b_nO, mix (t d) (b_gl k (↑d) (i d)) (b_gl k (↑d) (j d)) ≤ ga (b_oa k) (b_oq k ↑d) (y.ofLp d) + ga (b_oa k) (-b_oq k ↑d) (y.ofLp d) ∧ ga (b_oa k) (b_oq k ↑d) (y.ofLp d) + ga (b_oa k) (-b_oq k ↑d) (y.ofLp d) ≤ mix (t d) (b_gh k (↑d) (i d)) (b_gh k (↑d) (j d))
  trans ∑ k ∈ range b_nO, b_cf z k * ∏ d : Fin 3, mix (t d) (b_gb z d (i d) k) (b_gb z d (j d) k)
  --> ⊢ b_rh z ≤ ∑ k ∈ range b_nO, b_cf z k * ∏ d, mix (t d) (b_gb z (↑d) (i d) k) (b_gb z (↑d) (j d) k)
  · have A {i j l} (a : i < b_ng 0 + 1) (b : j < b_ng 1 + 1) (c : l < b_ng 2 + 1) : b_rh z ≤ ∑ k ∈ range b_nO, b_cf z k * b_gb z 0 i k * b_gb z 1 j k * b_gb z 2 l k :=
      of_ite (sum_eq_zero_iff.1 (b_hg2 z hz i a j b) l (mem_range.2 c))
    have B := fun {i j} a b => le_mix (T 2) (@A i j _ a b (I 2)) (A a b (J 2))
    --> B : ∀ {i_1 j_1 : ℕ}, i_1 < b_ng 0 + 1 → j_1 < b_ng 1 + 1 → b_rh z ≤ mix (t 2) (∑ k ∈ range b_nO, b_cf z k * b_gb z 0 i_1 k * b_gb z 1 j_1 k * b_gb z 2 (i 2) k) (∑ k ∈ range b_nO, b_cf z k * b_gb z 0 i_1 k * b_gb z 1 j_1 k * b_gb z 2 (j 2) k)
    have C := fun {i} a => le_mix (T 1) (@B i _ a (I 1)) (B a (J 1))
    --> C : ∀ {i_1 : ℕ}, i_1 < b_ng 0 + 1 → b_rh z ≤ mix (t 1) (mix (t 2) (∑ k ∈ range b_nO, b_cf z k * b_gb z 0 i_1 k * b_gb z 1 (i 1) k * b_gb z 2 (i 2) k) (∑ k ∈ range b_nO, b_cf z k * b_gb z 0 i_1 k * b_gb z 1 (i 1) k * b_gb z 2 (j 2) k)) (mix (t 2) (∑ k ∈ range b_nO, b_cf z k * b_gb z 0 i_1 k * b_gb z 1 (j 1) k * b_gb z 2 (i 2) k) (∑ k ∈ range b_nO, b_cf z k * b_gb z 0 i_1 k * b_gb z 1 (j 1) k * b_gb z 2 (j 2) k))
    refine (le_mix (T 0) (C (I 0)) (C (J 0))).trans_eq ?_
    simp only [mix, mul_sum, ← sum_add_distrib, Fin.prod_univ_three, Fin.val_zero, Fin.val_one, Fin.val_two]; sc; /-> a✝ : x✝ ∈ range b_nO  ⊢ (long) -/ ring
  --> ⊢ ∑ k ∈ range b_nO, b_cf z k * ∏ d, mix (t d) (b_gb z (↑d) (i d) k) (b_gb z (↑d) (j d) k) ≤ …
  refine sle fun k h => ?_
  --> k : ℕ;  h : k < b_nO
  --> ⊢ b_cf z k * ∏ d, mix (t d) (b_gb z (↑d) (i d) k) (b_gb z (↑d) (j d) k) ≤ b_cf z k * sG (b_oa k) (b_oz k) 0 y
  simp only [b_gb, sG, bt0, sn0, one_mul]; split_ifs with e
  --> e : 0 ≤ b_cf z k
  --> ⊢ b_cf z k * ∏ x, mix (t x) (b_gl k (↑x) (i x)) (b_gl k (↑x) (j x)) ≤ b_cf z k * ∏ x, (ga (b_oa k) (b_oz k ↑x * 2.507) (y.ofLp x) + ga (b_oa k) (-(b_oz k ↑x * 2.507)) (y.ofLp x))
  · exact mul_le_mul_of_nonneg_left (prod_le_prod (fun d _ => le_mix (T d) ((b_hg1 k h d d.2).1 _ (I d)) ((b_hg1 k h d d.2).1 _ (J d))) fun d _ => (H d k h).1) e
  --> e : ¬0 ≤ b_cf z k
  --> ⊢ b_cf z k * ∏ x, mix (t x) (b_gh k (↑x) (i x)) (b_gh k (↑x) (j x)) ≤ b_cf z k * ∏ x, (ga (b_oa k) (b_oz k ↑x * 2.507) (y.ofLp x) + ga (b_oa k) (-(b_oz k ↑x * 2.507)) (y.ofLp x))
  · exact mul_le_mul_of_nonpos_left (prod_le_prod (fun d _ => (add_pos (ga_pos ..) (ga_pos ..)).le) fun d _ => (H d k h).2) (not_le.1 e).le
def b_p (h i : ℕ) := b_P 3 (b_id h i)
def b_a (h i : ℕ) := b_A (b_id h i)
lemma b_rough {f} (n : Nice f) : b_cc * (∫ y, f y ^ 2) ≤ Af b_th b_V f f + ∑ h ∈ range 8, ∑ j ∈ range (b_nJ h), b_fw h j * ip (b_p h j) f ^ 2 := by
  have G {z} (hz : z < 2) {g : Space → ℝ} (b : Integrable g) (p : ∀ y, 0 ≤ g y) := (b.hi.c (b_rh z)).le (HI.sr fun k h => ((sG_bc (b_ho k h).1 (b_oz k) 0).imul b).hi.c (b_cf z k)) fun y => by
    --> z : ℕ;  hz : z < 2;  g : Space → ℝ;  b : Integrable g volume;  p : ∀ (y : Space), 0 ≤ g y;  y : Space
    --> ⊢ b_rh z * g y ≤ ∑ i ∈ range b_nO, b_cf z i * (sG (b_oa i) (b_oz i) 0 y * g y)
    simp only [← mul_assoc, ← sum_mul]; /-> ⊢ b_rh z * g y ≤ (∑ i ∈ range b_nO, b_cf z i * sG (b_oa i) (b_oz i) 0 y) * g y -/ exact mul_le_mul_of_nonneg_right (b_grd hz y) (p y)
  --> G : ∀ {z : ℕ}, z < 2 → ∀ {g : Space → ℝ}, Integrable g volume → (∀ (y : Space), 0 ≤ g y) → b_rh z * ∫ (x : Space), g x ∂volume ≤ ∑ i ∈ range b_nO, b_cf z i * ∫ (x : Space), sG (b_oa i) (b_oz i) 0 x * g x ∂volume
  have a := G two_pos (n.k ek).1 fun _ => by positivity
  --> a : b_rh 0 * ∫ (x : Space), ∑ k, (fderiv ℝ f x) (ek k) ^ 2 ∂volume ≤ ∑ i ∈ range b_nO, b_cf 0 i * ∫ (x : Space), sG (b_oa i) (b_oz i) 0 x * ∑ k, (fderiv ℝ f x) (ek k) ^ 2 ∂volume
  have b := G one_lt_two n.b.sq.2 fun _ => by positivity
  --> b : b_rh 1 * ∫ (x : Space), f x ^ 2 ∂volume ≤ ∑ i ∈ range b_nO, b_cf 1 i * ∫ (x : Space), sG (b_oa i) (b_oz i) 0 x * f x ^ 2 ∂volume
  have v : ∫ y, b_V y * f y ^ 2 = ∑ k ∈ range b_nO, (if k < b_nV then b_vc k else 0) * ∫ y, sG (b_oa k) (b_oz k) 0 y * f y ^ 2 :=
    (HI.sr fun k h => ((sG_bc (b_ho k h).1 _ 0).bi n.b.sq).2.hi.c _).eq fun y => by simp only [ite_mul, zero_mul, sum_lt b_hg0.2.1, b_V, lc, sum_mul, mul_assoc]
  have w : ∑ h ∈ range 8, ∑ j ∈ range (b_nJ h), b_fw h j * ip (b_p h j) f ^ 2 = ∑ k ∈ range b_nO, b_ow k * (b_oa k / 4 / √(π / b_oa k) ^ 3 * ∑ h ∈ range 8, ip (sG (b_oa k) (b_oz k) h) f ^ 2) := by
    simp only [b_fw, sum_mul, mul_sum]; rw [sum_comm (s := range b_nO)]; refine scr fun h p => ?_; rw [sum_comm]; refine scr fun k q => ?_
    --> h : ℕ;  p : h < 8;  k : ℕ;  q : k < b_nO
    --> ⊢ ∑ x ∈ range (b_nJ h), (if b_ow k ≠ 0 ∧ b_zf k h = 0 ∧ b_oj k h = x then b_ow k * (b_oa k / 4 / √(π / b_oa k) ^ 3) else 0) * ip (b_p h x) f ^ 2 = b_ow k * (b_oa k / 4 / √(π / b_oa k) ^ 3 * ip (sG (b_oa k) (b_oz k) h) f ^ 2)
    obtain e | ⟨e, -, m⟩ := (b_ho k q).2.2
    --> e : b_ow k = 0
    · simp [e]
    --> e : 0 < b_ow k
    --> m : ∀ h < 8, b_zf k h ≠ 0 ∨ b_oj k h < b_nJ h ∧ b_ql (b_id h (b_oj k h)) = 1 ∧ b_qc (b_id h (b_oj k h)) 0 = 1 ∧ ∀ d < 3, b_isg (b_qi (b_id h (b_oj k h)) 0 d) (b_oa k) (b_oz k d) (bt h d) = 1
    by_cases z : b_zf k h = 0
    --> z : b_zf k h = 0
    · obtain ⟨a, b, c, d⟩ := (m h p).neg_resolve_left z
      --> a : b_oj k h < b_nJ h;  b : b_ql (b_id h (b_oj k h)) = 1;  c : b_qc (b_id h (b_oj k h)) 0 = 1
      --> d : ∀ d < 3, b_isg (b_qi (b_id h (b_oj k h)) 0 d) (b_oa k) (b_oz k d) (bt h d) = 1
      have : b_p h (b_oj k h) = sG (b_oa k) (b_oz k) h := by
        ext y; simp only [b_p, b_P3, lc, b, sum_range_one, c, one_mul]; /-> y : Space  ⊢ ∏ x, b_F (b_qi (b_id h (b_oj k h)) 0 ↑x) (y.ofLp x) = sG (b_oa k) (b_oz k) h y -/ exact prod_congr rfl fun i _ => (b_isgh (d i i.2)).2.2.2 _
      simp [e.ne', z, a, this, mul_assoc]
    --> z : ¬b_zf k h = 0
    obtain ⟨d, l, e⟩ := exists_ne_zero_of_sum_ne_zero z
    --> d : ℕ;  l : d ∈ range 3;  e : (if b_oz k d = 0 ∧ bt h d = 1 then 1 else 0) ≠ 0
    have e := (ite_ne_right_iff.1 e).1
    --> e : b_oz k d = 0 ∧ bt h d = 1
    have (y : Space) : sG (b_oa k) (b_oz k) h y = 0 := prod_eq_zero (mem_univ ⟨d, mem_range.1 l⟩) (by simp [e])
    simp [z, ip, this]
  have c := sle (n := b_nO) fun k h => mul_le_mul_of_nonneg_left (sG_hardy (b_ho k h).1 (b_oz k) n) (b_ho k h).2.1
  --> c : ∑ i ∈ range b_nO, b_ou i * (b_oa i * ∫ (y : Space), sG (b_oa i) (b_oz i) 0 y * f y ^ 2) ≤ ∑ i ∈ range b_nO, b_ou i * (16 * kin ek f)
  have d : ∑ k ∈ range b_nO, b_ow k * (2 * b_oa k * (∫ y, sG (b_oa k) (b_oz k) 0 y * f y ^ 2) - b_oa k / 4 / √(π / b_oa k) ^ 3 * ∑ h ∈ range 8, ip (sG (b_oa k) (b_oz k) h) f ^ 2) ≤
      ∑ k ∈ range b_nO, b_ow k * ∫ y, sG (b_oa k) (b_oz k) 0 y * ∑ k, fderiv ℝ f y (ek k) ^ 2 := sle fun k h => by
    --> k : ℕ;  h : k < b_nO
    --> ⊢ b_ow k * ((2 * b_oa k * ∫ (y : Space), sG (b_oa k) (b_oz k) 0 y * f y ^ 2) - b_oa k / 4 / √(π / b_oa k) ^ 3 * ∑ h ∈ range 8, ip (sG (b_oa k) (b_oz k) h) f ^ 2) ≤ b_ow k * ∫ (y : Space), sG (b_oa k) (b_oz k) 0 y * ∑ k, (fderiv ℝ f y) (ek k) ^ 2
    obtain e | ⟨e, p, -⟩ := (b_ho k h).2.2; simp [e]; /-> e : 0 < b_ow k;  p : 0 < b_oa k -/ exact mul_le_mul_of_nonneg_left (sG_poin p _ n) e.le
  rw [af_self, v, w]; rw [(n.k ek).2] at a; rw [← sum_mul] at c
  --> a : b_rh 0 * kin ek f ≤ …;  c : … ≤ (∑ i ∈ range b_nO, b_ou i) * (16 * kin ek f)
  --> ⊢ b_cc * ∫ (y : Space), f y ^ 2 ≤ (b_th / 2 * kin ek f + ∑ k ∈ range b_nO, (if k < b_nV then b_vc k else 0) * ∫ (y : Space), sG (b_oa k) (b_oz k) 0 y * f y ^ 2) + ∑ k ∈ range b_nO, b_ow k * (b_oa k / 4 / √(π / b_oa k) ^ 3 * ∑ h ∈ range 8, ip (sG (b_oa k) (b_oz k) h) f ^ 2)
  have e (k) (x y : ℝ) : (y + b_ou k * b_oa k / 16 + 2 * b_oa k * b_ow k) * x = y * x + b_ou k * (b_oa k * x) / 16 + b_ow k * (2 * b_oa k * x) := by ring
  simp only [b_rh, b_cf, if_true, one_ne_zero, if_false, e, neg_mul, sum_neg_distrib, sum_add_distrib, mul_sub, sum_sub_distrib, ← sum_div] at a b d
  --> a : (∑ k ∈ range b_nO, b_ou k - b_th / 2) * kin ek f ≤ -∑ x ∈ range b_nO, b_ow x * ∫ (x_1 : Space), sG (b_oa x) (b_oz x) 0 x_1 * ∑ k, (fderiv ℝ f x_1) (ek k) ^ 2 ∂volume
  --> b : b_cc * ∫ (x : Space), f x ^ 2 ∂volume ≤ ∑ x ∈ range b_nO, (if x < b_nV then b_vc x else 0) * ∫ (x_1 : Space), sG (b_oa x) (b_oz x) 0 x_1 * f x_1 ^ 2 ∂volume + (∑ i ∈ range b_nO, b_ou i * (b_oa i * …)) / 16 + ∑ x ∈ range b_nO, b_ow x * (2 * b_oa x * ∫ (x_1 : Space), sG (b_oa x) (b_oz x) 0 x_1 * f x_1 ^ 2 ∂volume)
  --> d : ∑ x ∈ range b_nO, b_ow x * (2 * b_oa x * ∫ (y : Space), sG (b_oa x) (b_oz x) 0 y * f y ^ 2) - ∑ x ∈ range b_nO, b_ow x * (b_oa x / 4 / √(π / b_oa x) ^ 3 * ∑ h ∈ range 8, ip (sG (b_oa x) (b_oz x) h) f ^ 2) ≤ …
  linarith
lemma b_Hph {p q} (hp : p < b_nQ) (hq : q < b_nQ) (e : b_pc p = b_pc q) : b_Hp p q = ip (b_A p) (b_A q) := by
  have V (y) : b_V y * b_V y = ∑ w ∈ range b_nVV, b_wc w * (sG (b_oa (tu w)) (b_oz (tu w)) 0 y * sG (b_oa (tv w)) (b_oz (tv w)) 0 y) := by
    refine Eq.trans ?_ (sum_tri b_nV fun k l => ((if k = l then 1 else 2) * b_vc k * b_vc l) * (sG (b_oa k) (b_oz k) 0 y * sG (b_oa l) (b_oz l) 0 y)).symm |>.trans (by simp [b_wc, b_nVV])
    --> ⊢ b_V y * b_V y = ∑ a ∈ range b_nV, ∑ b ∈ range (a + 1), (if a = b then 1 else 2) * b_vc a * b_vc b * (sG (b_oa a) (b_oz a) 0 y * sG (b_oa b) (b_oz b) 0 y)
    rw [b_V, lc, sum_mul_sum, sum_low]; sc; /-> a✝¹ : x✝¹ ∈ range b_nV;  a✝ : x✝ ∈ range (x✝¹ + 1)  ⊢ (if x✝¹ = x✝ then 1 / 2 else 1) * (b_vc x✝¹ * sG (b_oa x✝¹) (b_oz x✝¹) 0 y * (b_vc x✝ * sG (b_oa x✝) (b_oz x✝) 0 y) + b_vc x✝ * sG (b_oa x✝) (b_oz x✝) 0 y * (b_vc x✝¹ * sG (b_oa x✝¹) (b_oz x✝¹) 0 y)) = (if x✝¹ = x✝ then 1 else 2) * b_vc x✝¹ * b_vc x✝ * (sG (b_oa x✝¹) (b_oz x✝¹) 0 y * sG (b_oa x✝) (b_oz x✝) 0 y) -/ split_ifs <;> ring
  have W : HI volume (fun y => b_P 3 p y * b_P 3 q y * (b_V y * b_V y)) (b_GW p q) := by
    refine (HI.sr (n := b_nVV) fun w l => (b_M3 3 3 hp hq (b_wk (tri_lt l).1).1 (b_wk (tri_lt l).2).1).c (b_wc w)).of (fun y => ?_) ?_
    --> y : Space
    --> ⊢ … = ∑ i ∈ range b_nVV, b_wc i * (b_P 3 p y * b_P 3 q y * ((∏ d, b_F (b_w (tu i) d) (y.ofLp d)) * ∏ d, b_F (b_w (tv i) d) (y.ofLp d)))
    · rw [V, mul_sum]; /-> ⊢ ∑ i ∈ range b_nVV, b_P 3 p y * b_P 3 q y * (b_wc i * (sG (b_oa (tu i)) (b_oz (tu i)) 0 y * sG (b_oa (tv i)) (b_oz (tv i)) 0 y)) = … -/ exact scr fun w l => by rw [(b_wk (tri_lt l).1).2, (b_wk (tri_lt l).2).2]; /-> w : ℕ;  l : w < b_nVV  ⊢ b_P 3 p y * b_P 3 q y * (b_wc w * (sG (b_oa (tu w)) (b_oz (tu w)) 0 y * sG (b_oa (tv w)) (b_oz (tv w)) 0 y)) = b_wc w * (b_P 3 p y * b_P 3 q y * (sG (b_oa (tu w)) (b_oz (tu w)) 0 y * sG (b_oa (tv w)) (b_oz (tv w)) 0 y)) -/ ring
    --> ⊢ b_GW p q = ∑ i ∈ range b_nVV, b_wc i * ∑ s ∈ range (b_ql p), ∑ t ∈ range (b_ql q), b_qc p s * b_qc q t * ∏ d, b_J (eqn (↑d) 3) (eqn (↑d) 3) (b_qi p s ↑d) (b_qi q t ↑d) (b_w (tu i) d) (b_w (tv i) d)
    simp only [b_GW, b_w3, mul_sum]; rw [sum3]; refine scr fun w l => scr fun s a => scr fun t b => ?_
    --> w : ℕ;  l : w < b_nVV;  s : ℕ;  a : s < b_ql p;  t : ℕ;  b : t < b_ql q
    --> ⊢ b_qc p s * b_qc q t * (b_WX (b_wi (b_qi p s 0) (b_qi q t 0)) w * b_WX (b_wi (b_qi p s 1) (b_qi q t 1)) w * b_WZ (b_wi (b_qi p s 2) (b_qi q t 2)) w) = b_wc w * (b_qc p s * b_qc q t * ∏ d, b_J (eqn (↑d) 3) (eqn (↑d) 3) (b_qi p s ↑d) (b_qi q t ↑d) (b_w (tu w) d) (b_w (tv w) d))
    have Z (P) : b_WZ P w = b_wc w * b_J 0 0 (b_wu P) (b_wv P) (b_vz (tu w)) (b_vz (tv w)) := by
      unfold b_WZ; split_ifs with h; rw [h.2.1, h.2.2]; rfl; /-> h : ¬(P < b_nWX ∧ b_vz (tu w) = b_vx (tu w) ∧ b_vz (tv w) = b_vx (tv w))  ⊢ … = b_wc w * b_J 0 0 (b_wu P) (b_wv P) (b_vz (tu w)) (b_vz (tv w)) -/ rfl
    have J (d : Fin 3) : b_J (eqn d 3) (eqn d 3) (b_qi p s d) (b_qi q t d) (b_w (tu w) d) (b_w (tv w) d) = b_J 0 0 (b_wu (b_wi (b_qi p s d) (b_qi q t d))) (b_wv (b_wi (b_qi p s d) (b_qi q t d))) (b_w (tu w) d) (b_w (tv w) d) := by
      obtain ⟨i, u⟩ := b_hq p hp s a d d.2; obtain ⟨j, v⟩ := b_hq q hq t b d d.2
      --> i : b_qi p s ↑d < b_nB;  u : b_fp (b_qi p s ↑d) = bt (b_pc p) ↑d;  j : b_qi q t ↑d < b_nB
      --> v : b_fp (b_qi q t ↑d) = bt (b_pc q) ↑d
      obtain ⟨x, y⟩ := (b_hw _ i _ j).neg_resolve_left (by rw [u, v, e])
      --> x : b_wu (b_wi (b_qi p s ↑d) (b_qi q t ↑d)) = max (b_qi p s ↑d) (b_qi q t ↑d)
      --> y : b_wv (b_wi (b_qi p s ↑d) (b_qi q t ↑d)) = min (b_qi p s ↑d) (b_qi q t ↑d)
      have k := (b_wk (tri_lt l).1).1 d; have m := (b_wk (tri_lt l).2).1 d
      --> k : b_Wt (b_w (tu w) d);  m : b_Wt (b_w (tv w) d)
      rw [x, y, show eqn d 3 = 0 from if_neg d.2.ne]; symm
      --> ⊢ b_J 0 0 (max (b_qi p s ↑d) (b_qi q t ↑d)) (min (b_qi p s ↑d) (b_qi q t ↑d)) (b_w (tu w) d) (b_w (tv w) d) = b_J 0 0 (b_qi p s ↑d) (b_qi q t ↑d) (b_w (tu w) d) (b_w (tv w) d)
      exact mm_sym (fun i j => b_J 0 0 i j _ _) _ _ ((b_Jh two_pos two_pos j i k m).2.symm.trans ((b_Jh two_pos two_pos i j k m).eq fun x => by ring))
    simp only [J]; simp [Fin.prod_univ_three, Z, b_WX, b_w]; ring
  refine (((((HI.sr fun u _ => HI.sr fun v _ => b_Gh u v hp hq).c _).add ((HI.sr fun u _ => (b_GVh u hp hq).add (b_GVh u hq hp)).c _)).add W).eq fun y => ?_).symm
  --> y : Space
  --> ⊢ b_A p y * b_A q y = (b_th / 2) ^ 2 * ∑ i ∈ range 3, ∑ i_1 ∈ range 3, b_P i p y * b_P i_1 q y + -b_th / 2 * ∑ i ∈ range 3, (b_P i p y * b_P 3 q y * b_V y + b_P i q y * b_P 3 p y * b_V y) + b_P 3 p y * b_P 3 q y * (b_V y * b_V y)
  simp only [b_A, sum_range_succ, sum_range_zero]; ring
lemma b_po {h} (a : h < 8) (i) (b : i < b_nA h) : Op b_th b_V (b_p h i) (b_a h i) := b_Po (b_hid h a i b).1
lemma b_pe {h} (a : h < 8) (i) (b : i < b_nA h) : Ev h (b_p h i) ∧ Ev h (b_a h i) := by
  obtain ⟨u, v⟩ := b_hid h a i b; have x := b_Pe u 3; have y := b_Ae u; rw [v] at x y; /-> u : b_id h i < b_nQ;  v : b_pc (b_id h i) = h;  x : Ev h (b_P 3 (b_id h i));  y : Ev h (b_A (b_id h i)) -/ exact ⟨x, y⟩
lemma b_blk1 {h} (a : h < 8) {f} (F : BI f) : ∃ X A e, Op b_th b_V X A ∧ BI e ∧ Ev h X ∧ Ev h A ∧ Ev h e ∧
    ∑ b ∈ range b_nM, ∑ c ∈ range b_nM, (if b_oc b = h then ip (b_ph b) f else 0) * b_hh b c * (if b_oc c = h then ip (b_ph c) f else 0)
    + ∑ j ∈ range (b_nJ h), b_fw h j * (ip (b_p h j) f - ip X (b_p h j)) ^ 2 ≤ 2 * ip e f + ((ip A X - ip A A / b_cc) + (2 * ip A e / b_cc - 2 * ip X e - ip e e / b_cc)) := by
  let X (j) := lc (b_nA h) (b_cx h j) (b_p h); let A (j) := lc (b_nA h) (b_cx h j) (b_a h); let E (j) := lc (b_nJ h) (b_ce h j) (b_p h)
  let y (j) := ip (b_p h j) f
  have P (i l) := (b_po a i l).n.b; have Q (i l) := (b_po a i l).b
  --> P : ∀ i < b_nA h, BI (b_p h i);  Q : ∀ i < b_nA h, BI (b_a h i)
  have D (i l) := P i (b_jA a l)
  --> D : ∀ i < b_nJ h, BI (b_p h i)
  have O (j) : Op b_th b_V (X j) (A j) := .lc b_Vb (b_po a) _
  have bX (j) (_ : j < b_nJ h) := (O j).n.b; have bA (j) (_ : j < b_nJ h) := (O j).b
  --> bX : ∀ j < b_nJ h, BI (X j);  bA : ∀ j < b_nJ h, BI (A j)
  have bE (j) (_ : j < b_nJ h) : BI (E j) := .lc D _
  refine ⟨lc (b_nJ h) y X, lc (b_nJ h) y A, lc (b_nJ h) y E, .lc b_Vb (fun j _ => O j) _, .lc bE _, .lc (fun _ _ => .lc (fun i l => (b_pe a i l).1) _) _,
    .lc (fun _ _ => .lc (fun i l => (b_pe a i l).2) _) _, .lc (fun _ _ => .lc (fun i l => (b_pe a i (b_jA a l)).1) _) _, ?_⟩
  --> ⊢ … + ∑ j ∈ range (b_nJ h), b_fw h j * (ip (b_p h j) f - ip (lc (b_nJ h) y X) (b_p h j)) ^ 2 ≤ 2 * ip (lc (b_nJ h) y E) f + (ip (lc (b_nJ h) y A) (lc (b_nJ h) y X) - ip (lc (b_nJ h) y A) (lc (b_nJ h) y A) / b_cc + (2 * ip (lc (b_nJ h) y A) (lc (b_nJ h) y E) / b_cc - 2 * ip (lc (b_nJ h) y X) (lc (b_nJ h) y E) - ip (lc (b_nJ h) y E) (lc (b_nJ h) y E) / b_cc))
  have xs {j l} (u : j < b_nJ h) (v : l < b_nJ h) : b_XS h j l = ip (X j) (b_p h l) := by
    rw [b_XS, if_pos u, ipl P (D l v)]; /-> ⊢ ∑ i ∈ range (b_nA h), b_cx h j i * b_Sm h i l = ∑ i ∈ range (b_nA h), b_cx h j i * ip (b_p h i) (b_p h l) -/ exact scr fun i w => by rw [b_Smh a w (b_jA a v)]; /-> i : ℕ;  w : i < b_nA h  ⊢ b_cx h j i * ip (b_P 3 (b_id h i)) (b_P 3 (b_id h l)) = b_cx h j i * ip (b_p h i) (b_p h l) -/ rfl
  have m1 {j l} (u : j < b_nJ h) : b_M1 h j l = (ip (A j) (X l) - ip (A j) (A l) / b_cc) + (2 * ip (A j) (E l) / b_cc - 2 * ip (X j) (E l) - ip (E j) (E l) / b_cc) := by
    rw [b_M1]; congr 1
    --> ⊢ ∑ i ∈ range (b_nA h), b_cx h l i * b_XB h j i = ip (A j) (X l) - ip (A j) (A l) / b_cc
    · rw [ipr P (bA j u), ipr Q (bA j u), sum_div, ← sum_sub_distrib]; refine scr fun k v => ?_
      --> k : ℕ;  v : k < b_nA h
      --> ⊢ b_cx h l k * b_XB h j k = b_cx h l k * ip (A j) (b_p h k) - b_cx h l k * ip (A j) (b_a h k) / b_cc
      rw [b_XB, if_pos ⟨u, v⟩, ipl Q (P k v), ipl Q (Q k v)]; simp only [mul_sum, sum_div, ← sum_sub_distrib]; refine scr fun i w => ?_
      --> i : ℕ;  w : i < b_nA h
      --> ⊢ b_cx h l k * (b_cx h j i * b_Bm h k i) = b_cx h l k * (b_cx h j i * ip (b_a h i) (b_p h k)) - b_cx h l k * (b_cx h j i * ip (b_a h i) (b_a h k)) / b_cc
      obtain ⟨r, s⟩ := mm_lt w v
      --> r : max i k < b_nA h;  s : min i k < b_nA h
      rw [b_Bm, b_Amh a w v, b_Hm, if_pos ⟨r, min_le_max⟩, b_Hph (b_hid h a _ r).1 (b_hid h a _ s).1 (by rw [(b_hid h a _ r).2, (b_hid h a _ s).2]),
        mm_sym (fun i j => ip (b_A (b_id h i)) (b_A (b_id h j))) i k (ip_comm ..)]; simp only [b_a, b_p]; /-> ⊢ b_cx h l k * (b_cx h j i * (ip (b_A (b_id h i)) (b_P 3 (b_id h k)) - ip (b_A (b_id h i)) (b_A (b_id h k)) / b_cc)) = b_cx h l k * (b_cx h j i * ip (b_A (b_id h i)) (b_P 3 (b_id h k))) - b_cx h l k * (b_cx h j i * ip (b_A (b_id h i)) (b_A (b_id h k))) / b_cc -/ ring
    --> ⊢ ∑ i ∈ range (b_nJ h), b_ce h l i * b_XE h j i = … - ip (E j) (E l) / b_cc
    · rw [ipr D (bA j u), ipr D (bX j u), ipr D (bE j u)]; simp only [mul_sum, sum_div, ← sum_sub_distrib]; refine scr fun k v => ?_
      --> k : ℕ;  v : k < b_nJ h
      --> ⊢ b_ce h l k * b_XE h j k = 2 * (b_ce h l k * ip (A j) (b_p h k)) / b_cc - 2 * (b_ce h l k * ip (X j) (b_p h k)) - b_ce h l k * ip (E j) (b_p h k) / b_cc
      rw [b_XE, if_pos u, xs u v, ipl Q (D k v), ipl D (D k v), scr (n := b_nA h) fun i w => congrArg (b_cx h j i * ·) (b_Amh a w (b_jA a v)),
        scr (n := b_nJ h) fun i w => congrArg (b_ce h j i * ·) (b_Smh a (b_jA a w) (b_jA a v))]; simp only [b_a, b_p]; ring
  have cb {b} (l : b < b_nM) : (if b_oc b = h then ip (b_ph b) f else 0) = ∑ j ∈ range (b_nJ h), b_Cb h b j * y j := by
    unfold b_Cb; split_ifs with e; swap; /-> e : ¬b_oc b = h  ⊢ 0 = ∑ x ∈ range (b_nJ h), 0 * y x -/ simp
    --> e : b_oc b = h
    --> ⊢ ip (b_ph b) f = ∑ x ∈ range (b_nJ h), (∑ k ∈ range (b_sl b), if b_sj b k = x then b_co b k else 0) * y x
    rw [b_ph, ipl (fun k m => b_Pb (b_S b l k m).1) F]; simp only [sum_mul]; rw [sum_comm]
    --> ⊢ ∑ i ∈ range (b_sl b), b_co b i * ip (b_P 3 (b_sp b i)) f = ∑ y_1 ∈ range (b_sl b), ∑ x ∈ range (b_nJ h), (if b_sj b y_1 = x then b_co b y_1 else 0) * y x
    exact scr fun k m => by simp [e ▸ b_hsj b l k m, y, b_p, b_sp, e]
  have M := b_hM h a y
  simp only [mul_sub, sub_mul, mul_add, add_mul, sum_add_distrib, sum_sub_distrib] at M
  refine le_of_eq_of_le ?_ (le_of_le_of_eq (le_sub_iff_add_le.1 (sub_nonneg.1 M)) ?_)
  --> ⊢ … = ∑ x ∈ range (b_nJ h), ∑ x_1 ∈ range (b_nJ h), (y x * ∑ b ∈ range b_nM, b_CK h x b * b_Cb h b x_1) * y x_1 + ∑ x ∈ range (b_nJ h), ∑ x_1 ∈ range (b_nJ h), y x * b_M2 h x x_1 * y x_1
  · congr 1
    --> ⊢ (∑ b ∈ range b_nM, ∑ c ∈ range b_nM, (if b_oc b = h then ip (b_ph b) f else 0) * b_hh b c * if b_oc c = h then ip (b_ph c) f else 0) = ∑ x ∈ range (b_nJ h), ∑ x_1 ∈ range (b_nJ h), (y x * ∑ b ∈ range b_nM, b_CK h x b * b_Cb h b x_1) * y x_1
    · rw [scr fun b u => scr fun c v => by rw [cb u, cb v]]
      --> ⊢ ∑ i ∈ range b_nM, ∑ i_1 ∈ range b_nM, (∑ j ∈ range (b_nJ h), b_Cb h i j * y j) * b_hh i i_1 * ∑ j ∈ range (b_nJ h), b_Cb h i_1 j * y j = …
      simp only [b_CK, sum_mul, mul_sum]; rw [sum_comm]; simp only [sum3 (range b_nM) (range (b_nJ h)) (range (b_nJ h))]
      --> ⊢ ∑ x ∈ range b_nM, ∑ c ∈ range (b_nJ h), ∑ a ∈ range b_nM, ∑ b ∈ range (b_nJ h), b_Cb h a c * y c * b_hh a x * (b_Cb h x b * y b) = ∑ x ∈ range (b_nJ h), ∑ x_1 ∈ range (b_nJ h), ∑ x_2 ∈ range b_nM, ∑ i ∈ range b_nM, y x * (b_Cb h i x * b_hh i x_2 * b_Cb h x_2 x_1) * y x_1
      conv_rhs => rw [sum3]
      --> ⊢ … = ∑ c ∈ range b_nM, ∑ a ∈ range (b_nJ h), ∑ b ∈ range (b_nJ h), ∑ i ∈ range b_nM, y a * (b_Cb h i a * b_hh i c * b_Cb h c b) * y b
      sc; rw [sum_comm]; sc; /-> a✝³ : x✝³ ∈ range b_nM;  a✝² : x✝² ∈ range (b_nJ h);  a✝¹ : x✝¹ ∈ range (b_nJ h);  a✝ : x✝ ∈ range b_nM  ⊢ b_Cb h x✝ x✝² * y x✝² * b_hh x✝ x✝³ * (b_Cb h x✝³ x✝¹ * y x✝¹) = y x✝² * (b_Cb h x✝ x✝² * b_hh x✝ x✝³ * b_Cb h x✝³ x✝¹) * y x✝¹ -/ ring
    --> ⊢ ∑ j ∈ range (b_nJ h), b_fw h j * (ip (b_p h j) f - ip (lc (b_nJ h) y X) (b_p h j)) ^ 2 = ∑ x ∈ range (b_nJ h), ∑ x_1 ∈ range (b_nJ h), y x * b_M2 h x x_1 * y x_1
    · simp only [b_M2, mul_sum, sum_mul]; rw [sum3]; refine scr fun k v => ?_
      --> k : ℕ;  v : k < b_nJ h
      --> ⊢ b_fw h k * (ip (b_p h k) f - ip (lc (b_nJ h) y X) (b_p h k)) ^ 2 = ∑ a ∈ range (b_nJ h), ∑ b ∈ range (b_nJ h), y a * (b_fw h k * ((↑(eqn a k) - b_XS h a k) * (↑(eqn b k) - b_XS h b k))) * y b
      have : ip (b_p h k) f - ip (lc (b_nJ h) y X) (b_p h k) = ∑ j ∈ range (b_nJ h), y j * (eqn j k - b_XS h j k) := by
        rw [ipl bX (D k v)]; simp only [mul_sub, sum_sub_distrib]; congr 1; simp [eqn, v, y]; /-> ⊢ ∑ i ∈ range (b_nJ h), y i * ip (X i) (b_p h k) = ∑ x ∈ range (b_nJ h), y x * b_XS h x k -/ exact scr fun j u => by rw [xs u v]
      rw [this, sq, sum_mul_sum]; simp only [mul_sum]; sc; /-> a✝¹ : x✝¹ ∈ range (b_nJ h);  a✝ : x✝ ∈ range (b_nJ h)  ⊢ b_fw h k * (y x✝¹ * (↑(eqn x✝¹ k) - b_XS h x✝¹ k) * (y x✝ * (↑(eqn x✝ k) - b_XS h x✝ k))) = y x✝¹ * (b_fw h k * ((↑(eqn x✝¹ k) - b_XS h x✝¹ k) * (↑(eqn x✝ k) - b_XS h x✝ k))) * y x✝ -/ ring
  --> ⊢ ∑ x ∈ range (b_nJ h), ∑ x_1 ∈ range (b_nJ h), y x * b_M1 h x x_1 * y x_1 + ∑ x ∈ range (b_nJ h), ∑ x_1 ∈ range (b_nJ h), y x * (2 * b_ce h x x_1) * y x_1 = …
  rw [ipb bA bX, ipb bA bA, ipb bA bE, ipb bX bE, ipb bE bE, ipl bE F]
  have (j : ℕ) : ip (E j) f = ∑ l ∈ range (b_nJ h), b_ce h j l * y l := ipl D F _
  simp only [this, mul_sum, sum_div, ← sum_sub_distrib, ← sum_add_distrib]
  --> ⊢ ∑ x ∈ range (b_nJ h), ∑ x_1 ∈ range (b_nJ h), (y x * b_M1 h x x_1 * y x_1 + y x * (2 * b_ce h x x_1) * y x_1) = ∑ x ∈ range (b_nJ h), ∑ x_1 ∈ range (b_nJ h), (2 * (y x * (b_ce h x x_1 * y x_1)) + (y x * (y x_1 * ip (A x) (X x_1)) - y x * (y x_1 * ip (A x) (A x_1)) / b_cc + (2 * (y x * (y x_1 * ip (A x) (E x_1))) / b_cc - 2 * (y x * (y x_1 * ip (X x) (E x_1))) - y x * (y x_1 * ip (E x) (E x_1)) / b_cc)))
  exact scr fun j u => scr fun l _ => by rw [m1 u]; ring
lemma b_oneb (f) (n : Nice f) : Qf (fun a b : Fin b_nM => b_hh a b) (fun a => ip (b_ph a) f) ≤ b_th / 2 * kin ek f + ∫ y, b_V y * f y ^ 2 := by
  choose! X A e O B x a b M using fun h (a : h < 8) => b_blk1 a n.b
  --> X A e : ℕ → Space → ℝ;  O : ∀ h < 8, Op b_th b_V (X h) (A h);  B : ∀ h < 8, BI (e h)
  --> x : ∀ h < 8, Ev h (X h);  a : ∀ h < 8, Ev h (A h);  b : ∀ h < 8, Ev h (e h)
  --> M : ∀ h < 8, (∑ b ∈ range b_nM, ∑ c ∈ range b_nM, (if b_oc b = h then ip (b_ph b) f else 0) * b_hh b c * if b_oc c = h then ip (b_ph c) f else 0) + ∑ j ∈ range (b_nJ h), b_fw h j * (ip (b_p h j) f - ip (X h) (b_p h j)) ^ 2 ≤ 2 * ip (e h) f + (ip (A h) (X h) - ip (A h) (A h) / b_cc + (2 * ip (A h) (e h) / b_cc - 2 * ip (X h) (e h) - ip (e h) (e h) / b_cc))
  have o := Op.lc b_Vb O 1
  --> o : Op b_th b_V (lc 8 1 X) (lc 8 1 A)
  have G := goer o (.lc B 1) n b_hg0.2.2
  --> G : ((Af b_th b_V (fun y => f y - lc 8 1 X y) fun y => f y - lc 8 1 X y) - b_cc * ∫ (y : Space), (f y - lc 8 1 X y) ^ 2) + 2 * ip (lc 8 1 e) f + (ip (lc 8 1 A) (lc 8 1 X) - ip (lc 8 1 A) (lc 8 1 A) / b_cc + (2 * ip (lc 8 1 A) (lc 8 1 e) / b_cc - 2 * ip (lc 8 1 X) (lc 8 1 e) - ip (lc 8 1 e) (lc 8 1 e) / b_cc)) ≤ Af b_th b_V f f
  have R := b_rough (n.sub o.n)
  --> R : b_cc * ∫ (y : Space), (f y - lc 8 1 X y) ^ 2 ≤ (Af b_th b_V (fun x => f x - lc 8 1 X x) fun x => f x - lc 8 1 X x) + ∑ h ∈ range 8, ∑ j ∈ range (b_nJ h), b_fw h j * (ip (b_p h j) fun x => f x - lc 8 1 X x) ^ 2
  have u (h l) := And.intro (O h l).n.b (x h l); have v (h l) := And.intro (O h l).b (a h l); have w (h l) := And.intro (B h l) (b h l)
  --> u : ∀ h < 8, BI (X h) ∧ Ev h (X h);  v : ∀ h < 8, BI (A h) ∧ Ev h (A h)
  --> w : ∀ h < 8, BI (e h) ∧ Ev h (e h)
  rw [blk8 v u, blk8 v v, blk8 v w, blk8 u w, blk8 w w, ipl B n.b] at G
  --> G : … + 2 * ∑ i ∈ range 8, 1 i * ip (e i) f + (∑ h ∈ range 8, ip (A h) (X h) - (∑ h ∈ range 8, ip (A h) (A h)) / b_cc + ((2 * ∑ h ∈ range 8, ip (A h) (e h)) / b_cc - 2 * ∑ h ∈ range 8, ip (X h) (e h) - (∑ h ∈ range 8, ip (e h) (e h)) / b_cc)) ≤ Af b_th b_V f f
  have D {h j} (p : h < 8) (q : j < b_nJ h) : ip (b_p h j) (fun y => f y - lc 8 1 X y) = ip (b_p h j) f - ip (X h) (b_p h j) := by
    have P := (b_po p j (b_jA p q)).n.b
    --> P : BI (b_p h j)
    refine (((P.h n.b).sub (o.n.b.h P)).eq fun y => by ring).trans ?_
    --> ⊢ ip (b_p h j) f - ip (lc 8 1 X) (b_p h j) = ip (b_p h j) f - ip (X h) (b_p h j)
    rw [ipl (fun h l => (u h l).1) P, s1 p fun k l e => by rw [ip_zero (x k l) (b_pe p j (b_jA p q)).1 l p e, mul_zero]]; /-> ⊢ ip (b_p h j) f - 1 h * ip (X h) (b_p h j) = ip (b_p h j) f - ip (X h) (b_p h j) -/ simp
  rw [scr fun h p => scr fun j q => by rw [D p q]] at R
  --> R : … ≤ … + ∑ i ∈ range 8, ∑ i_1 ∈ range (b_nJ i), b_fw i i_1 * (ip (b_p i i_1) f - ip (X i) (b_p i i_1)) ^ 2
  have S := sle M
  --> S : ∑ i ∈ range 8, ((∑ b ∈ range b_nM, ∑ c ∈ range b_nM, (if b_oc b = i then ip (b_ph b) f else 0) * b_hh b c * if b_oc c = i then ip (b_ph c) f else 0) + ∑ j ∈ range (b_nJ i), b_fw i j * (ip (b_p i j) f - ip (X i) (b_p i j)) ^ 2) ≤ ∑ i ∈ range 8, (2 * ip (e i) f + (ip (A i) (X i) - ip (A i) (A i) / b_cc + (2 * ip (A i) (e i) / b_cc - 2 * ip (X i) (e i) - ip (e i) (e i) / b_cc)))
  have T : Qf (fun a b : Fin b_nM => b_hh a b) (fun a => ip (b_ph a) f) = ∑ h ∈ range 8, ∑ b ∈ range b_nM, ∑ c ∈ range b_nM, (if b_oc b = h then ip (b_ph b) f else 0) * b_hh b c * (if b_oc c = h then ip (b_ph c) f else 0) := by
    rw [← sum3]; simp only [Qf, sum_range (n := b_nM)]; refine sum_congr rfl fun a _ => sum_congr rfl fun b _ => ?_
    --> a : Fin b_nM;  x✝¹ : a ∈ univ;  b : Fin b_nM;  x✝ : b ∈ univ
    --> ⊢ ip (b_ph ↑a) f * b_hh ↑a ↑b * ip (b_ph ↑b) f = ∑ c ∈ range 8, (if b_oc ↑a = c then ip (b_ph ↑a) f else 0) * b_hh ↑a ↑b * if b_oc ↑b = c then ip (b_ph ↑b) f else 0
    rw [s1 (b_hoc a a.2) fun h _ e => by simp [e.symm]]
    --> ⊢ … = (if b_oc ↑a = b_oc ↑a then ip (b_ph ↑a) f else 0) * b_hh ↑a ↑b * if b_oc ↑b = b_oc ↑a then ip (b_ph ↑b) f else 0
    by_cases e : b_oc a = b_oc b
    --> B : ∀ h < 8, BI (e✝ h);  b✝ : ∀ h < 8, Ev h (e✝ h)
    --> M : ∀ h < 8, … ≤ 2 * ip (e✝ h) f + (… + (2 * ip (A h) (e✝ h) / b_cc - 2 * ip (X h) (e✝ h) - ip (e✝ h) (e✝ h) / b_cc))
    --> G : … + 2 * ∑ i ∈ range 8, 1 i * ip (e✝ i) f + (… + ((2 * ∑ h ∈ range 8, ip (A h) (e✝ h)) / b_cc - 2 * ∑ h ∈ range 8, ip (X h) (e✝ h) - (∑ h ∈ range 8, ip (e✝ h) (e✝ h)) / b_cc)) ≤ Af b_th b_V f f
    --> w : ∀ h < 8, BI (e✝ h) ∧ Ev h (e✝ h)
    --> S : … ≤ ∑ i ∈ range 8, (2 * ip (e✝ i) f + (… + (2 * ip (A i) (e✝ i) / b_cc - 2 * ip (X i) (e✝ i) - ip (e✝ i) (e✝ i) / b_cc)))
    --> e : b_oc ↑a = b_oc ↑b
    · simp [e]
    --> B : ∀ h < 8, BI (e✝ h);  b✝ : ∀ h < 8, Ev h (e✝ h)
    --> M : ∀ h < 8, … ≤ 2 * ip (e✝ h) f + (… + (2 * ip (A h) (e✝ h) / b_cc - 2 * ip (X h) (e✝ h) - ip (e✝ h) (e✝ h) / b_cc))
    --> G : … + 2 * ∑ i ∈ range 8, 1 i * ip (e✝ i) f + (… + ((2 * ∑ h ∈ range 8, ip (A h) (e✝ h)) / b_cc - 2 * ∑ h ∈ range 8, ip (X h) (e✝ h) - (∑ h ∈ range 8, ip (e✝ h) (e✝ h)) / b_cc)) ≤ Af b_th b_V f f
    --> w : ∀ h < 8, BI (e✝ h) ∧ Ev h (e✝ h)
    --> S : … ≤ ∑ i ∈ range 8, (2 * ip (e✝ i) f + (… + (2 * ip (A i) (e✝ i) / b_cc - 2 * ip (X i) (e✝ i) - ip (e✝ i) (e✝ i) / b_cc)))
    --> e : ¬b_oc ↑a = b_oc ↑b
    obtain ⟨p, q⟩ := xr_can _ (b_hoc a a.2) _ (b_hoc b b.2)
    --> p : xr (b_oc ↑a) (b_oc ↑b) = 0 ↔ b_oc ↑a = b_oc ↑b
    --> q : ∀ c < 8, xr c (b_oc ↑a) = xr c (b_oc ↑b) ↔ b_oc ↑a = b_oc ↑b
    rw [b_hh, sz fun c l => by simp [b_Y, b_X, q _ (b_hoc c l), e]]; /-> ⊢ ip (b_ph ↑a) f * ((0 + 2 * if b_X ↑a ↑b = 0 then ∑ k ∈ range (b_fz 0 ↑a ↑b), b_al k * b_fd (b_fr 0 ↑a ↑b + k) else 0) + (6 - 1) * b_x1 ↑a ↑b - if ↑a = ↑b then 2 * (6 - 1) * b_x0 + b_x2 ↑a else 0) * ip (b_ph ↑b) f = … * ((0 + 2 * if b_X ↑a ↑b = 0 then ∑ k ∈ range (b_fz 0 ↑a ↑b), b_al k * b_fd (b_fr 0 ↑a ↑b + k) else 0) + (6 - 1) * b_x1 ↑a ↑b - if ↑a = ↑b then 2 * (6 - 1) * b_x0 + b_x2 ↑a else 0) * … -/ simp [b_X, p, e, b_x1, ne_of_apply_ne _ e]
  simp only [sum_add_distrib, sum_sub_distrib, ← sum_div, ← mul_sum, Pi.one_apply, one_mul] at S G
  --> G : … + 2 * ∑ x ∈ range 8, ip (e x) f + … ≤ Af b_th b_V f f
  rw [T, ← af_self]; /-> ⊢ (∑ h ∈ range 8, ∑ b ∈ range b_nM, ∑ c ∈ range b_nM, (if b_oc b = h then ip (b_ph b) f else 0) * b_hh b c * if b_oc c = h then ip (b_ph c) f else 0) ≤ Af b_th b_V f f -/ linarith
theorem b_lower {l f} (H : Nuc l ![4, 1, 1] RN) (s : (molecule 6 3 l).IsState f) : b_En + nuclearRepulsion l ≤ (molecule 6 3 l).energy f := by
  have A : -b_ec ≤ EB b_th b_V (fun y => 1 / b_R y) f := lower (n := 6 - 2) s b_Vb b_Wb (φ := fun a : Fin b_nM => b_ph a) (fun a => b_phb b_S a.2)
    ((psd_pk.1 b_hS).of fun a b => by
      --> a b : Fin b_nM
      --> ⊢ dl a b - ∫ (y : Space), b_ph (↑a) y * b_ph (↑b) y = ↑(eqn ↑a ↑b) - ∑ k ∈ range (b_sl ↑a), b_co (↑a) k * ∑ l ∈ range (b_sl ↑b), b_co (↑b) l * b_G 3 3 (b_sp (↑a) k) (b_sp (↑b) l)
      congr 1; simp [dl, eqn, Fin.val_inj]
      --> ⊢ ∫ (y : Space), b_ph (↑a) y * b_ph (↑b) y = ∑ k ∈ range (b_sl ↑a), b_co (↑a) k * ∑ l ∈ range (b_sl ↑b), b_co (↑b) l * b_G 3 3 (b_sp (↑a) k) (b_sp (↑b) l)
      exact (ipb (fun k l => b_Pb (b_S a a.2 k l).1) (fun k l => b_Pb (b_S b b.2 k l).1) _ _).trans (scr fun k u => congrArg _ (scr fun l v => congrArg _ (b_Gh 3 3 (b_S a a.2 k u).1 (b_S b b.2 l v).1).2)))
    b_oneb b_pair fun ν S g G sy T r => by
      --> ν : ℝ;  S g : Fin b_nM → Fin b_nM → ℝ;  G : Fin b_nM → Fin b_nM → Fin b_nM → Fin b_nM → ℝ
      --> sy : ∀ (a b : Fin b_nM), S a b = S b a;  T : PK fun a b => dl a b - S a b
      --> r : RDM (↑(6 - 2) + 2) ν S g G
      --> ⊢ -b_ec * ν ≤ ∑ a, ∑ b, b_hh ↑a ↑b * g a b + (∑ p, ∑ q, b_L p q * G p.1 p.2 q.1 q.2) / 2
      have r : RDM 6 ν S g G := by convert r; /-> ⊢ 6 = ↑(6 - 2) + 2 -/ norm_num
      linarith [b_alg sy T r, b_alg2 r]
  have h0 := b_hrad 0 two_pos; have h1 := b_hrad 1 one_lt_two
  --> h0 : 0 ≤ b_ep 0 ∧ b_Z 0 ≤ gA 35000 * (b_fc 0 - b_ft 0 (gA 35000)) ∧ ∀ j < 35000, b_Z 0 ≤ b_enc 0 (-1) (gA j) (gA (j + 1)) + b_ep 0 / gA (j + 1)
  --> h1 : 0 ≤ b_ep 1 ∧ b_Z 1 ≤ gA 35000 * (b_fc 1 - b_ft 1 (gA 35000)) ∧ ∀ j < 35000, b_Z 1 ≤ b_enc 1 (-1) (gA j) (gA (j + 1)) + b_ep 1 / gA (j + 1)
  obtain ⟨c1, c2, c3, c4⟩ := b_hsc
  --> c1 : 0 < b_sc;  c2 : 0 < b_oa 0;  c3 : b_oa 1 = 0;  c4 : b_th ≤ 1 - 8 * (b_ep 0 + 2 * b_ep 1)
  have B := en_lo (up := 3) (θ := b_th) H (.cs s.1 s.2.1) s.2.2.2 b_Vb b_Wb ![b_ep 0, b_ep 1, b_ep 1] (fun n => by fin_cases n; exacts [h0.1, h1.1, h1.1]) (by simp [Fin.sum_univ_three]; linarith) b_c0 fun x g => by
    --> x : Cf 6;  g : Gen RN x
    --> ⊢ PB b_V (fun y => 1 / b_R y) x + b_c0 ≤ (ps fun i j => 1 / ‖x i - x j‖) - ∑ i, ∑ n, ![4, 1, 1] n / ‖x i - RN n‖ + ∑ i, ∑ n, ![b_ep 0, b_ep 1, b_ep 1] n / ‖x i - RN n‖ ^ 2
    have a := ps_le fun i j e => (b_Rr (norm_nonneg _)).2 (g.2 i j e)
    --> a : (ps fun i j => 1 / b_f0 2 ‖x i - x j‖ + b_sc * rexp (-b_oa 0 * ‖x i - x j‖ ^ 2)) ≤ ps fun i j => 1 / ‖x i - x j‖ + b_e0c
    have b := mul_le_mul_of_nonneg_left (onsager c2 (b_oz 0) (6 / 8) x) c1.le
    --> b : b_sc * (6 / 8 * ∑ i, sG (b_oa 0) (b_oz 0) 0 (x i) - ↑6 / 2 - 4 * (6 / 8) ^ 2 * ∏ d ∈ range 3, (1 + ga (b_oa 0) (b_oz 0 d * 2.507) (-(b_oz 0 d * 2.507)))) ≤ b_sc * ps fun i j => rexp (-b_oa 0 * ‖x i - x j‖ ^ 2)
    have c (i) : b_V (x i) ≤ b_sc * (6 / 8) * sG (b_oa 0) (b_oz 0) 0 (x i) + 8 * b_vc 1 - ∑ n, (![4, 1, 1] n : ℝ) / ‖x i - RN n‖ + ∑ n, ![b_ep 0, b_ep 1, b_ep 1] n / ‖x i - RN n‖ ^ 2 := by
      have u := b_radU h0 (by norm_num) (g.1 i 0); have v := b_radU h1 (by norm_num) (g.1 i 1); have w := b_radU h1 (by norm_num) (g.1 i 2)
      --> u : b_Z 0 / ‖x i - RN 0‖ ≤ b_f0 0 ‖x i - RN 0‖ + b_ep 0 / ‖x i - RN 0‖ ^ 2
      --> v : b_Z 1 / ‖x i - RN 1‖ ≤ b_f0 1 ‖x i - RN 1‖ + b_ep 1 / ‖x i - RN 1‖ ^ 2
      --> w : b_Z 1 / ‖x i - RN 2‖ ≤ b_f0 1 ‖x i - RN 2‖ + b_ep 1 / ‖x i - RN 2‖ ^ 2
      rw [b_Vs, show sG (b_oa 1) (b_oz 1) 0 (x i) = 8 by norm_num [sG, c3, ga], b_sc]
      --> ⊢ b_vc 0 * sG (b_oa 0) (b_oz 0) 0 (x i) + b_vc 1 * 8 - b_f0 0 ‖x i - RN 0‖ - (b_f0 1 ‖x i - RN 1‖ + b_f0 1 ‖x i - RN 2‖) ≤ 8 * b_vc 0 / 6 * (6 / 8) * sG (b_oa 0) (b_oz 0) 0 (x i) + 8 * b_vc 1 - ∑ n, ![4, 1, 1] n / ‖x i - RN n‖ + …
      simp [b_Z, Fin.sum_univ_three] at u v w ⊢; linarith
    have d := sum_le_sum (s := univ) fun i _ => c i
    --> d : ∑ i, b_V (x i) ≤ ∑ i, (b_sc * (6 / 8) * sG (b_oa 0) (b_oz 0) 0 (x i) + 8 * b_vc 1 - ∑ n, ![4, 1, 1] n / ‖x i - RN n‖ + ∑ n, ![b_ep 0, b_ep 1, b_ep 1] n / ‖x i - RN n‖ ^ 2)
    simp only [ps_add, mul_comm b_sc, ps_mul, ps_const] at a
    --> a : (ps fun i j => 1 / b_f0 2 ‖x i - x j‖) + (ps fun i j => rexp (-b_oa 0 * ‖x i - x j‖ ^ 2)) * b_sc ≤ (ps fun i j => 1 / ‖x i - x j‖) + ↑6 * (↑6 - 1) / 2 * b_e0c
    simp only [sum_add_distrib, sum_sub_distrib, ← mul_sum, sum_const, card_univ, Fintype.card_fin, nsmul_eq_mul] at d
    --> d : ∑ i, b_V (x i) ≤ b_sc * (6 / 8) * ∑ i, sG (b_oa 0) (b_oz 0) 0 (x i) + 8 * (↑6 * b_vc 1) - ∑ x_1, ∑ n, ![4, 1, 1] n / ‖x x_1 - RN n‖ + ∑ x_1, ∑ n, ![b_ep 0, b_ep 1, b_ep 1] n / ‖x x_1 - RN n‖ ^ 2
    simp only [PB, b_R, b_c0, gx_eq]; push_cast at a b d ⊢; linarith
  --> B : EB b_th b_V (fun y => 1 / b_R y) f + b_c0 + nuclearRepulsion l ≤ (molecule 6 3 l).energy f
  linarith [b_hE]
end
noncomputable section
def c_H (i L : ℕ) : ℝ → ℝ := lc L (fun s => c_tk (c_fo i + s)) fun s => tm (c_fn i) (c_fa i) (c_tc (c_fo i + s))
def c_F (i : ℕ) := c_H i (c_len i)
def c_P (u p : ℕ) : Space → ℝ := lc (c_ql p) (c_qc p) fun t y => ∏ d : Fin 3, Dd (eqn d u) (c_F (c_qi p t d)) (y d)
def c_V : Space → ℝ := lc c_nV c_vc fun k => sG (c_oa k) (c_oz k) 0
def c_A (p : ℕ) (y : Space) : ℝ := -c_th / 2 * ∑ u ∈ range 3, c_P u p y + c_V y * c_P 3 p y
def c_R (y : Space × Space) : ℝ := c_f0 2 ‖y.1 - y.2‖
def c_w (k : ℕ) (d : Fin 3) : ℕ := ![c_vx k, c_vx k, c_vz k] d
def c_Wt (k : ℕ) : Prop := k < c_nF ∧ c_fp k = 0 ∧ c_fn k = 0
def c_ph (a : ℕ) : Space → ℝ := lc (c_sl a) (c_co a) fun k => c_P 3 (c_sp a k)
def c_I2 (g : ℝ) (i j k l : ℕ) (p : ℝ × ℝ) : ℝ := ga g p.1 p.2 * (c_F i p.1 * c_F j p.1 * (c_F k p.2 * c_F l p.2))
def c_SP : Prop := ∀ a < c_nM, ∀ k < c_sl a, c_sp a k < c_nQ ∧ c_pc (c_sp a k) = c_oc a
variable [FF] {i j k l p q d e : ℕ}
lemma c_pg (h : i < c_nB) (L) : PG (c_H i L) := by unfold c_H lc; /-> ⊢ PG fun y => ∑ i_1 ∈ range L, (fun s => c_tk (c_fo i + s)) i_1 * (fun s => tm (c_fn i) (c_fa i) (c_tc (c_fo i + s))) i_1 y -/ exact PG.sum fun _ _ => .c (.t _ (c_hb i h).2 _) _
lemma c_mir (h : i < c_nF) (x) : c_F i x = c_fm i / 2 * (c_H i (c_fl i) x + sn (c_fp i) * c_H i (c_fl i) (-x)) := by
  have S := sn_sq (c_fp i)
  --> S : sn (c_fp i) * sn (c_fp i) = 1
  obtain ⟨-, -, -, ⟨a, b, c⟩ | ⟨a, b, c⟩⟩ := c_hf i h
  --> a : c_fm i = 1;  b : c_fn i % 2 = c_fp i;  c : ∀ s < c_fl i, c_tcd (c_fo i + s) = 0
  · simp only [c_F, c_len, a, one_mul, c_H, lc, mul_sum, ← sum_add_distrib]
    --> ⊢ ∑ x_1 ∈ range (c_fl i), c_tk (c_fo i + x_1) * tm (c_fn i) (c_fa i) (c_tc (c_fo i + x_1)) x = ∑ i_1 ∈ range (c_fl i), ↑1 / 2 * (c_tk (c_fo i + i_1) * tm (c_fn i) (c_fa i) (c_tc (c_fo i + i_1)) x + sn (c_fp i) * (c_tk (c_fo i + i_1) * tm (c_fn i) (c_fa i) (c_tc (c_fo i + i_1)) (-x)))
    refine scr fun s k => ?_
    --> s : ℕ;  k : s < c_fl i
    --> ⊢ c_tk (c_fo i + s) * tm (c_fn i) (c_fa i) (c_tc (c_fo i + s)) x = ↑1 / 2 * (c_tk (c_fo i + s) * tm (c_fn i) (c_fa i) (c_tc (c_fo i + s)) x + sn (c_fp i) * (c_tk (c_fo i + s) * tm (c_fn i) (c_fa i) (c_tc (c_fo i + s)) (-x)))
    simp only [tm, c_tc, c s k, zero_mul, ga_neg, neg_zero]; rw [neg_pow, neg_one_pow_eq_pow_mod_two, b, ← sn]; /-> ⊢ c_tk (c_fo i + s) * (x ^ c_fn i * ga (c_fa i) 0 x) = ↑1 / 2 * (c_tk (c_fo i + s) * (x ^ c_fn i * ga (c_fa i) 0 x) + sn (c_fp i) * (c_tk (c_fo i + s) * (sn (c_fp i) * x ^ c_fn i * ga (c_fa i) 0 x))) -/ grind
  --> a : c_fm i = 2;  b : c_fn i = 0
  --> c : ∀ s < c_fl i, c_tcd (c_fo i + (c_fl i + s)) = -c_tcd (c_fo i + s) ∧ c_tk (c_fo i + (c_fl i + s)) = sn (c_fp i) * c_tk (c_fo i + s)
  · simp only [c_F, c_len, a, two_mul, c_H, lc, sum_range_add, mul_sum, ← sum_add_distrib]
    --> ⊢ ∑ x_1 ∈ range (c_fl i), (c_tk (c_fo i + x_1) * tm (c_fn i) (c_fa i) (c_tc (c_fo i + x_1)) x + c_tk (c_fo i + (c_fl i + x_1)) * tm (c_fn i) (c_fa i) (c_tc (c_fo i + (c_fl i + x_1))) x) = ∑ i_1 ∈ range (c_fl i), ↑2 / 2 * (c_tk (c_fo i + i_1) * tm (c_fn i) (c_fa i) (c_tc (c_fo i + i_1)) x + sn (c_fp i) * (c_tk (c_fo i + i_1) * tm (c_fn i) (c_fa i) (c_tc (c_fo i + i_1)) (-x)))
    refine scr fun s k => ?_
    --> s : ℕ;  k : s < c_fl i
    --> ⊢ c_tk (c_fo i + s) * tm (c_fn i) (c_fa i) (c_tc (c_fo i + s)) x + c_tk (c_fo i + (c_fl i + s)) * tm (c_fn i) (c_fa i) (c_tc (c_fo i + (c_fl i + s))) x = ↑2 / 2 * (c_tk (c_fo i + s) * tm (c_fn i) (c_fa i) (c_tc (c_fo i + s)) x + sn (c_fp i) * (c_tk (c_fo i + s) * tm (c_fn i) (c_fa i) (c_tc (c_fo i + s)) (-x)))
    simp [tm, c_tc, c s k, b, ga_neg]; /-> ⊢ sn (c_fp i) * c_tk (c_fo i + s) * ga (c_fa i) (-(c_tcd (c_fo i + s) * 2.507)) x = sn (c_fp i) * (c_tk (c_fo i + s) * ga (c_fa i) (-(c_tcd (c_fo i + s) * 2.507)) x) -/ ring
lemma c_par0 (h : i < c_nF) (x) : c_F i (-x) = sn (c_fp i) * c_F i x := by
  have S := sn_sq (c_fp i); rw [c_mir h, c_mir h, neg_neg]; /-> S : sn (c_fp i) * sn (c_fp i) = 1  ⊢ ↑(c_fm i) / 2 * (c_H i (c_fl i) (-x) + sn (c_fp i) * c_H i (c_fl i) x) = sn (c_fp i) * (↑(c_fm i) / 2 * (c_H i (c_fl i) x + sn (c_fp i) * c_H i (c_fl i) (-x))) -/ grind
lemma c_mird (h : i < c_nB) (d x) : Dd d (c_F i) x = c_fm i / 2 * (Dd d (c_H i (c_fl i)) x + sn (c_fp i) * Dd d (c_H i (c_fl i)) (-x)) :=
  dd_mir (c_pg h _) (c_mir (c_hb i h).1) d x
lemma c_par (h : i < c_nB) (d x) : Dd d (c_F i) (-x) = sn (c_fp i) * Dd d (c_F i) x := by
  have S := sn_sq (c_fp i); rw [c_mird h, c_mird h, neg_neg]; /-> S : sn (c_fp i) * sn (c_fp i) = 1  ⊢ ↑(c_fm i) / 2 * (Dd d (c_H i (c_fl i)) (-x) + sn (c_fp i) * Dd d (c_H i (c_fl i)) x) = sn (c_fp i) * (↑(c_fm i) / 2 * (Dd d (c_H i (c_fl i)) x + sn (c_fp i) * Dd d (c_H i (c_fl i)) (-x))) -/ grind
lemma c_fle (h : i < c_nF) : c_fl i ≤ c_len i := by obtain ⟨-, -, -, a | a⟩ := c_hf i h <;> rw [c_len, a.1] <;> omega
lemma c_pr (hi : i < c_nF) (hj : j < c_nF) {L} (hL : L ≤ c_len i) (u v : ℕ → ℝ) (x) :
    (∑ s ∈ range L, c_tk (c_fo i + s) * ga (c_fa i) (c_tc (c_fo i + s)) x * u s) * (∑ t ∈ range (c_len j), c_tk (c_fo j + t) * ga (c_fa j) (c_tc (c_fo j + t)) x * v t) =
    ∑ s ∈ range L, ∑ t ∈ range (c_len j), c_PK (c_fo i + s) (c_fo j + t) * (u s * v t * ga (c_fa i + c_fa j) (c_PC (c_fo i + s) (c_fo j + t)) x) := by
  rw [sum_mul_sum]; refine scr fun s a => scr fun t b => ?_
  --> s : ℕ;  a : s < L;  t : ℕ;  b : t < c_len j
  --> ⊢ c_tk (c_fo i + s) * ga (c_fa i) (c_tc (c_fo i + s)) x * u s * (c_tk (c_fo j + t) * ga (c_fa j) (c_tc (c_fo j + t)) x * v t) = c_PK (c_fo i + s) (c_fo j + t) * (u s * v t * ga (c_fa i + c_fa j) (c_PC (c_fo i + s) (c_fo j + t)) x)
  simp only [c_PK, c_PC, (c_hf i hi).2.2.1 s (by omega), (c_hf j hj).2.2.1 t b, dv_eq, gx_eq]
  --> ⊢ … = c_tk (c_fo i + s) * c_tk (c_fo j + t) * ga (c_fa i * c_fa j / (c_fa i + c_fa j)) (c_tc (c_fo j + t)) (c_tc (c_fo i + s)) * (u s * v t * ga (c_fa i + c_fa j) ((c_fa i * c_tc (c_fo i + s) + c_fa j * c_tc (c_fo j + t)) / (c_fa i + c_fa j)) x)
  linear_combination c_tk (c_fo i + s) * c_tk (c_fo j + t) * u s * v t * ga_mul (c_hf i hi).1 (c_hf j hj).1 (c_tc (c_fo i + s)) (c_tc (c_fo j + t)) x
lemma c_pr0 (hi : i < c_nF) (hj : j < c_nF) {L} (hL : L ≤ c_len i) (x) : c_H i L x * c_F j x =
    ∑ s ∈ range L, ∑ t ∈ range (c_len j), c_PK (c_fo i + s) (c_fo j + t) * tm (c_fn i + c_fn j) (c_fa i + c_fa j) (c_PC (c_fo i + s) (c_fo j + t)) x := by
  simp only [tm, pow_add]; rw [← c_pr hi hj hL]; simp only [c_F, c_H, lc, tm]; /-> ⊢ (∑ i_1 ∈ range L, c_tk (c_fo i + i_1) * (x ^ c_fn i * ga (c_fa i) (c_tc (c_fo i + i_1)) x)) * ∑ i ∈ range (c_len j), c_tk (c_fo j + i) * (x ^ c_fn j * ga (c_fa j) (c_tc (c_fo j + i)) x) = (∑ s ∈ range L, c_tk (c_fo i + s) * ga (c_fa i) (c_tc (c_fo i + s)) x * x ^ c_fn i) * ∑ t ∈ range (c_len j), c_tk (c_fo j + t) * ga (c_fa j) (c_tc (c_fo j + t)) x * x ^ c_fn j -/ congr 1 <;> sc <;> ring
lemma c_Jh (hd : d < 2) (he : e < 2) (hi : i < c_nB) (hj : j < c_nB) (hk : c_Wt k) (hl : c_Wt l) :
    HI volume (fun x => Dd d (c_F i) x * Dd e (c_F j) x * (c_F k x * c_F l x)) (c_J d e i j k l) := by
  obtain ⟨i1, i2⟩ := c_hb i hi; obtain ⟨j1, j2⟩ := c_hb j hj
  --> i1 : i < c_nF;  i2 : 0 < c_fa i;  j1 : j < c_nF;  j2 : 0 < c_fa j
  have T := HI.sr (n := c_fl i) fun s _ => HI.sr (n := c_len j) fun t _ => (HI.sr (n := c_len k) fun u _ => HI.sr (n := c_len l) fun v _ =>
    (HI.sr (n := 4 * d + 1) fun p _ => HI.sr (n := 4 * e + 1) fun q _ =>
    (tm_ga ((c_fn i + p - 2 * d) + (c_fn j + q - 2 * e)) (add_pos i2 j2) (add_nonneg (c_hf k hk.1).1 (c_hf l hl.1).1) (c_PC (c_fo i + s) (c_fo j + t)) (c_PC (c_fo k + u) (c_fo l + v))).c
      (dco d (c_fn i) (c_fa i) (c_tc (c_fo i + s)) p * dco e (c_fn j) (c_fa j) (c_tc (c_fo j + t)) q)).c (c_PK (c_fo k + u) (c_fo l + v))).c (c_PK (c_fo i + s) (c_fo j + t))
  have U := T.of (g := fun x => Dd d (c_H i (c_fl i)) x * Dd e (c_F j) x * (c_F k x * c_F l x)) (fun x => by
    --> x : ℝ  ⊢ (long)
    rw [c_F, c_H, c_H, dd_lc hd, dd_lc he, c_pr i1 j1 (c_fle i1), c_F, c_pr0 hk.1 hl.1 le_rfl, hk.2.2, hl.2.2, sum_mul]; sc; rw [sum_mul]; sc
    --> a✝¹ : x✝¹ ∈ range (c_fl i);  a✝ : x✝ ∈ range (c_len j)  ⊢ (long)
    rw [mul_assoc, mul_sum]; congr 1; sc; rw [mul_sum]; sc; rw [sum_mul_sum]; simp only [sum_mul, mul_sum, tm]; sc; ring) rfl
  have S := sn_sq (c_fp j)
  --> S : sn (c_fp j) * sn (c_fp j) = 1
  refine (U.half (Measure.measurePreserving_neg _) (c_fm i) (sn (c_fp i) * sn (c_fp j)) fun _ => rfl).of (fun x => ?_) ?_
  --> x : ℝ
  --> ⊢ … = ↑(c_fm i) / 2 * (Dd d (c_H i (c_fl i)) x * Dd e (c_F j) x * (c_F k x * c_F l x) + sn (c_fp i) * sn (c_fp j) * (Dd d (c_H i (c_fl i)) (-x) * Dd e (c_F j) (-x) * (c_F k (-x) * c_F l (-x))))
  · simp only [c_mird hi, c_par hj, c_par0 hk.1, c_par0 hl.1, hk.2.1, hl.2.1, sn0]; clear T U; /-> ⊢ ↑(c_fm i) / 2 * (Dd d (c_H i (c_fl i)) x + sn (c_fp i) * Dd d (c_H i (c_fl i)) (-x)) * Dd e (c_F j) x * (c_F k x * c_F l x) = ↑(c_fm i) / 2 * (… + sn (c_fp i) * sn (c_fp j) * (Dd d (c_H i (c_fl i)) (-x) * (sn (c_fp j) * Dd e (c_F j) x) * (1 * c_F k x * (1 * c_F l x)))) -/ grind
  clear T U
  unfold c_J; split_ifs with h
  swap
  --> h : ¬c_fp i = c_fp j  ⊢ (long)
  · have := (c_hf i i1).2.1; have := (c_hf j j1).2.1
    --> this✝ : c_fp i < 2;  this : c_fp j < 2  ⊢ (long)
    rw [show sn (c_fp i) * sn (c_fp j) = -1 by simp [sn, ← pow_add, show c_fp i + c_fp j = 1 by omega]]; simp
  --> h : c_fp i = c_fp j  ⊢ (long)
  rw [h, S, add_self_div_two, one_mul]; unfold c_J0; dsimp only; congr 1
  rw [mul_sum]; refine scr fun s a => ?_; rw [mul_sum]; refine scr fun t b => ?_
  --> s : ℕ;  a : s < c_fl i;  t : ℕ;  b : t < c_len j  ⊢ (long)
  have M (u v x : ℝ) : (if d + e + c_fn i + c_fn j = 0 then x else x * c_MM d e (c_fn i) (c_fn j) (c_fo i + s) (c_fo j + t) u v) = x * ∑ p ∈ range (4 * d + 1), ∑ q ∈ range (4 * e + 1),
      dco d (c_fn i) (c_fa i) (c_tc (c_fo i + s)) p * dco e (c_fn j) (c_fa j) (c_tc (c_fo j + t)) q * mom u v ((c_fn i + p - 2 * d) + (c_fn j + q - 2 * e)) := by
    simp only [c_MM, c_dc, (c_hf i i1).2.2.1 s (a.trans_le (c_fle i1)), (c_hf j j1).2.2.1 t b, mo_eq, Nat.add_eq_zero_iff]
    split_ifs with a b
    --> a : ((d = 0 ∧ e = 0) ∧ c_fn i = 0) ∧ c_fn j = 0
    --> ⊢ x = x * ∑ x ∈ range (4 * d + 1), ∑ x_1 ∈ range (4 * e + 1), dco d (c_fn i) (c_fa i) (c_tc (c_fo i + s)) x * dco e (c_fn j) (c_fa j) (c_tc (c_fo j + t)) x_1 * mom u v (c_fn i + x - 2 * d + (c_fn j + x_1 - 2 * e))
    · simp [a, dco, mom]
    --> a : ¬(((d = 0 ∧ e = 0) ∧ c_fn i = 0) ∧ c_fn j = 0);  b : d = 0 ∧ e = 0
    --> ⊢ x * mom u v (c_fn i + c_fn j) = x * ∑ x ∈ range (4 * d + 1), ∑ x_1 ∈ range (4 * e + 1), dco d (c_fn i) (c_fa i) (c_tc (c_fo i + s)) x * dco e (c_fn j) (c_fa j) (c_tc (c_fo j + t)) x_1 * mom u v (c_fn i + x - 2 * d + (c_fn j + x_1 - 2 * e))
    · simp [b, dco]
    --> a : ¬(((d = 0 ∧ e = 0) ∧ c_fn i = 0) ∧ c_fn j = 0);  b : ¬(d = 0 ∧ e = 0)
    --> ⊢ x * ∑ x ∈ range (4 * d + 1), ∑ x_1 ∈ range (4 * e + 1), dco d (c_fn i) (c_fa i) (c_tc (c_fo i + s)) x * dco e (c_fn j) (c_fa j) (c_tc (c_fo j + t)) x_1 * mom u v (c_fn i + x - 2 * d + (c_fn j + x_1 - 2 * e)) = x * ∑ x ∈ range (4 * d + 1), ∑ x_1 ∈ range (4 * e + 1), dco d (c_fn i) (c_fa i) (c_tc (c_fo i + s)) x * dco e (c_fn j) (c_fa j) (c_tc (c_fo j + t)) x_1 * mom u v (c_fn i + x - 2 * d + (c_fn j + x_1 - 2 * e))
    · rfl
  simp only [M, hlf, mul_one_div, ga, mul_sum]; sc; /-> a✝³ : x✝³ ∈ range (c_len k);  a✝² : x✝² ∈ range (c_len l);  a✝¹ : x✝¹ ∈ range (4 * d + 1);  a✝ : x✝ ∈ range (4 * e + 1)  ⊢ (long) -/ ring
lemma c_c2h {g} (hg : 0 ≤ g) (hi : i < c_nB) (hj : j < c_nB) (hk : k < c_nB) (hl : l < c_nB) : HI volume (c_I2 g i j k l) (c_c2 i j k l g) := by
  obtain ⟨i1, i2⟩ := c_hb i hi; obtain ⟨j1, j2⟩ := c_hb j hj; obtain ⟨k1, k2⟩ := c_hb k hk; obtain ⟨l1, l2⟩ := c_hb l hl
  --> i1 : i < c_nF;  i2 : 0 < c_fa i;  j1 : j < c_nF;  j2 : 0 < c_fa j;  k1 : k < c_nF;  k2 : 0 < c_fa k
  --> l1 : l < c_nF;  l2 : 0 < c_fa l
  have T := HI.sr (n := c_fl i) fun s _ => HI.sr (n := c_len j) fun t _ => (HI.sr (n := c_len k) fun u _ => HI.sr (n := c_len l) fun v _ =>
    (tm_two (c_fn i + c_fn j) (c_fn k + c_fn l) (add_pos i2 j2) (add_pos k2 l2) hg rfl (c_PC (c_fo i + s) (c_fo j + t)) (c_PC (c_fo k + u) (c_fo l + v))).c (c_PK (c_fo k + u) (c_fo l + v))).c (c_PK (c_fo i + s) (c_fo j + t))
  have U := T.of (g := fun p => c_H i (c_fl i) p.1 * c_F j p.1 * (c_F k p.2 * c_F l p.2 * ga g p.1 p.2)) (fun x => by
    --> x : ℝ × ℝ  ⊢ (long)
    rw [c_pr0 i1 j1 (c_fle i1), c_F, c_pr0 k1 l1 le_rfl]; simp only [sum_mul]; sc; simp only [mul_sum]; sc; ring) rfl
  refine (U.half ((Measure.measurePreserving_neg volume).prod (Measure.measurePreserving_neg volume)) (c_fm i) (sn (c_fp i + c_fp j + c_fp k + c_fp l)) fun _ => rfl).of (fun x => ?_) ?_ <;> clear T U
  --> x : ℝ × ℝ
  --> ⊢ c_I2 g i j k l x = ↑(c_fm i) / 2 * (c_H i (c_fl i) x.1 * c_F j x.1 * (c_F k x.2 * c_F l x.2 * ga g x.1 x.2) + sn (c_fp i + c_fp j + c_fp k + c_fp l) * (c_H i (c_fl i) (Prod.map Neg.neg Neg.neg x).1 * c_F j (Prod.map Neg.neg Neg.neg x).1 * (c_F k (Prod.map Neg.neg Neg.neg x).2 * c_F l (Prod.map Neg.neg Neg.neg x).2 * ga g (Prod.map Neg.neg Neg.neg x).1 (Prod.map Neg.neg Neg.neg x).2)))
  · simp only [c_I2, c_mir i1, Prod.map, c_par0 j1, c_par0 k1, c_par0 l1, ga_neg, neg_neg, sn, pow_add]
    --> ⊢ ga g x.1 x.2 * (↑(c_fm i) / 2 * (c_H i (c_fl i) x.1 + (-1) ^ c_fp i * c_H i (c_fl i) (-x.1)) * c_F j x.1 * (c_F k x.2 * c_F l x.2)) = ↑(c_fm i) / 2 * (… + (-1) ^ c_fp i * (-1) ^ c_fp j * (-1) ^ c_fp k * (-1) ^ c_fp l * (c_H i (c_fl i) (-x.1) * ((-1) ^ c_fp j * c_F j x.1) * ((-1) ^ c_fp k * c_F k x.2 * ((-1) ^ c_fp l * c_F l x.2) * ga g x.1 x.2)))
    rcases neg_one_pow_eq_or ℝ (c_fp j) with a | a <;> rcases neg_one_pow_eq_or ℝ (c_fp k) with b | b <;> rcases neg_one_pow_eq_or ℝ (c_fp l) with c | c <;> rw [a, b, c] <;> ring
  rw [c_c2, sn, neg_one_pow_eq_pow_mod_two]; split_ifs with h
  swap
  --> h : ¬(c_fp i + c_fp j + c_fp k + c_fp l) % 2 = 0  ⊢ (long)
  · rw [Nat.mod_two_ne_zero.1 h]; simp
  --> h : (c_fp i + c_fp j + c_fp k + c_fp l) % 2 = 0  ⊢ (long)
  rw [h, pow_zero, add_self_div_two, one_mul]; unfold c_cc2; dsimp only; congr 1
  generalize c_fn i + c_fn j = n, c_fn k + c_fn l = m
  --> n m : ℕ  ⊢ (long)
  have M (a b : ℝ) (h : n = 0 → m = 0 → a = 1) : (if n + m = 0 then b else b * a) = b * a := by split_ifs; rw [h (by omega) (by omega), mul_one]; rfl
  simp only [hlf, mul_one_div, ga, mo_eq]
  rw [mul_sum]; sc; rw [mul_sum]; sc; rw [mul_left_comm]; congr 1; rw [mul_sum]; sc; rw [mul_sum]; sc
  --> a✝³ : x✝³ ∈ range (c_fl i);  a✝² : x✝² ∈ range (c_len j);  a✝¹ : x✝¹ ∈ range (c_len k)
  --> a✝ : x✝ ∈ range (c_len l)  ⊢ (long)
  rw [M _ _ (by rintro rfl rfl; simp [mom]), mul_left_comm]
lemma c_isgh {a c} (h : c_isg i a c p = 1) : i < c_nF ∧ c_fp i = p ∧ c_fn i = 0 ∧ ∀ x, c_F i x = ga a (c * 2.507) x + sn p * ga a (-(c * 2.507)) x := by
  obtain ⟨a1, a2, a3, a4, a5, a6, a7⟩ := of_ite h
  --> a1 : i < c_nF;  a2 : c_fp i = p;  a3 : c_fn i = 0;  a4 : c_fl i = 1;  a5 : c_fa i = a
  --> a6 : c_tcd (c_fo i) = c;  a7 : ↑(c_fm i) * c_tk (c_fo i) = 2
  refine ⟨a1, a2, a3, fun x => ?_⟩
  --> x : ℝ
  simp [c_mir a1, c_H, lc, tm, c_tc, a2, a3, a4, a5, a6, ga_neg]; /-> ⊢ ↑(c_fm i) / 2 * (c_tk (c_fo i) * ga a (c * 2.507) x + sn p * (c_tk (c_fo i) * ga a (-(c * 2.507)) x)) = … -/ grind
lemma c_w1 : c_Wt c_one := ⟨c_hone.1, c_hone.2.2.2.1, c_hone.2.2.1⟩
lemma c_F1 (x) : c_F c_one x = 1 := by simp [c_F, c_H, lc, tm, ga, c_hone]
lemma c_wk (h : k < c_nV) : (∀ d, c_Wt (c_w k d)) ∧ ∀ y : Space, ∏ d, c_F (c_w k d) (y d) = sG (c_oa k) (c_oz k) 0 y := by
  obtain ⟨-, e, a, b⟩ := c_hv k h
  --> e : c_oz k 1 = c_oz k 0;  a : c_isg (c_vx k) (c_oa k) (c_oz k 0) 0 = 1
  --> b : c_isg (c_vz k) (c_oa k) (c_oz k 2) 0 = 1
  have a := c_isgh a; have b := c_isgh b
  --> a : c_vx k < c_nF ∧ c_fp (c_vx k) = 0 ∧ c_fn (c_vx k) = 0 ∧ ∀ (x : ℝ), c_F (c_vx k) x = ga (c_oa k) (c_oz k 0 * 2.507) x + sn 0 * ga (c_oa k) (-(c_oz k 0 * 2.507)) x
  --> b : c_vz k < c_nF ∧ c_fp (c_vz k) = 0 ∧ c_fn (c_vz k) = 0 ∧ ∀ (x : ℝ), c_F (c_vz k) x = ga (c_oa k) (c_oz k 2 * 2.507) x + sn 0 * ga (c_oa k) (-(c_oz k 2 * 2.507)) x
  exact ⟨fun d => by fin_cases d <;> simp [c_Wt, c_w, a, b], by simp [sG, Fin.prod_univ_three, c_w, a, b, e]⟩
lemma c_Vb : BC c_V := .sum fun k h => (BC.const _).mul (sG_bc (c_hv k (mem_range.1 h)).1 _ _)
lemma c_Ve : Ev 0 c_V := .lc (fun k _ => ev_prod (f := fun d x => ga (c_oa k) (c_oz k d * 2.507) x + sn (bt 0 d) * ga (c_oa k) (-(c_oz k d * 2.507)) x) (by simp [ga_neg, add_comm])) _
lemma c_qB (h : p < c_nQ) (t : i < c_ql p) (d : Fin 3) : c_qi p i d < c_nB := (c_hq p h i t d d.2).1
lemma c_Pe (h : p < c_nQ) (u) : Ev (c_pc p) (c_P u p) := .lc (fun t a => ev_prod fun d x => by rw [c_par (c_qB h a d), (c_hq p h t a d d.2).2]) _
lemma c_Ae (h : p < c_nQ) : Ev (c_pc p) (c_A p) := fun d y => by simp [c_A, c_Pe h _ d, c_Ve d, ← mul_sum]; /-> ⊢ -c_th / 2 * (sn (bt (c_pc p) ↑d) * ∑ i ∈ range 3, c_P i p y) + c_V y * (sn (bt (c_pc p) ↑d) * c_P 3 p y) = sn (bt (c_pc p) ↑d) * (-c_th / 2 * ∑ i ∈ range 3, c_P i p y + c_V y * c_P 3 p y) -/ ring
lemma c_P3 (p) : c_P 3 p = lc (c_ql p) (c_qc p) fun t y => ∏ d : Fin 3, c_F (c_qi p t d) (y d) := by simp [c_P, Fin.prod_univ_three, eqn, Dd]
lemma c_Po (h : p < c_nQ) : Op c_th c_V (c_P 3 p) (c_A p) := by
  rw [c_P3]; convert Op.lc c_Vb (fun t a => op_prod c_th c_Vb (f := fun d => c_F (c_qi p t d)) fun d => c_pg (c_qB h a d) _) (c_qc p) using 1
  --> ⊢ c_A p = lc (c_ql p) (c_qc p) fun t y => -c_th / 2 * ∑ u ∈ range 3, ∏ d, Dd (eqn (↑d) u) (c_F (c_qi p t ↑d)) (y.ofLp d) + c_V y * ∏ d, c_F (c_qi p t ↑d) (y.ofLp d)
  ext y; rw [c_A, c_P3]; simp only [c_P, lc]; rw [sum_comm, mul_sum, mul_sum, ← sum_add_distrib]; sc; rw [← mul_sum]; /-> y : Space;  a✝ : x✝ ∈ range (c_ql p)  ⊢ -c_th / 2 * (c_qc p x✝ * ∑ i ∈ range 3, ∏ x, Dd (eqn (↑x) i) (c_F (c_qi p x✝ ↑x)) (y.ofLp x)) + c_V y * (c_qc p x✝ * ∏ x, c_F (c_qi p x✝ ↑x) (y.ofLp x)) = c_qc p x✝ * (-c_th / 2 * ∑ x ∈ range 3, ∏ x_1, Dd (eqn (↑x_1) x) (c_F (c_qi p x✝ ↑x_1)) (y.ofLp x_1) + c_V y * ∏ x, c_F (c_qi p x✝ ↑x) (y.ofLp x)) -/ ring
lemma c_Pb (h : p < c_nQ) : BI (c_P 3 p) := (c_Po h).n.b
lemma c_M3 (u v) (hp : p < c_nQ) (hq : q < c_nQ) {k l : Fin 3 → ℕ} (hk : ∀ d, c_Wt (k d)) (hl : ∀ d, c_Wt (l d)) :
    HI volume (fun y => c_P u p y * c_P v q y * ((∏ d, c_F (k d) (y d)) * ∏ d, c_F (l d) (y d)))
    (∑ s ∈ range (c_ql p), ∑ t ∈ range (c_ql q), c_qc p s * c_qc q t * ∏ d : Fin 3, c_J (eqn d u) (eqn d v) (c_qi p s d) (c_qi q t d) (k d) (l d)) :=
  (HI.sr fun s a => HI.sr fun t b => (HI.sp fun d => c_Jh (eqn_lt d u) (eqn_lt d v) (c_qB hp a d) (c_qB hq b d) (hk d) (hl d)).c (c_qc p s * c_qc q t)).of
    (fun y => by simp only [c_P, lc, prod_mul_distrib]; rw [sum_mul_sum]; simp only [sum_mul]; sc; ring) rfl
lemma c_Gh (u v) (hp : p < c_nQ) (hq : q < c_nQ) : HI volume (fun y => c_P u p y * c_P v q y) (c_G u v p q) :=
  (c_M3 u v hp hq (fun _ => c_w1) fun _ => c_w1).of (by simp [c_F1]) (by simp only [c_G, c_S1, prod_range])
lemma c_GVh (u) (hp : p < c_nQ) (hq : q < c_nQ) : HI volume (fun y => c_P u p y * c_P 3 q y * c_V y) (c_GV u p q) :=
  (HI.sr fun k h => (c_M3 u 3 hp hq (c_wk h).1 fun _ => c_w1).c (c_vc k)).of (fun y => by
    --> ⊢ c_P u p y * c_P 3 q y * c_V y = ∑ i ∈ range c_nV, c_vc i * (c_P u p y * c_P 3 q y * ((∏ d, c_F (c_w i d) (y.ofLp d)) * ∏ d, c_F c_one (y.ofLp d)))
    rw [c_V, lc, mul_sum]; exact scr fun k h => by simp [(c_wk h).2, c_F1]; ring) (by
    --> ⊢ c_GV u p q = ∑ i ∈ range c_nV, c_vc i * ∑ s ∈ range (c_ql p), ∑ t ∈ range (c_ql q), c_qc p s * c_qc q t * ∏ d, c_J (eqn (↑d) u) (eqn (↑d) 3) (c_qi p s ↑d) (c_qi q t ↑d) (c_w i d) c_one
    simp only [c_GV, mul_sum]; rw [sum3]; sc; simp [c_VX, c_VZ, c_w, Fin.prod_univ_three, eqn]; /-> a✝² : x✝² ∈ range c_nV;  a✝¹ : x✝¹ ∈ range (c_ql p);  a✝ : x✝ ∈ range (c_ql q)  ⊢ (long) -/ ring)
lemma c_Smh {h} (a : h < 8) (hi : i < c_nA h) (hj : j < c_nA h) : c_Sm h i j = ip (c_P 3 (c_id h i)) (c_P 3 (c_id h j)) := by
  rw [c_Sm, if_pos ⟨hi, hj⟩]; /-> ⊢ c_G 3 3 (c_id h i) (c_id h j) = ip (c_P 3 (c_id h i)) (c_P 3 (c_id h j)) -/ exact (c_Gh 3 3 (c_hid h a i hi).1 (c_hid h a j hj).1).2.symm
lemma c_Amh {h} (a : h < 8) (hi : i < c_nA h) (hj : j < c_nA h) : c_Am h i j = ip (c_A (c_id h i)) (c_P 3 (c_id h j)) := by
  have p := (c_hid h a i hi).1; have q := (c_hid h a j hj).1
  --> p : c_id h i < c_nQ;  q : c_id h j < c_nQ
  rw [c_Am, if_pos ⟨hi, hj⟩]
  --> ⊢ -c_th / 2 * ∑ u ∈ range 3, c_G u 3 (c_id h i) (c_id h j) + c_GV 3 (c_id h i) (c_id h j) = …
  exact ((((HI.sr fun u _ => c_Gh u 3 p q).c _).add (c_GVh 3 p q)).eq fun y => by rw [c_A, ← sum_mul]; ring).symm
lemma c_ra0 {z} (h : k < c_rn z) : 0 ≤ c_ra z k := by
  unfold c_rn at h; unfold c_ra; split_ifs at h ⊢
  --> h✝ : z = 0;  h : k < c_nK0  ⊢ 0 ≤ c_oa (2 + k)
  exacts [(c_hv _ (by rw [c_nV]; omega)).1, (c_hv _ (by rw [c_nV]; omega)).1, c_hka k h]
lemma c_tay (z) {r x s : ℝ} (h : 0 ≤ r) (a : r ≤ x) (b : x ≤ s) : |c_f0 z x - c_f0 z r - c_f1 z r * (x ^ 2 - r ^ 2)| ≤ c_f2 z r * (s ^ 2 - r ^ 2) ^ 2 := by
  simp only [c_f0, c_f1, c_f2, sum_mul, ← sum_sub_distrib]
  --> ⊢ |∑ x_1 ∈ range (c_rn z), (c_rc z x_1 * rexp (-c_ra z x_1 * x ^ 2) - c_rc z x_1 * rexp (-c_ra z x_1 * r ^ 2) - -c_ra z x_1 * c_rc z x_1 * rexp (-c_ra z x_1 * r ^ 2) * (x ^ 2 - r ^ 2))| ≤ ∑ i ∈ range (c_rn z), c_ra z i ^ 2 * |c_rc z i| * rexp (-c_ra z i * r ^ 2) * (s ^ 2 - r ^ 2) ^ 2
  refine (abs_sum_le_sum_abs _ _).trans (sle fun k l => tay1 _ (c_ra0 l) h a b)
lemma c_tail (z) {r x : ℝ} (h : 0 ≤ r) (a : r ≤ x) : |c_f0 z x - c_fc z| ≤ c_ft z r := by
  simp only [c_f0, c_fc, c_ft, ← sum_sub_distrib]
  --> ⊢ |∑ x_1 ∈ range (c_rn z), (c_rc z x_1 * rexp (-c_ra z x_1 * x ^ 2) - if c_ra z x_1 = 0 then c_rc z x_1 else 0)| ≤ ∑ k ∈ range (c_rn z), if c_ra z k = 0 then 0 else |c_rc z k| * rexp (-c_ra z k * r ^ 2)
  refine (abs_sum_le_sum_abs _ _).trans (sle fun k l => ?_)
  --> k : ℕ;  l : k < c_rn z
  --> ⊢ |c_rc z k * rexp (-c_ra z k * x ^ 2) - if c_ra z k = 0 then c_rc z k else 0| ≤ …
  have := c_ra0 l
  --> this : 0 ≤ c_ra z k
  split_ifs with e; simp [e]; simp only [sub_zero, abs_mul, abs_exp, neg_mul]; /-> e : ¬c_ra z k = 0  ⊢ |c_rc z k| * rexp (-(c_ra z k * x ^ 2)) ≤ |c_rc z k| * rexp (-(c_ra z k * r ^ 2)) -/ gcongr
lemma c_ench (z) {r x s : ℝ} (h : 0 ≤ r) (a : r ≤ x) (b : x ≤ s) : c_enc z (-1) r s ≤ x * c_f0 z x ∧ x * c_f0 z x ≤ c_enc z 1 r s := by
  have := abs_le.1 (enc1 h a b (c_tay z h a b)); simp only [c_enc]; constructor <;> linarith [this.1, this.2]
lemma c_Z0 (z) : 0 ≤ c_Z z := by unfold c_Z; split_ifs <;> norm_num
lemma c_radU {z n} (h : 0 ≤ c_ep z ∧ c_Z z ≤ gA n * (c_fc z - c_ft z (gA n)) ∧ ∀ j < n, c_Z z ≤ c_enc z (-1) (gA j) (gA (j+1)) + c_ep z / gA (j+1)) (hn : 0 < n) {x : ℝ} (p : 0 < x) :
    c_Z z / x ≤ c_f0 z x + c_ep z / x ^ 2 := by
  obtain ⟨e, t, m⟩ := h
  --> e : 0 ≤ c_ep z;  t : c_Z z ≤ gA n * (c_fc z - c_ft z (gA n))
  --> m : ∀ j < n, c_Z z ≤ c_enc z (-1) (gA j) (gA (j + 1)) + c_ep z / gA (j + 1)
  suffices c_Z z ≤ x * c_f0 z x + c_ep z / x by grw [this]; apply le_of_eq; /-> this : c_Z z ≤ x * c_f0 z x + c_ep z / x  ⊢ (x * c_f0 z x + c_ep z / x) / x = c_f0 z x + c_ep z / x ^ 2 -/ field_simp
  rcases srch gA (x := x) (by rw [gA, grid0]; exact p.le) n with a | ⟨j, l, a, b⟩
  --> a : gA n ≤ x
  · have u := (abs_le.1 (c_tail z (gA_nn n) a)).1
    --> u : -c_ft z (gA n) ≤ c_f0 z x - c_fc z
    have g : 0 < gA n := mul_pos (by norm_num) (sub_pos.2 (one_lt_exp_iff.2 (by positivity)))
    have := nonneg_of_mul_nonneg_right ((c_Z0 z).trans t) g
    --> this : 0 ≤ c_fc z - c_ft z (gA n)
    nlinarith [div_nonneg e p.le]
  --> j : ℕ;  l : j < n;  a : gA j ≤ x;  b : x < gA (j + 1)
  · grw [m j l, (c_ench z (gA_nn j) a b.le).1]; /-> ⊢ x * c_f0 z x + c_ep z / gA (j + 1) ≤ x * c_f0 z x + c_ep z / x -/ gcongr
lemma c_Vs (y) : c_V y = c_vc 0 * sG (c_oa 0) (c_oz 0) 0 y + c_vc 1 * sG (c_oa 1) (c_oz 1) 0 y - c_f0 0 ‖y - RN 0‖ - (c_f0 1 ‖y - RN 1‖ + c_f0 1 ‖y - RN 2‖) := by
  rw [c_V, lc, c_nV, sum_range_add, sum_range_add, sum_range_succ, sum_range_one, sub_eq_add_neg, sub_eq_add_neg]
  --> ⊢ … + ∑ x ∈ range c_nK0, c_vc (2 + x) * sG (c_oa (2 + x)) (c_oz (2 + x)) 0 y + ∑ x ∈ range c_nK1, c_vc (2 + c_nK0 + x) * sG (c_oa (2 + c_nK0 + x)) (c_oz (2 + c_nK0 + x)) 0 y = c_vc 0 * sG (c_oa 0) (c_oz 0) 0 y + c_vc 1 * sG (c_oa 1) (c_oz 1) 0 y + -c_f0 0 ‖y - RN 0‖ + -…
  simp only [c_f0, ← sum_add_distrib, ← sum_neg_distrib, ← g3_eq]
  --> ⊢ … = … + ∑ x ∈ range (c_rn 0), -(c_rc 0 x * g3 (c_ra 0 x) (RN 0).ofLp y) + ∑ x ∈ range (c_rn 1), -(c_rc 1 x * g3 (c_ra 1 x) (RN 1).ofLp y + c_rc 1 x * g3 (c_ra 1 x) (RN 2).ofLp y)
  refine congrArg₂ _ (congrArg _ (scr fun k h => ?_)) (scr fun k h => ?_)
  --> k : ℕ;  h : k < c_nK0
  --> ⊢ c_vc (2 + k) * sG (c_oa (2 + k)) (c_oz (2 + k)) 0 y = -(c_rc 0 k * g3 (c_ra 0 k) (RN 0).ofLp y)
  · simp [c_rc, c_ra, c_rn, h, sG, g3, Fin.prod_univ_three, RN, (c_hv (2 + k) (by rw [c_nV]; omega)).2.1, c_hv2.1 k h]; /-> ⊢ c_vc (2 + k) * ((ga (c_oa (2 + k)) 0 (y.ofLp 0) + ga (c_oa (2 + k)) 0 (y.ofLp 0)) * (ga (c_oa (2 + k)) 0 (y.ofLp 1) + ga (c_oa (2 + k)) 0 (y.ofLp 1)) * (ga (c_oa (2 + k)) 0 (y.ofLp 2) + ga (c_oa (2 + k)) 0 (y.ofLp 2))) = 8 * c_vc (2 + k) * (ga (c_oa (2 + k)) 0 (y.ofLp 0) * ga (c_oa (2 + k)) 0 (y.ofLp 1) * ga (c_oa (2 + k)) 0 (y.ofLp 2)) -/ ring
  --> k : ℕ;  h : k < c_nK1
  --> ⊢ c_vc (2 + c_nK0 + k) * sG (c_oa (2 + c_nK0 + k)) (c_oz (2 + c_nK0 + k)) 0 y = -(c_rc 1 k * g3 (c_ra 1 k) (RN 1).ofLp y + c_rc 1 k * g3 (c_ra 1 k) (RN 2).ofLp y)
  · simp [c_rc, c_ra, c_rn, h, sG, g3, Fin.prod_univ_three, RN, (c_hv (2 + c_nK0 + k) (by rw [c_nV]; omega)).2.1, c_hv2.2 k h]; ring
lemma c_Rb : BC c_R := .sum fun k h => (BC.const _).mul (.gau (c_ra0 (mem_range.1 h)) (by fun_prop))
lemma c_Rs (f g h k) : rp c_R f g h k = rp c_R h k f g := by
  refine (integral_prod_swap _).symm.trans ?_; simp [rp, c_R, norm_sub_rev, mul_comm]; /-> ⊢ ∫ (z : Space × Space), f z.2 * g z.2 * (h z.1 * k z.1) * c_f0 2 ‖z.1 - z.2‖ ∂volume.prod volume = ∫ (y : Space × Space), f y.2 * g y.2 * (h y.1 * k y.1) * c_f0 2 ‖y.1 - y.2‖ -/ rfl
lemma c_Rg (y) : c_R y = ∑ k ∈ range c_nK2, c_kr k ^ 3 * ∏ d, ga (c_ka k) (y.1 d) (y.2 d) := by
  refine scr fun k h => ?_
  --> k : ℕ;  h : k < c_rn 2
  --> ⊢ c_rc 2 k * rexp (-c_ra 2 k * ‖y.1 - y.2‖ ^ 2) = c_kr k ^ 3 * ∏ d, ga (c_ka k) (y.1.ofLp d) (y.2.ofLp d)
  rw [c_rc, if_pos h, norm_sub_rev, ← g3_eq]; /-> ⊢ (if 2 = 0 then -8 * c_vc (2 + k) else if 2 = 1 then -4 * c_vc (2 + c_nK0 + k) else c_kr k ^ 3) * g3 (c_ra 2 k) y.1.ofLp y.2 = … -/ rfl
lemma c_Th {g} (hg : g < c_nK2) (hi : i < c_nB) (hj : j < c_nB) (hk : k < c_nB) (hl : l < c_nB) :
    HI volume (fun x => c_kr g * c_I2 (c_ka g) i j k l x) (c_T (tri (tri i j) (tri k l)) g) := by
  have A {i j k l} (hi : i < c_nB) (hj : j < c_nB) (hk : k < c_nB) (hl : l < c_nB) : HI volume (c_I2 (c_ka g) i j k l) (c_c2 (max i j) (min i j) (max k l) (min k l) (c_ka g)) :=
    (c_c2h (c_hka g hg) (mm_lt hi hj).1 (mm_lt hi hj).2 (mm_lt hk hl).1 (mm_lt hk hl).2).of (fun x => by
      --> hi✝ : i✝ < c_nB;  hj✝ : j✝ < c_nB;  hk✝ : k✝ < c_nB;  hl✝ : l✝ < c_nB;  x : ℝ × ℝ
      --> ⊢ c_I2 (c_ka g) i j k l x = c_I2 (c_ka g) (max i j) (min i j) (max k l) (min k l) x
      simp only [c_I2, fun x i j => mm_sym (fun i j => c_F i x * c_F j x) i j (mul_comm _ _)]) rfl
  rw [c_T, tu_tri, tv_tri]; apply HI.c
  --> ⊢ HI volume (c_I2 (c_ka g) i j k l) (c_c2 (tu (max (tri i j) (tri k l))) (tv (max (tri i j) (tri k l))) (tu (min (tri i j) (tri k l))) (tv (min (tri i j) (tri k l))) (c_ka g))
  rcases le_total (tri i j) (tri k l) with h | h <;> simp only [max_eq_left, max_eq_right, min_eq_left, min_eq_right, h, tu_tri, tv_tri]
  --> h : tri i j ≤ tri k l
  --> ⊢ HI volume (c_I2 (c_ka g) i j k l) (c_c2 (max k l) (min k l) (max i j) (min i j) (c_ka g))
  · exact ((A hk hl hi hj).mp Measure.measurePreserving_swap).of (fun x => by simp only [c_I2, Prod.swap, ga_sym _ x.1]; ring) rfl
  --> h : tri k l ≤ tri i j
  --> ⊢ HI volume (c_I2 (c_ka g) i j k l) (c_c2 (max i j) (min i j) (max k l) (min k l) (c_ka g))
  · exact A hi hj hk hl
lemma c_d0h {r s} (hp : p < c_nQ) (hq : q < c_nQ) (hr : r < c_nQ) (hs : s < c_nQ) : c_d0 p q r s = rp c_R (c_P 3 p) (c_P 3 q) (c_P 3 r) (c_P 3 s) := by
  refine ((HI.sr fun a ha => (HI.sr fun b hb => (HI.sr fun c hc => (HI.sr fun e he => (HI.sr fun k hk => HI.sp2 fun d =>
    c_Th hk (c_qB hp ha d) (c_qB hq hb d) (c_qB hr hc d) (c_qB hs he d)).c (c_qc s e)).c (c_qc r c)).c (c_qc q b)).c (c_qc p a)).of (fun y => ?_) ?_).2.symm
  --> y : Space × Space
  --> ⊢ c_R y * (c_P 3 p y.1 * c_P 3 q y.1 * (c_P 3 r y.2 * c_P 3 s y.2)) = ∑ i ∈ range (c_ql p), c_qc p i * ∑ i_1 ∈ range (c_ql q), c_qc q i_1 * ∑ i_2 ∈ range (c_ql r), c_qc r i_2 * ∑ i_3 ∈ range (c_ql s), c_qc s i_3 * ∑ i_4 ∈ range c_nK2, ∏ i_5, c_kr i_4 * c_I2 (c_ka i_4) (c_qi p i ↑i_5) (c_qi q i_1 ↑i_5) (c_qi r i_2 ↑i_5) (c_qi s i_3 ↑i_5) (y.1.ofLp i_5, y.2.ofLp i_5)
  · have m (a b c d e : ℝ) : e * (a * b * (c * d)) = a * (b * (c * (d * e))) := by ring
    rw [m]; simp only [c_P3, lc, sum_mul]; simp only [mul_sum, c_Rg]; sc; simp only [c_I2, Fin.prod_univ_three]; /-> a✝⁴ : x✝⁴ ∈ range (c_ql p);  a✝³ : x✝³ ∈ range (c_ql q);  a✝² : x✝² ∈ range (c_ql r);  a✝¹ : x✝¹ ∈ range (c_ql s);  a✝ : x✝ ∈ range c_nK2  ⊢ (long) -/ ring
  --> ⊢ c_d0 p q r s = ∑ i ∈ range (c_ql p), c_qc p i * ∑ i_1 ∈ range (c_ql q), c_qc q i_1 * ∑ i_2 ∈ range (c_ql r), c_qc r i_2 * ∑ i_3 ∈ range (c_ql s), c_qc s i_3 * ∑ i_4 ∈ range c_nK2, ∏ i_5, c_T (tri (tri (c_qi p i ↑i_5) (c_qi q i_1 ↑i_5)) (tri (c_qi r i_2 ↑i_5) (c_qi s i_3 ↑i_5))) i_4
  · simp only [c_d0, c_k3, Fin.prod_univ_three]; rfl
lemma c_e0h (h) {r s} (hp : p < c_nQ) (hq : q < c_nQ) (hr : r < c_nQ) (hs : s < c_nQ) : c_e0 h p q r s = rp c_R (c_P 3 p) (c_P 3 q) (c_P 3 r) (c_P 3 s) := by
  unfold c_e0; split_ifs with a
  --> a : (c_pp 0 p q < c_pn 0 h ∧ c_pu 0 h (c_pp 0 p q) = p ∧ c_pv 0 h (c_pp 0 p q) = q) ∧ c_pp 0 r s < c_pn 0 h ∧ c_pu 0 h (c_pp 0 r s) = r ∧ c_pv 0 h (c_pp 0 r s) = s
  --> ⊢ c_T0 h (tri (c_pp 0 p q) (c_pp 0 r s)) = rp c_R (c_P 3 p) (c_P 3 q) (c_P 3 r) (c_P 3 s)
  · rw [c_T0, tu_tri, tv_tri, if_pos (by omega)]
    --> ⊢ c_d0 (c_pu 0 h (max (c_pp 0 p q) (c_pp 0 r s))) (c_pv 0 h (max (c_pp 0 p q) (c_pp 0 r s))) (c_pu 0 h (min (c_pp 0 p q) (c_pp 0 r s))) (c_pv 0 h (min (c_pp 0 p q) (c_pp 0 r s))) = …
    rcases le_total (c_pp 0 p q) (c_pp 0 r s) with k | k <;> simp only [max_eq_left, max_eq_right, min_eq_left, min_eq_right, k, a]
    --> k : c_pp 0 p q ≤ c_pp 0 r s  ⊢ c_d0 r s p q = rp c_R (c_P 3 p) (c_P 3 q) (c_P 3 r) (c_P 3 s)
    exacts [(c_d0h hr hs hp hq).trans (c_Rs ..), c_d0h hp hq hr hs]
  --> a : ¬((c_pp 0 p q < c_pn 0 h ∧ c_pu 0 h (c_pp 0 p q) = p ∧ c_pv 0 h (c_pp 0 p q) = q) ∧ c_pp 0 r s < c_pn 0 h ∧ c_pu 0 h (c_pp 0 r s) = r ∧ c_pv 0 h (c_pp 0 r s) = s)
  --> ⊢ c_d0 p q r s = rp c_R (c_P 3 p) (c_P 3 q) (c_P 3 r) (c_P 3 s)
  · exact c_d0h hp hq hr hs
lemma c_pho (S : c_SP) (h : i < c_nM) : Op c_th c_V (c_ph i) (lc (c_sl i) (c_co i) fun k => c_A (c_sp i k)) := .lc c_Vb (fun k l => c_Po (S i h k l).1) _
lemma c_phb (S : c_SP) (h : i < c_nM) : BI (c_ph i) := (c_pho S h).n.b
lemma c_phe (S : c_SP) (h : i < c_nM) : Ev (c_oc i) (c_ph i) := .lc (fun k l => (S i h k l).2 ▸ c_Pe (S i h k l).1 3) _
lemma c_erh (S : c_SP) {a b c d} (ha : a < c_nM) (hb : b < c_nM) (hc : c < c_nM) (hd : d < c_nM) : c_er a b c d = rp c_R (c_ph a) (c_ph b) (c_ph c) (c_ph d) := by
  have L {f g h d} (a : BI f) (b : BI g) (c : BI h) (hd : d < c_nM) : rp c_R f g h (c_ph d) = _ := rp_lc c_Rb a b c (fun k l => c_Pb (S d hd k l).1) _
  --> L : ∀ {f g h : Space → ℝ} {d : ℕ}, BI f → BI g → BI h → d < c_nM → rp c_R f g h (c_ph d) = ∑ i ∈ range (c_sl d), c_co d i * rp c_R f g h (c_P 3 (c_sp d i))
  have ml (φ : ℕ → Space → ℝ) (f g i j) := mm_sym (fun i j => rp c_R (φ i) (φ j) f g) i j (rp_l ..)
  --> ml : ∀ (φ : ℕ → Space → ℝ) (f g : Space → ℝ) (i j : ℕ), rp c_R (φ (max i j)) (φ (min i j)) f g = rp c_R (φ i) (φ j) f g
  have mr (φ : ℕ → Space → ℝ) (f g i j) := mm_sym (fun i j => rp c_R f g (φ i) (φ j)) i j (rp_r ..)
  --> mr : ∀ (φ : ℕ → Space → ℝ) (f g : Space → ℝ) (i j : ℕ), rp c_R f g (φ (max i j)) (φ (min i j)) = rp c_R f g (φ i) (φ j)
  have m1 (P a b) : c_e1 (c_cP P) P a b = c_d1 (c_cP P) P a b := by unfold c_e1; split_ifs with h; simp only [c_T1, h, if_true]; /-> h : ¬(c_pp 1 a b < c_pn 1 (c_cP P) ∧ c_pu 1 (c_cP P) (c_pp 1 a b) = a ∧ c_pv 1 (c_cP P) (c_pp 1 a b) = b)  ⊢ c_d1 (c_cP P) P a b = c_d1 (c_cP P) P a b -/ rfl
  have m2 (P a b) : c_e2 (c_cP P) P a b = c_d2 (c_cP P) P a b := by unfold c_e2; split_ifs with h; simp only [c_T2, h, if_true]; /-> h : ¬(c_pp 2 a b < c_pn 2 (c_cP P) ∧ c_pu 2 (c_cP P) (c_pp 2 a b) = a ∧ c_pv 2 (c_cP P) (c_pp 2 a b) = b)  ⊢ c_d2 (c_cP P) P a b = c_d2 (c_cP P) P a b -/ rfl
  have m3 (P a b) : c_e3 (c_cM P) P a b = c_d3 (c_cM P) P a b := by unfold c_e3; split_ifs with h; simp only [c_T3, h, if_true]; /-> h : ¬(c_pp 1 a b < c_pn 1 (c_cM P) ∧ c_pu 1 (c_cM P) (c_pp 1 a b) = a ∧ c_pv 1 (c_cM P) (c_pp 1 a b) = b)  ⊢ c_d3 (c_cM P) P a b = c_d3 (c_cM P) P a b -/ rfl
  have m4 (P a b) : c_e4 (c_cM P) P a b = c_d4 (c_cM P) P a b := by unfold c_e4; split_ifs with h; simp only [c_T4, h, if_true]; /-> h : ¬(c_pp 2 a b < c_pn 2 (c_cM P) ∧ c_pu 2 (c_cM P) (c_pp 2 a b) = a ∧ c_pv 2 (c_cM P) (c_pp 2 a b) = b)  ⊢ c_d4 (c_cM P) P a b = c_d4 (c_cM P) P a b -/ rfl
  have A {p q c d} (h) (hp : p < c_nQ) (hq : q < c_nQ) (hc : c < c_nM) (hd : d < c_nM) : c_d2 h (tri p q) c d = rp c_R (c_ph c) (c_ph d) (c_P 3 p) (c_P 3 q) := by
    rw [c_Rs, rp_r, L (c_Pb hp) (c_Pb hq) (c_phb S hd) hc]; refine scr fun k l => ?_
    --> k : ℕ;  l : k < c_sl c
    --> ⊢ c_co c k * c_e1 (c_cP (tri p q)) (tri p q) (c_sp c k) d = c_co c k * rp c_R (c_P 3 p) (c_P 3 q) (c_ph d) (c_P 3 (c_sp c k))
    have r := (S c hc k l).1
    --> r : c_sp c k < c_nQ
    rw [rp_r, L (c_Pb hp) (c_Pb hq) (c_Pb r) hd, m1]; refine congrArg _ (scr fun k l => ?_)
    --> l✝ : k✝ < c_sl c;  r : c_sp c k✝ < c_nQ;  l : k < c_sl d
    --> ⊢ c_co d k * c_e0 (c_cP (tri p q)) (tu (tri p q)) (tv (tri p q)) (max (c_sp c k✝) (c_sp d k)) (min (c_sp c k✝) (c_sp d k)) = c_co d k * rp c_R (c_P 3 p) (c_P 3 q) (c_P 3 (c_sp c k✝)) (c_P 3 (c_sp d k))
    have s := mm_lt r (S d hd k l).1
    --> s : max (c_sp c k✝) (c_sp d k) < c_nQ ∧ min (c_sp c k✝) (c_sp d k) < c_nQ
    rw [tu_tri, tv_tri, c_e0h _ (mm_lt hp hq).1 (mm_lt hp hq).2 s.1 s.2, ml, mr]
  obtain ⟨u, v⟩ := mm_lt ha hb
  --> u : max a b < c_nM;  v : min a b < c_nM
  rw [c_er, m4, ← ml c_ph, c_Rs, rp_r, L (c_phb S hc) (c_phb S hd) (c_phb S v) u]; refine scr fun k l => ?_
  --> k : ℕ;  l : k < c_sl (max a b)
  --> ⊢ c_co (max a b) k * c_e3 (c_cM (tri c d)) (tri c d) (c_sp (max a b) k) (min a b) = c_co (max a b) k * rp c_R (c_ph c) (c_ph d) (c_ph (min a b)) (c_P 3 (c_sp (max a b) k))
  have r := (S _ u k l).1
  --> r : c_sp (max a b) k < c_nQ
  rw [rp_r, L (c_phb S hc) (c_phb S hd) (c_Pb r) v, m3]; refine congrArg _ (scr fun k l => ?_)
  --> l✝ : k✝ < c_sl (max a b);  r : c_sp (max a b) k✝ < c_nQ;  l : k < c_sl (min a b)
  --> ⊢ c_co (min a b) k * c_e2 (c_cP (tri (c_sp (max a b) k✝) (c_sp (min a b) k))) (tri (c_sp (max a b) k✝) (c_sp (min a b) k)) (tu (tri c d)) (tv (tri c d)) = c_co (min a b) k * rp c_R (c_ph c) (c_ph d) (c_P 3 (c_sp (max a b) k✝)) (c_P 3 (c_sp (min a b) k))
  rw [m2, tu_tri, tv_tri, A _ r (S _ v k l).1 (mm_lt hc hd).1 (mm_lt hc hd).2, ml]
lemma c_rtop : c_run 0 = c_top 0 := rfl
end
noncomputable section
variable [FF]
lemma c_S : c_SP := fun a h k l => c_hid _ (c_hoc a h) k l
lemma c_on (a) : a < c_nM → ∀ b ≤ a, ip (c_ph a) (c_ph b) = if a = b then 1 else 0 := by
  induction a using Nat.strong_induction_on with | _ a ih =>
  --> ih : ∀ m < a, m < c_nM → ∀ b ≤ m, ip (c_ph m) (c_ph b) = if m = b then 1 else 0
  intro h
  --> h : a < c_nM
  have B (b) (l : b < a) := c_phb c_S (l.trans h)
  --> B : ∀ b < a, BI (c_ph b)
  have O {b c} (p : b < a) (q : c < a) : ip (c_ph b) (c_ph c) = if b = c then 1 else 0 := by
    rcases le_total c b with l | l; exact ih b p (by omega) c l; rw [ip_comm, ih c q (by omega) b l]; /-> l : b ≤ c  ⊢ (if c = b then 1 else 0) = if b = c then 1 else 0 -/ simp [eq_comm]
  have Q (k) (l : k < c_sl a) := c_Pb (c_S a h k l).1
  --> Q : ∀ k < c_sl a, BI (c_P 3 (c_sp a k))
  let r := lc (c_sl a) (c_cr a) fun k => c_P 3 (c_sp a k)
  have R : BI r := .lc Q _
  have rs (c) : ip r (lc (c_sl a) c fun k => c_P 3 (c_sp a k)) = ∑ i ∈ range (c_sl a), c i * c_rs a i := by
    rw [ipr Q R]; refine scr fun i l => congrArg _ ?_
    --> i : ℕ;  l : i < c_sl a  ⊢ ip r (c_P 3 (c_sp a i)) = c_rs a i
    rw [ipl Q (Q i l)]; /-> ⊢ ∑ i_1 ∈ range (c_sl a), c_cr a i_1 * ip (c_P 3 (c_sp a i_1)) (c_P 3 (c_sp a i)) = c_rs a i -/ exact scr fun k m => by rw [c_Smh (c_hoc a h) m l]; /-> k : ℕ;  m : k < c_sl a  ⊢ c_cr a k * ip (c_P 3 (c_sp a k)) (c_P 3 (c_sp a i)) = c_cr a k * ip (c_P 3 (c_id (c_oc a) k)) (c_P 3 (c_id (c_oc a) i)) -/ rfl
  have pj (b) (l : b < a) : ip r (c_ph b) = c_pj a b := by
    unfold c_pj; split_ifs with e
    --> e : c_oc b = c_oc a  ⊢ ip r (c_ph b) = ∑ i ∈ range (c_sl b), c_co b i * c_rs a i
    · simp only [c_ph, c_sl, c_sp, e]; /-> ⊢ ip r (lc (c_nA (c_oc a)) (c_co b) fun k => c_P 3 (c_id (c_oc a) k)) = ∑ x ∈ range (c_nA (c_oc a)), c_co b x * c_rs a x -/ exact rs _
    --> e : ¬c_oc b = c_oc a  ⊢ ip r (c_ph b) = 0
    · exact ip_zero (.lc (fun k l => (c_S a h k l).2 ▸ c_Pe (c_S a h k l).1 3) _) (c_phe c_S (l.trans h)) (c_hoc a h) (c_hoc b (l.trans h)) (Ne.symm e)
  have p := c_hgs a h
  --> p : 0 < c_n0 a - ∑ b ∈ range a, c_pj a b ^ 2
  set n := c_n0 a - ∑ b ∈ range a, c_pj a b ^ 2 with hn
  have co (k) : c_co a k = (c_cr a k - ∑ b ∈ range a, c_pj a b * c_co b k) / √n := by rw [c_co]; /-> ⊢ (c_cr a k - ∑ b ∈ range a, (if c_oc b = c_oc a then ∑ i ∈ range (c_sl b), c_co b i * c_rs a i else 0) * c_co b k) / √(c_n0 a - ∑ b ∈ range a, (if c_oc b = c_oc a then ∑ i ∈ range (c_sl b), c_co b i * c_rs a i else 0) ^ 2) = … -/ rfl
  have e {g} (b : BI g) : ip (c_ph a) g = (√n)⁻¹ * (ip r g - ∑ b ∈ range a, c_pj a b * ip (c_ph b) g) := by
    refine (((R.h b).sub (HI.sr fun c l => ((B c l).h b).c (c_pj a c))).c _).eq fun y => ?_
    --> y : Space  ⊢ c_ph a y * g y = (√n)⁻¹ * (r y * g y - ∑ i ∈ range a, c_pj a i * (c_ph i y * g y))
    have t (b) : c_pj a b * c_ph b y = ∑ k ∈ range (c_sl a), c_pj a b * c_co b k * c_P 3 (c_sp a k) y := by
      by_cases e : c_oc b = c_oc a
      --> e : c_oc b = c_oc a
      · simp only [c_ph, lc, c_sl, c_sp, e, mul_sum, mul_assoc]
      --> e : ¬c_oc b = c_oc a
      · simp [c_pj, e]
    simp only [← mul_assoc, t]; rw [← sum_mul, ← sub_mul, ← mul_assoc, sum_comm]; congr 1
    --> ⊢ c_ph a y = (√n)⁻¹ * (r y - ∑ y_1 ∈ range (c_sl a), ∑ x ∈ range a, c_pj a x * c_co x y_1 * c_P 3 (c_sp a y_1) y)
    simp only [c_ph, r, lc, ← sum_sub_distrib, mul_sum, co, ← sum_mul]; sc; /-> a✝ : x✝ ∈ range (c_sl a)  ⊢ (c_cr a x✝ - ∑ b ∈ range a, c_pj a b * c_co b x✝) / √n * c_P 3 (c_sp a x✝) y = (√n)⁻¹ * (c_cr a x✝ * c_P 3 (c_sp a x✝) y - (∑ i ∈ range a, c_pj a i * c_co i x✝) * c_P 3 (c_sp a x✝) y) -/ ring
  have z (b) (l : b < a) : ip (c_ph a) (c_ph b) = 0 := by
    rw [e (B b l), pj b l, s1 l fun c m k => by simp [O m l, k], O l l]; /-> ⊢ (√n)⁻¹ * (c_pj a b - c_pj a b * if b = b then 1 else 0) = 0 -/ simp
  intro b l
  --> b : ℕ;  l : b ≤ a
  split_ifs with k
  swap; /-> k : ¬a = b  ⊢ ip (c_ph a) (c_ph b) = 0 -/ exact z b (by omega)
  --> k : a = b  ⊢ ip (c_ph a) (c_ph b) = 1
  subst k
  --> l : a ≤ a  ⊢ ip (c_ph a) (c_ph a) = 1
  rw [e (c_phb c_S h), sz fun b l => by rw [ip_comm, z b l, mul_zero], ip_comm, e R, rs, ← c_n0, scr (g := fun b => c_pj a b ^ 2) fun b l => by rw [ip_comm, pj b l, sq], ← hn,
    sub_zero, ← mul_assoc, ← mul_inv, mul_self_sqrt p.le, inv_mul_cancel₀ p.ne']
lemma c_on2 {a b} (p : a < c_nM) (q : b < c_nM) : ip (c_ph a) (c_ph b) = if a = b then 1 else 0 := by
  rcases le_total b a with l | l; exact c_on a p b l; rw [ip_comm, c_on b q a l]; /-> l : a ≤ b  ⊢ (if b = a then 1 else 0) = if a = b then 1 else 0 -/ simp [eq_comm]
lemma c_hhh {a b} (p : a < c_nM) (q : b < c_nM) : Af c_th c_V (c_ph a) (c_ph b) = c_hh a b := by
  rw [(c_pho c_S p).w _ (c_pho c_S q).n, c_hh]; split_ifs with e
  --> e : c_oc a = c_oc b
  --> ⊢ ip (lc (c_sl a) (c_co a) fun k => c_A (c_sp a k)) (c_ph b) = ∑ k ∈ range (c_sl a), c_co a k * ∑ l ∈ range (c_sl b), c_co b l * c_Am (c_oc a) k l
  · rw [c_ph, ipb (fun k l => (c_Po (c_S a p k l).1).b) fun k l => c_Pb (c_S b q k l).1]
    --> ⊢ ∑ i ∈ range (c_sl a), c_co a i * ∑ j ∈ range (c_sl b), c_co b j * ip (c_A (c_sp a i)) (c_P 3 (c_sp b j)) = …
    exact scr fun k l => congrArg _ (scr fun j m => by rw [c_Amh (c_hoc a p) l (e ▸ m)]; /-> k : ℕ;  l : k < c_sl a;  j : ℕ;  m : j < c_sl b  ⊢ c_co b j * ip (c_A (c_sp a k)) (c_P 3 (c_sp b j)) = c_co b j * ip (c_A (c_id (c_oc a) k)) (c_P 3 (c_id (c_oc a) j)) -/ simp only [c_sp, e])
  --> e : ¬c_oc a = c_oc b  ⊢ ip (lc (c_sl a) (c_co a) fun k => c_A (c_sp a k)) (c_ph b) = 0
  · exact ip_zero (.lc (fun k l => (c_S a p k l).2 ▸ c_Ae (c_S a p k l).1) _) (c_phe c_S q) (c_hoc a p) (c_hoc b q) e
lemma c_meh {t u g} (ht : t < c_nD) (hu : u < c_nD) (hg : g < c_nG) :
    c_me t u g = c_gs g * ME c_th c_V c_R c_En (fun i : Fin 4 => c_ph (c_ob t i)) fun i => c_ph (c_ob u (c_pe g i)) := by
  have a (i : Fin 4) := c_hob t ht i i.2
  --> a : ∀ (i : Fin 4), c_ob t ↑i < c_nM
  have b (i : Fin 4) := c_hob u hu _ (c_hpe.2 g hg i i.2).1
  --> b : ∀ (i : Fin 4), c_ob u (c_pe g ↑i) < c_nM
  obtain ⟨n, hn⟩ : ∃ n : Fin 4 → ℕ, ∀ i : Fin 4, (if c_ob t i = c_ob u (c_pe g i) then 0 else 1) = n i := ⟨_, fun _ => rfl⟩
  have o (i : Fin 4) : ip (c_ph (c_ob t i)) (c_ph (c_ob u (c_pe g i))) = if n i = 0 then 1 else 0 := by rw [c_on2 (a i) (b i), ← hn]; /-> ⊢ (if c_ob t ↑i = c_ob u (c_pe g ↑i) then 1 else 0) = if (if c_ob t ↑i = c_ob u (c_pe g ↑i) then 0 else 1) = 0 then 1 else 0 -/ simp only [ite_eq_left_iff, one_ne_zero, imp_false, not_not]
  have l (i) : n i ≤ 1 := by rw [← hn]; /-> ⊢ (if c_ob t ↑i = c_ob u (c_pe g ↑i) then 0 else 1) ≤ 1 -/ split_ifs <;> omega
  simp only [c_me, ME, sum_range, hn, o, c_hhh (a _) (b _), ← c_erh c_S (a _) (b _) (a _) (b _)]
  exact me_cnt n l _ _ _ _
theorem c_upper {l} (H : Nuc l ![4, 0, 0] RN) : ∃ f, (molecule 4 2 l).IsState f ∧ (molecule 4 2 l).energy f ≤ c_En + nuclearRepulsion l := by
  have PE : ∀ g < c_nG, ∃ σ : Equiv.Perm (Fin 4), ∀ i, (σ i).val = c_pe g i := fun g h =>
    ⟨.ofBijective (fun i => ⟨_, (c_hpe.2 g h i i.2).1⟩) (Finite.injective_iff_bijective.1 fun i j e => Fin.ext (((c_hpe.2 g h i i.2).2 j j.2).neg_resolve_left (congrArg Fin.val e))), fun _ => rfl⟩
  have K {g} (hg : g < c_nG) (F : (Fin 4 → ℕ) → ℝ) : ∑ h ∈ range c_nG, c_gs h * F (fun i => c_pe h (c_pe g i)) = c_gs g * ∑ h ∈ range c_nG, c_gs h * F fun i => c_pe h i := by
    have m := c_hgm g hg
    --> m : ∀ h < c_nG, c_gm g h < c_nG ∧ c_gs (c_gm g h) * c_gs g = c_gs h ∧ (∀ i < 4, c_pe (c_gm g h) i = c_pe h (c_pe g i)) ∧ ∀ k < c_nG, c_gm g h ≠ c_gm g k ∨ h = k
    have i : Set.InjOn (c_gm g) (range c_nG) := fun h p k q => ((m h (mem_range.1 p)).2.2.2 k (mem_range.1 q)).neg_resolve_left
    have t : Set.MapsTo (c_gm g) (range c_nG) (range c_nG) := fun h p => mem_range.2 (m h (mem_range.1 p)).1
    rw [mul_sum]; refine sum_nbij (c_gm g) t i (surjOn_of_injOn_of_card_le _ t i le_rfl) fun h p => ?_
    --> h : ℕ;  p : h ∈ range c_nG
    --> ⊢ (c_gs h * F fun i => c_pe h (c_pe g ↑i)) = c_gs g * (c_gs (c_gm g h) * F fun i => c_pe (c_gm g h) ↑i)
    obtain ⟨-, a, b, -⟩ := m h (mem_range.1 p)
    --> a : c_gs (c_gm g h) * c_gs g = c_gs h;  b : ∀ i < 4, c_pe (c_gm g h) i = c_pe h (c_pe g i)
    simp only [b _ (Fin.isLt _), ← a]; /-> ⊢ (c_gs (c_gm g h) * c_gs g * F fun i => c_pe h (c_pe g ↑i)) = c_gs g * (c_gs (c_gm g h) * F fun i => c_pe h (c_pe g ↑i)) -/ ring
  obtain ⟨f, s, e⟩ := ci_state (θ := c_th) (E := c_En) (up := 2) (range c_nD ×ˢ range c_nG) (fun p => c_cd p.1 * c_gs p.2) (fun p (i : Fin 4) => c_ph (c_ob p.1 (c_pe p.2 i)))
    (fun p h i => by simp only [mem_product, mem_range] at h; exact (c_pho c_S (c_hob _ h.1 _ (c_hpe.2 _ h.2 i i.2).1)).n) c_Vb c_Rb (by
      --> ⊢ Pauli 2 fun x => ∑ t ∈ range c_nD ×ˢ range c_nG, c_cd t.1 * c_gs t.2 * dt (fun i => c_ph (c_ob t.1 (c_pe t.2 ↑i))) x
      intro i j e k x
      --> i j : Fin 4;  e : i ≠ j;  k : ↑i < 2 ↔ ↑j < 2;  x : Fin 4 → Space
      --> ⊢ (fun x => …) (x ∘ ⇑(Equiv.swap i j)) = -(fun x => ∑ t ∈ range c_nD ×ˢ range c_nG, c_cd t.1 * c_gs t.2 * dt (fun i => c_ph (c_ob t.1 (c_pe t.2 ↑i))) x) x
      obtain ⟨a, b, c⟩ := ((c_hgw i i.2 j j.2).resolve_left (by omega)).resolve_left (by omega)
      --> a : c_gw ↑i ↑j < c_nG;  b : c_gs (c_gw ↑i ↑j) = -1
      --> c : ∀ k < 4, c_pe (c_gw ↑i ↑j) k = if k = ↑i then ↑j else if k = ↑j then ↑i else k
      simp only [sum_product, mul_assoc, ← mul_sum]; rw [← sum_neg_distrib]; refine scr fun t _ => ?_
      --> t : ℕ;  x✝ : t < c_nD
      --> ⊢ c_cd t * ∑ i_1 ∈ range c_nG, c_gs i_1 * dt (fun i => c_ph (c_ob t (c_pe i_1 ↑i))) (x ∘ ⇑(Equiv.swap i j)) = -(c_cd t * ∑ i ∈ range c_nG, c_gs i * dt (fun i_1 => c_ph (c_ob t (c_pe i ↑i_1))) x)
      have := K a fun o => dt (fun i => c_ph (c_ob t (o i))) x
      --> this : ∑ h ∈ range c_nG, c_gs h * dt (fun i_1 => c_ph (c_ob t ((fun i_2 => c_pe h (c_pe (c_gw ↑i ↑j) ↑i_2)) i_1))) x = c_gs (c_gw ↑i ↑j) * ∑ h ∈ range c_nG, c_gs h * dt (fun i => c_ph (c_ob t ((fun i => c_pe h ↑i) i))) x
      rw [b, neg_one_mul] at this; rw [← mul_neg, ← this]; congr 1; sc; congr 1
      --> this : ∑ h ∈ range c_nG, c_gs h * dt (fun i_1 => c_ph (c_ob t ((fun i_2 => c_pe h (c_pe (c_gw ↑i ↑j) ↑i_2)) i_1))) x = -∑ h ∈ range c_nG, c_gs h * dt (fun i => c_ph (c_ob t ((fun i => c_pe h ↑i) i))) x
      --> a✝ : x✝ ∈ range c_nG
      --> ⊢ dt (fun i => c_ph (c_ob t (c_pe x✝ ↑i))) (x ∘ ⇑(Equiv.swap i j)) = dt (fun i_1 => c_ph (c_ob t ((fun i_2 => c_pe x✝ (c_pe (c_gw ↑i ↑j) ↑i_2)) i_1))) x
      refine Fintype.prod_equiv (Equiv.swap i j) _ _ fun k => ?_
      --> k : Fin 4  ⊢ … k ((x ∘ ⇑(Equiv.swap i j)) k) = … ((Equiv.swap i j) k) (x ((Equiv.swap i j) k))
      have : c_pe (c_gw i j) (Equiv.swap i j k) = k := by rw [c _ (Fin.isLt _), Equiv.swap_apply_def]; /-> ⊢ (if ↑(if k = i then j else if k = j then i else k) = ↑i then ↑j else if ↑(if k = i then j else if k = j then i else k) = ↑j then ↑i else ↑(if k = i then j else if k = j then i else k)) = ↑k -/ split_ifs <;> omega
      simp only [this, Function.comp_apply]) (by
      --> ⊢ (∑ t ∈ range c_nD ×ˢ range c_nG, ∑ u ∈ range c_nD ×ˢ range c_nG, c_cd t.1 * c_gs t.2 * (c_cd u.1 * c_gs u.2) * ME c_th c_V c_R c_En (fun i => c_ph (c_ob t.1 (c_pe t.2 ↑i))) fun i => c_ph (c_ob u.1 (c_pe u.2 ↑i))) < 0
      refine lt_of_eq_of_lt ?_ (mul_neg_of_pos_of_neg (Nat.cast_pos.2 c_hpe.1) c_hrun)
      --> ⊢ … = ↑c_nG * c_run 0
      rw [c_rtop, c_top]; simp only [sum_product]; rw [sum3, mul_sum]; refine scr fun u hu => ?_
      --> u : ℕ;  hu : u < c_nD
      --> ⊢ (∑ a ∈ range c_nD, ∑ b ∈ range c_nG, ∑ x ∈ range c_nG, c_cd a * c_gs b * (c_cd u * c_gs x) * ME c_th c_V c_R c_En (fun i => c_ph (c_ob a (c_pe b ↑i))) fun i => c_ph (c_ob u (c_pe x ↑i))) = ↑c_nG * (c_cd u * ∑ t ∈ range c_nD, if 2 < ∑ i ∈ range 4, c_ms u i (c_ob t i) then 0 else c_cd t * ∑ g ∈ range c_nG, c_me t u g)
      rw [mul_sum, mul_sum]; refine scr fun t ht => ?_
      --> t : ℕ;  ht : t < c_nD
      --> ⊢ (∑ b ∈ range c_nG, ∑ x ∈ range c_nG, c_cd t * c_gs b * (c_cd u * c_gs x) * ME c_th c_V c_R c_En (fun i => c_ph (c_ob t (c_pe b ↑i))) fun i => c_ph (c_ob u (c_pe x ↑i))) = ↑c_nG * (c_cd u * …)
      rw [ite_eq_right_iff.2 fun h => by
        --> h : 2 < ∑ i ∈ range 4, c_ms u i (c_ob t i)  ⊢ 0 = c_cd t * ∑ g ∈ range c_nG, c_me t u g
        rw [sz fun g hg => ?_, mul_zero]
        --> g : ℕ;  hg : g < c_nG  ⊢ c_me t u g = 0
        refine if_pos (h.trans_le (sum_le_sum fun i _ => ?_))
        --> i : ℕ;  x✝ : i ∈ range 4
        --> ⊢ c_ms u i (c_ob t i) ≤ if c_ob t i = (fun i => c_ob u (c_pe g i)) i then 0 else 1
        exact single_le_prod_aux (mem_range.2 hg) (fun g => by split_ifs <;> omega)]
      --> ⊢ … = ↑c_nG * (c_cd u * (c_cd t * ∑ g ∈ range c_nG, c_me t u g))
      rw [← nsmul_eq_mul]; nth_rw 3 [← card_range c_nG]; refine sum_eq_card_nsmul fun g hg => ?_
      --> g : ℕ;  hg : g ∈ range c_nG
      --> ⊢ (∑ x ∈ range c_nG, c_cd t * c_gs g * (c_cd u * c_gs x) * ME c_th c_V c_R c_En (fun i => c_ph (c_ob t (c_pe g ↑i))) fun i => c_ph (c_ob u (c_pe x ↑i))) = c_cd u * …
      rw [mem_range] at hg; obtain ⟨σ, p⟩ := PE g hg
      --> hg : g < c_nG;  σ : Equiv.Perm (Fin 4);  p : ∀ (i : Fin 4), ↑(σ i) = c_pe g ↑i
      rw [scr fun h hh => (c_meh ht hu hh).trans (congrArg _ (me_perm _ _ σ).symm)]
      --> ⊢ … = c_cd u * (c_cd t * ∑ i ∈ range c_nG, c_gs i * ME c_th c_V c_R c_En (fun i => c_ph (c_ob t ↑(σ i))) fun i_1 => c_ph (c_ob u (c_pe i ↑(σ i_1))))
      simp only [p]; rw [K hg fun o => ME c_th c_V c_R c_En (fun i : Fin 4 => c_ph (c_ob t (c_pe g i))) fun i => c_ph (c_ob u (o i))]
      --> ⊢ … = c_cd u * (c_cd t * (c_gs g * ∑ h ∈ range c_nG, c_gs h * ME c_th c_V c_R c_En (fun i => c_ph (c_ob t (c_pe g ↑i))) fun i => c_ph (c_ob u ((fun i => c_pe h ↑i) i))))
      simp only [mul_sum]; sc; ring) l
  --> f : (Fin 4 → Space) → ℝ;  s : (molecule 4 2 l).IsState f;  e : EB c_th c_V c_R f ≤ c_En
  refine ⟨f, s, (en_up H (.cs s.1 s.2.1) s.2.2.2 c_Vb c_Rb _ c_hR.1 (θ := c_th) (by exact_mod_cast c_hsc.2.2) (fun y p => ?_) fun x y p => ?_).trans (by linarith)⟩
  --> y : Space;  p : ∀ (n : Fin 3), 0 < ‖y - RN n‖  ⊢ -c_V y ≤ ∑ n, ![4, 0, 0] n / ‖y - RN n‖
  · have L {z} (h : z < 2) {x : ℝ} (p : 0 < x) : c_f0 z x ≤ c_Z z / x := by
      obtain ⟨t, m⟩ := c_hrad z h
      --> t : c_fc z + c_ft z (gA 35000) ≤ 0;  m : ∀ j < 35000, c_enc z 1 (gA j) (gA (j + 1)) ≤ c_Z z
      rcases srch gA (x := x) (by rw [gA, grid0]; exact p.le) 35000 with a | ⟨j, l, a, b⟩
      --> a : gA 35000 ≤ x
      · linarith [(abs_le.1 (c_tail z (gA_nn _) a)).2, div_nonneg (c_Z0 z) p.le]
      --> H : Nuc l✝ ![4, 0, 0] RN;  s : (molecule 4 2 l✝).IsState f;  j : ℕ;  l : j < 35000;  a : gA j ≤ x
      --> b : x < gA (j + 1)
      · exact (le_div_iff₀' p).2 ((c_ench z (gA_nn j) a b.le).2.trans (m j l))
    have a := L two_pos (p 0); have b := L one_lt_two (p 1); have c := L one_lt_two (p 2)
    --> a : c_f0 0 ‖y - RN 0‖ ≤ c_Z 0 / ‖y - RN 0‖;  b : c_f0 1 ‖y - RN 1‖ ≤ c_Z 1 / ‖y - RN 1‖
    --> c : c_f0 1 ‖y - RN 2‖ ≤ c_Z 1 / ‖y - RN 2‖
    simp [c_Z, c_Vs, c_hsc.1, c_hsc.2.1, Fin.sum_univ_three] at a b c ⊢; /-> a : c_f0 0 ‖y - RN 0‖ ≤ 4 / ‖y - RN 0‖;  b : c_f0 1 ‖y - RN 1‖ ≤ 0;  c : c_f0 1 ‖y - RN 2‖ ≤ 0  ⊢ c_f0 1 ‖y - RN 1‖ + c_f0 1 ‖y - RN 2‖ + c_f0 0 ‖y - RN 0‖ ≤ 4 / ‖y - RN 0‖ -/ linarith
  --> x y : Space;  p : 0 < ‖x - y‖  ⊢ 1 / ‖x - y‖ ≤ c_R (x, y) + c_ep 2 / ‖x - y‖ ^ 2
  · simpa [c_Z, c_R] using c_radU c_hR (by norm_num) p
end
noncomputable section
def d_H (i L : ℕ) : ℝ → ℝ := lc L (fun s => d_tk (d_fo i + s)) fun s => tm (d_fn i) (d_fa i) (d_tc (d_fo i + s))
def d_F (i : ℕ) := d_H i (d_len i)
def d_P (u p : ℕ) : Space → ℝ := lc (d_ql p) (d_qc p) fun t y => ∏ d : Fin 3, Dd (eqn d u) (d_F (d_qi p t d)) (y d)
def d_V : Space → ℝ := lc d_nV d_vc fun k => sG (d_oa k) (d_oz k) 0
def d_A (p : ℕ) (y : Space) : ℝ := -d_th / 2 * ∑ u ∈ range 3, d_P u p y + d_V y * d_P 3 p y
def d_R (y : Space × Space) : ℝ := d_f0 2 ‖y.1 - y.2‖
def d_w (k : ℕ) (d : Fin 3) : ℕ := ![d_vx k, d_vx k, d_vz k] d
def d_Wt (k : ℕ) : Prop := k < d_nF ∧ d_fp k = 0 ∧ d_fn k = 0
def d_ph (a : ℕ) : Space → ℝ := lc (d_sl a) (d_co a) fun k => d_P 3 (d_sp a k)
def d_I2 (g : ℝ) (i j k l : ℕ) (p : ℝ × ℝ) : ℝ := ga g p.1 p.2 * (d_F i p.1 * d_F j p.1 * (d_F k p.2 * d_F l p.2))
def d_SP : Prop := ∀ a < d_nM, ∀ k < d_sl a, d_sp a k < d_nQ ∧ d_pc (d_sp a k) = d_oc a
variable [FF] {i j k l p q d e : ℕ}
lemma d_pg (h : i < d_nB) (L) : PG (d_H i L) := by unfold d_H lc; /-> ⊢ PG fun y => ∑ i_1 ∈ range L, (fun s => d_tk (d_fo i + s)) i_1 * (fun s => tm (d_fn i) (d_fa i) (d_tc (d_fo i + s))) i_1 y -/ exact PG.sum fun _ _ => .c (.t _ (d_hb i h).2 _) _
lemma d_mir (h : i < d_nF) (x) : d_F i x = d_fm i / 2 * (d_H i (d_fl i) x + sn (d_fp i) * d_H i (d_fl i) (-x)) := by
  have S := sn_sq (d_fp i)
  --> S : sn (d_fp i) * sn (d_fp i) = 1
  obtain ⟨-, -, -, ⟨a, b, c⟩ | ⟨a, b, c⟩⟩ := d_hf i h
  --> a : d_fm i = 1;  b : d_fn i % 2 = d_fp i;  c : ∀ s < d_fl i, d_tcd (d_fo i + s) = 0
  · simp only [d_F, d_len, a, one_mul, d_H, lc, mul_sum, ← sum_add_distrib]
    --> ⊢ ∑ x_1 ∈ range (d_fl i), d_tk (d_fo i + x_1) * tm (d_fn i) (d_fa i) (d_tc (d_fo i + x_1)) x = ∑ i_1 ∈ range (d_fl i), ↑1 / 2 * (d_tk (d_fo i + i_1) * tm (d_fn i) (d_fa i) (d_tc (d_fo i + i_1)) x + sn (d_fp i) * (d_tk (d_fo i + i_1) * tm (d_fn i) (d_fa i) (d_tc (d_fo i + i_1)) (-x)))
    refine scr fun s k => ?_
    --> s : ℕ;  k : s < d_fl i
    --> ⊢ d_tk (d_fo i + s) * tm (d_fn i) (d_fa i) (d_tc (d_fo i + s)) x = ↑1 / 2 * (d_tk (d_fo i + s) * tm (d_fn i) (d_fa i) (d_tc (d_fo i + s)) x + sn (d_fp i) * (d_tk (d_fo i + s) * tm (d_fn i) (d_fa i) (d_tc (d_fo i + s)) (-x)))
    simp only [tm, d_tc, c s k, zero_mul, ga_neg, neg_zero]; rw [neg_pow, neg_one_pow_eq_pow_mod_two, b, ← sn]; /-> ⊢ d_tk (d_fo i + s) * (x ^ d_fn i * ga (d_fa i) 0 x) = ↑1 / 2 * (d_tk (d_fo i + s) * (x ^ d_fn i * ga (d_fa i) 0 x) + sn (d_fp i) * (d_tk (d_fo i + s) * (sn (d_fp i) * x ^ d_fn i * ga (d_fa i) 0 x))) -/ grind
  --> a : d_fm i = 2;  b : d_fn i = 0
  --> c : ∀ s < d_fl i, d_tcd (d_fo i + (d_fl i + s)) = -d_tcd (d_fo i + s) ∧ d_tk (d_fo i + (d_fl i + s)) = sn (d_fp i) * d_tk (d_fo i + s)
  · simp only [d_F, d_len, a, two_mul, d_H, lc, sum_range_add, mul_sum, ← sum_add_distrib]
    --> ⊢ ∑ x_1 ∈ range (d_fl i), (d_tk (d_fo i + x_1) * tm (d_fn i) (d_fa i) (d_tc (d_fo i + x_1)) x + d_tk (d_fo i + (d_fl i + x_1)) * tm (d_fn i) (d_fa i) (d_tc (d_fo i + (d_fl i + x_1))) x) = ∑ i_1 ∈ range (d_fl i), ↑2 / 2 * (d_tk (d_fo i + i_1) * tm (d_fn i) (d_fa i) (d_tc (d_fo i + i_1)) x + sn (d_fp i) * (d_tk (d_fo i + i_1) * tm (d_fn i) (d_fa i) (d_tc (d_fo i + i_1)) (-x)))
    refine scr fun s k => ?_
    --> s : ℕ;  k : s < d_fl i
    --> ⊢ d_tk (d_fo i + s) * tm (d_fn i) (d_fa i) (d_tc (d_fo i + s)) x + d_tk (d_fo i + (d_fl i + s)) * tm (d_fn i) (d_fa i) (d_tc (d_fo i + (d_fl i + s))) x = ↑2 / 2 * (d_tk (d_fo i + s) * tm (d_fn i) (d_fa i) (d_tc (d_fo i + s)) x + sn (d_fp i) * (d_tk (d_fo i + s) * tm (d_fn i) (d_fa i) (d_tc (d_fo i + s)) (-x)))
    simp [tm, d_tc, c s k, b, ga_neg]; /-> ⊢ sn (d_fp i) * d_tk (d_fo i + s) * ga (d_fa i) (-(d_tcd (d_fo i + s) * 2.507)) x = sn (d_fp i) * (d_tk (d_fo i + s) * ga (d_fa i) (-(d_tcd (d_fo i + s) * 2.507)) x) -/ ring
lemma d_par0 (h : i < d_nF) (x) : d_F i (-x) = sn (d_fp i) * d_F i x := by
  have S := sn_sq (d_fp i); rw [d_mir h, d_mir h, neg_neg]; /-> S : sn (d_fp i) * sn (d_fp i) = 1  ⊢ ↑(d_fm i) / 2 * (d_H i (d_fl i) (-x) + sn (d_fp i) * d_H i (d_fl i) x) = sn (d_fp i) * (↑(d_fm i) / 2 * (d_H i (d_fl i) x + sn (d_fp i) * d_H i (d_fl i) (-x))) -/ grind
lemma d_mird (h : i < d_nB) (d x) : Dd d (d_F i) x = d_fm i / 2 * (Dd d (d_H i (d_fl i)) x + sn (d_fp i) * Dd d (d_H i (d_fl i)) (-x)) :=
  dd_mir (d_pg h _) (d_mir (d_hb i h).1) d x
lemma d_par (h : i < d_nB) (d x) : Dd d (d_F i) (-x) = sn (d_fp i) * Dd d (d_F i) x := by
  have S := sn_sq (d_fp i); rw [d_mird h, d_mird h, neg_neg]; /-> S : sn (d_fp i) * sn (d_fp i) = 1  ⊢ ↑(d_fm i) / 2 * (Dd d (d_H i (d_fl i)) (-x) + sn (d_fp i) * Dd d (d_H i (d_fl i)) x) = sn (d_fp i) * (↑(d_fm i) / 2 * (Dd d (d_H i (d_fl i)) x + sn (d_fp i) * Dd d (d_H i (d_fl i)) (-x))) -/ grind
lemma d_fle (h : i < d_nF) : d_fl i ≤ d_len i := by obtain ⟨-, -, -, a | a⟩ := d_hf i h <;> rw [d_len, a.1] <;> omega
lemma d_pr (hi : i < d_nF) (hj : j < d_nF) {L} (hL : L ≤ d_len i) (u v : ℕ → ℝ) (x) :
    (∑ s ∈ range L, d_tk (d_fo i + s) * ga (d_fa i) (d_tc (d_fo i + s)) x * u s) * (∑ t ∈ range (d_len j), d_tk (d_fo j + t) * ga (d_fa j) (d_tc (d_fo j + t)) x * v t) =
    ∑ s ∈ range L, ∑ t ∈ range (d_len j), d_PK (d_fo i + s) (d_fo j + t) * (u s * v t * ga (d_fa i + d_fa j) (d_PC (d_fo i + s) (d_fo j + t)) x) := by
  rw [sum_mul_sum]; refine scr fun s a => scr fun t b => ?_
  --> s : ℕ;  a : s < L;  t : ℕ;  b : t < d_len j
  --> ⊢ d_tk (d_fo i + s) * ga (d_fa i) (d_tc (d_fo i + s)) x * u s * (d_tk (d_fo j + t) * ga (d_fa j) (d_tc (d_fo j + t)) x * v t) = d_PK (d_fo i + s) (d_fo j + t) * (u s * v t * ga (d_fa i + d_fa j) (d_PC (d_fo i + s) (d_fo j + t)) x)
  simp only [d_PK, d_PC, (d_hf i hi).2.2.1 s (by omega), (d_hf j hj).2.2.1 t b, dv_eq, gx_eq]
  --> ⊢ … = d_tk (d_fo i + s) * d_tk (d_fo j + t) * ga (d_fa i * d_fa j / (d_fa i + d_fa j)) (d_tc (d_fo j + t)) (d_tc (d_fo i + s)) * (u s * v t * ga (d_fa i + d_fa j) ((d_fa i * d_tc (d_fo i + s) + d_fa j * d_tc (d_fo j + t)) / (d_fa i + d_fa j)) x)
  linear_combination d_tk (d_fo i + s) * d_tk (d_fo j + t) * u s * v t * ga_mul (d_hf i hi).1 (d_hf j hj).1 (d_tc (d_fo i + s)) (d_tc (d_fo j + t)) x
lemma d_pr0 (hi : i < d_nF) (hj : j < d_nF) {L} (hL : L ≤ d_len i) (x) : d_H i L x * d_F j x =
    ∑ s ∈ range L, ∑ t ∈ range (d_len j), d_PK (d_fo i + s) (d_fo j + t) * tm (d_fn i + d_fn j) (d_fa i + d_fa j) (d_PC (d_fo i + s) (d_fo j + t)) x := by
  simp only [tm, pow_add]; rw [← d_pr hi hj hL]; simp only [d_F, d_H, lc, tm]; /-> ⊢ (∑ i_1 ∈ range L, d_tk (d_fo i + i_1) * (x ^ d_fn i * ga (d_fa i) (d_tc (d_fo i + i_1)) x)) * ∑ i ∈ range (d_len j), d_tk (d_fo j + i) * (x ^ d_fn j * ga (d_fa j) (d_tc (d_fo j + i)) x) = (∑ s ∈ range L, d_tk (d_fo i + s) * ga (d_fa i) (d_tc (d_fo i + s)) x * x ^ d_fn i) * ∑ t ∈ range (d_len j), d_tk (d_fo j + t) * ga (d_fa j) (d_tc (d_fo j + t)) x * x ^ d_fn j -/ congr 1 <;> sc <;> ring
lemma d_Jh (hd : d < 2) (he : e < 2) (hi : i < d_nB) (hj : j < d_nB) (hk : d_Wt k) (hl : d_Wt l) :
    HI volume (fun x => Dd d (d_F i) x * Dd e (d_F j) x * (d_F k x * d_F l x)) (d_J d e i j k l) := by
  obtain ⟨i1, i2⟩ := d_hb i hi; obtain ⟨j1, j2⟩ := d_hb j hj
  --> i1 : i < d_nF;  i2 : 0 < d_fa i;  j1 : j < d_nF;  j2 : 0 < d_fa j
  have T := HI.sr (n := d_fl i) fun s _ => HI.sr (n := d_len j) fun t _ => (HI.sr (n := d_len k) fun u _ => HI.sr (n := d_len l) fun v _ =>
    (HI.sr (n := 4 * d + 1) fun p _ => HI.sr (n := 4 * e + 1) fun q _ =>
    (tm_ga ((d_fn i + p - 2 * d) + (d_fn j + q - 2 * e)) (add_pos i2 j2) (add_nonneg (d_hf k hk.1).1 (d_hf l hl.1).1) (d_PC (d_fo i + s) (d_fo j + t)) (d_PC (d_fo k + u) (d_fo l + v))).c
      (dco d (d_fn i) (d_fa i) (d_tc (d_fo i + s)) p * dco e (d_fn j) (d_fa j) (d_tc (d_fo j + t)) q)).c (d_PK (d_fo k + u) (d_fo l + v))).c (d_PK (d_fo i + s) (d_fo j + t))
  have U := T.of (g := fun x => Dd d (d_H i (d_fl i)) x * Dd e (d_F j) x * (d_F k x * d_F l x)) (fun x => by
    --> x : ℝ  ⊢ (long)
    rw [d_F, d_H, d_H, dd_lc hd, dd_lc he, d_pr i1 j1 (d_fle i1), d_F, d_pr0 hk.1 hl.1 le_rfl, hk.2.2, hl.2.2, sum_mul]; sc; rw [sum_mul]; sc
    --> a✝¹ : x✝¹ ∈ range (d_fl i);  a✝ : x✝ ∈ range (d_len j)  ⊢ (long)
    rw [mul_assoc, mul_sum]; congr 1; sc; rw [mul_sum]; sc; rw [sum_mul_sum]; simp only [sum_mul, mul_sum, tm]; sc; ring) rfl
  have S := sn_sq (d_fp j)
  --> S : sn (d_fp j) * sn (d_fp j) = 1
  refine (U.half (Measure.measurePreserving_neg _) (d_fm i) (sn (d_fp i) * sn (d_fp j)) fun _ => rfl).of (fun x => ?_) ?_
  --> x : ℝ
  --> ⊢ … = ↑(d_fm i) / 2 * (Dd d (d_H i (d_fl i)) x * Dd e (d_F j) x * (d_F k x * d_F l x) + sn (d_fp i) * sn (d_fp j) * (Dd d (d_H i (d_fl i)) (-x) * Dd e (d_F j) (-x) * (d_F k (-x) * d_F l (-x))))
  · simp only [d_mird hi, d_par hj, d_par0 hk.1, d_par0 hl.1, hk.2.1, hl.2.1, sn0]; clear T U; /-> ⊢ ↑(d_fm i) / 2 * (Dd d (d_H i (d_fl i)) x + sn (d_fp i) * Dd d (d_H i (d_fl i)) (-x)) * Dd e (d_F j) x * (d_F k x * d_F l x) = ↑(d_fm i) / 2 * (… + sn (d_fp i) * sn (d_fp j) * (Dd d (d_H i (d_fl i)) (-x) * (sn (d_fp j) * Dd e (d_F j) x) * (1 * d_F k x * (1 * d_F l x)))) -/ grind
  clear T U
  unfold d_J; split_ifs with h
  swap
  --> h : ¬d_fp i = d_fp j  ⊢ (long)
  · have := (d_hf i i1).2.1; have := (d_hf j j1).2.1
    --> this✝ : d_fp i < 2;  this : d_fp j < 2  ⊢ (long)
    rw [show sn (d_fp i) * sn (d_fp j) = -1 by simp [sn, ← pow_add, show d_fp i + d_fp j = 1 by omega]]; simp
  --> h : d_fp i = d_fp j  ⊢ (long)
  rw [h, S, add_self_div_two, one_mul]; unfold d_J0; dsimp only; congr 1
  rw [mul_sum]; refine scr fun s a => ?_; rw [mul_sum]; refine scr fun t b => ?_
  --> s : ℕ;  a : s < d_fl i;  t : ℕ;  b : t < d_len j  ⊢ (long)
  have M (u v x : ℝ) : (if d + e + d_fn i + d_fn j = 0 then x else x * d_MM d e (d_fn i) (d_fn j) (d_fo i + s) (d_fo j + t) u v) = x * ∑ p ∈ range (4 * d + 1), ∑ q ∈ range (4 * e + 1),
      dco d (d_fn i) (d_fa i) (d_tc (d_fo i + s)) p * dco e (d_fn j) (d_fa j) (d_tc (d_fo j + t)) q * mom u v ((d_fn i + p - 2 * d) + (d_fn j + q - 2 * e)) := by
    simp only [d_MM, d_dc, (d_hf i i1).2.2.1 s (a.trans_le (d_fle i1)), (d_hf j j1).2.2.1 t b, mo_eq, Nat.add_eq_zero_iff]
    split_ifs with a b
    --> a : ((d = 0 ∧ e = 0) ∧ d_fn i = 0) ∧ d_fn j = 0
    --> ⊢ x = x * ∑ x ∈ range (4 * d + 1), ∑ x_1 ∈ range (4 * e + 1), dco d (d_fn i) (d_fa i) (d_tc (d_fo i + s)) x * dco e (d_fn j) (d_fa j) (d_tc (d_fo j + t)) x_1 * mom u v (d_fn i + x - 2 * d + (d_fn j + x_1 - 2 * e))
    · simp [a, dco, mom]
    --> a : ¬(((d = 0 ∧ e = 0) ∧ d_fn i = 0) ∧ d_fn j = 0);  b : d = 0 ∧ e = 0
    --> ⊢ x * mom u v (d_fn i + d_fn j) = x * ∑ x ∈ range (4 * d + 1), ∑ x_1 ∈ range (4 * e + 1), dco d (d_fn i) (d_fa i) (d_tc (d_fo i + s)) x * dco e (d_fn j) (d_fa j) (d_tc (d_fo j + t)) x_1 * mom u v (d_fn i + x - 2 * d + (d_fn j + x_1 - 2 * e))
    · simp [b, dco]
    --> a : ¬(((d = 0 ∧ e = 0) ∧ d_fn i = 0) ∧ d_fn j = 0);  b : ¬(d = 0 ∧ e = 0)
    --> ⊢ x * ∑ x ∈ range (4 * d + 1), ∑ x_1 ∈ range (4 * e + 1), dco d (d_fn i) (d_fa i) (d_tc (d_fo i + s)) x * dco e (d_fn j) (d_fa j) (d_tc (d_fo j + t)) x_1 * mom u v (d_fn i + x - 2 * d + (d_fn j + x_1 - 2 * e)) = x * ∑ x ∈ range (4 * d + 1), ∑ x_1 ∈ range (4 * e + 1), dco d (d_fn i) (d_fa i) (d_tc (d_fo i + s)) x * dco e (d_fn j) (d_fa j) (d_tc (d_fo j + t)) x_1 * mom u v (d_fn i + x - 2 * d + (d_fn j + x_1 - 2 * e))
    · rfl
  simp only [M, hlf, mul_one_div, ga, mul_sum]; sc; /-> a✝³ : x✝³ ∈ range (d_len k);  a✝² : x✝² ∈ range (d_len l);  a✝¹ : x✝¹ ∈ range (4 * d + 1);  a✝ : x✝ ∈ range (4 * e + 1)  ⊢ (long) -/ ring
lemma d_c2h {g} (hg : 0 ≤ g) (hi : i < d_nB) (hj : j < d_nB) (hk : k < d_nB) (hl : l < d_nB) : HI volume (d_I2 g i j k l) (d_c2 i j k l g) := by
  obtain ⟨i1, i2⟩ := d_hb i hi; obtain ⟨j1, j2⟩ := d_hb j hj; obtain ⟨k1, k2⟩ := d_hb k hk; obtain ⟨l1, l2⟩ := d_hb l hl
  --> i1 : i < d_nF;  i2 : 0 < d_fa i;  j1 : j < d_nF;  j2 : 0 < d_fa j;  k1 : k < d_nF;  k2 : 0 < d_fa k
  --> l1 : l < d_nF;  l2 : 0 < d_fa l
  have T := HI.sr (n := d_fl i) fun s _ => HI.sr (n := d_len j) fun t _ => (HI.sr (n := d_len k) fun u _ => HI.sr (n := d_len l) fun v _ =>
    (tm_two (d_fn i + d_fn j) (d_fn k + d_fn l) (add_pos i2 j2) (add_pos k2 l2) hg rfl (d_PC (d_fo i + s) (d_fo j + t)) (d_PC (d_fo k + u) (d_fo l + v))).c (d_PK (d_fo k + u) (d_fo l + v))).c (d_PK (d_fo i + s) (d_fo j + t))
  have U := T.of (g := fun p => d_H i (d_fl i) p.1 * d_F j p.1 * (d_F k p.2 * d_F l p.2 * ga g p.1 p.2)) (fun x => by
    --> x : ℝ × ℝ  ⊢ (long)
    rw [d_pr0 i1 j1 (d_fle i1), d_F, d_pr0 k1 l1 le_rfl]; simp only [sum_mul]; sc; simp only [mul_sum]; sc; ring) rfl
  refine (U.half ((Measure.measurePreserving_neg volume).prod (Measure.measurePreserving_neg volume)) (d_fm i) (sn (d_fp i + d_fp j + d_fp k + d_fp l)) fun _ => rfl).of (fun x => ?_) ?_ <;> clear T U
  --> x : ℝ × ℝ
  --> ⊢ d_I2 g i j k l x = ↑(d_fm i) / 2 * (d_H i (d_fl i) x.1 * d_F j x.1 * (d_F k x.2 * d_F l x.2 * ga g x.1 x.2) + sn (d_fp i + d_fp j + d_fp k + d_fp l) * (d_H i (d_fl i) (Prod.map Neg.neg Neg.neg x).1 * d_F j (Prod.map Neg.neg Neg.neg x).1 * (d_F k (Prod.map Neg.neg Neg.neg x).2 * d_F l (Prod.map Neg.neg Neg.neg x).2 * ga g (Prod.map Neg.neg Neg.neg x).1 (Prod.map Neg.neg Neg.neg x).2)))
  · simp only [d_I2, d_mir i1, Prod.map, d_par0 j1, d_par0 k1, d_par0 l1, ga_neg, neg_neg, sn, pow_add]
    --> ⊢ ga g x.1 x.2 * (↑(d_fm i) / 2 * (d_H i (d_fl i) x.1 + (-1) ^ d_fp i * d_H i (d_fl i) (-x.1)) * d_F j x.1 * (d_F k x.2 * d_F l x.2)) = ↑(d_fm i) / 2 * (… + (-1) ^ d_fp i * (-1) ^ d_fp j * (-1) ^ d_fp k * (-1) ^ d_fp l * (d_H i (d_fl i) (-x.1) * ((-1) ^ d_fp j * d_F j x.1) * ((-1) ^ d_fp k * d_F k x.2 * ((-1) ^ d_fp l * d_F l x.2) * ga g x.1 x.2)))
    rcases neg_one_pow_eq_or ℝ (d_fp j) with a | a <;> rcases neg_one_pow_eq_or ℝ (d_fp k) with b | b <;> rcases neg_one_pow_eq_or ℝ (d_fp l) with c | c <;> rw [a, b, c] <;> ring
  rw [d_c2, sn, neg_one_pow_eq_pow_mod_two]; split_ifs with h
  swap
  --> h : ¬(d_fp i + d_fp j + d_fp k + d_fp l) % 2 = 0  ⊢ (long)
  · rw [Nat.mod_two_ne_zero.1 h]; simp
  --> h : (d_fp i + d_fp j + d_fp k + d_fp l) % 2 = 0  ⊢ (long)
  rw [h, pow_zero, add_self_div_two, one_mul]; unfold d_cc2; dsimp only; congr 1
  generalize d_fn i + d_fn j = n, d_fn k + d_fn l = m
  --> n m : ℕ  ⊢ (long)
  have M (a b : ℝ) (h : n = 0 → m = 0 → a = 1) : (if n + m = 0 then b else b * a) = b * a := by split_ifs; rw [h (by omega) (by omega), mul_one]; rfl
  simp only [hlf, mul_one_div, ga, mo_eq]
  rw [mul_sum]; sc; rw [mul_sum]; sc; rw [mul_left_comm]; congr 1; rw [mul_sum]; sc; rw [mul_sum]; sc
  --> a✝³ : x✝³ ∈ range (d_fl i);  a✝² : x✝² ∈ range (d_len j);  a✝¹ : x✝¹ ∈ range (d_len k)
  --> a✝ : x✝ ∈ range (d_len l)  ⊢ (long)
  rw [M _ _ (by rintro rfl rfl; simp [mom]), mul_left_comm]
lemma d_isgh {a c} (h : d_isg i a c p = 1) : i < d_nF ∧ d_fp i = p ∧ d_fn i = 0 ∧ ∀ x, d_F i x = ga a (c * 2.507) x + sn p * ga a (-(c * 2.507)) x := by
  obtain ⟨a1, a2, a3, a4, a5, a6, a7⟩ := of_ite h
  --> a1 : i < d_nF;  a2 : d_fp i = p;  a3 : d_fn i = 0;  a4 : d_fl i = 1;  a5 : d_fa i = a
  --> a6 : d_tcd (d_fo i) = c;  a7 : ↑(d_fm i) * d_tk (d_fo i) = 2
  refine ⟨a1, a2, a3, fun x => ?_⟩
  --> x : ℝ
  simp [d_mir a1, d_H, lc, tm, d_tc, a2, a3, a4, a5, a6, ga_neg]; /-> ⊢ ↑(d_fm i) / 2 * (d_tk (d_fo i) * ga a (c * 2.507) x + sn p * (d_tk (d_fo i) * ga a (-(c * 2.507)) x)) = … -/ grind
lemma d_w1 : d_Wt d_one := ⟨d_hone.1, d_hone.2.2.2.1, d_hone.2.2.1⟩
lemma d_F1 (x) : d_F d_one x = 1 := by simp [d_F, d_H, lc, tm, ga, d_hone]
lemma d_wk (h : k < d_nV) : (∀ d, d_Wt (d_w k d)) ∧ ∀ y : Space, ∏ d, d_F (d_w k d) (y d) = sG (d_oa k) (d_oz k) 0 y := by
  obtain ⟨-, e, a, b⟩ := d_hv k h
  --> e : d_oz k 1 = d_oz k 0;  a : d_isg (d_vx k) (d_oa k) (d_oz k 0) 0 = 1
  --> b : d_isg (d_vz k) (d_oa k) (d_oz k 2) 0 = 1
  have a := d_isgh a; have b := d_isgh b
  --> a : d_vx k < d_nF ∧ d_fp (d_vx k) = 0 ∧ d_fn (d_vx k) = 0 ∧ ∀ (x : ℝ), d_F (d_vx k) x = ga (d_oa k) (d_oz k 0 * 2.507) x + sn 0 * ga (d_oa k) (-(d_oz k 0 * 2.507)) x
  --> b : d_vz k < d_nF ∧ d_fp (d_vz k) = 0 ∧ d_fn (d_vz k) = 0 ∧ ∀ (x : ℝ), d_F (d_vz k) x = ga (d_oa k) (d_oz k 2 * 2.507) x + sn 0 * ga (d_oa k) (-(d_oz k 2 * 2.507)) x
  exact ⟨fun d => by fin_cases d <;> simp [d_Wt, d_w, a, b], by simp [sG, Fin.prod_univ_three, d_w, a, b, e]⟩
lemma d_Vb : BC d_V := .sum fun k h => (BC.const _).mul (sG_bc (d_hv k (mem_range.1 h)).1 _ _)
lemma d_Ve : Ev 0 d_V := .lc (fun k _ => ev_prod (f := fun d x => ga (d_oa k) (d_oz k d * 2.507) x + sn (bt 0 d) * ga (d_oa k) (-(d_oz k d * 2.507)) x) (by simp [ga_neg, add_comm])) _
lemma d_qB (h : p < d_nQ) (t : i < d_ql p) (d : Fin 3) : d_qi p i d < d_nB := (d_hq p h i t d d.2).1
lemma d_Pe (h : p < d_nQ) (u) : Ev (d_pc p) (d_P u p) := .lc (fun t a => ev_prod fun d x => by rw [d_par (d_qB h a d), (d_hq p h t a d d.2).2]) _
lemma d_Ae (h : p < d_nQ) : Ev (d_pc p) (d_A p) := fun d y => by simp [d_A, d_Pe h _ d, d_Ve d, ← mul_sum]; /-> ⊢ -d_th / 2 * (sn (bt (d_pc p) ↑d) * ∑ i ∈ range 3, d_P i p y) + d_V y * (sn (bt (d_pc p) ↑d) * d_P 3 p y) = sn (bt (d_pc p) ↑d) * (-d_th / 2 * ∑ i ∈ range 3, d_P i p y + d_V y * d_P 3 p y) -/ ring
lemma d_P3 (p) : d_P 3 p = lc (d_ql p) (d_qc p) fun t y => ∏ d : Fin 3, d_F (d_qi p t d) (y d) := by simp [d_P, Fin.prod_univ_three, eqn, Dd]
lemma d_Po (h : p < d_nQ) : Op d_th d_V (d_P 3 p) (d_A p) := by
  rw [d_P3]; convert Op.lc d_Vb (fun t a => op_prod d_th d_Vb (f := fun d => d_F (d_qi p t d)) fun d => d_pg (d_qB h a d) _) (d_qc p) using 1
  --> ⊢ d_A p = lc (d_ql p) (d_qc p) fun t y => -d_th / 2 * ∑ u ∈ range 3, ∏ d, Dd (eqn (↑d) u) (d_F (d_qi p t ↑d)) (y.ofLp d) + d_V y * ∏ d, d_F (d_qi p t ↑d) (y.ofLp d)
  ext y; rw [d_A, d_P3]; simp only [d_P, lc]; rw [sum_comm, mul_sum, mul_sum, ← sum_add_distrib]; sc; rw [← mul_sum]; /-> y : Space;  a✝ : x✝ ∈ range (d_ql p)  ⊢ -d_th / 2 * (d_qc p x✝ * ∑ i ∈ range 3, ∏ x, Dd (eqn (↑x) i) (d_F (d_qi p x✝ ↑x)) (y.ofLp x)) + d_V y * (d_qc p x✝ * ∏ x, d_F (d_qi p x✝ ↑x) (y.ofLp x)) = d_qc p x✝ * (-d_th / 2 * ∑ x ∈ range 3, ∏ x_1, Dd (eqn (↑x_1) x) (d_F (d_qi p x✝ ↑x_1)) (y.ofLp x_1) + d_V y * ∏ x, d_F (d_qi p x✝ ↑x) (y.ofLp x)) -/ ring
lemma d_Pb (h : p < d_nQ) : BI (d_P 3 p) := (d_Po h).n.b
lemma d_M3 (u v) (hp : p < d_nQ) (hq : q < d_nQ) {k l : Fin 3 → ℕ} (hk : ∀ d, d_Wt (k d)) (hl : ∀ d, d_Wt (l d)) :
    HI volume (fun y => d_P u p y * d_P v q y * ((∏ d, d_F (k d) (y d)) * ∏ d, d_F (l d) (y d)))
    (∑ s ∈ range (d_ql p), ∑ t ∈ range (d_ql q), d_qc p s * d_qc q t * ∏ d : Fin 3, d_J (eqn d u) (eqn d v) (d_qi p s d) (d_qi q t d) (k d) (l d)) :=
  (HI.sr fun s a => HI.sr fun t b => (HI.sp fun d => d_Jh (eqn_lt d u) (eqn_lt d v) (d_qB hp a d) (d_qB hq b d) (hk d) (hl d)).c (d_qc p s * d_qc q t)).of
    (fun y => by simp only [d_P, lc, prod_mul_distrib]; rw [sum_mul_sum]; simp only [sum_mul]; sc; ring) rfl
lemma d_Gh (u v) (hp : p < d_nQ) (hq : q < d_nQ) : HI volume (fun y => d_P u p y * d_P v q y) (d_G u v p q) :=
  (d_M3 u v hp hq (fun _ => d_w1) fun _ => d_w1).of (by simp [d_F1]) (by simp only [d_G, d_S1, prod_range])
lemma d_GVh (u) (hp : p < d_nQ) (hq : q < d_nQ) : HI volume (fun y => d_P u p y * d_P 3 q y * d_V y) (d_GV u p q) :=
  (HI.sr fun k h => (d_M3 u 3 hp hq (d_wk h).1 fun _ => d_w1).c (d_vc k)).of (fun y => by
    --> ⊢ d_P u p y * d_P 3 q y * d_V y = ∑ i ∈ range d_nV, d_vc i * (d_P u p y * d_P 3 q y * ((∏ d, d_F (d_w i d) (y.ofLp d)) * ∏ d, d_F d_one (y.ofLp d)))
    rw [d_V, lc, mul_sum]; exact scr fun k h => by simp [(d_wk h).2, d_F1]; ring) (by
    --> ⊢ d_GV u p q = ∑ i ∈ range d_nV, d_vc i * ∑ s ∈ range (d_ql p), ∑ t ∈ range (d_ql q), d_qc p s * d_qc q t * ∏ d, d_J (eqn (↑d) u) (eqn (↑d) 3) (d_qi p s ↑d) (d_qi q t ↑d) (d_w i d) d_one
    simp only [d_GV, mul_sum]; rw [sum3]; sc; simp [d_VX, d_VZ, d_w, Fin.prod_univ_three, eqn]; /-> a✝² : x✝² ∈ range d_nV;  a✝¹ : x✝¹ ∈ range (d_ql p);  a✝ : x✝ ∈ range (d_ql q)  ⊢ (long) -/ ring)
lemma d_Smh {h} (a : h < 8) (hi : i < d_nA h) (hj : j < d_nA h) : d_Sm h i j = ip (d_P 3 (d_id h i)) (d_P 3 (d_id h j)) := by
  rw [d_Sm, if_pos ⟨hi, hj⟩]; /-> ⊢ d_G 3 3 (d_id h i) (d_id h j) = ip (d_P 3 (d_id h i)) (d_P 3 (d_id h j)) -/ exact (d_Gh 3 3 (d_hid h a i hi).1 (d_hid h a j hj).1).2.symm
lemma d_Amh {h} (a : h < 8) (hi : i < d_nA h) (hj : j < d_nA h) : d_Am h i j = ip (d_A (d_id h i)) (d_P 3 (d_id h j)) := by
  have p := (d_hid h a i hi).1; have q := (d_hid h a j hj).1
  --> p : d_id h i < d_nQ;  q : d_id h j < d_nQ
  rw [d_Am, if_pos ⟨hi, hj⟩]
  --> ⊢ -d_th / 2 * ∑ u ∈ range 3, d_G u 3 (d_id h i) (d_id h j) + d_GV 3 (d_id h i) (d_id h j) = …
  exact ((((HI.sr fun u _ => d_Gh u 3 p q).c _).add (d_GVh 3 p q)).eq fun y => by rw [d_A, ← sum_mul]; ring).symm
lemma d_ra0 {z} (h : k < d_rn z) : 0 ≤ d_ra z k := by
  unfold d_rn at h; unfold d_ra; split_ifs at h ⊢
  --> h✝ : z = 0;  h : k < d_nK0  ⊢ 0 ≤ d_oa (2 + k)
  exacts [(d_hv _ (by rw [d_nV]; omega)).1, (d_hv _ (by rw [d_nV]; omega)).1, d_hka k h]
lemma d_tay (z) {r x s : ℝ} (h : 0 ≤ r) (a : r ≤ x) (b : x ≤ s) : |d_f0 z x - d_f0 z r - d_f1 z r * (x ^ 2 - r ^ 2)| ≤ d_f2 z r * (s ^ 2 - r ^ 2) ^ 2 := by
  simp only [d_f0, d_f1, d_f2, sum_mul, ← sum_sub_distrib]
  --> ⊢ |∑ x_1 ∈ range (d_rn z), (d_rc z x_1 * rexp (-d_ra z x_1 * x ^ 2) - d_rc z x_1 * rexp (-d_ra z x_1 * r ^ 2) - -d_ra z x_1 * d_rc z x_1 * rexp (-d_ra z x_1 * r ^ 2) * (x ^ 2 - r ^ 2))| ≤ ∑ i ∈ range (d_rn z), d_ra z i ^ 2 * |d_rc z i| * rexp (-d_ra z i * r ^ 2) * (s ^ 2 - r ^ 2) ^ 2
  refine (abs_sum_le_sum_abs _ _).trans (sle fun k l => tay1 _ (d_ra0 l) h a b)
lemma d_tail (z) {r x : ℝ} (h : 0 ≤ r) (a : r ≤ x) : |d_f0 z x - d_fc z| ≤ d_ft z r := by
  simp only [d_f0, d_fc, d_ft, ← sum_sub_distrib]
  --> ⊢ |∑ x_1 ∈ range (d_rn z), (d_rc z x_1 * rexp (-d_ra z x_1 * x ^ 2) - if d_ra z x_1 = 0 then d_rc z x_1 else 0)| ≤ ∑ k ∈ range (d_rn z), if d_ra z k = 0 then 0 else |d_rc z k| * rexp (-d_ra z k * r ^ 2)
  refine (abs_sum_le_sum_abs _ _).trans (sle fun k l => ?_)
  --> k : ℕ;  l : k < d_rn z
  --> ⊢ |d_rc z k * rexp (-d_ra z k * x ^ 2) - if d_ra z k = 0 then d_rc z k else 0| ≤ …
  have := d_ra0 l
  --> this : 0 ≤ d_ra z k
  split_ifs with e; simp [e]; simp only [sub_zero, abs_mul, abs_exp, neg_mul]; /-> e : ¬d_ra z k = 0  ⊢ |d_rc z k| * rexp (-(d_ra z k * x ^ 2)) ≤ |d_rc z k| * rexp (-(d_ra z k * r ^ 2)) -/ gcongr
lemma d_ench (z) {r x s : ℝ} (h : 0 ≤ r) (a : r ≤ x) (b : x ≤ s) : d_enc z (-1) r s ≤ x * d_f0 z x ∧ x * d_f0 z x ≤ d_enc z 1 r s := by
  have := abs_le.1 (enc1 h a b (d_tay z h a b)); simp only [d_enc]; constructor <;> linarith [this.1, this.2]
lemma d_Z0 (z) : 0 ≤ d_Z z := by unfold d_Z; split_ifs <;> norm_num
lemma d_radU {z n} (h : 0 ≤ d_ep z ∧ d_Z z ≤ gA n * (d_fc z - d_ft z (gA n)) ∧ ∀ j < n, d_Z z ≤ d_enc z (-1) (gA j) (gA (j+1)) + d_ep z / gA (j+1)) (hn : 0 < n) {x : ℝ} (p : 0 < x) :
    d_Z z / x ≤ d_f0 z x + d_ep z / x ^ 2 := by
  obtain ⟨e, t, m⟩ := h
  --> e : 0 ≤ d_ep z;  t : d_Z z ≤ gA n * (d_fc z - d_ft z (gA n))
  --> m : ∀ j < n, d_Z z ≤ d_enc z (-1) (gA j) (gA (j + 1)) + d_ep z / gA (j + 1)
  suffices d_Z z ≤ x * d_f0 z x + d_ep z / x by grw [this]; apply le_of_eq; /-> this : d_Z z ≤ x * d_f0 z x + d_ep z / x  ⊢ (x * d_f0 z x + d_ep z / x) / x = d_f0 z x + d_ep z / x ^ 2 -/ field_simp
  rcases srch gA (x := x) (by rw [gA, grid0]; exact p.le) n with a | ⟨j, l, a, b⟩
  --> a : gA n ≤ x
  · have u := (abs_le.1 (d_tail z (gA_nn n) a)).1
    --> u : -d_ft z (gA n) ≤ d_f0 z x - d_fc z
    have g : 0 < gA n := mul_pos (by norm_num) (sub_pos.2 (one_lt_exp_iff.2 (by positivity)))
    have := nonneg_of_mul_nonneg_right ((d_Z0 z).trans t) g
    --> this : 0 ≤ d_fc z - d_ft z (gA n)
    nlinarith [div_nonneg e p.le]
  --> j : ℕ;  l : j < n;  a : gA j ≤ x;  b : x < gA (j + 1)
  · grw [m j l, (d_ench z (gA_nn j) a b.le).1]; /-> ⊢ x * d_f0 z x + d_ep z / gA (j + 1) ≤ x * d_f0 z x + d_ep z / x -/ gcongr
lemma d_Vs (y) : d_V y = d_vc 0 * sG (d_oa 0) (d_oz 0) 0 y + d_vc 1 * sG (d_oa 1) (d_oz 1) 0 y - d_f0 0 ‖y - RN 0‖ - (d_f0 1 ‖y - RN 1‖ + d_f0 1 ‖y - RN 2‖) := by
  rw [d_V, lc, d_nV, sum_range_add, sum_range_add, sum_range_succ, sum_range_one, sub_eq_add_neg, sub_eq_add_neg]
  --> ⊢ … + ∑ x ∈ range d_nK0, d_vc (2 + x) * sG (d_oa (2 + x)) (d_oz (2 + x)) 0 y + ∑ x ∈ range d_nK1, d_vc (2 + d_nK0 + x) * sG (d_oa (2 + d_nK0 + x)) (d_oz (2 + d_nK0 + x)) 0 y = d_vc 0 * sG (d_oa 0) (d_oz 0) 0 y + d_vc 1 * sG (d_oa 1) (d_oz 1) 0 y + -d_f0 0 ‖y - RN 0‖ + -…
  simp only [d_f0, ← sum_add_distrib, ← sum_neg_distrib, ← g3_eq]
  --> ⊢ … = … + ∑ x ∈ range (d_rn 0), -(d_rc 0 x * g3 (d_ra 0 x) (RN 0).ofLp y) + ∑ x ∈ range (d_rn 1), -(d_rc 1 x * g3 (d_ra 1 x) (RN 1).ofLp y + d_rc 1 x * g3 (d_ra 1 x) (RN 2).ofLp y)
  refine congrArg₂ _ (congrArg _ (scr fun k h => ?_)) (scr fun k h => ?_)
  --> k : ℕ;  h : k < d_nK0
  --> ⊢ d_vc (2 + k) * sG (d_oa (2 + k)) (d_oz (2 + k)) 0 y = -(d_rc 0 k * g3 (d_ra 0 k) (RN 0).ofLp y)
  · simp [d_rc, d_ra, d_rn, h, sG, g3, Fin.prod_univ_three, RN, (d_hv (2 + k) (by rw [d_nV]; omega)).2.1, d_hv2.1 k h]; /-> ⊢ d_vc (2 + k) * ((ga (d_oa (2 + k)) 0 (y.ofLp 0) + ga (d_oa (2 + k)) 0 (y.ofLp 0)) * (ga (d_oa (2 + k)) 0 (y.ofLp 1) + ga (d_oa (2 + k)) 0 (y.ofLp 1)) * (ga (d_oa (2 + k)) 0 (y.ofLp 2) + ga (d_oa (2 + k)) 0 (y.ofLp 2))) = 8 * d_vc (2 + k) * (ga (d_oa (2 + k)) 0 (y.ofLp 0) * ga (d_oa (2 + k)) 0 (y.ofLp 1) * ga (d_oa (2 + k)) 0 (y.ofLp 2)) -/ ring
  --> k : ℕ;  h : k < d_nK1
  --> ⊢ d_vc (2 + d_nK0 + k) * sG (d_oa (2 + d_nK0 + k)) (d_oz (2 + d_nK0 + k)) 0 y = -(d_rc 1 k * g3 (d_ra 1 k) (RN 1).ofLp y + d_rc 1 k * g3 (d_ra 1 k) (RN 2).ofLp y)
  · simp [d_rc, d_ra, d_rn, h, sG, g3, Fin.prod_univ_three, RN, (d_hv (2 + d_nK0 + k) (by rw [d_nV]; omega)).2.1, d_hv2.2 k h]; ring
lemma d_Rb : BC d_R := .sum fun k h => (BC.const _).mul (.gau (d_ra0 (mem_range.1 h)) (by fun_prop))
lemma d_Rs (f g h k) : rp d_R f g h k = rp d_R h k f g := by
  refine (integral_prod_swap _).symm.trans ?_; simp [rp, d_R, norm_sub_rev, mul_comm]; /-> ⊢ ∫ (z : Space × Space), f z.2 * g z.2 * (h z.1 * k z.1) * d_f0 2 ‖z.1 - z.2‖ ∂volume.prod volume = ∫ (y : Space × Space), f y.2 * g y.2 * (h y.1 * k y.1) * d_f0 2 ‖y.1 - y.2‖ -/ rfl
lemma d_Rg (y) : d_R y = ∑ k ∈ range d_nK2, d_kr k ^ 3 * ∏ d, ga (d_ka k) (y.1 d) (y.2 d) := by
  refine scr fun k h => ?_
  --> k : ℕ;  h : k < d_rn 2
  --> ⊢ d_rc 2 k * rexp (-d_ra 2 k * ‖y.1 - y.2‖ ^ 2) = d_kr k ^ 3 * ∏ d, ga (d_ka k) (y.1.ofLp d) (y.2.ofLp d)
  rw [d_rc, if_pos h, norm_sub_rev, ← g3_eq]; /-> ⊢ (if 2 = 0 then -8 * d_vc (2 + k) else if 2 = 1 then -4 * d_vc (2 + d_nK0 + k) else d_kr k ^ 3) * g3 (d_ra 2 k) y.1.ofLp y.2 = … -/ rfl
lemma d_Th {g} (hg : g < d_nK2) (hi : i < d_nB) (hj : j < d_nB) (hk : k < d_nB) (hl : l < d_nB) :
    HI volume (fun x => d_kr g * d_I2 (d_ka g) i j k l x) (d_T (tri (tri i j) (tri k l)) g) := by
  have A {i j k l} (hi : i < d_nB) (hj : j < d_nB) (hk : k < d_nB) (hl : l < d_nB) : HI volume (d_I2 (d_ka g) i j k l) (d_c2 (max i j) (min i j) (max k l) (min k l) (d_ka g)) :=
    (d_c2h (d_hka g hg) (mm_lt hi hj).1 (mm_lt hi hj).2 (mm_lt hk hl).1 (mm_lt hk hl).2).of (fun x => by
      --> hi✝ : i✝ < d_nB;  hj✝ : j✝ < d_nB;  hk✝ : k✝ < d_nB;  hl✝ : l✝ < d_nB;  x : ℝ × ℝ
      --> ⊢ d_I2 (d_ka g) i j k l x = d_I2 (d_ka g) (max i j) (min i j) (max k l) (min k l) x
      simp only [d_I2, fun x i j => mm_sym (fun i j => d_F i x * d_F j x) i j (mul_comm _ _)]) rfl
  rw [d_T, tu_tri, tv_tri]; apply HI.c
  --> ⊢ HI volume (d_I2 (d_ka g) i j k l) (d_c2 (tu (max (tri i j) (tri k l))) (tv (max (tri i j) (tri k l))) (tu (min (tri i j) (tri k l))) (tv (min (tri i j) (tri k l))) (d_ka g))
  rcases le_total (tri i j) (tri k l) with h | h <;> simp only [max_eq_left, max_eq_right, min_eq_left, min_eq_right, h, tu_tri, tv_tri]
  --> h : tri i j ≤ tri k l
  --> ⊢ HI volume (d_I2 (d_ka g) i j k l) (d_c2 (max k l) (min k l) (max i j) (min i j) (d_ka g))
  · exact ((A hk hl hi hj).mp Measure.measurePreserving_swap).of (fun x => by simp only [d_I2, Prod.swap, ga_sym _ x.1]; ring) rfl
  --> h : tri k l ≤ tri i j
  --> ⊢ HI volume (d_I2 (d_ka g) i j k l) (d_c2 (max i j) (min i j) (max k l) (min k l) (d_ka g))
  · exact A hi hj hk hl
lemma d_d0h {r s} (hp : p < d_nQ) (hq : q < d_nQ) (hr : r < d_nQ) (hs : s < d_nQ) : d_d0 p q r s = rp d_R (d_P 3 p) (d_P 3 q) (d_P 3 r) (d_P 3 s) := by
  refine ((HI.sr fun a ha => (HI.sr fun b hb => (HI.sr fun c hc => (HI.sr fun e he => (HI.sr fun k hk => HI.sp2 fun d =>
    d_Th hk (d_qB hp ha d) (d_qB hq hb d) (d_qB hr hc d) (d_qB hs he d)).c (d_qc s e)).c (d_qc r c)).c (d_qc q b)).c (d_qc p a)).of (fun y => ?_) ?_).2.symm
  --> y : Space × Space
  --> ⊢ d_R y * (d_P 3 p y.1 * d_P 3 q y.1 * (d_P 3 r y.2 * d_P 3 s y.2)) = ∑ i ∈ range (d_ql p), d_qc p i * ∑ i_1 ∈ range (d_ql q), d_qc q i_1 * ∑ i_2 ∈ range (d_ql r), d_qc r i_2 * ∑ i_3 ∈ range (d_ql s), d_qc s i_3 * ∑ i_4 ∈ range d_nK2, ∏ i_5, d_kr i_4 * d_I2 (d_ka i_4) (d_qi p i ↑i_5) (d_qi q i_1 ↑i_5) (d_qi r i_2 ↑i_5) (d_qi s i_3 ↑i_5) (y.1.ofLp i_5, y.2.ofLp i_5)
  · have m (a b c d e : ℝ) : e * (a * b * (c * d)) = a * (b * (c * (d * e))) := by ring
    rw [m]; simp only [d_P3, lc, sum_mul]; simp only [mul_sum, d_Rg]; sc; simp only [d_I2, Fin.prod_univ_three]; /-> a✝⁴ : x✝⁴ ∈ range (d_ql p);  a✝³ : x✝³ ∈ range (d_ql q);  a✝² : x✝² ∈ range (d_ql r);  a✝¹ : x✝¹ ∈ range (d_ql s);  a✝ : x✝ ∈ range d_nK2  ⊢ (long) -/ ring
  --> ⊢ d_d0 p q r s = ∑ i ∈ range (d_ql p), d_qc p i * ∑ i_1 ∈ range (d_ql q), d_qc q i_1 * ∑ i_2 ∈ range (d_ql r), d_qc r i_2 * ∑ i_3 ∈ range (d_ql s), d_qc s i_3 * ∑ i_4 ∈ range d_nK2, ∏ i_5, d_T (tri (tri (d_qi p i ↑i_5) (d_qi q i_1 ↑i_5)) (tri (d_qi r i_2 ↑i_5) (d_qi s i_3 ↑i_5))) i_4
  · simp only [d_d0, d_k3, Fin.prod_univ_three]; rfl
lemma d_e0h (h) {r s} (hp : p < d_nQ) (hq : q < d_nQ) (hr : r < d_nQ) (hs : s < d_nQ) : d_e0 h p q r s = rp d_R (d_P 3 p) (d_P 3 q) (d_P 3 r) (d_P 3 s) := by
  unfold d_e0; split_ifs with a
  --> a : (d_pp 0 p q < d_pn 0 h ∧ d_pu 0 h (d_pp 0 p q) = p ∧ d_pv 0 h (d_pp 0 p q) = q) ∧ d_pp 0 r s < d_pn 0 h ∧ d_pu 0 h (d_pp 0 r s) = r ∧ d_pv 0 h (d_pp 0 r s) = s
  --> ⊢ d_T0 h (tri (d_pp 0 p q) (d_pp 0 r s)) = rp d_R (d_P 3 p) (d_P 3 q) (d_P 3 r) (d_P 3 s)
  · rw [d_T0, tu_tri, tv_tri, if_pos (by omega)]
    --> ⊢ d_d0 (d_pu 0 h (max (d_pp 0 p q) (d_pp 0 r s))) (d_pv 0 h (max (d_pp 0 p q) (d_pp 0 r s))) (d_pu 0 h (min (d_pp 0 p q) (d_pp 0 r s))) (d_pv 0 h (min (d_pp 0 p q) (d_pp 0 r s))) = …
    rcases le_total (d_pp 0 p q) (d_pp 0 r s) with k | k <;> simp only [max_eq_left, max_eq_right, min_eq_left, min_eq_right, k, a]
    --> k : d_pp 0 p q ≤ d_pp 0 r s  ⊢ d_d0 r s p q = rp d_R (d_P 3 p) (d_P 3 q) (d_P 3 r) (d_P 3 s)
    exacts [(d_d0h hr hs hp hq).trans (d_Rs ..), d_d0h hp hq hr hs]
  --> a : ¬((d_pp 0 p q < d_pn 0 h ∧ d_pu 0 h (d_pp 0 p q) = p ∧ d_pv 0 h (d_pp 0 p q) = q) ∧ d_pp 0 r s < d_pn 0 h ∧ d_pu 0 h (d_pp 0 r s) = r ∧ d_pv 0 h (d_pp 0 r s) = s)
  --> ⊢ d_d0 p q r s = rp d_R (d_P 3 p) (d_P 3 q) (d_P 3 r) (d_P 3 s)
  · exact d_d0h hp hq hr hs
lemma d_pho (S : d_SP) (h : i < d_nM) : Op d_th d_V (d_ph i) (lc (d_sl i) (d_co i) fun k => d_A (d_sp i k)) := .lc d_Vb (fun k l => d_Po (S i h k l).1) _
lemma d_phb (S : d_SP) (h : i < d_nM) : BI (d_ph i) := (d_pho S h).n.b
lemma d_phe (S : d_SP) (h : i < d_nM) : Ev (d_oc i) (d_ph i) := .lc (fun k l => (S i h k l).2 ▸ d_Pe (S i h k l).1 3) _
lemma d_erh (S : d_SP) {a b c d} (ha : a < d_nM) (hb : b < d_nM) (hc : c < d_nM) (hd : d < d_nM) : d_er a b c d = rp d_R (d_ph a) (d_ph b) (d_ph c) (d_ph d) := by
  have L {f g h d} (a : BI f) (b : BI g) (c : BI h) (hd : d < d_nM) : rp d_R f g h (d_ph d) = _ := rp_lc d_Rb a b c (fun k l => d_Pb (S d hd k l).1) _
  --> L : ∀ {f g h : Space → ℝ} {d : ℕ}, BI f → BI g → BI h → d < d_nM → rp d_R f g h (d_ph d) = ∑ i ∈ range (d_sl d), d_co d i * rp d_R f g h (d_P 3 (d_sp d i))
  have ml (φ : ℕ → Space → ℝ) (f g i j) := mm_sym (fun i j => rp d_R (φ i) (φ j) f g) i j (rp_l ..)
  --> ml : ∀ (φ : ℕ → Space → ℝ) (f g : Space → ℝ) (i j : ℕ), rp d_R (φ (max i j)) (φ (min i j)) f g = rp d_R (φ i) (φ j) f g
  have mr (φ : ℕ → Space → ℝ) (f g i j) := mm_sym (fun i j => rp d_R f g (φ i) (φ j)) i j (rp_r ..)
  --> mr : ∀ (φ : ℕ → Space → ℝ) (f g : Space → ℝ) (i j : ℕ), rp d_R f g (φ (max i j)) (φ (min i j)) = rp d_R f g (φ i) (φ j)
  have m1 (P a b) : d_e1 (d_cP P) P a b = d_d1 (d_cP P) P a b := by unfold d_e1; split_ifs with h; simp only [d_T1, h, if_true]; /-> h : ¬(d_pp 1 a b < d_pn 1 (d_cP P) ∧ d_pu 1 (d_cP P) (d_pp 1 a b) = a ∧ d_pv 1 (d_cP P) (d_pp 1 a b) = b)  ⊢ d_d1 (d_cP P) P a b = d_d1 (d_cP P) P a b -/ rfl
  have m2 (P a b) : d_e2 (d_cP P) P a b = d_d2 (d_cP P) P a b := by unfold d_e2; split_ifs with h; simp only [d_T2, h, if_true]; /-> h : ¬(d_pp 2 a b < d_pn 2 (d_cP P) ∧ d_pu 2 (d_cP P) (d_pp 2 a b) = a ∧ d_pv 2 (d_cP P) (d_pp 2 a b) = b)  ⊢ d_d2 (d_cP P) P a b = d_d2 (d_cP P) P a b -/ rfl
  have m3 (P a b) : d_e3 (d_cM P) P a b = d_d3 (d_cM P) P a b := by unfold d_e3; split_ifs with h; simp only [d_T3, h, if_true]; /-> h : ¬(d_pp 1 a b < d_pn 1 (d_cM P) ∧ d_pu 1 (d_cM P) (d_pp 1 a b) = a ∧ d_pv 1 (d_cM P) (d_pp 1 a b) = b)  ⊢ d_d3 (d_cM P) P a b = d_d3 (d_cM P) P a b -/ rfl
  have m4 (P a b) : d_e4 (d_cM P) P a b = d_d4 (d_cM P) P a b := by unfold d_e4; split_ifs with h; simp only [d_T4, h, if_true]; /-> h : ¬(d_pp 2 a b < d_pn 2 (d_cM P) ∧ d_pu 2 (d_cM P) (d_pp 2 a b) = a ∧ d_pv 2 (d_cM P) (d_pp 2 a b) = b)  ⊢ d_d4 (d_cM P) P a b = d_d4 (d_cM P) P a b -/ rfl
  have A {p q c d} (h) (hp : p < d_nQ) (hq : q < d_nQ) (hc : c < d_nM) (hd : d < d_nM) : d_d2 h (tri p q) c d = rp d_R (d_ph c) (d_ph d) (d_P 3 p) (d_P 3 q) := by
    rw [d_Rs, rp_r, L (d_Pb hp) (d_Pb hq) (d_phb S hd) hc]; refine scr fun k l => ?_
    --> k : ℕ;  l : k < d_sl c
    --> ⊢ d_co c k * d_e1 (d_cP (tri p q)) (tri p q) (d_sp c k) d = d_co c k * rp d_R (d_P 3 p) (d_P 3 q) (d_ph d) (d_P 3 (d_sp c k))
    have r := (S c hc k l).1
    --> r : d_sp c k < d_nQ
    rw [rp_r, L (d_Pb hp) (d_Pb hq) (d_Pb r) hd, m1]; refine congrArg _ (scr fun k l => ?_)
    --> l✝ : k✝ < d_sl c;  r : d_sp c k✝ < d_nQ;  l : k < d_sl d
    --> ⊢ d_co d k * d_e0 (d_cP (tri p q)) (tu (tri p q)) (tv (tri p q)) (max (d_sp c k✝) (d_sp d k)) (min (d_sp c k✝) (d_sp d k)) = d_co d k * rp d_R (d_P 3 p) (d_P 3 q) (d_P 3 (d_sp c k✝)) (d_P 3 (d_sp d k))
    have s := mm_lt r (S d hd k l).1
    --> s : max (d_sp c k✝) (d_sp d k) < d_nQ ∧ min (d_sp c k✝) (d_sp d k) < d_nQ
    rw [tu_tri, tv_tri, d_e0h _ (mm_lt hp hq).1 (mm_lt hp hq).2 s.1 s.2, ml, mr]
  obtain ⟨u, v⟩ := mm_lt ha hb
  --> u : max a b < d_nM;  v : min a b < d_nM
  rw [d_er, m4, ← ml d_ph, d_Rs, rp_r, L (d_phb S hc) (d_phb S hd) (d_phb S v) u]; refine scr fun k l => ?_
  --> k : ℕ;  l : k < d_sl (max a b)
  --> ⊢ d_co (max a b) k * d_e3 (d_cM (tri c d)) (tri c d) (d_sp (max a b) k) (min a b) = d_co (max a b) k * rp d_R (d_ph c) (d_ph d) (d_ph (min a b)) (d_P 3 (d_sp (max a b) k))
  have r := (S _ u k l).1
  --> r : d_sp (max a b) k < d_nQ
  rw [rp_r, L (d_phb S hc) (d_phb S hd) (d_Pb r) v, m3]; refine congrArg _ (scr fun k l => ?_)
  --> l✝ : k✝ < d_sl (max a b);  r : d_sp (max a b) k✝ < d_nQ;  l : k < d_sl (min a b)
  --> ⊢ d_co (min a b) k * d_e2 (d_cP (tri (d_sp (max a b) k✝) (d_sp (min a b) k))) (tri (d_sp (max a b) k✝) (d_sp (min a b) k)) (tu (tri c d)) (tv (tri c d)) = d_co (min a b) k * rp d_R (d_ph c) (d_ph d) (d_P 3 (d_sp (max a b) k✝)) (d_P 3 (d_sp (min a b) k))
  rw [m2, tu_tri, tv_tri, A _ r (S _ v k l).1 (mm_lt hc hd).1 (mm_lt hc hd).2, ml]
lemma d_rtop : d_run 0 = d_top 0 := rfl
end
noncomputable section
variable [FF]
lemma d_S : d_SP := fun a h k l => d_hid _ (d_hoc a h) k l
lemma d_on (a) : a < d_nM → ∀ b ≤ a, ip (d_ph a) (d_ph b) = if a = b then 1 else 0 := by
  induction a using Nat.strong_induction_on with | _ a ih =>
  --> ih : ∀ m < a, m < d_nM → ∀ b ≤ m, ip (d_ph m) (d_ph b) = if m = b then 1 else 0
  intro h
  --> h : a < d_nM
  have B (b) (l : b < a) := d_phb d_S (l.trans h)
  --> B : ∀ b < a, BI (d_ph b)
  have O {b c} (p : b < a) (q : c < a) : ip (d_ph b) (d_ph c) = if b = c then 1 else 0 := by
    rcases le_total c b with l | l; exact ih b p (by omega) c l; rw [ip_comm, ih c q (by omega) b l]; simp [eq_comm]
  have Q (k) (l : k < d_sl a) := d_Pb (d_S a h k l).1
  --> Q : ∀ k < d_sl a, BI (d_P 3 (d_sp a k))
  let r := lc (d_sl a) (d_cr a) fun k => d_P 3 (d_sp a k)
  have R : BI r := .lc Q _
  have rs (c) : ip r (lc (d_sl a) c fun k => d_P 3 (d_sp a k)) = ∑ i ∈ range (d_sl a), c i * d_rs a i := by
    rw [ipr Q R]; refine scr fun i l => congrArg _ ?_
    --> i : ℕ;  l : i < d_sl a  ⊢ ip r (d_P 3 (d_sp a i)) = d_rs a i
    rw [ipl Q (Q i l)]; /-> ⊢ ∑ i_1 ∈ range (d_sl a), d_cr a i_1 * ip (d_P 3 (d_sp a i_1)) (d_P 3 (d_sp a i)) = d_rs a i -/ exact scr fun k m => by rw [d_Smh (d_hoc a h) m l]; /-> k : ℕ;  m : k < d_sl a  ⊢ d_cr a k * ip (d_P 3 (d_sp a k)) (d_P 3 (d_sp a i)) = d_cr a k * ip (d_P 3 (d_id (d_oc a) k)) (d_P 3 (d_id (d_oc a) i)) -/ rfl
  have pj (b) (l : b < a) : ip r (d_ph b) = d_pj a b := by
    unfold d_pj; split_ifs with e
    --> e : d_oc b = d_oc a  ⊢ ip r (d_ph b) = ∑ i ∈ range (d_sl b), d_co b i * d_rs a i
    · simp only [d_ph, d_sl, d_sp, e]; /-> ⊢ ip r (lc (d_nA (d_oc a)) (d_co b) fun k => d_P 3 (d_id (d_oc a) k)) = ∑ x ∈ range (d_nA (d_oc a)), d_co b x * d_rs a x -/ exact rs _
    --> e : ¬d_oc b = d_oc a  ⊢ ip r (d_ph b) = 0
    · exact ip_zero (.lc (fun k l => (d_S a h k l).2 ▸ d_Pe (d_S a h k l).1 3) _) (d_phe d_S (l.trans h)) (d_hoc a h) (d_hoc b (l.trans h)) (Ne.symm e)
  have p := d_hgs a h
  --> p : 0 < d_n0 a - ∑ b ∈ range a, d_pj a b ^ 2
  set n := d_n0 a - ∑ b ∈ range a, d_pj a b ^ 2 with hn
  have co (k) : d_co a k = (d_cr a k - ∑ b ∈ range a, d_pj a b * d_co b k) / √n := by rw [d_co]; /-> ⊢ (d_cr a k - ∑ b ∈ range a, (if d_oc b = d_oc a then ∑ i ∈ range (d_sl b), d_co b i * d_rs a i else 0) * d_co b k) / √(d_n0 a - ∑ b ∈ range a, (if d_oc b = d_oc a then ∑ i ∈ range (d_sl b), d_co b i * d_rs a i else 0) ^ 2) = … -/ rfl
  have e {g} (b : BI g) : ip (d_ph a) g = (√n)⁻¹ * (ip r g - ∑ b ∈ range a, d_pj a b * ip (d_ph b) g) := by
    refine (((R.h b).sub (HI.sr fun c l => ((B c l).h b).c (d_pj a c))).c _).eq fun y => ?_
    --> y : Space  ⊢ d_ph a y * g y = (√n)⁻¹ * (r y * g y - ∑ i ∈ range a, d_pj a i * (d_ph i y * g y))
    have t (b) : d_pj a b * d_ph b y = ∑ k ∈ range (d_sl a), d_pj a b * d_co b k * d_P 3 (d_sp a k) y := by
      by_cases e : d_oc b = d_oc a
      --> e : d_oc b = d_oc a
      · simp only [d_ph, lc, d_sl, d_sp, e, mul_sum, mul_assoc]
      --> e : ¬d_oc b = d_oc a
      · simp [d_pj, e]
    simp only [← mul_assoc, t]; rw [← sum_mul, ← sub_mul, ← mul_assoc, sum_comm]; congr 1
    --> ⊢ d_ph a y = (√n)⁻¹ * (r y - ∑ y_1 ∈ range (d_sl a), ∑ x ∈ range a, d_pj a x * d_co x y_1 * d_P 3 (d_sp a y_1) y)
    simp only [d_ph, r, lc, ← sum_sub_distrib, mul_sum, co, ← sum_mul]; sc; /-> a✝ : x✝ ∈ range (d_sl a)  ⊢ (d_cr a x✝ - ∑ b ∈ range a, d_pj a b * d_co b x✝) / √n * d_P 3 (d_sp a x✝) y = (√n)⁻¹ * (d_cr a x✝ * d_P 3 (d_sp a x✝) y - (∑ i ∈ range a, d_pj a i * d_co i x✝) * d_P 3 (d_sp a x✝) y) -/ ring
  have z (b) (l : b < a) : ip (d_ph a) (d_ph b) = 0 := by
    rw [e (B b l), pj b l, s1 l fun c m k => by simp [O m l, k], O l l]; /-> ⊢ (√n)⁻¹ * (d_pj a b - d_pj a b * if b = b then 1 else 0) = 0 -/ simp
  intro b l
  --> b : ℕ;  l : b ≤ a
  split_ifs with k
  swap; /-> k : ¬a = b  ⊢ ip (d_ph a) (d_ph b) = 0 -/ exact z b (by omega)
  --> k : a = b  ⊢ ip (d_ph a) (d_ph b) = 1
  subst k
  --> l : a ≤ a  ⊢ ip (d_ph a) (d_ph a) = 1
  rw [e (d_phb d_S h), sz fun b l => by rw [ip_comm, z b l, mul_zero], ip_comm, e R, rs, ← d_n0, scr (g := fun b => d_pj a b ^ 2) fun b l => by rw [ip_comm, pj b l, sq], ← hn,
    sub_zero, ← mul_assoc, ← mul_inv, mul_self_sqrt p.le, inv_mul_cancel₀ p.ne']
lemma d_on2 {a b} (p : a < d_nM) (q : b < d_nM) : ip (d_ph a) (d_ph b) = if a = b then 1 else 0 := by
  rcases le_total b a with l | l; exact d_on a p b l; rw [ip_comm, d_on b q a l]; simp [eq_comm]
lemma d_hhh {a b} (p : a < d_nM) (q : b < d_nM) : Af d_th d_V (d_ph a) (d_ph b) = d_hh a b := by
  rw [(d_pho d_S p).w _ (d_pho d_S q).n, d_hh]; split_ifs with e
  --> e : d_oc a = d_oc b
  --> ⊢ ip (lc (d_sl a) (d_co a) fun k => d_A (d_sp a k)) (d_ph b) = ∑ k ∈ range (d_sl a), d_co a k * ∑ l ∈ range (d_sl b), d_co b l * d_Am (d_oc a) k l
  · rw [d_ph, ipb (fun k l => (d_Po (d_S a p k l).1).b) fun k l => d_Pb (d_S b q k l).1]
    --> ⊢ ∑ i ∈ range (d_sl a), d_co a i * ∑ j ∈ range (d_sl b), d_co b j * ip (d_A (d_sp a i)) (d_P 3 (d_sp b j)) = …
    exact scr fun k l => congrArg _ (scr fun j m => by rw [d_Amh (d_hoc a p) l (e ▸ m)]; /-> k : ℕ;  l : k < d_sl a;  j : ℕ;  m : j < d_sl b  ⊢ d_co b j * ip (d_A (d_sp a k)) (d_P 3 (d_sp b j)) = d_co b j * ip (d_A (d_id (d_oc a) k)) (d_P 3 (d_id (d_oc a) j)) -/ simp only [d_sp, e])
  --> e : ¬d_oc a = d_oc b  ⊢ ip (lc (d_sl a) (d_co a) fun k => d_A (d_sp a k)) (d_ph b) = 0
  · exact ip_zero (.lc (fun k l => (d_S a p k l).2 ▸ d_Ae (d_S a p k l).1) _) (d_phe d_S q) (d_hoc a p) (d_hoc b q) e
lemma d_meh {t u g} (ht : t < d_nD) (hu : u < d_nD) (hg : g < d_nG) :
    d_me t u g = d_gs g * ME d_th d_V d_R d_En (fun i : Fin 6 => d_ph (d_ob t i)) fun i => d_ph (d_ob u (d_pe g i)) := by
  have a (i : Fin 6) := d_hob t ht i i.2
  --> a : ∀ (i : Fin 6), d_ob t ↑i < d_nM
  have b (i : Fin 6) := d_hob u hu _ (d_hpe.2 g hg i i.2).1
  --> b : ∀ (i : Fin 6), d_ob u (d_pe g ↑i) < d_nM
  obtain ⟨n, hn⟩ : ∃ n : Fin 6 → ℕ, ∀ i : Fin 6, (if d_ob t i = d_ob u (d_pe g i) then 0 else 1) = n i := ⟨_, fun _ => rfl⟩
  have o (i : Fin 6) : ip (d_ph (d_ob t i)) (d_ph (d_ob u (d_pe g i))) = if n i = 0 then 1 else 0 := by rw [d_on2 (a i) (b i), ← hn]; /-> ⊢ (if d_ob t ↑i = d_ob u (d_pe g ↑i) then 1 else 0) = if (if d_ob t ↑i = d_ob u (d_pe g ↑i) then 0 else 1) = 0 then 1 else 0 -/ simp only [ite_eq_left_iff, one_ne_zero, imp_false, not_not]
  have l (i) : n i ≤ 1 := by rw [← hn]; /-> ⊢ (if d_ob t ↑i = d_ob u (d_pe g ↑i) then 0 else 1) ≤ 1 -/ split_ifs <;> omega
  simp only [d_me, ME, sum_range, hn, o, d_hhh (a _) (b _), ← d_erh d_S (a _) (b _) (a _) (b _)]
  exact me_cnt n l _ _ _ _
theorem d_upper {l} (H : Nuc l ![4, 1, 1] RN) : ∃ f, (molecule 6 3 l).IsState f ∧ (molecule 6 3 l).energy f ≤ d_En + nuclearRepulsion l := by
  have PE : ∀ g < d_nG, ∃ σ : Equiv.Perm (Fin 6), ∀ i, (σ i).val = d_pe g i := fun g h =>
    ⟨.ofBijective (fun i => ⟨_, (d_hpe.2 g h i i.2).1⟩) (Finite.injective_iff_bijective.1 fun i j e => Fin.ext (((d_hpe.2 g h i i.2).2 j j.2).neg_resolve_left (congrArg Fin.val e))), fun _ => rfl⟩
  have K {g} (hg : g < d_nG) (F : (Fin 6 → ℕ) → ℝ) : ∑ h ∈ range d_nG, d_gs h * F (fun i => d_pe h (d_pe g i)) = d_gs g * ∑ h ∈ range d_nG, d_gs h * F fun i => d_pe h i := by
    have m := d_hgm g hg
    --> m : ∀ h < d_nG, d_gm g h < d_nG ∧ d_gs (d_gm g h) * d_gs g = d_gs h ∧ (∀ i < 6, d_pe (d_gm g h) i = d_pe h (d_pe g i)) ∧ ∀ k < d_nG, d_gm g h ≠ d_gm g k ∨ h = k
    have i : Set.InjOn (d_gm g) (range d_nG) := fun h p k q => ((m h (mem_range.1 p)).2.2.2 k (mem_range.1 q)).neg_resolve_left
    have t : Set.MapsTo (d_gm g) (range d_nG) (range d_nG) := fun h p => mem_range.2 (m h (mem_range.1 p)).1
    rw [mul_sum]; refine sum_nbij (d_gm g) t i (surjOn_of_injOn_of_card_le _ t i le_rfl) fun h p => ?_
    --> h : ℕ;  p : h ∈ range d_nG
    --> ⊢ (d_gs h * F fun i => d_pe h (d_pe g ↑i)) = d_gs g * (d_gs (d_gm g h) * F fun i => d_pe (d_gm g h) ↑i)
    obtain ⟨-, a, b, -⟩ := m h (mem_range.1 p)
    --> a : d_gs (d_gm g h) * d_gs g = d_gs h;  b : ∀ i < 6, d_pe (d_gm g h) i = d_pe h (d_pe g i)
    simp only [b _ (Fin.isLt _), ← a]; /-> ⊢ (d_gs (d_gm g h) * d_gs g * F fun i => d_pe h (d_pe g ↑i)) = d_gs g * (d_gs (d_gm g h) * F fun i => d_pe h (d_pe g ↑i)) -/ ring
  obtain ⟨f, s, e⟩ := ci_state (θ := d_th) (E := d_En) (up := 3) (range d_nD ×ˢ range d_nG) (fun p => d_cd p.1 * d_gs p.2) (fun p (i : Fin 6) => d_ph (d_ob p.1 (d_pe p.2 i)))
    (fun p h i => by simp only [mem_product, mem_range] at h; exact (d_pho d_S (d_hob _ h.1 _ (d_hpe.2 _ h.2 i i.2).1)).n) d_Vb d_Rb (by
      --> ⊢ Pauli 3 fun x => ∑ t ∈ range d_nD ×ˢ range d_nG, d_cd t.1 * d_gs t.2 * dt (fun i => d_ph (d_ob t.1 (d_pe t.2 ↑i))) x
      intro i j e k x
      --> i j : Fin 6;  e : i ≠ j;  k : ↑i < 3 ↔ ↑j < 3;  x : Fin 6 → Space
      --> ⊢ (fun x => …) (x ∘ ⇑(Equiv.swap i j)) = -(fun x => ∑ t ∈ range d_nD ×ˢ range d_nG, d_cd t.1 * d_gs t.2 * dt (fun i => d_ph (d_ob t.1 (d_pe t.2 ↑i))) x) x
      obtain ⟨a, b, c⟩ := ((d_hgw i i.2 j j.2).resolve_left (by omega)).resolve_left (by omega)
      --> a : d_gw ↑i ↑j < d_nG;  b : d_gs (d_gw ↑i ↑j) = -1
      --> c : ∀ k < 6, d_pe (d_gw ↑i ↑j) k = if k = ↑i then ↑j else if k = ↑j then ↑i else k
      simp only [sum_product, mul_assoc, ← mul_sum]; rw [← sum_neg_distrib]; refine scr fun t _ => ?_
      --> t : ℕ;  x✝ : t < d_nD
      --> ⊢ d_cd t * ∑ i_1 ∈ range d_nG, d_gs i_1 * dt (fun i => d_ph (d_ob t (d_pe i_1 ↑i))) (x ∘ ⇑(Equiv.swap i j)) = -(d_cd t * ∑ i ∈ range d_nG, d_gs i * dt (fun i_1 => d_ph (d_ob t (d_pe i ↑i_1))) x)
      have := K a fun o => dt (fun i => d_ph (d_ob t (o i))) x
      --> this : ∑ h ∈ range d_nG, d_gs h * dt (fun i_1 => d_ph (d_ob t ((fun i_2 => d_pe h (d_pe (d_gw ↑i ↑j) ↑i_2)) i_1))) x = d_gs (d_gw ↑i ↑j) * ∑ h ∈ range d_nG, d_gs h * dt (fun i => d_ph (d_ob t ((fun i => d_pe h ↑i) i))) x
      rw [b, neg_one_mul] at this; rw [← mul_neg, ← this]; congr 1; sc; congr 1
      --> this : ∑ h ∈ range d_nG, d_gs h * dt (fun i_1 => d_ph (d_ob t ((fun i_2 => d_pe h (d_pe (d_gw ↑i ↑j) ↑i_2)) i_1))) x = -∑ h ∈ range d_nG, d_gs h * dt (fun i => d_ph (d_ob t ((fun i => d_pe h ↑i) i))) x
      --> a✝ : x✝ ∈ range d_nG
      --> ⊢ dt (fun i => d_ph (d_ob t (d_pe x✝ ↑i))) (x ∘ ⇑(Equiv.swap i j)) = dt (fun i_1 => d_ph (d_ob t ((fun i_2 => d_pe x✝ (d_pe (d_gw ↑i ↑j) ↑i_2)) i_1))) x
      refine Fintype.prod_equiv (Equiv.swap i j) _ _ fun k => ?_
      --> k : Fin 6  ⊢ … k ((x ∘ ⇑(Equiv.swap i j)) k) = … ((Equiv.swap i j) k) (x ((Equiv.swap i j) k))
      have : d_pe (d_gw i j) (Equiv.swap i j k) = k := by rw [c _ (Fin.isLt _), Equiv.swap_apply_def]; split_ifs <;> omega
      simp only [this, Function.comp_apply]) (by
      --> ⊢ (∑ t ∈ range d_nD ×ˢ range d_nG, ∑ u ∈ range d_nD ×ˢ range d_nG, d_cd t.1 * d_gs t.2 * (d_cd u.1 * d_gs u.2) * ME d_th d_V d_R d_En (fun i => d_ph (d_ob t.1 (d_pe t.2 ↑i))) fun i => d_ph (d_ob u.1 (d_pe u.2 ↑i))) < 0
      refine lt_of_eq_of_lt ?_ (mul_neg_of_pos_of_neg (Nat.cast_pos.2 d_hpe.1) d_hrun)
      --> ⊢ … = ↑d_nG * d_run 0
      rw [d_rtop, d_top]; simp only [sum_product]; rw [sum3, mul_sum]; refine scr fun u hu => ?_
      --> u : ℕ;  hu : u < d_nD
      --> ⊢ (∑ a ∈ range d_nD, ∑ b ∈ range d_nG, ∑ x ∈ range d_nG, d_cd a * d_gs b * (d_cd u * d_gs x) * ME d_th d_V d_R d_En (fun i => d_ph (d_ob a (d_pe b ↑i))) fun i => d_ph (d_ob u (d_pe x ↑i))) = ↑d_nG * (d_cd u * ∑ t ∈ range d_nD, if 2 < ∑ i ∈ range 6, d_ms u i (d_ob t i) then 0 else d_cd t * ∑ g ∈ range d_nG, d_me t u g)
      rw [mul_sum, mul_sum]; refine scr fun t ht => ?_
      --> t : ℕ;  ht : t < d_nD
      --> ⊢ (∑ b ∈ range d_nG, ∑ x ∈ range d_nG, d_cd t * d_gs b * (d_cd u * d_gs x) * ME d_th d_V d_R d_En (fun i => d_ph (d_ob t (d_pe b ↑i))) fun i => d_ph (d_ob u (d_pe x ↑i))) = ↑d_nG * (d_cd u * …)
      rw [ite_eq_right_iff.2 fun h => by
        --> h : 2 < ∑ i ∈ range 6, d_ms u i (d_ob t i)  ⊢ 0 = d_cd t * ∑ g ∈ range d_nG, d_me t u g
        rw [sz fun g hg => ?_, mul_zero]
        --> g : ℕ;  hg : g < d_nG  ⊢ d_me t u g = 0
        refine if_pos (h.trans_le (sum_le_sum fun i _ => ?_))
        --> i : ℕ;  x✝ : i ∈ range 6
        --> ⊢ d_ms u i (d_ob t i) ≤ if d_ob t i = (fun i => d_ob u (d_pe g i)) i then 0 else 1
        exact single_le_prod_aux (mem_range.2 hg) (fun g => by split_ifs <;> omega)]
      --> ⊢ … = ↑d_nG * (d_cd u * (d_cd t * ∑ g ∈ range d_nG, d_me t u g))
      rw [← nsmul_eq_mul]; nth_rw 3 [← card_range d_nG]; refine sum_eq_card_nsmul fun g hg => ?_
      --> g : ℕ;  hg : g ∈ range d_nG
      --> ⊢ (∑ x ∈ range d_nG, d_cd t * d_gs g * (d_cd u * d_gs x) * ME d_th d_V d_R d_En (fun i => d_ph (d_ob t (d_pe g ↑i))) fun i => d_ph (d_ob u (d_pe x ↑i))) = d_cd u * …
      rw [mem_range] at hg; obtain ⟨σ, p⟩ := PE g hg
      --> hg : g < d_nG;  σ : Equiv.Perm (Fin 6);  p : ∀ (i : Fin 6), ↑(σ i) = d_pe g ↑i
      rw [scr fun h hh => (d_meh ht hu hh).trans (congrArg _ (me_perm _ _ σ).symm)]
      --> ⊢ … = d_cd u * (d_cd t * ∑ i ∈ range d_nG, d_gs i * ME d_th d_V d_R d_En (fun i => d_ph (d_ob t ↑(σ i))) fun i_1 => d_ph (d_ob u (d_pe i ↑(σ i_1))))
      simp only [p]; rw [K hg fun o => ME d_th d_V d_R d_En (fun i : Fin 6 => d_ph (d_ob t (d_pe g i))) fun i => d_ph (d_ob u (o i))]
      --> ⊢ … = d_cd u * (d_cd t * (d_gs g * ∑ h ∈ range d_nG, d_gs h * ME d_th d_V d_R d_En (fun i => d_ph (d_ob t (d_pe g ↑i))) fun i => d_ph (d_ob u ((fun i => d_pe h ↑i) i))))
      simp only [mul_sum]; sc; ring) l
  --> f : (Fin 6 → Space) → ℝ;  s : (molecule 6 3 l).IsState f;  e : EB d_th d_V d_R f ≤ d_En
  refine ⟨f, s, (en_up H (.cs s.1 s.2.1) s.2.2.2 d_Vb d_Rb _ d_hR.1 (θ := d_th) (by exact_mod_cast d_hsc.2.2) (fun y p => ?_) fun x y p => ?_).trans (by linarith)⟩
  --> y : Space;  p : ∀ (n : Fin 3), 0 < ‖y - RN n‖  ⊢ -d_V y ≤ ∑ n, ![4, 1, 1] n / ‖y - RN n‖
  · have L {z} (h : z < 2) {x : ℝ} (p : 0 < x) : d_f0 z x ≤ d_Z z / x := by
      obtain ⟨t, m⟩ := d_hrad z h
      --> t : d_fc z + d_ft z (gA 35000) ≤ 0;  m : ∀ j < 35000, d_enc z 1 (gA j) (gA (j + 1)) ≤ d_Z z
      rcases srch gA (x := x) (by rw [gA, grid0]; exact p.le) 35000 with a | ⟨j, l, a, b⟩
      --> a : gA 35000 ≤ x
      · linarith [(abs_le.1 (d_tail z (gA_nn _) a)).2, div_nonneg (d_Z0 z) p.le]
      --> H : Nuc l✝ ![4, 1, 1] RN;  s : (molecule 6 3 l✝).IsState f;  j : ℕ;  l : j < 35000;  a : gA j ≤ x
      --> b : x < gA (j + 1)
      · exact (le_div_iff₀' p).2 ((d_ench z (gA_nn j) a b.le).2.trans (m j l))
    have a := L two_pos (p 0); have b := L one_lt_two (p 1); have c := L one_lt_two (p 2)
    --> a : d_f0 0 ‖y - RN 0‖ ≤ d_Z 0 / ‖y - RN 0‖;  b : d_f0 1 ‖y - RN 1‖ ≤ d_Z 1 / ‖y - RN 1‖
    --> c : d_f0 1 ‖y - RN 2‖ ≤ d_Z 1 / ‖y - RN 2‖
    simp [d_Z, d_Vs, d_hsc.1, d_hsc.2.1, Fin.sum_univ_three] at a b c ⊢; /-> a : d_f0 0 ‖y - RN 0‖ ≤ 4 / ‖y - RN 0‖;  b : d_f0 1 ‖y - RN 1‖ ≤ ‖y - RN 1‖⁻¹;  c : d_f0 1 ‖y - RN 2‖ ≤ ‖y - RN 2‖⁻¹  ⊢ d_f0 1 ‖y - RN 1‖ + d_f0 1 ‖y - RN 2‖ + d_f0 0 ‖y - RN 0‖ ≤ 4 / ‖y - RN 0‖ + ‖y - RN 1‖⁻¹ + ‖y - RN 2‖⁻¹ -/ linarith
  --> x y : Space;  p : 0 < ‖x - y‖  ⊢ 1 / ‖x - y‖ ≤ d_R (x, y) + d_ep 2 / ‖x - y‖ ^ 2
  · simpa [d_Z, d_R] using d_radU d_hR (by norm_num) p
end
noncomputable section
def e_H (i L : ℕ) : ℝ → ℝ := lc L (fun s => e_tk (e_fo i + s)) fun s => tm (e_fn i) (e_fa i) (e_tc (e_fo i + s))
def e_F (i : ℕ) := e_H i (e_len i)
def e_P (u p : ℕ) : Space → ℝ := lc (e_ql p) (e_qc p) fun t y => ∏ d : Fin 3, Dd (eqn d u) (e_F (e_qi p t d)) (y d)
def e_V : Space → ℝ := lc e_nV e_vc fun k => sG (e_oa k) (e_oz k) 0
def e_A (p : ℕ) (y : Space) : ℝ := -e_th / 2 * ∑ u ∈ range 3, e_P u p y + e_V y * e_P 3 p y
def e_R (y : Space × Space) : ℝ := e_f0 2 ‖y.1 - y.2‖
def e_w (k : ℕ) (d : Fin 3) : ℕ := ![e_vx k, e_vx k, e_vz k] d
def e_Wt (k : ℕ) : Prop := k < e_nF ∧ e_fp k = 0 ∧ e_fn k = 0
def e_ph (a : ℕ) : Space → ℝ := lc (e_sl a) (e_co a) fun k => e_P 3 (e_sp a k)
def e_I2 (g : ℝ) (i j k l : ℕ) (p : ℝ × ℝ) : ℝ := ga g p.1 p.2 * (e_F i p.1 * e_F j p.1 * (e_F k p.2 * e_F l p.2))
def e_SP : Prop := ∀ a < e_nM, ∀ k < e_sl a, e_sp a k < e_nQ ∧ e_pc (e_sp a k) = e_oc a
variable [FF] {i j k l p q d e : ℕ}
lemma e_pg (h : i < e_nB) (L) : PG (e_H i L) := by unfold e_H lc; /-> ⊢ PG fun y => ∑ i_1 ∈ range L, (fun s => e_tk (e_fo i + s)) i_1 * (fun s => tm (e_fn i) (e_fa i) (e_tc (e_fo i + s))) i_1 y -/ exact PG.sum fun _ _ => .c (.t _ (e_hb i h).2 _) _
lemma e_mir (h : i < e_nF) (x) : e_F i x = e_fm i / 2 * (e_H i (e_fl i) x + sn (e_fp i) * e_H i (e_fl i) (-x)) := by
  have S := sn_sq (e_fp i)
  --> S : sn (e_fp i) * sn (e_fp i) = 1
  obtain ⟨-, -, -, ⟨a, b, c⟩ | ⟨a, b, c⟩⟩ := e_hf i h
  --> a : e_fm i = 1;  b : e_fn i % 2 = e_fp i;  c : ∀ s < e_fl i, e_tcd (e_fo i + s) = 0
  · simp only [e_F, e_len, a, one_mul, e_H, lc, mul_sum, ← sum_add_distrib]
    --> ⊢ ∑ x_1 ∈ range (e_fl i), e_tk (e_fo i + x_1) * tm (e_fn i) (e_fa i) (e_tc (e_fo i + x_1)) x = ∑ i_1 ∈ range (e_fl i), ↑1 / 2 * (e_tk (e_fo i + i_1) * tm (e_fn i) (e_fa i) (e_tc (e_fo i + i_1)) x + sn (e_fp i) * (e_tk (e_fo i + i_1) * tm (e_fn i) (e_fa i) (e_tc (e_fo i + i_1)) (-x)))
    refine scr fun s k => ?_
    --> s : ℕ;  k : s < e_fl i
    --> ⊢ e_tk (e_fo i + s) * tm (e_fn i) (e_fa i) (e_tc (e_fo i + s)) x = ↑1 / 2 * (e_tk (e_fo i + s) * tm (e_fn i) (e_fa i) (e_tc (e_fo i + s)) x + sn (e_fp i) * (e_tk (e_fo i + s) * tm (e_fn i) (e_fa i) (e_tc (e_fo i + s)) (-x)))
    simp only [tm, e_tc, c s k, zero_mul, ga_neg, neg_zero]; rw [neg_pow, neg_one_pow_eq_pow_mod_two, b, ← sn]; /-> ⊢ e_tk (e_fo i + s) * (x ^ e_fn i * ga (e_fa i) 0 x) = ↑1 / 2 * (e_tk (e_fo i + s) * (x ^ e_fn i * ga (e_fa i) 0 x) + sn (e_fp i) * (e_tk (e_fo i + s) * (sn (e_fp i) * x ^ e_fn i * ga (e_fa i) 0 x))) -/ grind
  --> a : e_fm i = 2;  b : e_fn i = 0
  --> c : ∀ s < e_fl i, e_tcd (e_fo i + (e_fl i + s)) = -e_tcd (e_fo i + s) ∧ e_tk (e_fo i + (e_fl i + s)) = sn (e_fp i) * e_tk (e_fo i + s)
  · simp only [e_F, e_len, a, two_mul, e_H, lc, sum_range_add, mul_sum, ← sum_add_distrib]
    --> ⊢ ∑ x_1 ∈ range (e_fl i), (e_tk (e_fo i + x_1) * tm (e_fn i) (e_fa i) (e_tc (e_fo i + x_1)) x + e_tk (e_fo i + (e_fl i + x_1)) * tm (e_fn i) (e_fa i) (e_tc (e_fo i + (e_fl i + x_1))) x) = ∑ i_1 ∈ range (e_fl i), ↑2 / 2 * (e_tk (e_fo i + i_1) * tm (e_fn i) (e_fa i) (e_tc (e_fo i + i_1)) x + sn (e_fp i) * (e_tk (e_fo i + i_1) * tm (e_fn i) (e_fa i) (e_tc (e_fo i + i_1)) (-x)))
    refine scr fun s k => ?_
    --> s : ℕ;  k : s < e_fl i
    --> ⊢ e_tk (e_fo i + s) * tm (e_fn i) (e_fa i) (e_tc (e_fo i + s)) x + e_tk (e_fo i + (e_fl i + s)) * tm (e_fn i) (e_fa i) (e_tc (e_fo i + (e_fl i + s))) x = ↑2 / 2 * (e_tk (e_fo i + s) * tm (e_fn i) (e_fa i) (e_tc (e_fo i + s)) x + sn (e_fp i) * (e_tk (e_fo i + s) * tm (e_fn i) (e_fa i) (e_tc (e_fo i + s)) (-x)))
    simp [tm, e_tc, c s k, b, ga_neg]; /-> ⊢ sn (e_fp i) * e_tk (e_fo i + s) * ga (e_fa i) (-(e_tcd (e_fo i + s) * 2.507)) x = sn (e_fp i) * (e_tk (e_fo i + s) * ga (e_fa i) (-(e_tcd (e_fo i + s) * 2.507)) x) -/ ring
lemma e_par0 (h : i < e_nF) (x) : e_F i (-x) = sn (e_fp i) * e_F i x := by
  have S := sn_sq (e_fp i); rw [e_mir h, e_mir h, neg_neg]; /-> S : sn (e_fp i) * sn (e_fp i) = 1  ⊢ ↑(e_fm i) / 2 * (e_H i (e_fl i) (-x) + sn (e_fp i) * e_H i (e_fl i) x) = sn (e_fp i) * (↑(e_fm i) / 2 * (e_H i (e_fl i) x + sn (e_fp i) * e_H i (e_fl i) (-x))) -/ grind
lemma e_mird (h : i < e_nB) (d x) : Dd d (e_F i) x = e_fm i / 2 * (Dd d (e_H i (e_fl i)) x + sn (e_fp i) * Dd d (e_H i (e_fl i)) (-x)) :=
  dd_mir (e_pg h _) (e_mir (e_hb i h).1) d x
lemma e_par (h : i < e_nB) (d x) : Dd d (e_F i) (-x) = sn (e_fp i) * Dd d (e_F i) x := by
  have S := sn_sq (e_fp i); rw [e_mird h, e_mird h, neg_neg]; /-> S : sn (e_fp i) * sn (e_fp i) = 1  ⊢ ↑(e_fm i) / 2 * (Dd d (e_H i (e_fl i)) (-x) + sn (e_fp i) * Dd d (e_H i (e_fl i)) x) = sn (e_fp i) * (↑(e_fm i) / 2 * (Dd d (e_H i (e_fl i)) x + sn (e_fp i) * Dd d (e_H i (e_fl i)) (-x))) -/ grind
lemma e_fle (h : i < e_nF) : e_fl i ≤ e_len i := by obtain ⟨-, -, -, a | a⟩ := e_hf i h <;> rw [e_len, a.1] <;> omega
lemma e_pr (hi : i < e_nF) (hj : j < e_nF) {L} (hL : L ≤ e_len i) (u v : ℕ → ℝ) (x) :
    (∑ s ∈ range L, e_tk (e_fo i + s) * ga (e_fa i) (e_tc (e_fo i + s)) x * u s) * (∑ t ∈ range (e_len j), e_tk (e_fo j + t) * ga (e_fa j) (e_tc (e_fo j + t)) x * v t) =
    ∑ s ∈ range L, ∑ t ∈ range (e_len j), e_PK (e_fo i + s) (e_fo j + t) * (u s * v t * ga (e_fa i + e_fa j) (e_PC (e_fo i + s) (e_fo j + t)) x) := by
  rw [sum_mul_sum]; refine scr fun s a => scr fun t b => ?_
  --> s : ℕ;  a : s < L;  t : ℕ;  b : t < e_len j
  --> ⊢ e_tk (e_fo i + s) * ga (e_fa i) (e_tc (e_fo i + s)) x * u s * (e_tk (e_fo j + t) * ga (e_fa j) (e_tc (e_fo j + t)) x * v t) = e_PK (e_fo i + s) (e_fo j + t) * (u s * v t * ga (e_fa i + e_fa j) (e_PC (e_fo i + s) (e_fo j + t)) x)
  simp only [e_PK, e_PC, (e_hf i hi).2.2.1 s (by omega), (e_hf j hj).2.2.1 t b, dv_eq, gx_eq]
  --> ⊢ … = e_tk (e_fo i + s) * e_tk (e_fo j + t) * ga (e_fa i * e_fa j / (e_fa i + e_fa j)) (e_tc (e_fo j + t)) (e_tc (e_fo i + s)) * (u s * v t * ga (e_fa i + e_fa j) ((e_fa i * e_tc (e_fo i + s) + e_fa j * e_tc (e_fo j + t)) / (e_fa i + e_fa j)) x)
  linear_combination e_tk (e_fo i + s) * e_tk (e_fo j + t) * u s * v t * ga_mul (e_hf i hi).1 (e_hf j hj).1 (e_tc (e_fo i + s)) (e_tc (e_fo j + t)) x
lemma e_pr0 (hi : i < e_nF) (hj : j < e_nF) {L} (hL : L ≤ e_len i) (x) : e_H i L x * e_F j x =
    ∑ s ∈ range L, ∑ t ∈ range (e_len j), e_PK (e_fo i + s) (e_fo j + t) * tm (e_fn i + e_fn j) (e_fa i + e_fa j) (e_PC (e_fo i + s) (e_fo j + t)) x := by
  simp only [tm, pow_add]; rw [← e_pr hi hj hL]; simp only [e_F, e_H, lc, tm]; /-> ⊢ (∑ i_1 ∈ range L, e_tk (e_fo i + i_1) * (x ^ e_fn i * ga (e_fa i) (e_tc (e_fo i + i_1)) x)) * ∑ i ∈ range (e_len j), e_tk (e_fo j + i) * (x ^ e_fn j * ga (e_fa j) (e_tc (e_fo j + i)) x) = (∑ s ∈ range L, e_tk (e_fo i + s) * ga (e_fa i) (e_tc (e_fo i + s)) x * x ^ e_fn i) * ∑ t ∈ range (e_len j), e_tk (e_fo j + t) * ga (e_fa j) (e_tc (e_fo j + t)) x * x ^ e_fn j -/ congr 1 <;> sc <;> ring
lemma e_Jh (hd : d < 2) (he : e < 2) (hi : i < e_nB) (hj : j < e_nB) (hk : e_Wt k) (hl : e_Wt l) :
    HI volume (fun x => Dd d (e_F i) x * Dd e (e_F j) x * (e_F k x * e_F l x)) (e_J d e i j k l) := by
  obtain ⟨i1, i2⟩ := e_hb i hi; obtain ⟨j1, j2⟩ := e_hb j hj
  --> i1 : i < e_nF;  i2 : 0 < e_fa i;  j1 : j < e_nF;  j2 : 0 < e_fa j
  have T := HI.sr (n := e_fl i) fun s _ => HI.sr (n := e_len j) fun t _ => (HI.sr (n := e_len k) fun u _ => HI.sr (n := e_len l) fun v _ =>
    (HI.sr (n := 4 * d + 1) fun p _ => HI.sr (n := 4 * e + 1) fun q _ =>
    (tm_ga ((e_fn i + p - 2 * d) + (e_fn j + q - 2 * e)) (add_pos i2 j2) (add_nonneg (e_hf k hk.1).1 (e_hf l hl.1).1) (e_PC (e_fo i + s) (e_fo j + t)) (e_PC (e_fo k + u) (e_fo l + v))).c
      (dco d (e_fn i) (e_fa i) (e_tc (e_fo i + s)) p * dco e (e_fn j) (e_fa j) (e_tc (e_fo j + t)) q)).c (e_PK (e_fo k + u) (e_fo l + v))).c (e_PK (e_fo i + s) (e_fo j + t))
  have U := T.of (g := fun x => Dd d (e_H i (e_fl i)) x * Dd e (e_F j) x * (e_F k x * e_F l x)) (fun x => by
    --> x : ℝ  ⊢ (long)
    rw [e_F, e_H, e_H, dd_lc hd, dd_lc he, e_pr i1 j1 (e_fle i1), e_F, e_pr0 hk.1 hl.1 le_rfl, hk.2.2, hl.2.2, sum_mul]; sc; rw [sum_mul]; sc
    --> a✝¹ : x✝¹ ∈ range (e_fl i);  a✝ : x✝ ∈ range (e_len j)  ⊢ (long)
    rw [mul_assoc, mul_sum]; congr 1; sc; rw [mul_sum]; sc; rw [sum_mul_sum]; simp only [sum_mul, mul_sum, tm]; sc; ring) rfl
  have S := sn_sq (e_fp j)
  --> S : sn (e_fp j) * sn (e_fp j) = 1
  refine (U.half (Measure.measurePreserving_neg _) (e_fm i) (sn (e_fp i) * sn (e_fp j)) fun _ => rfl).of (fun x => ?_) ?_
  --> x : ℝ
  --> ⊢ … = ↑(e_fm i) / 2 * (Dd d (e_H i (e_fl i)) x * Dd e (e_F j) x * (e_F k x * e_F l x) + sn (e_fp i) * sn (e_fp j) * (Dd d (e_H i (e_fl i)) (-x) * Dd e (e_F j) (-x) * (e_F k (-x) * e_F l (-x))))
  · simp only [e_mird hi, e_par hj, e_par0 hk.1, e_par0 hl.1, hk.2.1, hl.2.1, sn0]; clear T U; /-> ⊢ ↑(e_fm i) / 2 * (Dd d (e_H i (e_fl i)) x + sn (e_fp i) * Dd d (e_H i (e_fl i)) (-x)) * Dd e (e_F j) x * (e_F k x * e_F l x) = ↑(e_fm i) / 2 * (… + sn (e_fp i) * sn (e_fp j) * (Dd d (e_H i (e_fl i)) (-x) * (sn (e_fp j) * Dd e (e_F j) x) * (1 * e_F k x * (1 * e_F l x)))) -/ grind
  clear T U
  unfold e_J; split_ifs with h
  swap
  --> h : ¬e_fp i = e_fp j  ⊢ (long)
  · have := (e_hf i i1).2.1; have := (e_hf j j1).2.1
    --> this✝ : e_fp i < 2;  this : e_fp j < 2  ⊢ (long)
    rw [show sn (e_fp i) * sn (e_fp j) = -1 by simp [sn, ← pow_add, show e_fp i + e_fp j = 1 by omega]]; simp
  --> h : e_fp i = e_fp j  ⊢ (long)
  rw [h, S, add_self_div_two, one_mul]; unfold e_J0; dsimp only; congr 1
  rw [mul_sum]; refine scr fun s a => ?_; rw [mul_sum]; refine scr fun t b => ?_
  --> s : ℕ;  a : s < e_fl i;  t : ℕ;  b : t < e_len j  ⊢ (long)
  have M (u v x : ℝ) : (if d + e + e_fn i + e_fn j = 0 then x else x * e_MM d e (e_fn i) (e_fn j) (e_fo i + s) (e_fo j + t) u v) = x * ∑ p ∈ range (4 * d + 1), ∑ q ∈ range (4 * e + 1),
      dco d (e_fn i) (e_fa i) (e_tc (e_fo i + s)) p * dco e (e_fn j) (e_fa j) (e_tc (e_fo j + t)) q * mom u v ((e_fn i + p - 2 * d) + (e_fn j + q - 2 * e)) := by
    simp only [e_MM, e_dc, (e_hf i i1).2.2.1 s (a.trans_le (e_fle i1)), (e_hf j j1).2.2.1 t b, mo_eq, Nat.add_eq_zero_iff]
    split_ifs with a b
    --> a : ((d = 0 ∧ e = 0) ∧ e_fn i = 0) ∧ e_fn j = 0
    --> ⊢ x = x * ∑ x ∈ range (4 * d + 1), ∑ x_1 ∈ range (4 * e + 1), dco d (e_fn i) (e_fa i) (e_tc (e_fo i + s)) x * dco e (e_fn j) (e_fa j) (e_tc (e_fo j + t)) x_1 * mom u v (e_fn i + x - 2 * d + (e_fn j + x_1 - 2 * e))
    · simp [a, dco, mom]
    --> a : ¬(((d = 0 ∧ e = 0) ∧ e_fn i = 0) ∧ e_fn j = 0);  b : d = 0 ∧ e = 0
    --> ⊢ x * mom u v (e_fn i + e_fn j) = x * ∑ x ∈ range (4 * d + 1), ∑ x_1 ∈ range (4 * e + 1), dco d (e_fn i) (e_fa i) (e_tc (e_fo i + s)) x * dco e (e_fn j) (e_fa j) (e_tc (e_fo j + t)) x_1 * mom u v (e_fn i + x - 2 * d + (e_fn j + x_1 - 2 * e))
    · simp [b, dco]
    --> a : ¬(((d = 0 ∧ e = 0) ∧ e_fn i = 0) ∧ e_fn j = 0);  b : ¬(d = 0 ∧ e = 0)
    --> ⊢ x * ∑ x ∈ range (4 * d + 1), ∑ x_1 ∈ range (4 * e + 1), dco d (e_fn i) (e_fa i) (e_tc (e_fo i + s)) x * dco e (e_fn j) (e_fa j) (e_tc (e_fo j + t)) x_1 * mom u v (e_fn i + x - 2 * d + (e_fn j + x_1 - 2 * e)) = x * ∑ x ∈ range (4 * d + 1), ∑ x_1 ∈ range (4 * e + 1), dco d (e_fn i) (e_fa i) (e_tc (e_fo i + s)) x * dco e (e_fn j) (e_fa j) (e_tc (e_fo j + t)) x_1 * mom u v (e_fn i + x - 2 * d + (e_fn j + x_1 - 2 * e))
    · rfl
  simp only [M, hlf, mul_one_div, ga, mul_sum]; sc; /-> a✝³ : x✝³ ∈ range (e_len k);  a✝² : x✝² ∈ range (e_len l);  a✝¹ : x✝¹ ∈ range (4 * d + 1);  a✝ : x✝ ∈ range (4 * e + 1)  ⊢ (long) -/ ring
lemma e_c2h {g} (hg : 0 ≤ g) (hi : i < e_nB) (hj : j < e_nB) (hk : k < e_nB) (hl : l < e_nB) : HI volume (e_I2 g i j k l) (e_c2 i j k l g) := by
  obtain ⟨i1, i2⟩ := e_hb i hi; obtain ⟨j1, j2⟩ := e_hb j hj; obtain ⟨k1, k2⟩ := e_hb k hk; obtain ⟨l1, l2⟩ := e_hb l hl
  --> i1 : i < e_nF;  i2 : 0 < e_fa i;  j1 : j < e_nF;  j2 : 0 < e_fa j;  k1 : k < e_nF;  k2 : 0 < e_fa k
  --> l1 : l < e_nF;  l2 : 0 < e_fa l
  have T := HI.sr (n := e_fl i) fun s _ => HI.sr (n := e_len j) fun t _ => (HI.sr (n := e_len k) fun u _ => HI.sr (n := e_len l) fun v _ =>
    (tm_two (e_fn i + e_fn j) (e_fn k + e_fn l) (add_pos i2 j2) (add_pos k2 l2) hg rfl (e_PC (e_fo i + s) (e_fo j + t)) (e_PC (e_fo k + u) (e_fo l + v))).c (e_PK (e_fo k + u) (e_fo l + v))).c (e_PK (e_fo i + s) (e_fo j + t))
  have U := T.of (g := fun p => e_H i (e_fl i) p.1 * e_F j p.1 * (e_F k p.2 * e_F l p.2 * ga g p.1 p.2)) (fun x => by
    --> x : ℝ × ℝ  ⊢ (long)
    rw [e_pr0 i1 j1 (e_fle i1), e_F, e_pr0 k1 l1 le_rfl]; simp only [sum_mul]; sc; simp only [mul_sum]; sc; ring) rfl
  refine (U.half ((Measure.measurePreserving_neg volume).prod (Measure.measurePreserving_neg volume)) (e_fm i) (sn (e_fp i + e_fp j + e_fp k + e_fp l)) fun _ => rfl).of (fun x => ?_) ?_ <;> clear T U
  --> x : ℝ × ℝ
  --> ⊢ e_I2 g i j k l x = ↑(e_fm i) / 2 * (e_H i (e_fl i) x.1 * e_F j x.1 * (e_F k x.2 * e_F l x.2 * ga g x.1 x.2) + sn (e_fp i + e_fp j + e_fp k + e_fp l) * (e_H i (e_fl i) (Prod.map Neg.neg Neg.neg x).1 * e_F j (Prod.map Neg.neg Neg.neg x).1 * (e_F k (Prod.map Neg.neg Neg.neg x).2 * e_F l (Prod.map Neg.neg Neg.neg x).2 * ga g (Prod.map Neg.neg Neg.neg x).1 (Prod.map Neg.neg Neg.neg x).2)))
  · simp only [e_I2, e_mir i1, Prod.map, e_par0 j1, e_par0 k1, e_par0 l1, ga_neg, neg_neg, sn, pow_add]
    --> ⊢ ga g x.1 x.2 * (↑(e_fm i) / 2 * (e_H i (e_fl i) x.1 + (-1) ^ e_fp i * e_H i (e_fl i) (-x.1)) * e_F j x.1 * (e_F k x.2 * e_F l x.2)) = ↑(e_fm i) / 2 * (… + (-1) ^ e_fp i * (-1) ^ e_fp j * (-1) ^ e_fp k * (-1) ^ e_fp l * (e_H i (e_fl i) (-x.1) * ((-1) ^ e_fp j * e_F j x.1) * ((-1) ^ e_fp k * e_F k x.2 * ((-1) ^ e_fp l * e_F l x.2) * ga g x.1 x.2)))
    rcases neg_one_pow_eq_or ℝ (e_fp j) with a | a <;> rcases neg_one_pow_eq_or ℝ (e_fp k) with b | b <;> rcases neg_one_pow_eq_or ℝ (e_fp l) with c | c <;> rw [a, b, c] <;> ring
  rw [e_c2, sn, neg_one_pow_eq_pow_mod_two]; split_ifs with h
  swap
  --> h : ¬(e_fp i + e_fp j + e_fp k + e_fp l) % 2 = 0  ⊢ (long)
  · rw [Nat.mod_two_ne_zero.1 h]; simp
  --> h : (e_fp i + e_fp j + e_fp k + e_fp l) % 2 = 0  ⊢ (long)
  rw [h, pow_zero, add_self_div_two, one_mul]; unfold e_cc2; dsimp only; congr 1
  generalize e_fn i + e_fn j = n, e_fn k + e_fn l = m
  --> n m : ℕ  ⊢ (long)
  have M (a b : ℝ) (h : n = 0 → m = 0 → a = 1) : (if n + m = 0 then b else b * a) = b * a := by split_ifs; rw [h (by omega) (by omega), mul_one]; rfl
  simp only [hlf, mul_one_div, ga, mo_eq]
  rw [mul_sum]; sc; rw [mul_sum]; sc; rw [mul_left_comm]; congr 1; rw [mul_sum]; sc; rw [mul_sum]; sc
  --> a✝³ : x✝³ ∈ range (e_fl i);  a✝² : x✝² ∈ range (e_len j);  a✝¹ : x✝¹ ∈ range (e_len k)
  --> a✝ : x✝ ∈ range (e_len l)  ⊢ (long)
  rw [M _ _ (by rintro rfl rfl; simp [mom]), mul_left_comm]
lemma e_isgh {a c} (h : e_isg i a c p = 1) : i < e_nF ∧ e_fp i = p ∧ e_fn i = 0 ∧ ∀ x, e_F i x = ga a (c * 2.507) x + sn p * ga a (-(c * 2.507)) x := by
  obtain ⟨a1, a2, a3, a4, a5, a6, a7⟩ := of_ite h
  --> a1 : i < e_nF;  a2 : e_fp i = p;  a3 : e_fn i = 0;  a4 : e_fl i = 1;  a5 : e_fa i = a
  --> a6 : e_tcd (e_fo i) = c;  a7 : ↑(e_fm i) * e_tk (e_fo i) = 2
  refine ⟨a1, a2, a3, fun x => ?_⟩
  --> x : ℝ
  simp [e_mir a1, e_H, lc, tm, e_tc, a2, a3, a4, a5, a6, ga_neg]; /-> ⊢ ↑(e_fm i) / 2 * (e_tk (e_fo i) * ga a (c * 2.507) x + sn p * (e_tk (e_fo i) * ga a (-(c * 2.507)) x)) = … -/ grind
lemma e_w1 : e_Wt e_one := ⟨e_hone.1, e_hone.2.2.2.1, e_hone.2.2.1⟩
lemma e_F1 (x) : e_F e_one x = 1 := by simp [e_F, e_H, lc, tm, ga, e_hone]
lemma e_wk (h : k < e_nV) : (∀ d, e_Wt (e_w k d)) ∧ ∀ y : Space, ∏ d, e_F (e_w k d) (y d) = sG (e_oa k) (e_oz k) 0 y := by
  obtain ⟨-, e, a, b⟩ := e_hv k h
  --> e : e_oz k 1 = e_oz k 0;  a : e_isg (e_vx k) (e_oa k) (e_oz k 0) 0 = 1
  --> b : e_isg (e_vz k) (e_oa k) (e_oz k 2) 0 = 1
  have a := e_isgh a; have b := e_isgh b
  --> a : e_vx k < e_nF ∧ e_fp (e_vx k) = 0 ∧ e_fn (e_vx k) = 0 ∧ ∀ (x : ℝ), e_F (e_vx k) x = ga (e_oa k) (e_oz k 0 * 2.507) x + sn 0 * ga (e_oa k) (-(e_oz k 0 * 2.507)) x
  --> b : e_vz k < e_nF ∧ e_fp (e_vz k) = 0 ∧ e_fn (e_vz k) = 0 ∧ ∀ (x : ℝ), e_F (e_vz k) x = ga (e_oa k) (e_oz k 2 * 2.507) x + sn 0 * ga (e_oa k) (-(e_oz k 2 * 2.507)) x
  exact ⟨fun d => by fin_cases d <;> simp [e_Wt, e_w, a, b], by simp [sG, Fin.prod_univ_three, e_w, a, b, e]⟩
lemma e_Vb : BC e_V := .sum fun k h => (BC.const _).mul (sG_bc (e_hv k (mem_range.1 h)).1 _ _)
lemma e_Ve : Ev 0 e_V := .lc (fun k _ => ev_prod (f := fun d x => ga (e_oa k) (e_oz k d * 2.507) x + sn (bt 0 d) * ga (e_oa k) (-(e_oz k d * 2.507)) x) (by simp [ga_neg, add_comm])) _
lemma e_qB (h : p < e_nQ) (t : i < e_ql p) (d : Fin 3) : e_qi p i d < e_nB := (e_hq p h i t d d.2).1
lemma e_Pe (h : p < e_nQ) (u) : Ev (e_pc p) (e_P u p) := .lc (fun t a => ev_prod fun d x => by rw [e_par (e_qB h a d), (e_hq p h t a d d.2).2]) _
lemma e_Ae (h : p < e_nQ) : Ev (e_pc p) (e_A p) := fun d y => by simp [e_A, e_Pe h _ d, e_Ve d, ← mul_sum]; /-> ⊢ -e_th / 2 * (sn (bt (e_pc p) ↑d) * ∑ i ∈ range 3, e_P i p y) + e_V y * (sn (bt (e_pc p) ↑d) * e_P 3 p y) = sn (bt (e_pc p) ↑d) * (-e_th / 2 * ∑ i ∈ range 3, e_P i p y + e_V y * e_P 3 p y) -/ ring
lemma e_P3 (p) : e_P 3 p = lc (e_ql p) (e_qc p) fun t y => ∏ d : Fin 3, e_F (e_qi p t d) (y d) := by simp [e_P, Fin.prod_univ_three, eqn, Dd]
lemma e_Po (h : p < e_nQ) : Op e_th e_V (e_P 3 p) (e_A p) := by
  rw [e_P3]; convert Op.lc e_Vb (fun t a => op_prod e_th e_Vb (f := fun d => e_F (e_qi p t d)) fun d => e_pg (e_qB h a d) _) (e_qc p) using 1
  --> ⊢ e_A p = lc (e_ql p) (e_qc p) fun t y => -e_th / 2 * ∑ u ∈ range 3, ∏ d, Dd (eqn (↑d) u) (e_F (e_qi p t ↑d)) (y.ofLp d) + e_V y * ∏ d, e_F (e_qi p t ↑d) (y.ofLp d)
  ext y; rw [e_A, e_P3]; simp only [e_P, lc]; rw [sum_comm, mul_sum, mul_sum, ← sum_add_distrib]; sc; rw [← mul_sum]; /-> y : Space;  a✝ : x✝ ∈ range (e_ql p)  ⊢ -e_th / 2 * (e_qc p x✝ * ∑ i ∈ range 3, ∏ x, Dd (eqn (↑x) i) (e_F (e_qi p x✝ ↑x)) (y.ofLp x)) + e_V y * (e_qc p x✝ * ∏ x, e_F (e_qi p x✝ ↑x) (y.ofLp x)) = e_qc p x✝ * (-e_th / 2 * ∑ x ∈ range 3, ∏ x_1, Dd (eqn (↑x_1) x) (e_F (e_qi p x✝ ↑x_1)) (y.ofLp x_1) + e_V y * ∏ x, e_F (e_qi p x✝ ↑x) (y.ofLp x)) -/ ring
lemma e_Pb (h : p < e_nQ) : BI (e_P 3 p) := (e_Po h).n.b
lemma e_M3 (u v) (hp : p < e_nQ) (hq : q < e_nQ) {k l : Fin 3 → ℕ} (hk : ∀ d, e_Wt (k d)) (hl : ∀ d, e_Wt (l d)) :
    HI volume (fun y => e_P u p y * e_P v q y * ((∏ d, e_F (k d) (y d)) * ∏ d, e_F (l d) (y d)))
    (∑ s ∈ range (e_ql p), ∑ t ∈ range (e_ql q), e_qc p s * e_qc q t * ∏ d : Fin 3, e_J (eqn d u) (eqn d v) (e_qi p s d) (e_qi q t d) (k d) (l d)) :=
  (HI.sr fun s a => HI.sr fun t b => (HI.sp fun d => e_Jh (eqn_lt d u) (eqn_lt d v) (e_qB hp a d) (e_qB hq b d) (hk d) (hl d)).c (e_qc p s * e_qc q t)).of
    (fun y => by simp only [e_P, lc, prod_mul_distrib]; rw [sum_mul_sum]; simp only [sum_mul]; sc; ring) rfl
lemma e_Gh (u v) (hp : p < e_nQ) (hq : q < e_nQ) : HI volume (fun y => e_P u p y * e_P v q y) (e_G u v p q) :=
  (e_M3 u v hp hq (fun _ => e_w1) fun _ => e_w1).of (by simp [e_F1]) (by simp only [e_G, e_S1, prod_range])
lemma e_GVh (u) (hp : p < e_nQ) (hq : q < e_nQ) : HI volume (fun y => e_P u p y * e_P 3 q y * e_V y) (e_GV u p q) :=
  (HI.sr fun k h => (e_M3 u 3 hp hq (e_wk h).1 fun _ => e_w1).c (e_vc k)).of (fun y => by
    --> ⊢ e_P u p y * e_P 3 q y * e_V y = ∑ i ∈ range e_nV, e_vc i * (e_P u p y * e_P 3 q y * ((∏ d, e_F (e_w i d) (y.ofLp d)) * ∏ d, e_F e_one (y.ofLp d)))
    rw [e_V, lc, mul_sum]; exact scr fun k h => by simp [(e_wk h).2, e_F1]; ring) (by
    --> ⊢ e_GV u p q = ∑ i ∈ range e_nV, e_vc i * ∑ s ∈ range (e_ql p), ∑ t ∈ range (e_ql q), e_qc p s * e_qc q t * ∏ d, e_J (eqn (↑d) u) (eqn (↑d) 3) (e_qi p s ↑d) (e_qi q t ↑d) (e_w i d) e_one
    simp only [e_GV, mul_sum]; rw [sum3]; sc; simp [e_VX, e_VZ, e_w, Fin.prod_univ_three, eqn]; /-> a✝² : x✝² ∈ range e_nV;  a✝¹ : x✝¹ ∈ range (e_ql p);  a✝ : x✝ ∈ range (e_ql q)  ⊢ (long) -/ ring)
lemma e_Smh {h} (a : h < 8) (hi : i < e_nA h) (hj : j < e_nA h) : e_Sm h i j = ip (e_P 3 (e_id h i)) (e_P 3 (e_id h j)) := by
  rw [e_Sm, if_pos ⟨hi, hj⟩]; /-> ⊢ e_G 3 3 (e_id h i) (e_id h j) = ip (e_P 3 (e_id h i)) (e_P 3 (e_id h j)) -/ exact (e_Gh 3 3 (e_hid h a i hi).1 (e_hid h a j hj).1).2.symm
lemma e_Amh {h} (a : h < 8) (hi : i < e_nA h) (hj : j < e_nA h) : e_Am h i j = ip (e_A (e_id h i)) (e_P 3 (e_id h j)) := by
  have p := (e_hid h a i hi).1; have q := (e_hid h a j hj).1
  --> p : e_id h i < e_nQ;  q : e_id h j < e_nQ
  rw [e_Am, if_pos ⟨hi, hj⟩]
  --> ⊢ -e_th / 2 * ∑ u ∈ range 3, e_G u 3 (e_id h i) (e_id h j) + e_GV 3 (e_id h i) (e_id h j) = …
  exact ((((HI.sr fun u _ => e_Gh u 3 p q).c _).add (e_GVh 3 p q)).eq fun y => by rw [e_A, ← sum_mul]; ring).symm
lemma e_ra0 {z} (h : k < e_rn z) : 0 ≤ e_ra z k := by
  unfold e_rn at h; unfold e_ra; split_ifs at h ⊢
  --> h✝ : z = 0;  h : k < e_nK0  ⊢ 0 ≤ e_oa (2 + k)
  exacts [(e_hv _ (by rw [e_nV]; omega)).1, (e_hv _ (by rw [e_nV]; omega)).1, e_hka k h]
lemma e_tay (z) {r x s : ℝ} (h : 0 ≤ r) (a : r ≤ x) (b : x ≤ s) : |e_f0 z x - e_f0 z r - e_f1 z r * (x ^ 2 - r ^ 2)| ≤ e_f2 z r * (s ^ 2 - r ^ 2) ^ 2 := by
  simp only [e_f0, e_f1, e_f2, sum_mul, ← sum_sub_distrib]
  --> ⊢ |∑ x_1 ∈ range (e_rn z), (e_rc z x_1 * rexp (-e_ra z x_1 * x ^ 2) - e_rc z x_1 * rexp (-e_ra z x_1 * r ^ 2) - -e_ra z x_1 * e_rc z x_1 * rexp (-e_ra z x_1 * r ^ 2) * (x ^ 2 - r ^ 2))| ≤ ∑ i ∈ range (e_rn z), e_ra z i ^ 2 * |e_rc z i| * rexp (-e_ra z i * r ^ 2) * (s ^ 2 - r ^ 2) ^ 2
  refine (abs_sum_le_sum_abs _ _).trans (sle fun k l => tay1 _ (e_ra0 l) h a b)
lemma e_tail (z) {r x : ℝ} (h : 0 ≤ r) (a : r ≤ x) : |e_f0 z x - e_fc z| ≤ e_ft z r := by
  simp only [e_f0, e_fc, e_ft, ← sum_sub_distrib]
  --> ⊢ |∑ x_1 ∈ range (e_rn z), (e_rc z x_1 * rexp (-e_ra z x_1 * x ^ 2) - if e_ra z x_1 = 0 then e_rc z x_1 else 0)| ≤ ∑ k ∈ range (e_rn z), if e_ra z k = 0 then 0 else |e_rc z k| * rexp (-e_ra z k * r ^ 2)
  refine (abs_sum_le_sum_abs _ _).trans (sle fun k l => ?_)
  --> k : ℕ;  l : k < e_rn z
  --> ⊢ |e_rc z k * rexp (-e_ra z k * x ^ 2) - if e_ra z k = 0 then e_rc z k else 0| ≤ …
  have := e_ra0 l
  --> this : 0 ≤ e_ra z k
  split_ifs with e; simp [e]; simp only [sub_zero, abs_mul, abs_exp, neg_mul]; /-> e : ¬e_ra z k = 0  ⊢ |e_rc z k| * rexp (-(e_ra z k * x ^ 2)) ≤ |e_rc z k| * rexp (-(e_ra z k * r ^ 2)) -/ gcongr
lemma e_ench (z) {r x s : ℝ} (h : 0 ≤ r) (a : r ≤ x) (b : x ≤ s) : e_enc z (-1) r s ≤ x * e_f0 z x ∧ x * e_f0 z x ≤ e_enc z 1 r s := by
  have := abs_le.1 (enc1 h a b (e_tay z h a b)); simp only [e_enc]; constructor <;> linarith [this.1, this.2]
lemma e_Z0 (z) : 0 ≤ e_Z z := by unfold e_Z; /-> ⊢ 0 ≤ ↑(if z = 0 then 1 else if z = 1 then 0 else 1) -/ split_ifs <;> norm_num
lemma e_radU {z n} (h : 0 ≤ e_ep z ∧ e_Z z ≤ gA n * (e_fc z - e_ft z (gA n)) ∧ ∀ j < n, e_Z z ≤ e_enc z (-1) (gA j) (gA (j+1)) + e_ep z / gA (j+1)) (hn : 0 < n) {x : ℝ} (p : 0 < x) :
    e_Z z / x ≤ e_f0 z x + e_ep z / x ^ 2 := by
  obtain ⟨e, t, m⟩ := h
  --> e : 0 ≤ e_ep z;  t : e_Z z ≤ gA n * (e_fc z - e_ft z (gA n))
  --> m : ∀ j < n, e_Z z ≤ e_enc z (-1) (gA j) (gA (j + 1)) + e_ep z / gA (j + 1)
  suffices e_Z z ≤ x * e_f0 z x + e_ep z / x by grw [this]; apply le_of_eq; /-> this : e_Z z ≤ x * e_f0 z x + e_ep z / x  ⊢ (x * e_f0 z x + e_ep z / x) / x = e_f0 z x + e_ep z / x ^ 2 -/ field_simp
  rcases srch gA (x := x) (by rw [gA, grid0]; exact p.le) n with a | ⟨j, l, a, b⟩
  --> a : gA n ≤ x
  · have u := (abs_le.1 (e_tail z (gA_nn n) a)).1
    --> u : -e_ft z (gA n) ≤ e_f0 z x - e_fc z
    have g : 0 < gA n := mul_pos (by norm_num) (sub_pos.2 (one_lt_exp_iff.2 (by positivity)))
    have := nonneg_of_mul_nonneg_right ((e_Z0 z).trans t) g
    --> this : 0 ≤ e_fc z - e_ft z (gA n)
    nlinarith [div_nonneg e p.le]
  --> j : ℕ;  l : j < n;  a : gA j ≤ x;  b : x < gA (j + 1)
  · grw [m j l, (e_ench z (gA_nn j) a b.le).1]; /-> ⊢ x * e_f0 z x + e_ep z / gA (j + 1) ≤ x * e_f0 z x + e_ep z / x -/ gcongr
lemma e_Vs (y) : e_V y = e_vc 0 * sG (e_oa 0) (e_oz 0) 0 y + e_vc 1 * sG (e_oa 1) (e_oz 1) 0 y - e_f0 0 ‖y - RN 0‖ - (e_f0 1 ‖y - RN 1‖ + e_f0 1 ‖y - RN 2‖) := by
  rw [e_V, lc, e_nV, sum_range_add, sum_range_add, sum_range_succ, sum_range_one, sub_eq_add_neg, sub_eq_add_neg]
  --> ⊢ … + ∑ x ∈ range e_nK0, e_vc (2 + x) * sG (e_oa (2 + x)) (e_oz (2 + x)) 0 y + ∑ x ∈ range e_nK1, e_vc (2 + e_nK0 + x) * sG (e_oa (2 + e_nK0 + x)) (e_oz (2 + e_nK0 + x)) 0 y = e_vc 0 * sG (e_oa 0) (e_oz 0) 0 y + e_vc 1 * sG (e_oa 1) (e_oz 1) 0 y + -e_f0 0 ‖y - RN 0‖ + -…
  simp only [e_f0, ← sum_add_distrib, ← sum_neg_distrib, ← g3_eq]
  --> ⊢ … = … + ∑ x ∈ range (e_rn 0), -(e_rc 0 x * g3 (e_ra 0 x) (RN 0).ofLp y) + ∑ x ∈ range (e_rn 1), -(e_rc 1 x * g3 (e_ra 1 x) (RN 1).ofLp y + e_rc 1 x * g3 (e_ra 1 x) (RN 2).ofLp y)
  refine congrArg₂ _ (congrArg _ (scr fun k h => ?_)) (scr fun k h => ?_)
  --> k : ℕ;  h : k < e_nK0
  --> ⊢ e_vc (2 + k) * sG (e_oa (2 + k)) (e_oz (2 + k)) 0 y = -(e_rc 0 k * g3 (e_ra 0 k) (RN 0).ofLp y)
  · simp [e_rc, e_ra, e_rn, h, sG, g3, Fin.prod_univ_three, RN, (e_hv (2 + k) (by rw [e_nV]; omega)).2.1, e_hv2.1 k h]; /-> ⊢ e_vc (2 + k) * ((ga (e_oa (2 + k)) 0 (y.ofLp 0) + ga (e_oa (2 + k)) 0 (y.ofLp 0)) * (ga (e_oa (2 + k)) 0 (y.ofLp 1) + ga (e_oa (2 + k)) 0 (y.ofLp 1)) * (ga (e_oa (2 + k)) 0 (y.ofLp 2) + ga (e_oa (2 + k)) 0 (y.ofLp 2))) = 8 * e_vc (2 + k) * (ga (e_oa (2 + k)) 0 (y.ofLp 0) * ga (e_oa (2 + k)) 0 (y.ofLp 1) * ga (e_oa (2 + k)) 0 (y.ofLp 2)) -/ ring
  --> k : ℕ;  h : k < e_nK1
  --> ⊢ e_vc (2 + e_nK0 + k) * sG (e_oa (2 + e_nK0 + k)) (e_oz (2 + e_nK0 + k)) 0 y = -(e_rc 1 k * g3 (e_ra 1 k) (RN 1).ofLp y + e_rc 1 k * g3 (e_ra 1 k) (RN 2).ofLp y)
  · simp [e_rc, e_ra, e_rn, h, sG, g3, Fin.prod_univ_three, RN, (e_hv (2 + e_nK0 + k) (by rw [e_nV]; omega)).2.1, e_hv2.2 k h]; ring
lemma e_Rb : BC e_R := .sum fun k h => (BC.const _).mul (.gau (e_ra0 (mem_range.1 h)) (by fun_prop))
lemma e_Rs (f g h k) : rp e_R f g h k = rp e_R h k f g := by
  refine (integral_prod_swap _).symm.trans ?_; simp [rp, e_R, norm_sub_rev, mul_comm]; /-> ⊢ ∫ (z : Space × Space), f z.2 * g z.2 * (h z.1 * k z.1) * e_f0 2 ‖z.1 - z.2‖ ∂volume.prod volume = ∫ (y : Space × Space), f y.2 * g y.2 * (h y.1 * k y.1) * e_f0 2 ‖y.1 - y.2‖ -/ rfl
lemma e_Rg (y) : e_R y = ∑ k ∈ range e_nK2, e_kr k ^ 3 * ∏ d, ga (e_ka k) (y.1 d) (y.2 d) := by
  refine scr fun k h => ?_
  --> k : ℕ;  h : k < e_rn 2
  --> ⊢ e_rc 2 k * rexp (-e_ra 2 k * ‖y.1 - y.2‖ ^ 2) = e_kr k ^ 3 * ∏ d, ga (e_ka k) (y.1.ofLp d) (y.2.ofLp d)
  rw [e_rc, if_pos h, norm_sub_rev, ← g3_eq]; /-> ⊢ (if 2 = 0 then -8 * e_vc (2 + k) else if 2 = 1 then -4 * e_vc (2 + e_nK0 + k) else e_kr k ^ 3) * g3 (e_ra 2 k) y.1.ofLp y.2 = … -/ rfl
lemma e_Th {g} (hg : g < e_nK2) (hi : i < e_nB) (hj : j < e_nB) (hk : k < e_nB) (hl : l < e_nB) :
    HI volume (fun x => e_kr g * e_I2 (e_ka g) i j k l x) (e_T (tri (tri i j) (tri k l)) g) := by
  have A {i j k l} (hi : i < e_nB) (hj : j < e_nB) (hk : k < e_nB) (hl : l < e_nB) : HI volume (e_I2 (e_ka g) i j k l) (e_c2 (max i j) (min i j) (max k l) (min k l) (e_ka g)) :=
    (e_c2h (e_hka g hg) (mm_lt hi hj).1 (mm_lt hi hj).2 (mm_lt hk hl).1 (mm_lt hk hl).2).of (fun x => by
      --> hi✝ : i✝ < e_nB;  hj✝ : j✝ < e_nB;  hk✝ : k✝ < e_nB;  hl✝ : l✝ < e_nB;  x : ℝ × ℝ
      --> ⊢ e_I2 (e_ka g) i j k l x = e_I2 (e_ka g) (max i j) (min i j) (max k l) (min k l) x
      simp only [e_I2, fun x i j => mm_sym (fun i j => e_F i x * e_F j x) i j (mul_comm _ _)]) rfl
  rw [e_T, tu_tri, tv_tri]; apply HI.c
  --> ⊢ HI volume (e_I2 (e_ka g) i j k l) (e_c2 (tu (max (tri i j) (tri k l))) (tv (max (tri i j) (tri k l))) (tu (min (tri i j) (tri k l))) (tv (min (tri i j) (tri k l))) (e_ka g))
  rcases le_total (tri i j) (tri k l) with h | h <;> simp only [max_eq_left, max_eq_right, min_eq_left, min_eq_right, h, tu_tri, tv_tri]
  --> h : tri i j ≤ tri k l
  --> ⊢ HI volume (e_I2 (e_ka g) i j k l) (e_c2 (max k l) (min k l) (max i j) (min i j) (e_ka g))
  · exact ((A hk hl hi hj).mp Measure.measurePreserving_swap).of (fun x => by simp only [e_I2, Prod.swap, ga_sym _ x.1]; ring) rfl
  --> h : tri k l ≤ tri i j
  --> ⊢ HI volume (e_I2 (e_ka g) i j k l) (e_c2 (max i j) (min i j) (max k l) (min k l) (e_ka g))
  · exact A hi hj hk hl
lemma e_d0h {r s} (hp : p < e_nQ) (hq : q < e_nQ) (hr : r < e_nQ) (hs : s < e_nQ) : e_d0 p q r s = rp e_R (e_P 3 p) (e_P 3 q) (e_P 3 r) (e_P 3 s) := by
  refine ((HI.sr fun a ha => (HI.sr fun b hb => (HI.sr fun c hc => (HI.sr fun e he => (HI.sr fun k hk => HI.sp2 fun d =>
    e_Th hk (e_qB hp ha d) (e_qB hq hb d) (e_qB hr hc d) (e_qB hs he d)).c (e_qc s e)).c (e_qc r c)).c (e_qc q b)).c (e_qc p a)).of (fun y => ?_) ?_).2.symm
  --> y : Space × Space
  --> ⊢ e_R y * (e_P 3 p y.1 * e_P 3 q y.1 * (e_P 3 r y.2 * e_P 3 s y.2)) = ∑ i ∈ range (e_ql p), e_qc p i * ∑ i_1 ∈ range (e_ql q), e_qc q i_1 * ∑ i_2 ∈ range (e_ql r), e_qc r i_2 * ∑ i_3 ∈ range (e_ql s), e_qc s i_3 * ∑ i_4 ∈ range e_nK2, ∏ i_5, e_kr i_4 * e_I2 (e_ka i_4) (e_qi p i ↑i_5) (e_qi q i_1 ↑i_5) (e_qi r i_2 ↑i_5) (e_qi s i_3 ↑i_5) (y.1.ofLp i_5, y.2.ofLp i_5)
  · have m (a b c d e : ℝ) : e * (a * b * (c * d)) = a * (b * (c * (d * e))) := by ring
    rw [m]; simp only [e_P3, lc, sum_mul]; simp only [mul_sum, e_Rg]; sc; simp only [e_I2, Fin.prod_univ_three]; /-> a✝⁴ : x✝⁴ ∈ range (e_ql p);  a✝³ : x✝³ ∈ range (e_ql q);  a✝² : x✝² ∈ range (e_ql r);  a✝¹ : x✝¹ ∈ range (e_ql s);  a✝ : x✝ ∈ range e_nK2  ⊢ (long) -/ ring
  --> ⊢ e_d0 p q r s = ∑ i ∈ range (e_ql p), e_qc p i * ∑ i_1 ∈ range (e_ql q), e_qc q i_1 * ∑ i_2 ∈ range (e_ql r), e_qc r i_2 * ∑ i_3 ∈ range (e_ql s), e_qc s i_3 * ∑ i_4 ∈ range e_nK2, ∏ i_5, e_T (tri (tri (e_qi p i ↑i_5) (e_qi q i_1 ↑i_5)) (tri (e_qi r i_2 ↑i_5) (e_qi s i_3 ↑i_5))) i_4
  · simp only [e_d0, e_k3, Fin.prod_univ_three]; rfl
lemma e_e0h (h) {r s} (hp : p < e_nQ) (hq : q < e_nQ) (hr : r < e_nQ) (hs : s < e_nQ) : e_e0 h p q r s = rp e_R (e_P 3 p) (e_P 3 q) (e_P 3 r) (e_P 3 s) := by
  unfold e_e0; split_ifs with a
  --> a : (e_pp 0 p q < e_pn 0 h ∧ e_pu 0 h (e_pp 0 p q) = p ∧ e_pv 0 h (e_pp 0 p q) = q) ∧ e_pp 0 r s < e_pn 0 h ∧ e_pu 0 h (e_pp 0 r s) = r ∧ e_pv 0 h (e_pp 0 r s) = s
  --> ⊢ e_T0 h (tri (e_pp 0 p q) (e_pp 0 r s)) = rp e_R (e_P 3 p) (e_P 3 q) (e_P 3 r) (e_P 3 s)
  · rw [e_T0, tu_tri, tv_tri, if_pos (by omega)]
    --> ⊢ e_d0 (e_pu 0 h (max (e_pp 0 p q) (e_pp 0 r s))) (e_pv 0 h (max (e_pp 0 p q) (e_pp 0 r s))) (e_pu 0 h (min (e_pp 0 p q) (e_pp 0 r s))) (e_pv 0 h (min (e_pp 0 p q) (e_pp 0 r s))) = …
    rcases le_total (e_pp 0 p q) (e_pp 0 r s) with k | k <;> simp only [max_eq_left, max_eq_right, min_eq_left, min_eq_right, k, a]
    --> k : e_pp 0 p q ≤ e_pp 0 r s  ⊢ e_d0 r s p q = rp e_R (e_P 3 p) (e_P 3 q) (e_P 3 r) (e_P 3 s)
    exacts [(e_d0h hr hs hp hq).trans (e_Rs ..), e_d0h hp hq hr hs]
  --> a : ¬((e_pp 0 p q < e_pn 0 h ∧ e_pu 0 h (e_pp 0 p q) = p ∧ e_pv 0 h (e_pp 0 p q) = q) ∧ e_pp 0 r s < e_pn 0 h ∧ e_pu 0 h (e_pp 0 r s) = r ∧ e_pv 0 h (e_pp 0 r s) = s)
  --> ⊢ e_d0 p q r s = rp e_R (e_P 3 p) (e_P 3 q) (e_P 3 r) (e_P 3 s)
  · exact e_d0h hp hq hr hs
lemma e_pho (S : e_SP) (h : i < e_nM) : Op e_th e_V (e_ph i) (lc (e_sl i) (e_co i) fun k => e_A (e_sp i k)) := .lc e_Vb (fun k l => e_Po (S i h k l).1) _
lemma e_phb (S : e_SP) (h : i < e_nM) : BI (e_ph i) := (e_pho S h).n.b
lemma e_phe (S : e_SP) (h : i < e_nM) : Ev (e_oc i) (e_ph i) := .lc (fun k l => (S i h k l).2 ▸ e_Pe (S i h k l).1 3) _
lemma e_erh (S : e_SP) {a b c d} (ha : a < e_nM) (hb : b < e_nM) (hc : c < e_nM) (hd : d < e_nM) : e_er a b c d = rp e_R (e_ph a) (e_ph b) (e_ph c) (e_ph d) := by
  have L {f g h d} (a : BI f) (b : BI g) (c : BI h) (hd : d < e_nM) : rp e_R f g h (e_ph d) = _ := rp_lc e_Rb a b c (fun k l => e_Pb (S d hd k l).1) _
  --> L : ∀ {f g h : Space → ℝ} {d : ℕ}, BI f → BI g → BI h → d < e_nM → rp e_R f g h (e_ph d) = ∑ i ∈ range (e_sl d), e_co d i * rp e_R f g h (e_P 3 (e_sp d i))
  have ml (φ : ℕ → Space → ℝ) (f g i j) := mm_sym (fun i j => rp e_R (φ i) (φ j) f g) i j (rp_l ..)
  --> ml : ∀ (φ : ℕ → Space → ℝ) (f g : Space → ℝ) (i j : ℕ), rp e_R (φ (max i j)) (φ (min i j)) f g = rp e_R (φ i) (φ j) f g
  have mr (φ : ℕ → Space → ℝ) (f g i j) := mm_sym (fun i j => rp e_R f g (φ i) (φ j)) i j (rp_r ..)
  --> mr : ∀ (φ : ℕ → Space → ℝ) (f g : Space → ℝ) (i j : ℕ), rp e_R f g (φ (max i j)) (φ (min i j)) = rp e_R f g (φ i) (φ j)
  have m1 (P a b) : e_e1 (e_cP P) P a b = e_d1 (e_cP P) P a b := by unfold e_e1; split_ifs with h; simp only [e_T1, h, if_true]; /-> h : ¬(e_pp 1 a b < e_pn 1 (e_cP P) ∧ e_pu 1 (e_cP P) (e_pp 1 a b) = a ∧ e_pv 1 (e_cP P) (e_pp 1 a b) = b)  ⊢ e_d1 (e_cP P) P a b = e_d1 (e_cP P) P a b -/ rfl
  have m2 (P a b) : e_e2 (e_cP P) P a b = e_d2 (e_cP P) P a b := by unfold e_e2; split_ifs with h; simp only [e_T2, h, if_true]; /-> h : ¬(e_pp 2 a b < e_pn 2 (e_cP P) ∧ e_pu 2 (e_cP P) (e_pp 2 a b) = a ∧ e_pv 2 (e_cP P) (e_pp 2 a b) = b)  ⊢ e_d2 (e_cP P) P a b = e_d2 (e_cP P) P a b -/ rfl
  have m3 (P a b) : e_e3 (e_cM P) P a b = e_d3 (e_cM P) P a b := by unfold e_e3; split_ifs with h; simp only [e_T3, h, if_true]; /-> h : ¬(e_pp 1 a b < e_pn 1 (e_cM P) ∧ e_pu 1 (e_cM P) (e_pp 1 a b) = a ∧ e_pv 1 (e_cM P) (e_pp 1 a b) = b)  ⊢ e_d3 (e_cM P) P a b = e_d3 (e_cM P) P a b -/ rfl
  have m4 (P a b) : e_e4 (e_cM P) P a b = e_d4 (e_cM P) P a b := by unfold e_e4; split_ifs with h; simp only [e_T4, h, if_true]; /-> h : ¬(e_pp 2 a b < e_pn 2 (e_cM P) ∧ e_pu 2 (e_cM P) (e_pp 2 a b) = a ∧ e_pv 2 (e_cM P) (e_pp 2 a b) = b)  ⊢ e_d4 (e_cM P) P a b = e_d4 (e_cM P) P a b -/ rfl
  have A {p q c d} (h) (hp : p < e_nQ) (hq : q < e_nQ) (hc : c < e_nM) (hd : d < e_nM) : e_d2 h (tri p q) c d = rp e_R (e_ph c) (e_ph d) (e_P 3 p) (e_P 3 q) := by
    rw [e_Rs, rp_r, L (e_Pb hp) (e_Pb hq) (e_phb S hd) hc]; refine scr fun k l => ?_
    --> k : ℕ;  l : k < e_sl c
    --> ⊢ e_co c k * e_e1 (e_cP (tri p q)) (tri p q) (e_sp c k) d = e_co c k * rp e_R (e_P 3 p) (e_P 3 q) (e_ph d) (e_P 3 (e_sp c k))
    have r := (S c hc k l).1
    --> r : e_sp c k < e_nQ
    rw [rp_r, L (e_Pb hp) (e_Pb hq) (e_Pb r) hd, m1]; refine congrArg _ (scr fun k l => ?_)
    --> l✝ : k✝ < e_sl c;  r : e_sp c k✝ < e_nQ;  l : k < e_sl d
    --> ⊢ e_co d k * e_e0 (e_cP (tri p q)) (tu (tri p q)) (tv (tri p q)) (max (e_sp c k✝) (e_sp d k)) (min (e_sp c k✝) (e_sp d k)) = e_co d k * rp e_R (e_P 3 p) (e_P 3 q) (e_P 3 (e_sp c k✝)) (e_P 3 (e_sp d k))
    have s := mm_lt r (S d hd k l).1
    --> s : max (e_sp c k✝) (e_sp d k) < e_nQ ∧ min (e_sp c k✝) (e_sp d k) < e_nQ
    rw [tu_tri, tv_tri, e_e0h _ (mm_lt hp hq).1 (mm_lt hp hq).2 s.1 s.2, ml, mr]
  obtain ⟨u, v⟩ := mm_lt ha hb
  --> u : max a b < e_nM;  v : min a b < e_nM
  rw [e_er, m4, ← ml e_ph, e_Rs, rp_r, L (e_phb S hc) (e_phb S hd) (e_phb S v) u]; refine scr fun k l => ?_
  --> k : ℕ;  l : k < e_sl (max a b)
  --> ⊢ e_co (max a b) k * e_e3 (e_cM (tri c d)) (tri c d) (e_sp (max a b) k) (min a b) = e_co (max a b) k * rp e_R (e_ph c) (e_ph d) (e_ph (min a b)) (e_P 3 (e_sp (max a b) k))
  have r := (S _ u k l).1
  --> r : e_sp (max a b) k < e_nQ
  rw [rp_r, L (e_phb S hc) (e_phb S hd) (e_Pb r) v, m3]; refine congrArg _ (scr fun k l => ?_)
  --> l✝ : k✝ < e_sl (max a b);  r : e_sp (max a b) k✝ < e_nQ;  l : k < e_sl (min a b)
  --> ⊢ e_co (min a b) k * e_e2 (e_cP (tri (e_sp (max a b) k✝) (e_sp (min a b) k))) (tri (e_sp (max a b) k✝) (e_sp (min a b) k)) (tu (tri c d)) (tv (tri c d)) = e_co (min a b) k * rp e_R (e_ph c) (e_ph d) (e_P 3 (e_sp (max a b) k✝)) (e_P 3 (e_sp (min a b) k))
  rw [m2, tu_tri, tv_tri, A _ r (S _ v k l).1 (mm_lt hc hd).1 (mm_lt hc hd).2, ml]
lemma e_rtop : e_run 0 = e_top 0 := rfl
end
noncomputable section
variable [FF]
lemma e_S : e_SP := fun a h k l => e_hid _ (e_hoc a h) k l
lemma e_on (a) : a < e_nM → ∀ b ≤ a, ip (e_ph a) (e_ph b) = if a = b then 1 else 0 := by
  induction a using Nat.strong_induction_on with | _ a ih =>
  --> ih : ∀ m < a, m < e_nM → ∀ b ≤ m, ip (e_ph m) (e_ph b) = if m = b then 1 else 0
  intro h
  --> h : a < e_nM
  have B (b) (l : b < a) := e_phb e_S (l.trans h)
  --> B : ∀ b < a, BI (e_ph b)
  have O {b c} (p : b < a) (q : c < a) : ip (e_ph b) (e_ph c) = if b = c then 1 else 0 := by
    rcases le_total c b with l | l; exact ih b p (by omega) c l; rw [ip_comm, ih c q (by omega) b l]; simp [eq_comm]
  have Q (k) (l : k < e_sl a) := e_Pb (e_S a h k l).1
  --> Q : ∀ k < e_sl a, BI (e_P 3 (e_sp a k))
  let r := lc (e_sl a) (e_cr a) fun k => e_P 3 (e_sp a k)
  have R : BI r := .lc Q _
  have rs (c) : ip r (lc (e_sl a) c fun k => e_P 3 (e_sp a k)) = ∑ i ∈ range (e_sl a), c i * e_rs a i := by
    rw [ipr Q R]; refine scr fun i l => congrArg _ ?_
    --> i : ℕ;  l : i < e_sl a  ⊢ ip r (e_P 3 (e_sp a i)) = e_rs a i
    rw [ipl Q (Q i l)]; /-> ⊢ ∑ i_1 ∈ range (e_sl a), e_cr a i_1 * ip (e_P 3 (e_sp a i_1)) (e_P 3 (e_sp a i)) = e_rs a i -/ exact scr fun k m => by rw [e_Smh (e_hoc a h) m l]; /-> k : ℕ;  m : k < e_sl a  ⊢ e_cr a k * ip (e_P 3 (e_sp a k)) (e_P 3 (e_sp a i)) = e_cr a k * ip (e_P 3 (e_id (e_oc a) k)) (e_P 3 (e_id (e_oc a) i)) -/ rfl
  have pj (b) (l : b < a) : ip r (e_ph b) = e_pj a b := by
    unfold e_pj; split_ifs with e
    --> e : e_oc b = e_oc a  ⊢ ip r (e_ph b) = ∑ i ∈ range (e_sl b), e_co b i * e_rs a i
    · simp only [e_ph, e_sl, e_sp, e]; /-> ⊢ ip r (lc (e_nA (e_oc a)) (e_co b) fun k => e_P 3 (e_id (e_oc a) k)) = ∑ x ∈ range (e_nA (e_oc a)), e_co b x * e_rs a x -/ exact rs _
    --> e : ¬e_oc b = e_oc a  ⊢ ip r (e_ph b) = 0
    · exact ip_zero (.lc (fun k l => (e_S a h k l).2 ▸ e_Pe (e_S a h k l).1 3) _) (e_phe e_S (l.trans h)) (e_hoc a h) (e_hoc b (l.trans h)) (Ne.symm e)
  have p := e_hgs a h
  --> p : 0 < e_n0 a - ∑ b ∈ range a, e_pj a b ^ 2
  set n := e_n0 a - ∑ b ∈ range a, e_pj a b ^ 2 with hn
  have co (k) : e_co a k = (e_cr a k - ∑ b ∈ range a, e_pj a b * e_co b k) / √n := by rw [e_co]; /-> ⊢ (e_cr a k - ∑ b ∈ range a, (if e_oc b = e_oc a then ∑ i ∈ range (e_sl b), e_co b i * e_rs a i else 0) * e_co b k) / √(e_n0 a - ∑ b ∈ range a, (if e_oc b = e_oc a then ∑ i ∈ range (e_sl b), e_co b i * e_rs a i else 0) ^ 2) = … -/ rfl
  have e {g} (b : BI g) : ip (e_ph a) g = (√n)⁻¹ * (ip r g - ∑ b ∈ range a, e_pj a b * ip (e_ph b) g) := by
    refine (((R.h b).sub (HI.sr fun c l => ((B c l).h b).c (e_pj a c))).c _).eq fun y => ?_
    --> y : Space  ⊢ e_ph a y * g y = (√n)⁻¹ * (r y * g y - ∑ i ∈ range a, e_pj a i * (e_ph i y * g y))
    have t (b) : e_pj a b * e_ph b y = ∑ k ∈ range (e_sl a), e_pj a b * e_co b k * e_P 3 (e_sp a k) y := by
      by_cases e : e_oc b = e_oc a
      --> e : e_oc b = e_oc a
      · simp only [e_ph, lc, e_sl, e_sp, e, mul_sum, mul_assoc]
      --> e : ¬e_oc b = e_oc a
      · simp [e_pj, e]
    simp only [← mul_assoc, t]; rw [← sum_mul, ← sub_mul, ← mul_assoc, sum_comm]; congr 1
    --> ⊢ e_ph a y = (√n)⁻¹ * (r y - ∑ y_1 ∈ range (e_sl a), ∑ x ∈ range a, e_pj a x * e_co x y_1 * e_P 3 (e_sp a y_1) y)
    simp only [e_ph, r, lc, ← sum_sub_distrib, mul_sum, co, ← sum_mul]; sc; /-> a✝ : x✝ ∈ range (e_sl a)  ⊢ (e_cr a x✝ - ∑ b ∈ range a, e_pj a b * e_co b x✝) / √n * e_P 3 (e_sp a x✝) y = (√n)⁻¹ * (e_cr a x✝ * e_P 3 (e_sp a x✝) y - (∑ i ∈ range a, e_pj a i * e_co i x✝) * e_P 3 (e_sp a x✝) y) -/ ring
  have z (b) (l : b < a) : ip (e_ph a) (e_ph b) = 0 := by
    rw [e (B b l), pj b l, s1 l fun c m k => by simp [O m l, k], O l l]; /-> ⊢ (√n)⁻¹ * (e_pj a b - e_pj a b * if b = b then 1 else 0) = 0 -/ simp
  intro b l
  --> b : ℕ;  l : b ≤ a
  split_ifs with k
  swap; /-> k : ¬a = b  ⊢ ip (e_ph a) (e_ph b) = 0 -/ exact z b (by omega)
  --> k : a = b  ⊢ ip (e_ph a) (e_ph b) = 1
  subst k
  --> l : a ≤ a  ⊢ ip (e_ph a) (e_ph a) = 1
  rw [e (e_phb e_S h), sz fun b l => by rw [ip_comm, z b l, mul_zero], ip_comm, e R, rs, ← e_n0, scr (g := fun b => e_pj a b ^ 2) fun b l => by rw [ip_comm, pj b l, sq], ← hn,
    sub_zero, ← mul_assoc, ← mul_inv, mul_self_sqrt p.le, inv_mul_cancel₀ p.ne']
lemma e_on2 {a b} (p : a < e_nM) (q : b < e_nM) : ip (e_ph a) (e_ph b) = if a = b then 1 else 0 := by
  rcases le_total b a with l | l; exact e_on a p b l; rw [ip_comm, e_on b q a l]; simp [eq_comm]
lemma e_hhh {a b} (p : a < e_nM) (q : b < e_nM) : Af e_th e_V (e_ph a) (e_ph b) = e_hh a b := by
  rw [(e_pho e_S p).w _ (e_pho e_S q).n, e_hh]; split_ifs with e
  --> e : e_oc a = e_oc b
  --> ⊢ ip (lc (e_sl a) (e_co a) fun k => e_A (e_sp a k)) (e_ph b) = ∑ k ∈ range (e_sl a), e_co a k * ∑ l ∈ range (e_sl b), e_co b l * e_Am (e_oc a) k l
  · rw [e_ph, ipb (fun k l => (e_Po (e_S a p k l).1).b) fun k l => e_Pb (e_S b q k l).1]
    --> ⊢ ∑ i ∈ range (e_sl a), e_co a i * ∑ j ∈ range (e_sl b), e_co b j * ip (e_A (e_sp a i)) (e_P 3 (e_sp b j)) = …
    exact scr fun k l => congrArg _ (scr fun j m => by rw [e_Amh (e_hoc a p) l (e ▸ m)]; /-> k : ℕ;  l : k < e_sl a;  j : ℕ;  m : j < e_sl b  ⊢ e_co b j * ip (e_A (e_sp a k)) (e_P 3 (e_sp b j)) = e_co b j * ip (e_A (e_id (e_oc a) k)) (e_P 3 (e_id (e_oc a) j)) -/ simp only [e_sp, e])
  --> e : ¬e_oc a = e_oc b  ⊢ ip (lc (e_sl a) (e_co a) fun k => e_A (e_sp a k)) (e_ph b) = 0
  · exact ip_zero (.lc (fun k l => (e_S a p k l).2 ▸ e_Ae (e_S a p k l).1) _) (e_phe e_S q) (e_hoc a p) (e_hoc b q) e
lemma e_meh {t u g} (ht : t < e_nD) (hu : u < e_nD) (hg : g < e_nG) :
    e_me t u g = e_gs g * ME e_th e_V e_R e_En (fun i : Fin 1 => e_ph (e_ob t i)) fun i => e_ph (e_ob u (e_pe g i)) := by
  have a (i : Fin 1) := e_hob t ht i i.2
  --> a : ∀ (i : Fin 1), e_ob t ↑i < e_nM
  have b (i : Fin 1) := e_hob u hu _ (e_hpe.2 g hg i i.2).1
  --> b : ∀ (i : Fin 1), e_ob u (e_pe g ↑i) < e_nM
  obtain ⟨n, hn⟩ : ∃ n : Fin 1 → ℕ, ∀ i : Fin 1, (if e_ob t i = e_ob u (e_pe g i) then 0 else 1) = n i := ⟨_, fun _ => rfl⟩
  have o (i : Fin 1) : ip (e_ph (e_ob t i)) (e_ph (e_ob u (e_pe g i))) = if n i = 0 then 1 else 0 := by rw [e_on2 (a i) (b i), ← hn]; /-> ⊢ (if e_ob t ↑i = e_ob u (e_pe g ↑i) then 1 else 0) = if (if e_ob t ↑i = e_ob u (e_pe g ↑i) then 0 else 1) = 0 then 1 else 0 -/ simp only [ite_eq_left_iff, one_ne_zero, imp_false, not_not]
  have l (i) : n i ≤ 1 := by rw [← hn]; /-> ⊢ (if e_ob t ↑i = e_ob u (e_pe g ↑i) then 0 else 1) ≤ 1 -/ split_ifs <;> omega
  simp only [e_me, ME, sum_range, hn, o, e_hhh (a _) (b _), ← e_erh e_S (a _) (b _) (a _) (b _)]
  exact me_cnt n l _ _ _ _
theorem e_upper {l} (H : Nuc l ![1, 0, 0] RN) : ∃ f, (molecule 1 1 l).IsState f ∧ (molecule 1 1 l).energy f ≤ e_En + nuclearRepulsion l := by
  have PE : ∀ g < e_nG, ∃ σ : Equiv.Perm (Fin 1), ∀ i, (σ i).val = e_pe g i := fun g h =>
    ⟨.ofBijective (fun i => ⟨_, (e_hpe.2 g h i i.2).1⟩) (Finite.injective_iff_bijective.1 fun i j e => Fin.ext (((e_hpe.2 g h i i.2).2 j j.2).neg_resolve_left (congrArg Fin.val e))), fun _ => rfl⟩
  have K {g} (hg : g < e_nG) (F : (Fin 1 → ℕ) → ℝ) : ∑ h ∈ range e_nG, e_gs h * F (fun i => e_pe h (e_pe g i)) = e_gs g * ∑ h ∈ range e_nG, e_gs h * F fun i => e_pe h i := by
    have m := e_hgm g hg
    --> m : ∀ h < e_nG, e_gm g h < e_nG ∧ e_gs (e_gm g h) * e_gs g = e_gs h ∧ (∀ i < 1, e_pe (e_gm g h) i = e_pe h (e_pe g i)) ∧ ∀ k < e_nG, e_gm g h ≠ e_gm g k ∨ h = k
    have i : Set.InjOn (e_gm g) (range e_nG) := fun h p k q => ((m h (mem_range.1 p)).2.2.2 k (mem_range.1 q)).neg_resolve_left
    have t : Set.MapsTo (e_gm g) (range e_nG) (range e_nG) := fun h p => mem_range.2 (m h (mem_range.1 p)).1
    rw [mul_sum]; refine sum_nbij (e_gm g) t i (surjOn_of_injOn_of_card_le _ t i le_rfl) fun h p => ?_
    --> h : ℕ;  p : h ∈ range e_nG
    --> ⊢ (e_gs h * F fun i => e_pe h (e_pe g ↑i)) = e_gs g * (e_gs (e_gm g h) * F fun i => e_pe (e_gm g h) ↑i)
    obtain ⟨-, a, b, -⟩ := m h (mem_range.1 p)
    --> a : e_gs (e_gm g h) * e_gs g = e_gs h;  b : ∀ i < 1, e_pe (e_gm g h) i = e_pe h (e_pe g i)
    simp only [b _ (Fin.isLt _), ← a]; /-> ⊢ (e_gs (e_gm g h) * e_gs g * F fun i => e_pe h (e_pe g ↑i)) = e_gs g * (e_gs (e_gm g h) * F fun i => e_pe h (e_pe g ↑i)) -/ ring
  obtain ⟨f, s, e⟩ := ci_state (θ := e_th) (E := e_En) (up := 1) (range e_nD ×ˢ range e_nG) (fun p => e_cd p.1 * e_gs p.2) (fun p (i : Fin 1) => e_ph (e_ob p.1 (e_pe p.2 i)))
    (fun p h i => by simp only [mem_product, mem_range] at h; exact (e_pho e_S (e_hob _ h.1 _ (e_hpe.2 _ h.2 i i.2).1)).n) e_Vb e_Rb (by
      --> ⊢ Pauli 1 fun x => ∑ t ∈ range e_nD ×ˢ range e_nG, e_cd t.1 * e_gs t.2 * dt (fun i => e_ph (e_ob t.1 (e_pe t.2 ↑i))) x
      intro i j e k x
      --> i j : Fin 1;  e : i ≠ j;  k : ↑i < 1 ↔ ↑j < 1;  x : Fin 1 → Space
      --> ⊢ (fun x => …) (x ∘ ⇑(Equiv.swap i j)) = -(fun x => ∑ t ∈ range e_nD ×ˢ range e_nG, e_cd t.1 * e_gs t.2 * dt (fun i => e_ph (e_ob t.1 (e_pe t.2 ↑i))) x) x
      obtain ⟨a, b, c⟩ := ((e_hgw i i.2 j j.2).resolve_left (by omega)).resolve_left (by omega)
      --> a : e_gw ↑i ↑j < e_nG;  b : e_gs (e_gw ↑i ↑j) = -1
      --> c : ∀ k < 1, e_pe (e_gw ↑i ↑j) k = if k = ↑i then ↑j else if k = ↑j then ↑i else k
      simp only [sum_product, mul_assoc, ← mul_sum]; rw [← sum_neg_distrib]; refine scr fun t _ => ?_
      --> t : ℕ;  x✝ : t < e_nD
      --> ⊢ e_cd t * ∑ i_1 ∈ range e_nG, e_gs i_1 * dt (fun i => e_ph (e_ob t (e_pe i_1 ↑i))) (x ∘ ⇑(Equiv.swap i j)) = -(e_cd t * ∑ i ∈ range e_nG, e_gs i * dt (fun i_1 => e_ph (e_ob t (e_pe i ↑i_1))) x)
      have := K a fun o => dt (fun i => e_ph (e_ob t (o i))) x
      --> this : ∑ h ∈ range e_nG, e_gs h * dt (fun i_1 => e_ph (e_ob t ((fun i_2 => e_pe h (e_pe (e_gw ↑i ↑j) ↑i_2)) i_1))) x = e_gs (e_gw ↑i ↑j) * ∑ h ∈ range e_nG, e_gs h * dt (fun i => e_ph (e_ob t ((fun i => e_pe h ↑i) i))) x
      rw [b, neg_one_mul] at this; rw [← mul_neg, ← this]; congr 1; sc; congr 1
      --> this : ∑ h ∈ range e_nG, e_gs h * dt (fun i_1 => e_ph (e_ob t ((fun i_2 => e_pe h (e_pe (e_gw ↑i ↑j) ↑i_2)) i_1))) x = -∑ h ∈ range e_nG, e_gs h * dt (fun i => e_ph (e_ob t ((fun i => e_pe h ↑i) i))) x
      --> a✝ : x✝ ∈ range e_nG
      --> ⊢ dt (fun i => e_ph (e_ob t (e_pe x✝ ↑i))) (x ∘ ⇑(Equiv.swap i j)) = dt (fun i_1 => e_ph (e_ob t ((fun i_2 => e_pe x✝ (e_pe (e_gw ↑i ↑j) ↑i_2)) i_1))) x
      refine Fintype.prod_equiv (Equiv.swap i j) _ _ fun k => ?_
      --> k : Fin 1  ⊢ … k ((x ∘ ⇑(Equiv.swap i j)) k) = … ((Equiv.swap i j) k) (x ((Equiv.swap i j) k))
      have : e_pe (e_gw i j) (Equiv.swap i j k) = k := by rw [c _ (Fin.isLt _), Equiv.swap_apply_def]; split_ifs <;> omega
      simp only [this, Function.comp_apply]) (by
      --> ⊢ (∑ t ∈ range e_nD ×ˢ range e_nG, ∑ u ∈ range e_nD ×ˢ range e_nG, e_cd t.1 * e_gs t.2 * (e_cd u.1 * e_gs u.2) * ME e_th e_V e_R e_En (fun i => e_ph (e_ob t.1 (e_pe t.2 ↑i))) fun i => e_ph (e_ob u.1 (e_pe u.2 ↑i))) < 0
      refine lt_of_eq_of_lt ?_ (mul_neg_of_pos_of_neg (Nat.cast_pos.2 e_hpe.1) e_hrun)
      --> ⊢ … = ↑e_nG * e_run 0
      rw [e_rtop, e_top]; simp only [sum_product]; rw [sum3, mul_sum]; refine scr fun u hu => ?_
      --> u : ℕ;  hu : u < e_nD
      --> ⊢ (∑ a ∈ range e_nD, ∑ b ∈ range e_nG, ∑ x ∈ range e_nG, e_cd a * e_gs b * (e_cd u * e_gs x) * ME e_th e_V e_R e_En (fun i => e_ph (e_ob a (e_pe b ↑i))) fun i => e_ph (e_ob u (e_pe x ↑i))) = ↑e_nG * (e_cd u * ∑ t ∈ range e_nD, if 2 < ∑ i ∈ range 1, e_ms u i (e_ob t i) then 0 else e_cd t * ∑ g ∈ range e_nG, e_me t u g)
      rw [mul_sum, mul_sum]; refine scr fun t ht => ?_
      --> t : ℕ;  ht : t < e_nD
      --> ⊢ (∑ b ∈ range e_nG, ∑ x ∈ range e_nG, e_cd t * e_gs b * (e_cd u * e_gs x) * ME e_th e_V e_R e_En (fun i => e_ph (e_ob t (e_pe b ↑i))) fun i => e_ph (e_ob u (e_pe x ↑i))) = ↑e_nG * (e_cd u * …)
      rw [ite_eq_right_iff.2 fun h => by
        --> h : 2 < ∑ i ∈ range 1, e_ms u i (e_ob t i)  ⊢ 0 = e_cd t * ∑ g ∈ range e_nG, e_me t u g
        rw [sz fun g hg => ?_, mul_zero]
        --> g : ℕ;  hg : g < e_nG  ⊢ e_me t u g = 0
        refine if_pos (h.trans_le (sum_le_sum fun i _ => ?_))
        --> i : ℕ;  x✝ : i ∈ range 1
        --> ⊢ e_ms u i (e_ob t i) ≤ if e_ob t i = (fun i => e_ob u (e_pe g i)) i then 0 else 1
        exact single_le_prod_aux (mem_range.2 hg) (fun g => by split_ifs <;> omega)]
      --> ⊢ … = ↑e_nG * (e_cd u * (e_cd t * ∑ g ∈ range e_nG, e_me t u g))
      rw [← nsmul_eq_mul]; nth_rw 3 [← card_range e_nG]; refine sum_eq_card_nsmul fun g hg => ?_
      --> g : ℕ;  hg : g ∈ range e_nG
      --> ⊢ (∑ x ∈ range e_nG, e_cd t * e_gs g * (e_cd u * e_gs x) * ME e_th e_V e_R e_En (fun i => e_ph (e_ob t (e_pe g ↑i))) fun i => e_ph (e_ob u (e_pe x ↑i))) = e_cd u * …
      rw [mem_range] at hg; obtain ⟨σ, p⟩ := PE g hg
      --> hg : g < e_nG;  σ : Equiv.Perm (Fin 1);  p : ∀ (i : Fin 1), ↑(σ i) = e_pe g ↑i
      rw [scr fun h hh => (e_meh ht hu hh).trans (congrArg _ (me_perm _ _ σ).symm)]
      --> ⊢ … = e_cd u * (e_cd t * ∑ i ∈ range e_nG, e_gs i * ME e_th e_V e_R e_En (fun i => e_ph (e_ob t ↑(σ i))) fun i_1 => e_ph (e_ob u (e_pe i ↑(σ i_1))))
      simp only [p]; rw [K hg fun o => ME e_th e_V e_R e_En (fun i : Fin 1 => e_ph (e_ob t (e_pe g i))) fun i => e_ph (e_ob u (o i))]
      --> ⊢ … = e_cd u * (e_cd t * (e_gs g * ∑ h ∈ range e_nG, e_gs h * ME e_th e_V e_R e_En (fun i => e_ph (e_ob t (e_pe g ↑i))) fun i => e_ph (e_ob u ((fun i => e_pe h ↑i) i))))
      simp only [mul_sum]; sc; ring) l
  --> f : (Fin 1 → Space) → ℝ;  s : (molecule 1 1 l).IsState f;  e : EB e_th e_V e_R f ≤ e_En
  refine ⟨f, s, (en_up H (.cs s.1 s.2.1) s.2.2.2 e_Vb e_Rb _ e_hR.1 (θ := e_th) (by exact_mod_cast e_hsc.2.2) (fun y p => ?_) fun x y p => ?_).trans (by linarith)⟩
  --> y : Space;  p : ∀ (n : Fin 3), 0 < ‖y - RN n‖  ⊢ -e_V y ≤ ∑ n, ![1, 0, 0] n / ‖y - RN n‖
  · have L {z} (h : z < 2) {x : ℝ} (p : 0 < x) : e_f0 z x ≤ e_Z z / x := by
      obtain ⟨t, m⟩ := e_hrad z h
      --> t : e_fc z + e_ft z (gA 35000) ≤ 0;  m : ∀ j < 35000, e_enc z 1 (gA j) (gA (j + 1)) ≤ e_Z z
      rcases srch gA (x := x) (by rw [gA, grid0]; exact p.le) 35000 with a | ⟨j, l, a, b⟩
      --> a : gA 35000 ≤ x
      · linarith [(abs_le.1 (e_tail z (gA_nn _) a)).2, div_nonneg (e_Z0 z) p.le]
      --> H : Nuc l✝ ![1, 0, 0] RN;  s : (molecule 1 1 l✝).IsState f;  j : ℕ;  l : j < 35000;  a : gA j ≤ x
      --> b : x < gA (j + 1)
      · exact (le_div_iff₀' p).2 ((e_ench z (gA_nn j) a b.le).2.trans (m j l))
    have a := L two_pos (p 0); have b := L one_lt_two (p 1); have c := L one_lt_two (p 2)
    --> a : e_f0 0 ‖y - RN 0‖ ≤ e_Z 0 / ‖y - RN 0‖;  b : e_f0 1 ‖y - RN 1‖ ≤ e_Z 1 / ‖y - RN 1‖
    --> c : e_f0 1 ‖y - RN 2‖ ≤ e_Z 1 / ‖y - RN 2‖
    simp [e_Z, e_Vs, e_hsc.1, e_hsc.2.1, Fin.sum_univ_three] at a b c ⊢; /-> a : e_f0 0 ‖y - RN 0‖ ≤ ‖y - RN 0‖⁻¹;  b : e_f0 1 ‖y - RN 1‖ ≤ 0;  c : e_f0 1 ‖y - RN 2‖ ≤ 0  ⊢ e_f0 1 ‖y - RN 1‖ + e_f0 1 ‖y - RN 2‖ + e_f0 0 ‖y - RN 0‖ ≤ ‖y - RN 0‖⁻¹ -/ linarith
  --> x y : Space;  p : 0 < ‖x - y‖  ⊢ 1 / ‖x - y‖ ≤ e_R (x, y) + e_ep 2 / ‖x - y‖ ^ 2
  · simpa [e_Z, e_R] using e_radU e_hR (by norm_num) p
end
lemma ground {N} (S : Particles N) {a b} (l : ∀ f, S.IsState f → a ≤ S.energy f) (u : ∃ f, S.IsState f ∧ S.energy f ≤ b) : a ≤ S.groundEnergy ∧ S.groundEnergy ≤ b := by
  obtain ⟨f, s, e⟩ := u
  --> f : (Fin N → Space) → ℝ;  s : S.IsState f;  e : S.energy f ≤ b
  have h : ∀ x ∈ S.energy '' {f | S.IsState f}, a ≤ x := by rintro _ ⟨g, k, rfl⟩; /-> g : (Fin N → Space) → ℝ;  k : g ∈ {f | S.IsState f}  ⊢ a ≤ S.energy g -/ exact l g k
  exact ⟨le_csInf ⟨_, f, s, rfl⟩ h, (csInf_le ⟨a, h⟩ ⟨f, s, rfl⟩).trans e⟩
lemma repH : nuclearRepulsion hydrogen = 0 := by simp [nuclearRepulsion, hydrogen]
lemma repB : nuclearRepulsion beryllium = 0 := by simp [nuclearRepulsion, beryllium]
lemma repM : nuclearRepulsion nuclei = 8.5 / 2.507 := …  -- left out, as it's much like another proof
lemma lowH (f) (s : (molecule 1 1 hydrogen).IsState f) : -0.5000001 ≤ (molecule 1 1 hydrogen).energy f := by
  have n := Nice.cs s.1 s.2.1
  --> n : Nice f
  have a := (en_hi nuc_e n 1).2
  --> a : ∫ (x : Cf 1), (fun x => ((ps fun i j => 1 / ‖x i - x j‖) - ∑ i, ∑ n, ![1, 0, 0] n / ‖x i - RN n‖ + nuclearRepulsion hydrogen) * f x ^ 2) x = (molecule 1 1 hydrogen).energy f - 1 / 2 * ∑ i, kin (vv i) f
  rw [((coul_int n (co1 0 (RN 0))).hi.c (-1)).eq fun x => by simp [ps, repH, Fin.sum_univ_three], Fin.sum_univ_one] at a
  --> a : -1 * ∫ (x : Fin 1 → Space), 1 / ‖x 0 - RN 0‖ * f x ^ 2 = (molecule 1 1 hydrogen).energy f - 1 / 2 * kin (vv 0) f
  have b := hydro n (co1 0 (RN 0))
  --> b : ∫ (x : Fin 1 → Space), 1 / ‖x 0 - RN 0‖ * f x ^ 2 ≤ kin (vv 0) f / 2 + 0.5000001 * ∫ (x : Fin 1 → Space), f x ^ 2
  rw [s.2.2.2] at b; /-> b : ∫ (x : Fin 1 → Space), 1 / ‖x 0 - RN 0‖ * f x ^ 2 ≤ kin (vv 0) f / 2 + 0.5000001 * 1 -/ linarith
theorem main : Facts → Claim (0.2022699) ∧ ¬Claim (0.2930830) := by
  intro h; have : FF := ⟨h⟩
  --> h : Facts
  have a := ground _ lowH (e_upper nuc_e)
  --> a : -0.5000001 ≤ (molecule 1 1 hydrogen).groundEnergy ∧ (molecule 1 1 hydrogen).groundEnergy ≤ e_En + nuclearRepulsion hydrogen
  have b := ground _ (fun _ => a_lower nuc_a) (c_upper nuc_a)
  --> b : a_En + nuclearRepulsion beryllium ≤ (molecule 4 2 beryllium).groundEnergy ∧ (molecule 4 2 beryllium).groundEnergy ≤ c_En + nuclearRepulsion beryllium
  have c := ground _ (fun _ => b_lower nuc_b) (d_upper nuc_b)
  --> c : b_En + nuclearRepulsion nuclei ≤ (molecule 6 3 nuclei).groundEnergy ∧ (molecule 6 3 nuclei).groundEnergy ≤ d_En + nuclearRepulsion nuclei
  rw [repH] at a; rw [repB] at b; rw [repM] at c
  --> a : -0.5000001 ≤ (molecule 1 1 hydrogen).groundEnergy ∧ (molecule 1 1 hydrogen).groundEnergy ≤ e_En + 0
  --> b : a_En + 0 ≤ (molecule 4 2 beryllium).groundEnergy ∧ (molecule 4 2 beryllium).groundEnergy ≤ c_En + 0
  --> c : b_En + 8.5 / 2.507 ≤ (molecule 6 3 nuclei).groundEnergy ∧ (molecule 6 3 nuclei).groundEnergy ≤ d_En + 8.5 / 2.507
  simp only [Claim, quantity, not_le]
  --> ⊢ 0.2022699 ≤ 2 * (molecule 1 1 hydrogen).groundEnergy + (molecule 4 2 beryllium).groundEnergy - (molecule 6 3 nuclei).groundEnergy ∧ 2 * (molecule 1 1 hydrogen).groundEnergy + (molecule 4 2 beryllium).groundEnergy - (molecule 6 3 nuclei).groundEnergy < 0.2930830
  constructor <;> linarith [a.1, a.2, b.1, b.2, c.1, c.2, a_hEn, b_hEn, c_hEn, d_hEn, e_hEn]
```
